# The minimum energy of BHF⁺ along a stretch: bounds proved in Lean

## Problem

I want rigorous lower and upper bounds on the minimum of E(t) over 2.1 ≤ t ≤ 3, in hartree, where E(t) is the ground-state energy of BHF⁺ (SMILES [BH+]F, 14 electrons). Here t is one B–H distance, in bohr. The Lean file below lists the nuclei in bohr: those in `moving` are moved by t along the z axis, and the others stay still. The Hamiltonian is the nonrelativistic Coulomb one, with point nuclei clamped at each geometry, and the energy includes their repulsion.

## Result

The exact value is between -125.74381 and -124.8906797. The bounds differ by 0.68% of the size of the lower one.

## The claim in Lean 4

```lean
import Mathlib

open MeasureTheory

abbrev Space := EuclideanSpace ℝ (Fin 3)

/-- `N` quantum particles: their masses, their potential energy, and a condition on their wave function. -/
structure Particles (N : ℕ) where
  mass : Fin N → ℝ
  potential : (Fin N → Space) → ℝ
  Allowed : ((Fin N → Space) → ℝ) → Prop

def Particles.IsState {N : ℕ} (S : Particles N) (ψ : (Fin N → Space) → ℝ) : Prop :=
  ContDiff ℝ (⊤ : ℕ∞) ψ ∧ HasCompactSupport ψ ∧ S.Allowed ψ ∧ ∫ x, ψ x ^ 2 = 1

noncomputable def kinetic {N : ℕ} (mass : Fin N → ℝ) (ψ : (Fin N → Space) → ℝ)
    (x : Fin N → Space) : ℝ :=
  ∑ i, ∑ k, fderiv ℝ ψ x (Pi.single i (EuclideanSpace.single k 1)) ^ 2 / (2 * mass i)

noncomputable def Particles.energy {N : ℕ} (S : Particles N) (ψ : (Fin N → Space) → ℝ) : ℝ :=
  ∫ x, (kinetic S.mass ψ x + S.potential x * ψ x ^ 2)

noncomputable def Particles.groundEnergy {N : ℕ} (S : Particles N) : ℝ :=
  sInf (S.energy '' {ψ | S.IsState ψ})

/-- The Pauli principle for electrons, of which the first `up` have spin up and the rest spin down. -/
def Pauli {N : ℕ} (up : ℕ) (ψ : (Fin N → Space) → ℝ) : Prop :=
  ∀ i j : Fin N, i ≠ j → (i.val < up ↔ j.val < up) → ∀ x, ψ (x ∘ Equiv.swap i j) = -ψ x

/-- The Coulomb energy of electrons at `x`, among nuclei given as (charge, position). -/
noncomputable def coulomb {N : ℕ} (nuclei : List (ℝ × Space)) (x : Fin N → Space) : ℝ :=
  ∑ i, ((∑ j ∈ Finset.Iio i, 1 / ‖x i - x j‖) - (nuclei.map fun n => n.1 / ‖x i - n.2‖).sum)

/-- The Coulomb repulsion of the nuclei, with each pair counted once. -/
noncomputable def nuclearRepulsion : List (ℝ × Space) → ℝ
  | [] => 0
  | n :: rest => (rest.map fun m => n.1 * m.1 / ‖n.2 - m.2‖).sum + nuclearRepulsion rest

/-- `N` electrons, `up` of them with spin up, among fixed nuclei. -/
noncomputable def molecule (N up : ℕ) (nuclei : List (ℝ × Space)) : Particles N where
  mass _ := 1
  potential x := coulomb nuclei x + nuclearRepulsion nuclei
  Allowed := Pauli up

/-- The same particles, with a further condition on their wave function. -/
def Particles.restrict {N : ℕ} (S : Particles N) (P : ((Fin N → Space) → ℝ) → Prop) : Particles N :=
  { S with Allowed := fun ψ => S.Allowed ψ ∧ P ψ }

/-- The same particles, with `V` added to their potential energy. -/
def Particles.perturb {N : ℕ} (S : Particles N) (V : (Fin N → Space) → ℝ) : Particles N :=
  { S with potential := fun x => S.potential x + V x }

/-- The energy levels, by the min-max principle. They are counted from 0, with multiplicity. -/
noncomputable def Particles.level {N : ℕ} (S : Particles N) (k : ℕ) : ℝ :=
  sInf {E | ∃ ψ : Fin (k + 1) → (Fin N → Space) → ℝ, ∀ c : Fin (k + 1) → ℝ, ∑ a, c a ^ 2 = 1 →
    S.IsState (∑ a, c a • ψ a) ∧ S.energy (∑ a, c a • ψ a) ≤ E}

noncomputable def mean {N : ℕ} (f ψ : (Fin N → Space) → ℝ) : ℝ :=
  ∫ x, f x * ψ x ^ 2

/-- The value of `A` in the ground state, or its least value if there are several: the lower limit of
`A ψ` as the energy of `ψ` tends to the lowest. -/
noncomputable def Particles.groundValue {N : ℕ} (S : Particles N) (A : ((Fin N → Space) → ℝ) → ℝ) : ℝ :=
  sSup {a | ∃ ε > 0, ∀ ψ, S.IsState ψ → S.energy ψ ≤ S.groundEnergy + ε → a ≤ A ψ}

/-- The nuclei, moved by `t` along the z axis. -/
noncomputable def shifted (t : ℝ) (nuclei : List (ℝ × Space)) : List (ℝ × Space) :=
  nuclei.map fun n => (n.1, n.2 + !₂[0, 0, t])

noncomputable def still : List (ℝ × Space) :=
  [(5, !₂[0, 0, 0]), (9, !₂[0, 0, -2.309])]

noncomputable def moving : List (ℝ × Space) :=
  [(1, !₂[0, 0, 0])]

noncomputable def curve (t : ℝ) : ℝ :=
  (molecule 14 7 (still ++ shifted t moving)).groundEnergy

noncomputable def quantity : ℝ :=
  sInf (curve '' Set.Icc 2.1 3)

def Claim (bound : ℝ) : Prop :=
  bound ≤ quantity
```

## Numerical facts

These assertions were checked in ball arithmetic. The proof assumes them, as the proposition `Facts` about exact real numbers, with their definitions in the namespace `Numerics`. A body of `...` stands for an array in the certificate.

```python
bits = 128
def Zr(n: Nat, k: Nat, u: Real, v: Real, c: Real, h: Real) -> Real:
    return u if n == 0 else Zr(n-1, k+1, c*u + k*h*v, u, c, h)
def Zn(k: Nat, p: Real, b: Real) -> Real:
    c = b/p
    z = sqrt(pi/p)*exp(b*c)
    return z if k == 0 else Zr(k, 0, z, z, c, 0.5/p)
def Zq(k: Nat, z: Real, p: Real, b: Real) -> Real:
    return z if k == 0 else Zr(k, 0, z, z, b/p, 0.5/p)
def Tn(u: Nat, p: Real) -> Real:
    return pi*factorial(u)/p**(u+1)
def Zdn(k: Nat, l: Nat, q: Real, c: Real, P: Real, B: Real) -> Real:
    return l*Zn(k+(l-1), P, B) - 2*q*Zn(k+(l+1), P, B) + 2*c*Zn(k+l, P, B)
def Kinn(m: Nat, k: Nat, l: Nat, p: Real, b: Real, q: Real, c: Real) -> Real:
    return Tn(m, p+q)*(4*p*q*(real(m)+1)/(p+q)*Zn(k+l, p+q, b+c) + k*Zdn(k-1, l, q, c, p+q, b+c) - 2*p*Zdn(k+1, l, q, c, p+q, b+c) + 2*b*Zdn(k, l, q, c, p+q, b+c))
def T2n(d: Nat, s: Nat, t: Nat, p: Real, q: Real, g: Real) -> Real:
    r = g/(q+g)
    return sum(choose(t, j)*choose(t+d, j)*r**(2*(t-j)+d)*Tn(j, q+g)*Tn(s+d+(t-j), p+q*r) for j in range(t+1))
def Z2n(k: Nat, l: Nat, p: Real, b: Real, q: Real, c: Real, g: Real) -> Real:
    r = g/(q+g)
    return sum(choose(l, i)*r**(l-i)*Zn(i, q+g, c)*Zn(k+(l-i), p+q*r, b+c*r) for i in range(l+1))
@table(100003)
def rhn(i: Nat) -> Real:
    return exp(i/4000 - 18)
def lgn(c: Real, a: Real, i: Nat, e: Nat) -> Real:
    return c if a <= 0 else min(c, c*exp(-a*rhn(i+1)**2)) if i == 0 else (c*exp(-a*rhn(i)**2) if e == 0 else min(c*exp(-a*rhn(i+1)**2), c*exp(-a*rhn(i)**2)*(1 - a*(rhn(i+1)**2 - rhn(i)**2)))) if i < 100000 else min(0, c*exp(-a*rhn(i)**2))
def lsn(a: Real, h: Real, i: Nat, e: Nat) -> Real:
    return a/rhn(i+1) + h/rhn(i+1)**2 if i == 0 else (a/rhn(i) + h/rhn(i)**2 if e == 0 else min(a/rhn(i+1), a*((3 - (rhn(i+1)/rhn(i))**2)/(2*rhn(i)))) + h*((2 - (rhn(i+1)/rhn(i))**2)/rhn(i)**2)) if i < 100000 else min(0, a/rhn(i))
def lrn(k: Real, i: Nat, e: Nat) -> Real:
    return -(1/k) if i == 0 else -(1/(rhn(i+e if i < 100000 else i)**2 + k))
def tri(i: Nat, j: Nat) -> Nat:
    return i*(i+1)//2 + j if j <= i else j*(j+1)//2 + i
def dd(u: Nat, v: Nat) -> Nat:
    return (u - v) + (v - u)
def dqa(x: Nat) -> Nat: ...
def dqb(x: Nat) -> Nat: ...
def dqc(x: Nat) -> Nat: ...
def dq(x: Nat) -> Real:
    n = dqa(x) + 256*dqb(x) + 65536*dqc(x)
    return real(n//2) if n % 2 == 0 else -real((n+1)//2)
def ans() -> Nat: ...
def amm() -> Nat: ...
def aex(s: Nat) -> Real: ...
def acz(s: Nat) -> Real: ...
def aN(m: Nat) -> Nat: ...
def an(m: Nat) -> Nat: ...
def ash(m: Nat, a: Nat) -> Nat: ...
def ak(m: Nat, a: Nat) -> Nat: ...
def adat(m: Nat, i: Nat, a: Nat) -> Real: ...
@table(ans())
def aP(s: Nat) -> Real:
    return max(aex(s), 0.0001)
@table(ans())
def aB(s: Nat) -> Real:
    return aP(s)*acz(s)
def am(u: Nat) -> Nat:
    return (u - amm()) + (amm() - u)
@table(amm()+1, aN(0), aN(0))
def aS(m: Nat, a: Nat, c: Nat) -> Real:
    return Tn(m, aP(ash(m,a))+aP(ash(m,c)))*Zn(ak(m,a)+ak(m,c), aP(ash(m,a))+aP(ash(m,c)), aB(ash(m,a))+aB(ash(m,c)))
@table(amm()+1, aN(0)+an(0), aN(0))
def aX(m: Nat, i: Nat, a: Nat) -> Real:
    s = ash(m,a)
    return exp(-aB(s)*acz(s))*sum(adat(m,i,c)*choose(ak(m,c), ak(m,a))*(-acz(s))**(ak(m,c)-ak(m,a)) if ash(m,c) == s and ak(m,a) <= ak(m,c) else 0 for c in range(aN(m))) if i < an(m) and a < aN(m) else 0
@table(amm()+1, aN(0)+an(0), aN(0))
def aSX(m: Nat, j: Nat, a: Nat) -> Real:
    return sum(aS(m,a,c)*aX(m,j,c) for c in range(aN(m)))
@table(amm()+1, an(0), aN(0)+an(0))
def aV0(m: Nat, i: Nat, j: Nat) -> Real:
    return aX(m,i,j) if j < aN(m) else sum(aX(m,i,a)*aSX(m,j-aN(m),a) for a in range(aN(m)))
@table(amm()+1, an(0), aN(0)+an(0))
def aV(m: Nat, i: Nat, j: Nat) -> Real:
    return aV0(m,i,j) - sum(aV(m,k,aN(m)+i)/aV(m,k,aN(m)+k)*aV(m,k,j) for k in range(i))
assert all(0 < aV(m,i,aN(m)+i) for m in range(amm()+1) for i in range(an(m))) #aon
@table(amm()+1, an(0), aN(0))
def aC(m: Nat, i: Nat, a: Nat) -> Real:
    return aV(m,i,a)/sqrt(aV(m,i,aN(m)+i))
@table(amm()+1, aN(0), aN(0))
def aKp(m: Nat, a: Nat, c: Nat) -> Real:
    return Kinn(m, ak(m,a), ak(m,c), aP(ash(m,a)), aB(ash(m,a)), aP(ash(m,c)), aB(ash(m,c)))
@table(amm()+1, an(0), aN(0))
def aKh(m: Nat, j: Nat, a: Nat) -> Real:
    return sum(aC(m,j,c)*aKp(m,a,c) for c in range(aN(m)))
@table(amm()+1, an(0), an(0))
def aKf(m: Nat, i: Nat, j: Nat) -> Real:
    return sum(aC(m,i,a)*aKh(m,j,a) for a in range(aN(m)))
def aL() -> Nat: ...
def aNN() -> Nat: ...
def au(p: Nat) -> Nat: ...
def ai(p: Nat) -> Nat: ...
def aen(u: Nat, i: Nat) -> Nat: ...
def aNL(m: Nat) -> Nat: ...
def anP(m: Nat) -> Nat: ...
def aml() -> Nat: ...
def asn() -> Nat: ...
def as1(s: Nat) -> Nat: ...
def as2(s: Nat) -> Nat: ...
def asl(s: Nat) -> Nat: ...
def adn(d: Nat) -> Nat: ...
def adp(d: Nat, x: Nat) -> Nat: ...
def ads(d: Nat, x: Nat) -> Nat: ...
def adk(d: Nat, x: Nat) -> Nat: ...
def adx(d: Nat, s: Nat, t: Nat) -> Nat: ...
def arn() -> Nat: ...
def arc(g: Nat) -> Real: ...
def ara(g: Nat) -> Real: ...
def aom(p: Nat) -> Nat:
    return am(au(p))
def aCo(p: Nat, a: Nat) -> Real:
    return aC(aom(p), ai(p), a)
assert aNN() <= aL() and amm() < 60 and all(aNL(m) <= aN(m) for m in range(amm()+1)) and all(0 <= ara(g) for g in range(arn())) #asz
assert all(au(p) < 2*amm()+1 and ai(p) < an(am(au(p))) and aen(au(p), ai(p)) == p for p in range(aL())) #ae1
assert all(aen(u,i) < aL() and au(aen(u,i)) == u and ai(aen(u,i)) == i for u in range(2*amm()+1) for i in range(an(am(u)))) #ae2
assert all(a < aNL(aom(p)) or aCo(p,a) == 0 for p in range(aNN()) for a in range(aN(aom(p)))) #acz
def aok(d: Nat, m: Nat, n: Nat, x: Nat) -> Nat:
    return x if d == m+n or d == dd(m,n) else 0
@table(2*aml()+1, aml()+1, aml()+1, aNL(0), aNL(0))
def aDI(d: Nat, m: Nat, n: Nat, a: Nat, c: Nat) -> Nat:
    return adx(d, tri(ash(m,a), ash(n,c)), (m+n-d)//2) + ak(m,a) + ak(n,c) if a < aok(d,m,n,aNL(m)) and c < aNL(n) else 0
def aDK(d: Nat, x: Nat, s: Nat, k: Nat, a: Nat, c: Nat) -> Nat:
    return 0 if ads(d,x) == s and adk(d,x) == k and ((as1(adp(d,x)) == a and as2(adp(d,x)) == c) or (as1(adp(d,x)) == c and as2(adp(d,x)) == a)) else 1
assert all(aDK(d, aDI(d,m,n,a,c), (m+n-d)//2, ak(m,a)+ak(n,c), ash(m,a), ash(n,c)) == 0 for m in range(amm()+1) for n in range(amm()+1) for d in range(m+n+1) for a in range(aok(d,m,n,aNL(m))) for c in range(aNL(n))) #adi
@table(asn())
def asp(s: Nat) -> Real:
    return aP(as1(s)) + aP(as2(s))
@table(asn())
def asb(s: Nat) -> Real:
    return aB(as1(s)) + aB(as2(s))
@table(asn(), arn())
def asr(s: Nat, g: Nat) -> Real:
    return ara(g)/(asp(s)+ara(g))
def aTc_f(d: Nat, y: Nat, g: Nat, j: Nat) -> Real:
    return arc(g)*(choose(ads(d,y), j)*choose(ads(d,y)+d, j)*asr(adp(d,y),g)**(2*(ads(d,y)-j)+d)*Tn(j, asp(adp(d,y))+ara(g)))
aTc_G0 = 2*aml()+1
aTc_G1 = adn(0)
@table(aTc_G0, aTc_G1)
def aTc_D0(d: Nat, y: Nat) -> Nat:
    return arn()
@table(aTc_G0, aTc_G1)
def aTc_D1(d: Nat, y: Nat) -> Nat:
    return ads(d,y)+1 if y < adn(d) else 0
@table(aTc_G0*aTc_G1+1)
def aTc_o(r: Nat) -> Nat:
    return 0 if r == 0 else aTc_o(r-1) + aTc_D0((r-1)//(aTc_G1),(r-1) % aTc_G1)*aTc_D1((r-1)//(aTc_G1),(r-1) % aTc_G1)
def aTc_s(n: Nat, a: Nat, b: Nat, x: Nat) -> Nat:
    return a if n == 0 else a if b <= a+1 else aTc_s(n-1, (a+b)//2, b, x) if aTc_o((a+b)//2) <= x else aTc_s(n-1, a, (a+b)//2, x)
@table(aTc_o(aTc_G0*aTc_G1))
def aTc_r(x: Nat) -> Nat:
    return aTc_s(40, 0, aTc_G0*aTc_G1, x)
def aTc_k0(x: Nat) -> Nat:
    return aTc_r(x)//(aTc_G1)
def aTc_k1(x: Nat) -> Nat:
    return aTc_r(x) % aTc_G1
@table(aTc_G0*aTc_G1)
def aTc_d1(r: Nat) -> Nat:
    return aTc_D1(r//(aTc_G1),r % aTc_G1)
def aTc_k2(x: Nat) -> Nat:
    r = aTc_r(x)
    return (x - aTc_o(r))//(aTc_d1(r))
def aTc_k3(x: Nat) -> Nat:
    r = aTc_r(x)
    return (x - aTc_o(r)) % aTc_d1(r)
def aTc_i(d: Nat, y: Nat, g: Nat, j: Nat) -> Nat:
    return aTc_o((d*aTc_G1+y)) + (g*aTc_D1(d,y)+j)
assert all(aTc_k0(aTc_i(d,y,g,j)) == d and aTc_k1(aTc_i(d,y,g,j)) == y and aTc_k2(aTc_i(d,y,g,j)) == g and aTc_k3(aTc_i(d,y,g,j)) == j for d in range(aTc_G0) for y in range(aTc_G1) for g in range(aTc_D0(d,y)) for j in range(aTc_D1(d,y))) #aTc
@table(aTc_o(aTc_G0*aTc_G1))
def aTc_T(x: Nat) -> Real:
    return aTc_f(aTc_k0(x), aTc_k1(x), aTc_k2(x), aTc_k3(x))
def aTc(d: Nat, y: Nat, g: Nat, j: Nat) -> Real:
    return aTc_T(aTc_i(d,y,g,j)) if d < aTc_G0 and y < aTc_G1 and g < aTc_D0(d,y) and j < aTc_D1(d,y) else aTc_f(d,y,g,j)
def aTc_E(d: Nat, y: Nat) -> Nat:
    return aTc_D0(d,y) if d < aTc_G0 and y < aTc_G1 else 0
def aZc_f(s: Nat, l: Nat, g: Nat, i: Nat) -> Real:
    return choose(l, i)*asr(s,g)**(l-i)*Zn(i, asp(s)+ara(g), asb(s))
aZc_G0 = asn()
aZc_G1 = 2*aml()+1
@table(aZc_G0, aZc_G1)
def aZc_D0(s: Nat, l: Nat) -> Nat:
    return arn()
@table(aZc_G0, aZc_G1)
def aZc_D1(s: Nat, l: Nat) -> Nat:
    return l+1
@table(aZc_G0*aZc_G1+1)
def aZc_o(r: Nat) -> Nat:
    return 0 if r == 0 else aZc_o(r-1) + aZc_D0((r-1)//(aZc_G1),(r-1) % aZc_G1)*aZc_D1((r-1)//(aZc_G1),(r-1) % aZc_G1)
def aZc_s(n: Nat, a: Nat, b: Nat, x: Nat) -> Nat:
    return a if n == 0 else a if b <= a+1 else aZc_s(n-1, (a+b)//2, b, x) if aZc_o((a+b)//2) <= x else aZc_s(n-1, a, (a+b)//2, x)
@table(aZc_o(aZc_G0*aZc_G1))
def aZc_r(x: Nat) -> Nat:
    return aZc_s(40, 0, aZc_G0*aZc_G1, x)
def aZc_k0(x: Nat) -> Nat:
    return aZc_r(x)//(aZc_G1)
def aZc_k1(x: Nat) -> Nat:
    return aZc_r(x) % aZc_G1
@table(aZc_G0*aZc_G1)
def aZc_d1(r: Nat) -> Nat:
    return aZc_D1(r//(aZc_G1),r % aZc_G1)
def aZc_k2(x: Nat) -> Nat:
    r = aZc_r(x)
    return (x - aZc_o(r))//(aZc_d1(r))
def aZc_k3(x: Nat) -> Nat:
    r = aZc_r(x)
    return (x - aZc_o(r)) % aZc_d1(r)
def aZc_i(s: Nat, l: Nat, g: Nat, i: Nat) -> Nat:
    return aZc_o((s*aZc_G1+l)) + (g*aZc_D1(s,l)+i)
assert all(aZc_k0(aZc_i(s,l,g,i)) == s and aZc_k1(aZc_i(s,l,g,i)) == l and aZc_k2(aZc_i(s,l,g,i)) == g and aZc_k3(aZc_i(s,l,g,i)) == i for s in range(aZc_G0) for l in range(aZc_G1) for g in range(aZc_D0(s,l)) for i in range(aZc_D1(s,l))) #aZc
@table(aZc_o(aZc_G0*aZc_G1))
def aZc_T(x: Nat) -> Real:
    return aZc_f(aZc_k0(x), aZc_k1(x), aZc_k2(x), aZc_k3(x))
def aZc(s: Nat, l: Nat, g: Nat, i: Nat) -> Real:
    return aZc_T(aZc_i(s,l,g,i)) if s < aZc_G0 and l < aZc_G1 and g < aZc_D0(s,l) and i < aZc_D1(s,l) else aZc_f(s,l,g,i)
def aZc_E(s: Nat, l: Nat) -> Nat:
    return aZc_D0(s,l) if s < aZc_G0 and l < aZc_G1 else 0
def aTt_f(s: Nat, t: Nat, g: Nat, k: Nat) -> Real:
    return Tn(k, asp(s)+asp(t)*asr(t,g))
aTt_G0 = asn()
aTt_G1 = asn()
@table(aTt_G0, aTt_G1)
def aTt_D0(s: Nat, t: Nat) -> Nat:
    return arn()
@table(aTt_G0, aTt_G1)
def aTt_D1(s: Nat, t: Nat) -> Nat:
    return (asl(s)+asl(t))//2+1 if t <= s else 0
@table(aTt_G0*aTt_G1+1)
def aTt_o(r: Nat) -> Nat:
    return 0 if r == 0 else aTt_o(r-1) + aTt_D0((r-1)//(aTt_G1),(r-1) % aTt_G1)*aTt_D1((r-1)//(aTt_G1),(r-1) % aTt_G1)
def aTt_s(n: Nat, a: Nat, b: Nat, x: Nat) -> Nat:
    return a if n == 0 else a if b <= a+1 else aTt_s(n-1, (a+b)//2, b, x) if aTt_o((a+b)//2) <= x else aTt_s(n-1, a, (a+b)//2, x)
@table(aTt_o(aTt_G0*aTt_G1))
def aTt_r(x: Nat) -> Nat:
    return aTt_s(40, 0, aTt_G0*aTt_G1, x)
def aTt_k0(x: Nat) -> Nat:
    return aTt_r(x)//(aTt_G1)
def aTt_k1(x: Nat) -> Nat:
    return aTt_r(x) % aTt_G1
@table(aTt_G0*aTt_G1)
def aTt_d1(r: Nat) -> Nat:
    return aTt_D1(r//(aTt_G1),r % aTt_G1)
def aTt_k2(x: Nat) -> Nat:
    r = aTt_r(x)
    return (x - aTt_o(r))//(aTt_d1(r))
def aTt_k3(x: Nat) -> Nat:
    r = aTt_r(x)
    return (x - aTt_o(r)) % aTt_d1(r)
def aTt_i(s: Nat, t: Nat, g: Nat, k: Nat) -> Nat:
    return aTt_o((s*aTt_G1+t)) + (g*aTt_D1(s,t)+k)
assert all(aTt_k0(aTt_i(s,t,g,k)) == s and aTt_k1(aTt_i(s,t,g,k)) == t and aTt_k2(aTt_i(s,t,g,k)) == g and aTt_k3(aTt_i(s,t,g,k)) == k for s in range(aTt_G0) for t in range(aTt_G1) for g in range(aTt_D0(s,t)) for k in range(aTt_D1(s,t))) #aTt
@table(aTt_o(aTt_G0*aTt_G1))
def aTt_T(x: Nat) -> Real:
    return aTt_f(aTt_k0(x), aTt_k1(x), aTt_k2(x), aTt_k3(x))
def aTt(s: Nat, t: Nat, g: Nat, k: Nat) -> Real:
    return aTt_T(aTt_i(s,t,g,k)) if s < aTt_G0 and t < aTt_G1 and g < aTt_D0(s,t) and k < aTt_D1(s,t) else aTt_f(s,t,g,k)
def aTt_E(s: Nat, t: Nat) -> Nat:
    return aTt_D0(s,t) if s < aTt_G0 and t < aTt_G1 else 0
def aZ0_f(s: Nat, t: Nat, g: Nat) -> Real:
    return Zn(0, asp(s)+asp(t)*asr(t,g), asb(s)+asb(t)*asr(t,g))
aZ0_G0 = asn()
aZ0_G1 = asn()
@table(aZ0_G0, aZ0_G1)
def aZ0_D0(s: Nat, t: Nat) -> Nat:
    return arn() if t <= s else 0
@table(aZ0_G0*aZ0_G1+1)
def aZ0_o(r: Nat) -> Nat:
    return 0 if r == 0 else aZ0_o(r-1) + aZ0_D0((r-1)//(aZ0_G1),(r-1) % aZ0_G1)
def aZ0_s(n: Nat, a: Nat, b: Nat, x: Nat) -> Nat:
    return a if n == 0 else a if b <= a+1 else aZ0_s(n-1, (a+b)//2, b, x) if aZ0_o((a+b)//2) <= x else aZ0_s(n-1, a, (a+b)//2, x)
@table(aZ0_o(aZ0_G0*aZ0_G1))
def aZ0_r(x: Nat) -> Nat:
    return aZ0_s(40, 0, aZ0_G0*aZ0_G1, x)
def aZ0_k0(x: Nat) -> Nat:
    return aZ0_r(x)//(aZ0_G1)
def aZ0_k1(x: Nat) -> Nat:
    return aZ0_r(x) % aZ0_G1
def aZ0_k2(x: Nat) -> Nat:
    r = aZ0_r(x)
    return (x - aZ0_o(r))
def aZ0_i(s: Nat, t: Nat, g: Nat) -> Nat:
    return aZ0_o((s*aZ0_G1+t)) + g
assert all(aZ0_k0(aZ0_i(s,t,g)) == s and aZ0_k1(aZ0_i(s,t,g)) == t and aZ0_k2(aZ0_i(s,t,g)) == g for s in range(aZ0_G0) for t in range(aZ0_G1) for g in range(aZ0_D0(s,t))) #aZ0
@table(aZ0_o(aZ0_G0*aZ0_G1))
def aZ0_T(x: Nat) -> Real:
    return aZ0_f(aZ0_k0(x), aZ0_k1(x), aZ0_k2(x))
def aZ0(s: Nat, t: Nat, g: Nat) -> Real:
    return aZ0_T(aZ0_i(s,t,g)) if s < aZ0_G0 and t < aZ0_G1 and g < aZ0_D0(s,t) else aZ0_f(s,t,g)
def aZ0_E(s: Nat, t: Nat) -> Nat:
    return aZ0_D0(s,t) if s < aZ0_G0 and t < aZ0_G1 else 0
def aZt_f(s: Nat, t: Nat, g: Nat, k: Nat) -> Real:
    return Zn(k, asp(s)+asp(t)*asr(t,g), asb(s)+asb(t)*asr(t,g))
def aZt_F(s: Nat, t: Nat, g: Nat, k: Nat) -> Real:
    return Zq(k, aZ0(s,t,g), asp(s)+asp(t)*asr(t,g), asb(s)+asb(t)*asr(t,g))
aZt_G0 = asn()
aZt_G1 = asn()
@table(aZt_G0, aZt_G1)
def aZt_D0(s: Nat, t: Nat) -> Nat:
    return arn()
@table(aZt_G0, aZt_G1)
def aZt_D1(s: Nat, t: Nat) -> Nat:
    return asl(s)+asl(t)+1 if t <= s else 0
@table(aZt_G0*aZt_G1+1)
def aZt_o(r: Nat) -> Nat:
    return 0 if r == 0 else aZt_o(r-1) + aZt_D0((r-1)//(aZt_G1),(r-1) % aZt_G1)*aZt_D1((r-1)//(aZt_G1),(r-1) % aZt_G1)
def aZt_s(n: Nat, a: Nat, b: Nat, x: Nat) -> Nat:
    return a if n == 0 else a if b <= a+1 else aZt_s(n-1, (a+b)//2, b, x) if aZt_o((a+b)//2) <= x else aZt_s(n-1, a, (a+b)//2, x)
@table(aZt_o(aZt_G0*aZt_G1))
def aZt_r(x: Nat) -> Nat:
    return aZt_s(40, 0, aZt_G0*aZt_G1, x)
def aZt_k0(x: Nat) -> Nat:
    return aZt_r(x)//(aZt_G1)
def aZt_k1(x: Nat) -> Nat:
    return aZt_r(x) % aZt_G1
@table(aZt_G0*aZt_G1)
def aZt_d1(r: Nat) -> Nat:
    return aZt_D1(r//(aZt_G1),r % aZt_G1)
def aZt_k2(x: Nat) -> Nat:
    r = aZt_r(x)
    return (x - aZt_o(r))//(aZt_d1(r))
def aZt_k3(x: Nat) -> Nat:
    r = aZt_r(x)
    return (x - aZt_o(r)) % aZt_d1(r)
def aZt_i(s: Nat, t: Nat, g: Nat, k: Nat) -> Nat:
    return aZt_o((s*aZt_G1+t)) + (g*aZt_D1(s,t)+k)
assert all(aZt_k0(aZt_i(s,t,g,k)) == s and aZt_k1(aZt_i(s,t,g,k)) == t and aZt_k2(aZt_i(s,t,g,k)) == g and aZt_k3(aZt_i(s,t,g,k)) == k for s in range(aZt_G0) for t in range(aZt_G1) for g in range(aZt_D0(s,t)) for k in range(aZt_D1(s,t))) #aZt
@table(aZt_o(aZt_G0*aZt_G1))
def aZt_T(x: Nat) -> Real:
    return aZt_F(aZt_k0(x), aZt_k1(x), aZt_k2(x), aZt_k3(x))
def aZt(s: Nat, t: Nat, g: Nat, k: Nat) -> Real:
    return aZt_T(aZt_i(s,t,g,k)) if s < aZt_G0 and t < aZt_G1 and g < aZt_D0(s,t) and k < aZt_D1(s,t) else aZt_f(s,t,g,k)
def aZt_E(s: Nat, t: Nat) -> Nat:
    return aZt_D0(s,t) if s < aZt_G0 and t < aZt_G1 else 0
def aB0(d: Nat, y: Nat, p: Nat, q: Nat, s: Nat, t: Nat, k: Nat, l: Nat) -> Real:
    return sum(sum((aTc(d,y,g,j)*aTt(p,q,g,s+d+(t-j))) for j in range(t+1))*sum((aZc(q,l,g,i)*aZt(p,q,g,k+(l-i))) for i in range(l+1)) for g in range(arn()))
def aB0_F(d: Nat, y: Nat, p: Nat, q: Nat, s: Nat, t: Nat, k: Nat, l: Nat) -> Real:
    h_0 = aTc_E((d),(y))
    h_1 = aTc_D1((d),(y))
    h_2 = aTc_o(((d)*aTc_G1+(y)))
    h_3 = aTt_E((p),(q))
    h_4 = aTt_D1((p),(q))
    h_5 = aTt_o(((p)*aTt_G1+(q)))
    h_6 = aZc_E((q),(l))
    h_7 = aZc_D1((q),(l))
    h_8 = aZc_o(((q)*aZc_G1+(l)))
    h_9 = aZt_E((p),(q))
    h_10 = aZt_D1((p),(q))
    h_11 = aZt_o(((p)*aZt_G1+(q)))
    return sum(sum((aTc_T(h_2 + ((g)*h_1+(j)))*aTt_T(h_5 + ((g)*h_4+(s+d+(t-j)))) if (g) < h_0 and (j) < h_1 and (g) < h_3 and (s+d+(t-j)) < h_4 else aTc(d,y,g,j)*aTt(p,q,g,s+d+(t-j))) for j in range(t+1))*sum((aZc_T(h_8 + ((g)*h_7+(i)))*aZt_T(h_11 + ((g)*h_10+(k+(l-i)))) if (g) < h_6 and (i) < h_7 and (g) < h_9 and (k+(l-i)) < h_10 else aZc(q,l,g,i)*aZt(p,q,g,k+(l-i))) for i in range(l+1)) for g in range(arn()))
def aB1_f(d: Nat, x: Nat, y: Nat) -> Real:
    return aB0(d, y, adp(d,x), adp(d,y), ads(d,x), ads(d,y), adk(d,x), adk(d,y))
def aB1_F(d: Nat, x: Nat, y: Nat) -> Real:
    return aB0_F(d, y, adp(d,x), adp(d,y), ads(d,x), ads(d,y), adk(d,x), adk(d,y))
aB1_G0 = 2*aml()+1
aB1_G1 = adn(0)
@table(aB1_G0, aB1_G1)
def aB1_D0(d: Nat, x: Nat) -> Nat:
    return x+1 if x < adn(d) else 0
@table(aB1_G0*aB1_G1+1)
def aB1_o(r: Nat) -> Nat:
    return 0 if r == 0 else aB1_o(r-1) + aB1_D0((r-1)//(aB1_G1),(r-1) % aB1_G1)
def aB1_s(n: Nat, a: Nat, b: Nat, x: Nat) -> Nat:
    return a if n == 0 else a if b <= a+1 else aB1_s(n-1, (a+b)//2, b, x) if aB1_o((a+b)//2) <= x else aB1_s(n-1, a, (a+b)//2, x)
@table(aB1_o(aB1_G0*aB1_G1))
def aB1_r(x: Nat) -> Nat:
    return aB1_s(40, 0, aB1_G0*aB1_G1, x)
def aB1_k0(x: Nat) -> Nat:
    return aB1_r(x)//(aB1_G1)
def aB1_k1(x: Nat) -> Nat:
    return aB1_r(x) % aB1_G1
def aB1_k2(x: Nat) -> Nat:
    r = aB1_r(x)
    return (x - aB1_o(r))
def aB1_i(d: Nat, x: Nat, y: Nat) -> Nat:
    return aB1_o((d*aB1_G1+x)) + y
assert all(aB1_k0(aB1_i(d,x,y)) == d and aB1_k1(aB1_i(d,x,y)) == x and aB1_k2(aB1_i(d,x,y)) == y for d in range(aB1_G0) for x in range(aB1_G1) for y in range(aB1_D0(d,x))) #aB1
@table(aB1_o(aB1_G0*aB1_G1))
def aB1_T(x: Nat) -> Real:
    return aB1_F(aB1_k0(x), aB1_k1(x), aB1_k2(x))
def aB1(d: Nat, x: Nat, y: Nat) -> Real:
    return aB1_T(aB1_i(d,x,y)) if d < aB1_G0 and x < aB1_G1 and y < aB1_D0(d,x) else aB1_f(d,x,y)
def aB1_E(d: Nat, x: Nat) -> Nat:
    return aB1_D0(d,x) if d < aB1_G0 and x < aB1_G1 else 0
def aB2(d: Nat, x: Nat, y: Nat) -> Real:
    return aB1(d, max(x,y), min(x,y))
def aB2m(w: Real, d: Nat, x: Nat, y: Nat) -> Real:
    return (w*aB1(d, max(x,y), min(x,y)))
def aB2m_F(w: Real, d: Nat, x: Nat, y: Nat) -> Real:
    h_0 = aB1_E((d),(max(x,y)))
    h_1 = aB1_o(((d)*aB1_G1+(max(x,y))))
    return (w*aB1_T(h_1 + (min(x,y))) if (min(x,y)) < h_0 else w*aB1(d, max(x,y), min(x,y)))
def anq(d: Nat, m: Nat, n: Nat) -> Nat:
    return aok(d,m,n,anP(m)) if n <= m and 0 < anP(n) else 0
def aH1_f(d: Nat, m: Nat, n: Nat, y: Nat, i: Nat, c: Nat) -> Real:
    return sum(aC(m,i,a)*aB2(d,aDI(d,m,n,a,c),y) for a in range(aNL(m)))
def aH1_F(d: Nat, m: Nat, n: Nat, y: Nat, i: Nat, c: Nat) -> Real:
    return sum(aB2m_F(aC(m,i,a),d,aDI(d,m,n,a,c),y) for a in range(aNL(m)))
aH1_G0 = 2*aml()+1
aH1_G1 = aml()+1
aH1_G2 = aml()+1
@table(aH1_G0, aH1_G1, aH1_G2)
def aH1_D0(d: Nat, m: Nat, n: Nat) -> Nat:
    return adn(d)
@table(aH1_G0, aH1_G1, aH1_G2)
def aH1_D1(d: Nat, m: Nat, n: Nat) -> Nat:
    return aNL(n)
@table(aH1_G0, aH1_G1, aH1_G2)
def aH1_D2(d: Nat, m: Nat, n: Nat) -> Nat:
    return anq(d,m,n)
@table(aH1_G0*aH1_G1*aH1_G2+1)
def aH1_o(r: Nat) -> Nat:
    return 0 if r == 0 else aH1_o(r-1) + aH1_D0((r-1)//(aH1_G1*aH1_G2),(r-1)//(aH1_G2) % aH1_G1,(r-1) % aH1_G2)*aH1_D1((r-1)//(aH1_G1*aH1_G2),(r-1)//(aH1_G2) % aH1_G1,(r-1) % aH1_G2)*aH1_D2((r-1)//(aH1_G1*aH1_G2),(r-1)//(aH1_G2) % aH1_G1,(r-1) % aH1_G2)
def aH1_s(n: Nat, a: Nat, b: Nat, x: Nat) -> Nat:
    return a if n == 0 else a if b <= a+1 else aH1_s(n-1, (a+b)//2, b, x) if aH1_o((a+b)//2) <= x else aH1_s(n-1, a, (a+b)//2, x)
@table(aH1_o(aH1_G0*aH1_G1*aH1_G2))
def aH1_r(x: Nat) -> Nat:
    return aH1_s(40, 0, aH1_G0*aH1_G1*aH1_G2, x)
def aH1_k0(x: Nat) -> Nat:
    return aH1_r(x)//(aH1_G1*aH1_G2)
def aH1_k1(x: Nat) -> Nat:
    return aH1_r(x)//(aH1_G2) % aH1_G1
def aH1_k2(x: Nat) -> Nat:
    return aH1_r(x) % aH1_G2
@table(aH1_G0*aH1_G1*aH1_G2)
def aH1_d1(r: Nat) -> Nat:
    return aH1_D1(r//(aH1_G1*aH1_G2),r//(aH1_G2) % aH1_G1,r % aH1_G2)
@table(aH1_G0*aH1_G1*aH1_G2)
def aH1_d2(r: Nat) -> Nat:
    return aH1_D2(r//(aH1_G1*aH1_G2),r//(aH1_G2) % aH1_G1,r % aH1_G2)
def aH1_k3(x: Nat) -> Nat:
    r = aH1_r(x)
    return (x - aH1_o(r))//(aH1_d1(r)*aH1_d2(r))
def aH1_k4(x: Nat) -> Nat:
    r = aH1_r(x)
    return (x - aH1_o(r))//(aH1_d2(r)) % aH1_d1(r)
def aH1_k5(x: Nat) -> Nat:
    r = aH1_r(x)
    return (x - aH1_o(r)) % aH1_d2(r)
def aH1_i(d: Nat, m: Nat, n: Nat, y: Nat, i: Nat, c: Nat) -> Nat:
    return aH1_o(((d*aH1_G1+m)*aH1_G2+n)) + ((y*aH1_D1(d,m,n)+c)*aH1_D2(d,m,n)+i)
assert all(aH1_k0(aH1_i(d,m,n,y,i,c)) == d and aH1_k1(aH1_i(d,m,n,y,i,c)) == m and aH1_k2(aH1_i(d,m,n,y,i,c)) == n and aH1_k3(aH1_i(d,m,n,y,i,c)) == y and aH1_k4(aH1_i(d,m,n,y,i,c)) == c and aH1_k5(aH1_i(d,m,n,y,i,c)) == i for d in range(aH1_G0) for m in range(aH1_G1) for n in range(aH1_G2) for y in range(aH1_D0(d,m,n)) for c in range(aH1_D1(d,m,n)) for i in range(aH1_D2(d,m,n))) #aH1
@table(aH1_o(aH1_G0*aH1_G1*aH1_G2))
def aH1_T(x: Nat) -> Real:
    return aH1_F(aH1_k0(x), aH1_k1(x), aH1_k2(x), aH1_k3(x), aH1_k5(x), aH1_k4(x))
def aH1(d: Nat, m: Nat, n: Nat, y: Nat, i: Nat, c: Nat) -> Real:
    return aH1_T(aH1_i(d,m,n,y,i,c)) if d < aH1_G0 and m < aH1_G1 and n < aH1_G2 and y < aH1_D0(d,m,n) and c < aH1_D1(d,m,n) and i < aH1_D2(d,m,n) else aH1_f(d,m,n,y,i,c)
def aH1_E(d: Nat, m: Nat, n: Nat) -> Nat:
    return aH1_D0(d,m,n) if d < aH1_G0 and m < aH1_G1 and n < aH1_G2 else 0
def aH2_f(d: Nat, m: Nat, n: Nat, y: Nat, i: Nat, j: Nat) -> Real:
    return sum((aC(n,j,c)*aH1(d,m,n,y,i,c)) for c in range(aNL(n)))
def aH2_F(d: Nat, m: Nat, n: Nat, y: Nat, i: Nat, j: Nat) -> Real:
    h_0 = aH1_E((d),(m),(n))
    h_1 = aH1_D1((d),(m),(n))
    h_2 = aH1_D2((d),(m),(n))
    h_3 = aH1_o((((d)*aH1_G1+(m))*aH1_G2+(n)))
    return sum((aC(n,j,c)*aH1_T(h_3 + (((y)*h_1+(c))*h_2+(i))) if (y) < h_0 and (c) < h_1 and (i) < h_2 else aC(n,j,c)*aH1(d,m,n,y,i,c)) for c in range(aNL(n)))
aH2_G0 = 2*aml()+1
aH2_G1 = aml()+1
aH2_G2 = aml()+1
@table(aH2_G0, aH2_G1, aH2_G2)
def aH2_D0(d: Nat, m: Nat, n: Nat) -> Nat:
    return adn(d)
@table(aH2_G0, aH2_G1, aH2_G2)
def aH2_D1(d: Nat, m: Nat, n: Nat) -> Nat:
    return anq(d,m,n)
@table(aH2_G0, aH2_G1, aH2_G2)
def aH2_D2(d: Nat, m: Nat, n: Nat) -> Nat:
    return anP(n)
@table(aH2_G0*aH2_G1*aH2_G2+1)
def aH2_o(r: Nat) -> Nat:
    return 0 if r == 0 else aH2_o(r-1) + aH2_D0((r-1)//(aH2_G1*aH2_G2),(r-1)//(aH2_G2) % aH2_G1,(r-1) % aH2_G2)*aH2_D1((r-1)//(aH2_G1*aH2_G2),(r-1)//(aH2_G2) % aH2_G1,(r-1) % aH2_G2)*aH2_D2((r-1)//(aH2_G1*aH2_G2),(r-1)//(aH2_G2) % aH2_G1,(r-1) % aH2_G2)
def aH2_s(n: Nat, a: Nat, b: Nat, x: Nat) -> Nat:
    return a if n == 0 else a if b <= a+1 else aH2_s(n-1, (a+b)//2, b, x) if aH2_o((a+b)//2) <= x else aH2_s(n-1, a, (a+b)//2, x)
@table(aH2_o(aH2_G0*aH2_G1*aH2_G2))
def aH2_r(x: Nat) -> Nat:
    return aH2_s(40, 0, aH2_G0*aH2_G1*aH2_G2, x)
def aH2_k0(x: Nat) -> Nat:
    return aH2_r(x)//(aH2_G1*aH2_G2)
def aH2_k1(x: Nat) -> Nat:
    return aH2_r(x)//(aH2_G2) % aH2_G1
def aH2_k2(x: Nat) -> Nat:
    return aH2_r(x) % aH2_G2
@table(aH2_G0*aH2_G1*aH2_G2)
def aH2_d1(r: Nat) -> Nat:
    return aH2_D1(r//(aH2_G1*aH2_G2),r//(aH2_G2) % aH2_G1,r % aH2_G2)
@table(aH2_G0*aH2_G1*aH2_G2)
def aH2_d2(r: Nat) -> Nat:
    return aH2_D2(r//(aH2_G1*aH2_G2),r//(aH2_G2) % aH2_G1,r % aH2_G2)
def aH2_k3(x: Nat) -> Nat:
    r = aH2_r(x)
    return (x - aH2_o(r))//(aH2_d1(r)*aH2_d2(r))
def aH2_k4(x: Nat) -> Nat:
    r = aH2_r(x)
    return (x - aH2_o(r))//(aH2_d2(r)) % aH2_d1(r)
def aH2_k5(x: Nat) -> Nat:
    r = aH2_r(x)
    return (x - aH2_o(r)) % aH2_d2(r)
def aH2_i(d: Nat, m: Nat, n: Nat, y: Nat, i: Nat, j: Nat) -> Nat:
    return aH2_o(((d*aH2_G1+m)*aH2_G2+n)) + ((y*aH2_D1(d,m,n)+i)*aH2_D2(d,m,n)+j)
assert all(aH2_k0(aH2_i(d,m,n,y,i,j)) == d and aH2_k1(aH2_i(d,m,n,y,i,j)) == m and aH2_k2(aH2_i(d,m,n,y,i,j)) == n and aH2_k3(aH2_i(d,m,n,y,i,j)) == y and aH2_k4(aH2_i(d,m,n,y,i,j)) == i and aH2_k5(aH2_i(d,m,n,y,i,j)) == j for d in range(aH2_G0) for m in range(aH2_G1) for n in range(aH2_G2) for y in range(aH2_D0(d,m,n)) for i in range(aH2_D1(d,m,n)) for j in range(aH2_D2(d,m,n))) #aH2
def aH2_g(d: Nat, m: Nat, n: Nat, y: Nat, i: Nat, j: Nat) -> Real:
    return aH2_F(d,m,n,y,i,j) if n < m or j <= i else 0
@table(aH2_o(aH2_G0*aH2_G1*aH2_G2))
def aH2_T(x: Nat) -> Real:
    return aH2_g(aH2_k0(x), aH2_k1(x), aH2_k2(x), aH2_k3(x), aH2_k4(x), aH2_k5(x))
def aH2(d: Nat, m: Nat, n: Nat, y: Nat, i: Nat, j: Nat) -> Real:
    return aH2_T(aH2_i(d,m,n,y,i,j)) if d < aH2_G0 and m < aH2_G1 and n < aH2_G2 and y < aH2_D0(d,m,n) and i < aH2_D1(d,m,n) and j < aH2_D2(d,m,n) and (n < m or j <= i) else aH2_f(d,m,n,y,i,j)
def aH2_E(d: Nat, m: Nat, n: Nat) -> Nat:
    return aH2_D0(d,m,n) if d < aH2_G0 and m < aH2_G1 and n < aH2_G2 else 0
def aH3_f(d: Nat, m: Nat, n: Nat, u: Nat, v: Nat, i: Nat, j: Nat, k: Nat, c: Nat) -> Real:
    return sum((aC(u,k,a)*aH2(d,m,n,aDI(d,u,v,a,c),i,j)) for a in range(aNL(u)))
def aH3_F(d: Nat, m: Nat, n: Nat, u: Nat, v: Nat, i: Nat, j: Nat, k: Nat, c: Nat) -> Real:
    h_0 = aH2_E((d),(m),(n))
    h_1 = aH2_D1((d),(m),(n))
    h_2 = aH2_D2((d),(m),(n))
    h_3 = aH2_o((((d)*aH2_G1+(m))*aH2_G2+(n)))
    return sum((aC(u,k,a)*aH2_T(h_3 + (((aDI(d,u,v,a,c))*h_1+(i))*h_2+(j))) if (aDI(d,u,v,a,c)) < h_0 and (i) < h_1 and (j) < h_2 and ((n) < (m) or (j) <= (i)) else aC(u,k,a)*aH2(d,m,n,aDI(d,u,v,a,c),i,j)) for a in range(aNL(u)))
aH3_G0 = 2*aml()+1
aH3_G1 = aml()+1
aH3_G2 = aml()+1
aH3_G3 = aml()+1
aH3_G4 = aml()+1
@table(aH3_G0, aH3_G1, aH3_G2, aH3_G3, aH3_G4)
def aH3_D0(d: Nat, m: Nat, n: Nat, u: Nat, v: Nat) -> Nat:
    return anq(d,m,n)
@table(aH3_G0, aH3_G1, aH3_G2, aH3_G3, aH3_G4)
def aH3_D1(d: Nat, m: Nat, n: Nat, u: Nat, v: Nat) -> Nat:
    return anP(n)
@table(aH3_G0, aH3_G1, aH3_G2, aH3_G3, aH3_G4)
def aH3_D2(d: Nat, m: Nat, n: Nat, u: Nat, v: Nat) -> Nat:
    return aNL(v)
@table(aH3_G0, aH3_G1, aH3_G2, aH3_G3, aH3_G4)
def aH3_D3(d: Nat, m: Nat, n: Nat, u: Nat, v: Nat) -> Nat:
    return anq(d,u,v)
@table(aH3_G0*aH3_G1*aH3_G2*aH3_G3*aH3_G4+1)
def aH3_o(r: Nat) -> Nat:
    return 0 if r == 0 else aH3_o(r-1) + aH3_D0((r-1)//(aH3_G1*aH3_G2*aH3_G3*aH3_G4),(r-1)//(aH3_G2*aH3_G3*aH3_G4) % aH3_G1,(r-1)//(aH3_G3*aH3_G4) % aH3_G2,(r-1)//(aH3_G4) % aH3_G3,(r-1) % aH3_G4)*aH3_D1((r-1)//(aH3_G1*aH3_G2*aH3_G3*aH3_G4),(r-1)//(aH3_G2*aH3_G3*aH3_G4) % aH3_G1,(r-1)//(aH3_G3*aH3_G4) % aH3_G2,(r-1)//(aH3_G4) % aH3_G3,(r-1) % aH3_G4)*aH3_D2((r-1)//(aH3_G1*aH3_G2*aH3_G3*aH3_G4),(r-1)//(aH3_G2*aH3_G3*aH3_G4) % aH3_G1,(r-1)//(aH3_G3*aH3_G4) % aH3_G2,(r-1)//(aH3_G4) % aH3_G3,(r-1) % aH3_G4)*aH3_D3((r-1)//(aH3_G1*aH3_G2*aH3_G3*aH3_G4),(r-1)//(aH3_G2*aH3_G3*aH3_G4) % aH3_G1,(r-1)//(aH3_G3*aH3_G4) % aH3_G2,(r-1)//(aH3_G4) % aH3_G3,(r-1) % aH3_G4)
def aH3_s(n: Nat, a: Nat, b: Nat, x: Nat) -> Nat:
    return a if n == 0 else a if b <= a+1 else aH3_s(n-1, (a+b)//2, b, x) if aH3_o((a+b)//2) <= x else aH3_s(n-1, a, (a+b)//2, x)
@table(aH3_o(aH3_G0*aH3_G1*aH3_G2*aH3_G3*aH3_G4))
def aH3_r(x: Nat) -> Nat:
    return aH3_s(40, 0, aH3_G0*aH3_G1*aH3_G2*aH3_G3*aH3_G4, x)
def aH3_k0(x: Nat) -> Nat:
    return aH3_r(x)//(aH3_G1*aH3_G2*aH3_G3*aH3_G4)
def aH3_k1(x: Nat) -> Nat:
    return aH3_r(x)//(aH3_G2*aH3_G3*aH3_G4) % aH3_G1
def aH3_k2(x: Nat) -> Nat:
    return aH3_r(x)//(aH3_G3*aH3_G4) % aH3_G2
def aH3_k3(x: Nat) -> Nat:
    return aH3_r(x)//(aH3_G4) % aH3_G3
def aH3_k4(x: Nat) -> Nat:
    return aH3_r(x) % aH3_G4
@table(aH3_G0*aH3_G1*aH3_G2*aH3_G3*aH3_G4)
def aH3_d1(r: Nat) -> Nat:
    return aH3_D1(r//(aH3_G1*aH3_G2*aH3_G3*aH3_G4),r//(aH3_G2*aH3_G3*aH3_G4) % aH3_G1,r//(aH3_G3*aH3_G4) % aH3_G2,r//(aH3_G4) % aH3_G3,r % aH3_G4)
@table(aH3_G0*aH3_G1*aH3_G2*aH3_G3*aH3_G4)
def aH3_d2(r: Nat) -> Nat:
    return aH3_D2(r//(aH3_G1*aH3_G2*aH3_G3*aH3_G4),r//(aH3_G2*aH3_G3*aH3_G4) % aH3_G1,r//(aH3_G3*aH3_G4) % aH3_G2,r//(aH3_G4) % aH3_G3,r % aH3_G4)
@table(aH3_G0*aH3_G1*aH3_G2*aH3_G3*aH3_G4)
def aH3_d3(r: Nat) -> Nat:
    return aH3_D3(r//(aH3_G1*aH3_G2*aH3_G3*aH3_G4),r//(aH3_G2*aH3_G3*aH3_G4) % aH3_G1,r//(aH3_G3*aH3_G4) % aH3_G2,r//(aH3_G4) % aH3_G3,r % aH3_G4)
def aH3_k5(x: Nat) -> Nat:
    r = aH3_r(x)
    return (x - aH3_o(r))//(aH3_d1(r)*aH3_d2(r)*aH3_d3(r))
def aH3_k6(x: Nat) -> Nat:
    r = aH3_r(x)
    return (x - aH3_o(r))//(aH3_d2(r)*aH3_d3(r)) % aH3_d1(r)
def aH3_k7(x: Nat) -> Nat:
    r = aH3_r(x)
    return (x - aH3_o(r))//(aH3_d3(r)) % aH3_d2(r)
def aH3_k8(x: Nat) -> Nat:
    r = aH3_r(x)
    return (x - aH3_o(r)) % aH3_d3(r)
def aH3_i(d: Nat, m: Nat, n: Nat, u: Nat, v: Nat, i: Nat, j: Nat, k: Nat, c: Nat) -> Nat:
    return aH3_o(((((d*aH3_G1+m)*aH3_G2+n)*aH3_G3+u)*aH3_G4+v)) + (((i*aH3_D1(d,m,n,u,v)+j)*aH3_D2(d,m,n,u,v)+c)*aH3_D3(d,m,n,u,v)+k)
assert all(aH3_k0(aH3_i(d,m,n,u,v,i,j,k,c)) == d and aH3_k1(aH3_i(d,m,n,u,v,i,j,k,c)) == m and aH3_k2(aH3_i(d,m,n,u,v,i,j,k,c)) == n and aH3_k3(aH3_i(d,m,n,u,v,i,j,k,c)) == u and aH3_k4(aH3_i(d,m,n,u,v,i,j,k,c)) == v and aH3_k5(aH3_i(d,m,n,u,v,i,j,k,c)) == i and aH3_k6(aH3_i(d,m,n,u,v,i,j,k,c)) == j and aH3_k7(aH3_i(d,m,n,u,v,i,j,k,c)) == c and aH3_k8(aH3_i(d,m,n,u,v,i,j,k,c)) == k for d in range(aH3_G0) for m in range(aH3_G1) for n in range(aH3_G2) for u in range(aH3_G3) for v in range(aH3_G4) for i in range(aH3_D0(d,m,n,u,v)) for j in range(aH3_D1(d,m,n,u,v)) for c in range(aH3_D2(d,m,n,u,v)) for k in range(aH3_D3(d,m,n,u,v))) #aH3
def aH3_g(d: Nat, m: Nat, n: Nat, u: Nat, v: Nat, i: Nat, j: Nat, k: Nat, c: Nat) -> Real:
    return aH3_F(d,m,n,u,v,i,j,k,c) if n < m or j <= i else 0
@table(aH3_o(aH3_G0*aH3_G1*aH3_G2*aH3_G3*aH3_G4))
def aH3_T(x: Nat) -> Real:
    return aH3_g(aH3_k0(x), aH3_k1(x), aH3_k2(x), aH3_k3(x), aH3_k4(x), aH3_k5(x), aH3_k6(x), aH3_k8(x), aH3_k7(x))
def aH3(d: Nat, m: Nat, n: Nat, u: Nat, v: Nat, i: Nat, j: Nat, k: Nat, c: Nat) -> Real:
    return aH3_T(aH3_i(d,m,n,u,v,i,j,k,c)) if d < aH3_G0 and m < aH3_G1 and n < aH3_G2 and u < aH3_G3 and v < aH3_G4 and i < aH3_D0(d,m,n,u,v) and j < aH3_D1(d,m,n,u,v) and c < aH3_D2(d,m,n,u,v) and k < aH3_D3(d,m,n,u,v) and (n < m or j <= i) else aH3_f(d,m,n,u,v,i,j,k,c)
def aH3_E(d: Nat, m: Nat, n: Nat, u: Nat, v: Nat) -> Nat:
    return aH3_D0(d,m,n,u,v) if d < aH3_G0 and m < aH3_G1 and n < aH3_G2 and u < aH3_G3 and v < aH3_G4 else 0
def aH4_f(d: Nat, m: Nat, n: Nat, u: Nat, v: Nat, i: Nat, j: Nat, k: Nat, l: Nat) -> Real:
    return sum((aC(v,l,c)*aH3(d,m,n,u,v,i,j,k,c)) for c in range(aNL(v)))
def aH4_F(d: Nat, m: Nat, n: Nat, u: Nat, v: Nat, i: Nat, j: Nat, k: Nat, l: Nat) -> Real:
    h_0 = aH3_E((d),(m),(n),(u),(v))
    h_1 = aH3_D1((d),(m),(n),(u),(v))
    h_2 = aH3_D2((d),(m),(n),(u),(v))
    h_3 = aH3_D3((d),(m),(n),(u),(v))
    h_4 = aH3_o((((((d)*aH3_G1+(m))*aH3_G2+(n))*aH3_G3+(u))*aH3_G4+(v)))
    return sum((aC(v,l,c)*aH3_T(h_4 + ((((i)*h_1+(j))*h_2+(c))*h_3+(k))) if (i) < h_0 and (j) < h_1 and (c) < h_2 and (k) < h_3 and ((n) < (m) or (j) <= (i)) else aC(v,l,c)*aH3(d,m,n,u,v,i,j,k,c)) for c in range(aNL(v)))
aH4_G0 = 2*aml()+1
aH4_G1 = aml()+1
aH4_G2 = aml()+1
aH4_G3 = aml()+1
aH4_G4 = aml()+1
@table(aH4_G0, aH4_G1, aH4_G2, aH4_G3, aH4_G4)
def aH4_D0(d: Nat, m: Nat, n: Nat, u: Nat, v: Nat) -> Nat:
    return anq(d,m,n)
@table(aH4_G0, aH4_G1, aH4_G2, aH4_G3, aH4_G4)
def aH4_D1(d: Nat, m: Nat, n: Nat, u: Nat, v: Nat) -> Nat:
    return anP(n)
@table(aH4_G0, aH4_G1, aH4_G2, aH4_G3, aH4_G4)
def aH4_D2(d: Nat, m: Nat, n: Nat, u: Nat, v: Nat) -> Nat:
    return anq(d,u,v)
@table(aH4_G0, aH4_G1, aH4_G2, aH4_G3, aH4_G4)
def aH4_D3(d: Nat, m: Nat, n: Nat, u: Nat, v: Nat) -> Nat:
    return anP(v)
# Left out here: 39 repetitive lines, which define aH4_o, aH4_s, aH4_r, aH4_k0, aH4_k1, aH4_k2, aH4_k3, aH4_k4, aH4_d1, aH4_d2, aH4_d3, aH4_k5 and more.

def aH4_i(d: Nat, m: Nat, n: Nat, u: Nat, v: Nat, i: Nat, j: Nat, k: Nat, l: Nat) -> Nat:
    return aH4_o(((((d*aH4_G1+m)*aH4_G2+n)*aH4_G3+u)*aH4_G4+v)) + (((i*aH4_D1(d,m,n,u,v)+j)*aH4_D2(d,m,n,u,v)+k)*aH4_D3(d,m,n,u,v)+l)
assert all(aH4_k0(aH4_i(d,m,n,u,v,i,j,k,l)) == d and aH4_k1(aH4_i(d,m,n,u,v,i,j,k,l)) == m and aH4_k2(aH4_i(d,m,n,u,v,i,j,k,l)) == n and aH4_k3(aH4_i(d,m,n,u,v,i,j,k,l)) == u and aH4_k4(aH4_i(d,m,n,u,v,i,j,k,l)) == v and aH4_k5(aH4_i(d,m,n,u,v,i,j,k,l)) == i and aH4_k6(aH4_i(d,m,n,u,v,i,j,k,l)) == j and aH4_k7(aH4_i(d,m,n,u,v,i,j,k,l)) == k and aH4_k8(aH4_i(d,m,n,u,v,i,j,k,l)) == l for d in range(aH4_G0) for m in range(aH4_G1) for n in range(aH4_G2) for u in range(aH4_G3) for v in range(aH4_G4) for i in range(aH4_D0(d,m,n,u,v)) for j in range(aH4_D1(d,m,n,u,v)) for k in range(aH4_D2(d,m,n,u,v)) for l in range(aH4_D3(d,m,n,u,v))) #aH4
def aH4_g(d: Nat, m: Nat, n: Nat, u: Nat, v: Nat, i: Nat, j: Nat, k: Nat, l: Nat) -> Real:
    return aH4_F(d,m,n,u,v,i,j,k,l) if (n < m or j <= i) and (v < u or l <= k) else 0
@table(aH4_o(aH4_G0*aH4_G1*aH4_G2*aH4_G3*aH4_G4))
def aH4_T(x: Nat) -> Real:
    return aH4_g(aH4_k0(x), aH4_k1(x), aH4_k2(x), aH4_k3(x), aH4_k4(x), aH4_k5(x), aH4_k6(x), aH4_k7(x), aH4_k8(x))
def aH4(d: Nat, m: Nat, n: Nat, u: Nat, v: Nat, i: Nat, j: Nat, k: Nat, l: Nat) -> Real:
    return aH4_T(aH4_i(d,m,n,u,v,i,j,k,l)) if d < aH4_G0 and m < aH4_G1 and n < aH4_G2 and u < aH4_G3 and v < aH4_G4 and i < aH4_D0(d,m,n,u,v) and j < aH4_D1(d,m,n,u,v) and k < aH4_D2(d,m,n,u,v) and l < aH4_D3(d,m,n,u,v) and ((n < m or j <= i) and (v < u or l <= k)) else aH4_f(d,m,n,u,v,i,j,k,l)
def aH4_E(d: Nat, m: Nat, n: Nat, u: Nat, v: Nat) -> Nat:
    return aH4_D0(d,m,n,u,v) if d < aH4_G0 and m < aH4_G1 and n < aH4_G2 and u < aH4_G3 and v < aH4_G4 else 0
def aE1(d: Nat, p: Nat, r: Nat, q: Nat, s: Nat) -> Real:
    return aH4(d, aom(p), aom(r), aom(q), aom(s), ai(p), ai(r), ai(q), ai(s))
@table(aL())
def aky(p: Nat) -> Nat:
    return 1000*aom(p) + ai(p)
def aE2(d: Nat, p: Nat, r: Nat, q: Nat, s: Nat) -> Real:
    return aE1(d,p,r,q,s) if aky(s) <= aky(q) else aE1(d,p,r,s,q)
def aER(p: Nat, q: Nat, r: Nat, s: Nat) -> Real:
    return (aE2(dd(au(p),au(r)),p,r,q,s) if aky(r) <= aky(p) else aE2(dd(au(p),au(r)),r,p,q,s)) if au(p)+au(q) == au(r)+au(s) else 0
def nk() -> Nat: ...
def mu0() -> Real: ...
def cst(A: Nat) -> Real: ...
def zH() -> Real: ...
dk = 0.9/nk()
def tk(k: Nat) -> Real:
    return 2.1 + k*dk
def vn(k: Nat) -> Real:
    return 45/2.309 + 5/tk(k) + 9/(tk(k)+2.309) - 0.17*dk**2
def jz(A: Nat) -> Real:
    return -2.309 if A == 0 else 0 if A == 1 else zH()
def wn() -> Nat: ...
def jq() -> Nat: ...
def wd() -> Real: ...
def ww(g: Nat) -> Real: ...
def wg(g: Nat) -> Real: ...
def oq(A: Nat, g: Nat, j: Nat) -> Real: ...
def oa(A: Nat, g: Nat, j: Nat) -> Real: ...
def ovn(a: Real, b: Real, r: Real) -> Real:
    return sqrt(pi/(a+b))**3*exp(-(a*b/(a+b))*r**2)
@table(3, wn(), jq())
def jc(A: Nat, g: Nat, j: Nat) -> Real:
    return ww(g)*oq(A,g,j)*sqrt(pi/(wg(g)+oa(A,g,j)))**3
@table(3, wn(), jq())
def ja(A: Nat, g: Nat, j: Nat) -> Real:
    return wg(g)*oa(A,g,j)/(wg(g)+oa(A,g,j))
assert all(0 <= ww(g) and 0 < wg(g) and all(0 < oa(A,g,j) for A in range(3) for j in range(jq())) for g in range(wn())) #ww
ons = sum(ww(g)*(7*ovn(wg(g),wg(g),0) + sum(oq(A,g,j)*oq(B,g,i)*ovn(oa(A,g,j),oa(B,g,i),jz(A)-jz(B)) for A in range(3) for j in range(jq()) for B in range(3) for i in range(jq()))/2) for g in range(wn())) + 91*wd()
def rlo(i: Nat, e: Nat) -> Real:
    return sum(lgn(arc(g), ara(g), i, e) for g in range(arn()))
assert all(0 < rlo(i,e) and 1 <= (lsn(1,0,i,e) + sum(lgn(-(ww(g)*sqrt(pi/(wg(g)+wg(g)))**3), wg(g)*wg(g)/(wg(g)+wg(g)), i, e) for g in range(wn())) + wd())*rlo(i,e) for i in range(100001) for e in range(2)) #kr
def no() -> Nat: ...
def nM() -> Nat: ...
def tn() -> Nat: ...
def te(v: Nat) -> Real: ...
def tl(v: Nat) -> Nat: ...
def tv(v: Nat) -> Nat: ...
def tsc(v: Nat) -> Real: ...
def tud(v: Nat, i: Nat) -> Real: ...
def tof(v: Nat, k: Nat, l: Nat) -> Nat: ...
def tfl(v: Nat, k: Nat) -> Nat:
    return k if amm() <= tl(v) else aen(2*amm()-au(k), ai(k))
assert no() <= nM() and nM() <= aNN() and all(0 < te(v) for v in range(tn())) #te
@table(aNN(), tn())
def tU(b: Nat, v: Nat) -> Real:
    return tud(tv(v), ai(b)) if au(b) == tl(v) else 0
@table(aNN(), no(), no(), tn())
def tz(b: Nat, k: Nat, l: Nat, v: Nat) -> Real:
    return tsc(tv(v))*dq(tof(tv(v), tfl(v,k), tfl(v,l)) + ai(b)) if au(b)+tl(v) == au(k)+au(l) else 0
@table(aNN(), no(), no(), tn())
def ts(b: Nat, k: Nat, l: Nat, v: Nat) -> Real:
    return 2*tz(b,k,l,v) - tz(b,l,k,v)
@table(no(), no(), aNN(), aNN())
def ze(k: Nat, l: Nat, r: Nat, s: Nat) -> Real:
    return sum(tU(r,v)*tz(s,k,l,v) for v in range(tn())) + sum(tU(s,v)*tz(r,l,k,v) for v in range(tn())) if au(r)+au(s) == au(k)+au(l) else 0
def RZ1_f(k: Nat, l: Nat, v: Nat, b: Nat, r: Nat) -> Real:
    return sum(aCo(s,b)*ze(k,l,r,s) if au(s) == v else 0 for s in range(aNN()))
RZ1_G0 = no()
RZ1_G1 = no()
RZ1_G2 = 2*amm()+1
@table(RZ1_G0, RZ1_G1, RZ1_G2)
def RZ1_D0(k: Nat, l: Nat, v: Nat) -> Nat:
    return aNL(am(v))
@table(RZ1_G0, RZ1_G1, RZ1_G2)
def RZ1_D1(k: Nat, l: Nat, v: Nat) -> Nat:
    return aNN() if k <= l else 0
@table(RZ1_G0*RZ1_G1*RZ1_G2+1)
def RZ1_o(r: Nat) -> Nat:
    return 0 if r == 0 else RZ1_o(r-1) + RZ1_D0((r-1)//(RZ1_G1*RZ1_G2),(r-1)//(RZ1_G2) % RZ1_G1,(r-1) % RZ1_G2)*RZ1_D1((r-1)//(RZ1_G1*RZ1_G2),(r-1)//(RZ1_G2) % RZ1_G1,(r-1) % RZ1_G2)
def RZ1_s(n: Nat, a: Nat, b: Nat, x: Nat) -> Nat:
    return a if n == 0 else a if b <= a+1 else RZ1_s(n-1, (a+b)//2, b, x) if RZ1_o((a+b)//2) <= x else RZ1_s(n-1, a, (a+b)//2, x)
@table(RZ1_o(RZ1_G0*RZ1_G1*RZ1_G2))
def RZ1_r(x: Nat) -> Nat:
    return RZ1_s(40, 0, RZ1_G0*RZ1_G1*RZ1_G2, x)
def RZ1_k0(x: Nat) -> Nat:
    return RZ1_r(x)//(RZ1_G1*RZ1_G2)
def RZ1_k1(x: Nat) -> Nat:
    return RZ1_r(x)//(RZ1_G2) % RZ1_G1
def RZ1_k2(x: Nat) -> Nat:
    return RZ1_r(x) % RZ1_G2
@table(RZ1_G0*RZ1_G1*RZ1_G2)
def RZ1_d1(r: Nat) -> Nat:
    return RZ1_D1(r//(RZ1_G1*RZ1_G2),r//(RZ1_G2) % RZ1_G1,r % RZ1_G2)
def RZ1_k3(x: Nat) -> Nat:
    r = RZ1_r(x)
    return (x - RZ1_o(r))//(RZ1_d1(r))
def RZ1_k4(x: Nat) -> Nat:
    r = RZ1_r(x)
    return (x - RZ1_o(r)) % RZ1_d1(r)
def RZ1_i(k: Nat, l: Nat, v: Nat, b: Nat, r: Nat) -> Nat:
    return RZ1_o(((k*RZ1_G1+l)*RZ1_G2+v)) + (b*RZ1_D1(k,l,v)+r)
assert all(RZ1_k0(RZ1_i(k,l,v,b,r)) == k and RZ1_k1(RZ1_i(k,l,v,b,r)) == l and RZ1_k2(RZ1_i(k,l,v,b,r)) == v and RZ1_k3(RZ1_i(k,l,v,b,r)) == b and RZ1_k4(RZ1_i(k,l,v,b,r)) == r for k in range(RZ1_G0) for l in range(RZ1_G1) for v in range(RZ1_G2) for b in range(RZ1_D0(k,l,v)) for r in range(RZ1_D1(k,l,v))) #RZ1
def RZ1_g(k: Nat, l: Nat, v: Nat, b: Nat, r: Nat) -> Real:
    return RZ1_f(k,l,v,b,r) if au(r)+v == au(k)+au(l) else 0
@table(RZ1_o(RZ1_G0*RZ1_G1*RZ1_G2))
def RZ1_T(x: Nat) -> Real:
    return RZ1_g(RZ1_k0(x), RZ1_k1(x), RZ1_k2(x), RZ1_k3(x), RZ1_k4(x))
def RZ1(k: Nat, l: Nat, v: Nat, b: Nat, r: Nat) -> Real:
    return RZ1_T(RZ1_i(k,l,v,b,r)) if k < RZ1_G0 and l < RZ1_G1 and v < RZ1_G2 and b < RZ1_D0(k,l,v) and r < RZ1_D1(k,l,v) and (au(r)+v == au(k)+au(l)) else RZ1_f(k,l,v,b,r)
def RZ1_E(k: Nat, l: Nat, v: Nat) -> Nat:
    return RZ1_D0(k,l,v) if k < RZ1_G0 and l < RZ1_G1 and v < RZ1_G2 else 0
def RZ2_f(k: Nat, l: Nat, u: Nat, v: Nat, a: Nat, b: Nat) -> Real:
    return sum(aCo(r,a)*RZ1(k,l,v,b,r) if au(r) == u else 0 for r in range(aNN()))
RZ2_G0 = no()
RZ2_G1 = no()
RZ2_G2 = 2*amm()+1
RZ2_G3 = 2*amm()+1
@table(RZ2_G0, RZ2_G1, RZ2_G2, RZ2_G3)
def RZ2_D0(k: Nat, l: Nat, u: Nat, v: Nat) -> Nat:
    return aNL(am(u)) if k <= l and u+v == au(k)+au(l) else 0
@table(RZ2_G0, RZ2_G1, RZ2_G2, RZ2_G3)
def RZ2_D1(k: Nat, l: Nat, u: Nat, v: Nat) -> Nat:
    return aNL(am(v))
@table(RZ2_G0*RZ2_G1*RZ2_G2*RZ2_G3+1)
def RZ2_o(r: Nat) -> Nat:
    return 0 if r == 0 else RZ2_o(r-1) + RZ2_D0((r-1)//(RZ2_G1*RZ2_G2*RZ2_G3),(r-1)//(RZ2_G2*RZ2_G3) % RZ2_G1,(r-1)//(RZ2_G3) % RZ2_G2,(r-1) % RZ2_G3)*RZ2_D1((r-1)//(RZ2_G1*RZ2_G2*RZ2_G3),(r-1)//(RZ2_G2*RZ2_G3) % RZ2_G1,(r-1)//(RZ2_G3) % RZ2_G2,(r-1) % RZ2_G3)
def RZ2_s(n: Nat, a: Nat, b: Nat, x: Nat) -> Nat:
    return a if n == 0 else a if b <= a+1 else RZ2_s(n-1, (a+b)//2, b, x) if RZ2_o((a+b)//2) <= x else RZ2_s(n-1, a, (a+b)//2, x)
@table(RZ2_o(RZ2_G0*RZ2_G1*RZ2_G2*RZ2_G3))
def RZ2_r(x: Nat) -> Nat:
    return RZ2_s(40, 0, RZ2_G0*RZ2_G1*RZ2_G2*RZ2_G3, x)
def RZ2_k0(x: Nat) -> Nat:
    return RZ2_r(x)//(RZ2_G1*RZ2_G2*RZ2_G3)
def RZ2_k1(x: Nat) -> Nat:
    return RZ2_r(x)//(RZ2_G2*RZ2_G3) % RZ2_G1
def RZ2_k2(x: Nat) -> Nat:
    return RZ2_r(x)//(RZ2_G3) % RZ2_G2
def RZ2_k3(x: Nat) -> Nat:
    return RZ2_r(x) % RZ2_G3
@table(RZ2_G0*RZ2_G1*RZ2_G2*RZ2_G3)
def RZ2_d1(r: Nat) -> Nat:
    return RZ2_D1(r//(RZ2_G1*RZ2_G2*RZ2_G3),r//(RZ2_G2*RZ2_G3) % RZ2_G1,r//(RZ2_G3) % RZ2_G2,r % RZ2_G3)
def RZ2_k4(x: Nat) -> Nat:
    r = RZ2_r(x)
    return (x - RZ2_o(r))//(RZ2_d1(r))
def RZ2_k5(x: Nat) -> Nat:
    r = RZ2_r(x)
    return (x - RZ2_o(r)) % RZ2_d1(r)
def RZ2_i(k: Nat, l: Nat, u: Nat, v: Nat, a: Nat, b: Nat) -> Nat:
    return RZ2_o((((k*RZ2_G1+l)*RZ2_G2+u)*RZ2_G3+v)) + (a*RZ2_D1(k,l,u,v)+b)
assert all(RZ2_k0(RZ2_i(k,l,u,v,a,b)) == k and RZ2_k1(RZ2_i(k,l,u,v,a,b)) == l and RZ2_k2(RZ2_i(k,l,u,v,a,b)) == u and RZ2_k3(RZ2_i(k,l,u,v,a,b)) == v and RZ2_k4(RZ2_i(k,l,u,v,a,b)) == a and RZ2_k5(RZ2_i(k,l,u,v,a,b)) == b for k in range(RZ2_G0) for l in range(RZ2_G1) for u in range(RZ2_G2) for v in range(RZ2_G3) for a in range(RZ2_D0(k,l,u,v)) for b in range(RZ2_D1(k,l,u,v))) #RZ2
@table(RZ2_o(RZ2_G0*RZ2_G1*RZ2_G2*RZ2_G3))
def RZ2_T(x: Nat) -> Real:
    return RZ2_f(RZ2_k0(x), RZ2_k1(x), RZ2_k2(x), RZ2_k3(x), RZ2_k4(x), RZ2_k5(x))
def RZ2(k: Nat, l: Nat, u: Nat, v: Nat, a: Nat, b: Nat) -> Real:
    return RZ2_T(RZ2_i(k,l,u,v,a,b)) if k < RZ2_G0 and l < RZ2_G1 and u < RZ2_G2 and v < RZ2_G3 and a < RZ2_D0(k,l,u,v) and b < RZ2_D1(k,l,u,v) else RZ2_f(k,l,u,v,a,b)
def RZ2_E(k: Nat, l: Nat, u: Nat, v: Nat) -> Nat:
    return RZ2_D0(k,l,u,v) if k < RZ2_G0 and l < RZ2_G1 and u < RZ2_G2 and v < RZ2_G3 else 0
def RZi(d: Nat, m: Nat, n: Nat, m2: Nat, n2: Nat, a: Nat, b: Nat, k: Nat, l: Nat, x: Nat, y: Nat) -> Real:
    return sum((RZ2(k,l,x,y,c,e)*aB2(d, aDI(d,m,m2,a,c), aDI(d,n,n2,b,e))) for c in range(aNL(m2)) for e in range(aNL(n2)))
def RZi_F(d: Nat, m: Nat, n: Nat, m2: Nat, n2: Nat, a: Nat, b: Nat, k: Nat, l: Nat, x: Nat, y: Nat) -> Real:
    h_0 = RZ2_E((k),(l),(x),(y))
    h_1 = RZ2_D1((k),(l),(x),(y))
    h_2 = RZ2_o(((((k)*RZ2_G1+(l))*RZ2_G2+(x))*RZ2_G3+(y)))
    return sum((aB2m_F(RZ2_T(h_2 + ((c)*h_1+(e))),d, aDI(d,m,m2,a,c), aDI(d,n,n2,b,e)) if (c) < h_0 and (e) < h_1 else RZ2(k,l,x,y,c,e)*aB2(d, aDI(d,m,m2,a,c), aDI(d,n,n2,b,e))) for c in range(aNL(m2)) for e in range(aNL(n2)))
def RZ3_f(u: Nat, v: Nat, a: Nat, b: Nat, k: Nat, l: Nat) -> Real:
    return sum(RZi(dd(u,x),am(u),am(v),am(x),am(y),a,b,k,l,x,y) if u+v == x+y else 0 for x in range(2*amm()+1) for y in range(2*amm()+1))
def RZ3_F(u: Nat, v: Nat, a: Nat, b: Nat, k: Nat, l: Nat) -> Real:
    return sum(RZi_F(dd(u,x),am(u),am(v),am(x),am(y),a,b,k,l,x,y) if u+v == x+y else 0 for x in range(2*amm()+1) for y in range(2*amm()+1))
RZ3_G0 = 2*amm()+1
RZ3_G1 = 2*amm()+1
@table(RZ3_G0, RZ3_G1)
def RZ3_D0(u: Nat, v: Nat) -> Nat:
    return aNL(am(u))
@table(RZ3_G0, RZ3_G1)
def RZ3_D1(u: Nat, v: Nat) -> Nat:
    return aNL(am(v))
@table(RZ3_G0, RZ3_G1)
def RZ3_D2(u: Nat, v: Nat) -> Nat:
    return no()
@table(RZ3_G0, RZ3_G1)
def RZ3_D3(u: Nat, v: Nat) -> Nat:
    return no()
@table(RZ3_G0*RZ3_G1+1)
def RZ3_o(r: Nat) -> Nat:
    return 0 if r == 0 else RZ3_o(r-1) + RZ3_D0((r-1)//(RZ3_G1),(r-1) % RZ3_G1)*RZ3_D1((r-1)//(RZ3_G1),(r-1) % RZ3_G1)*RZ3_D2((r-1)//(RZ3_G1),(r-1) % RZ3_G1)*RZ3_D3((r-1)//(RZ3_G1),(r-1) % RZ3_G1)
def RZ3_s(n: Nat, a: Nat, b: Nat, x: Nat) -> Nat:
    return a if n == 0 else a if b <= a+1 else RZ3_s(n-1, (a+b)//2, b, x) if RZ3_o((a+b)//2) <= x else RZ3_s(n-1, a, (a+b)//2, x)
@table(RZ3_o(RZ3_G0*RZ3_G1))
def RZ3_r(x: Nat) -> Nat:
    return RZ3_s(40, 0, RZ3_G0*RZ3_G1, x)
def RZ3_k0(x: Nat) -> Nat:
    return RZ3_r(x)//(RZ3_G1)
def RZ3_k1(x: Nat) -> Nat:
    return RZ3_r(x) % RZ3_G1
@table(RZ3_G0*RZ3_G1)
def RZ3_d1(r: Nat) -> Nat:
    return RZ3_D1(r//(RZ3_G1),r % RZ3_G1)
@table(RZ3_G0*RZ3_G1)
def RZ3_d2(r: Nat) -> Nat:
    return RZ3_D2(r//(RZ3_G1),r % RZ3_G1)
@table(RZ3_G0*RZ3_G1)
def RZ3_d3(r: Nat) -> Nat:
    return RZ3_D3(r//(RZ3_G1),r % RZ3_G1)
def RZ3_k2(x: Nat) -> Nat:
    r = RZ3_r(x)
    return (x - RZ3_o(r))//(RZ3_d1(r)*RZ3_d2(r)*RZ3_d3(r))
def RZ3_k3(x: Nat) -> Nat:
    r = RZ3_r(x)
    return (x - RZ3_o(r))//(RZ3_d2(r)*RZ3_d3(r)) % RZ3_d1(r)
def RZ3_k4(x: Nat) -> Nat:
    r = RZ3_r(x)
    return (x - RZ3_o(r))//(RZ3_d3(r)) % RZ3_d2(r)
def RZ3_k5(x: Nat) -> Nat:
    r = RZ3_r(x)
    return (x - RZ3_o(r)) % RZ3_d3(r)
def RZ3_i(u: Nat, v: Nat, a: Nat, b: Nat, k: Nat, l: Nat) -> Nat:
    return RZ3_o((u*RZ3_G1+v)) + (((a*RZ3_D1(u,v)+b)*RZ3_D2(u,v)+k)*RZ3_D3(u,v)+l)
assert all(RZ3_k0(RZ3_i(u,v,a,b,k,l)) == u and RZ3_k1(RZ3_i(u,v,a,b,k,l)) == v and RZ3_k2(RZ3_i(u,v,a,b,k,l)) == a and RZ3_k3(RZ3_i(u,v,a,b,k,l)) == b and RZ3_k4(RZ3_i(u,v,a,b,k,l)) == k and RZ3_k5(RZ3_i(u,v,a,b,k,l)) == l for u in range(RZ3_G0) for v in range(RZ3_G1) for a in range(RZ3_D0(u,v)) for b in range(RZ3_D1(u,v)) for k in range(RZ3_D2(u,v)) for l in range(RZ3_D3(u,v))) #RZ3
def RZ3_g(u: Nat, v: Nat, a: Nat, b: Nat, k: Nat, l: Nat) -> Real:
    return RZ3_F(u,v,a,b,k,l) if k <= l and u+v == au(k)+au(l) else 0
@table(RZ3_o(RZ3_G0*RZ3_G1))
def RZ3_T(x: Nat) -> Real:
    return RZ3_g(RZ3_k0(x), RZ3_k1(x), RZ3_k2(x), RZ3_k3(x), RZ3_k4(x), RZ3_k5(x))
def RZ3(u: Nat, v: Nat, a: Nat, b: Nat, k: Nat, l: Nat) -> Real:
    return RZ3_T(RZ3_i(u,v,a,b,k,l)) if u < RZ3_G0 and v < RZ3_G1 and a < RZ3_D0(u,v) and b < RZ3_D1(u,v) and k < RZ3_D2(u,v) and l < RZ3_D3(u,v) and (k <= l and u+v == au(k)+au(l)) else RZ3_f(u,v,a,b,k,l)
def RZ3_E(u: Nat, v: Nat) -> Nat:
    return RZ3_D0(u,v) if u < RZ3_G0 and v < RZ3_G1 else 0
def RZ4_f(k: Nat, l: Nat, v: Nat, p: Nat, b: Nat) -> Real:
    return sum(aCo(p,a)*RZ3(au(p),v,a,b,k,l) for a in range(aNL(aom(p))))
RZ4_G0 = no()
RZ4_G1 = no()
RZ4_G2 = 2*amm()+1
@table(RZ4_G0, RZ4_G1, RZ4_G2)
def RZ4_D0(k: Nat, l: Nat, v: Nat) -> Nat:
    return aNN() if k <= l else 0
@table(RZ4_G0, RZ4_G1, RZ4_G2)
def RZ4_D1(k: Nat, l: Nat, v: Nat) -> Nat:
    return aNL(am(v))
@table(RZ4_G0*RZ4_G1*RZ4_G2+1)
def RZ4_o(r: Nat) -> Nat:
    return 0 if r == 0 else RZ4_o(r-1) + RZ4_D0((r-1)//(RZ4_G1*RZ4_G2),(r-1)//(RZ4_G2) % RZ4_G1,(r-1) % RZ4_G2)*RZ4_D1((r-1)//(RZ4_G1*RZ4_G2),(r-1)//(RZ4_G2) % RZ4_G1,(r-1) % RZ4_G2)
def RZ4_s(n: Nat, a: Nat, b: Nat, x: Nat) -> Nat:
    return a if n == 0 else a if b <= a+1 else RZ4_s(n-1, (a+b)//2, b, x) if RZ4_o((a+b)//2) <= x else RZ4_s(n-1, a, (a+b)//2, x)
@table(RZ4_o(RZ4_G0*RZ4_G1*RZ4_G2))
def RZ4_r(x: Nat) -> Nat:
    return RZ4_s(40, 0, RZ4_G0*RZ4_G1*RZ4_G2, x)
def RZ4_k0(x: Nat) -> Nat:
    return RZ4_r(x)//(RZ4_G1*RZ4_G2)
def RZ4_k1(x: Nat) -> Nat:
    return RZ4_r(x)//(RZ4_G2) % RZ4_G1
def RZ4_k2(x: Nat) -> Nat:
    return RZ4_r(x) % RZ4_G2
@table(RZ4_G0*RZ4_G1*RZ4_G2)
def RZ4_d1(r: Nat) -> Nat:
    return RZ4_D1(r//(RZ4_G1*RZ4_G2),r//(RZ4_G2) % RZ4_G1,r % RZ4_G2)
def RZ4_k3(x: Nat) -> Nat:
    r = RZ4_r(x)
    return (x - RZ4_o(r))//(RZ4_d1(r))
def RZ4_k4(x: Nat) -> Nat:
    r = RZ4_r(x)
    return (x - RZ4_o(r)) % RZ4_d1(r)
def RZ4_i(k: Nat, l: Nat, v: Nat, p: Nat, b: Nat) -> Nat:
    return RZ4_o(((k*RZ4_G1+l)*RZ4_G2+v)) + (p*RZ4_D1(k,l,v)+b)
assert all(RZ4_k0(RZ4_i(k,l,v,p,b)) == k and RZ4_k1(RZ4_i(k,l,v,p,b)) == l and RZ4_k2(RZ4_i(k,l,v,p,b)) == v and RZ4_k3(RZ4_i(k,l,v,p,b)) == p and RZ4_k4(RZ4_i(k,l,v,p,b)) == b for k in range(RZ4_G0) for l in range(RZ4_G1) for v in range(RZ4_G2) for p in range(RZ4_D0(k,l,v)) for b in range(RZ4_D1(k,l,v))) #RZ4
def RZ4_g(k: Nat, l: Nat, v: Nat, p: Nat, b: Nat) -> Real:
    return RZ4_f(k,l,v,p,b) if au(p)+v == au(k)+au(l) else 0
@table(RZ4_o(RZ4_G0*RZ4_G1*RZ4_G2))
def RZ4_T(x: Nat) -> Real:
    return RZ4_g(RZ4_k0(x), RZ4_k1(x), RZ4_k2(x), RZ4_k3(x), RZ4_k4(x))
def RZ4(k: Nat, l: Nat, v: Nat, p: Nat, b: Nat) -> Real:
    return RZ4_T(RZ4_i(k,l,v,p,b)) if k < RZ4_G0 and l < RZ4_G1 and v < RZ4_G2 and p < RZ4_D0(k,l,v) and b < RZ4_D1(k,l,v) and (au(p)+v == au(k)+au(l)) else RZ4_f(k,l,v,p,b)
def RZ4_E(k: Nat, l: Nat, v: Nat) -> Nat:
    return RZ4_D0(k,l,v) if k < RZ4_G0 and l < RZ4_G1 and v < RZ4_G2 else 0
def RZ5_f(k: Nat, l: Nat, p: Nat, q: Nat) -> Real:
    return sum(aCo(q,b)*RZ4(k,l,au(q),p,b) for b in range(aNL(aom(q))))
RZ5_G0 = no()
RZ5_G1 = no()
@table(RZ5_G0, RZ5_G1)
def RZ5_D0(k: Nat, l: Nat) -> Nat:
    return aNN() if k <= l else 0
@table(RZ5_G0, RZ5_G1)
def RZ5_D1(k: Nat, l: Nat) -> Nat:
    return aNN()
@table(RZ5_G0*RZ5_G1+1)
def RZ5_o(r: Nat) -> Nat:
    return 0 if r == 0 else RZ5_o(r-1) + RZ5_D0((r-1)//(RZ5_G1),(r-1) % RZ5_G1)*RZ5_D1((r-1)//(RZ5_G1),(r-1) % RZ5_G1)
def RZ5_s(n: Nat, a: Nat, b: Nat, x: Nat) -> Nat:
    return a if n == 0 else a if b <= a+1 else RZ5_s(n-1, (a+b)//2, b, x) if RZ5_o((a+b)//2) <= x else RZ5_s(n-1, a, (a+b)//2, x)
@table(RZ5_o(RZ5_G0*RZ5_G1))
def RZ5_r(x: Nat) -> Nat:
    return RZ5_s(40, 0, RZ5_G0*RZ5_G1, x)
def RZ5_k0(x: Nat) -> Nat:
    return RZ5_r(x)//(RZ5_G1)
def RZ5_k1(x: Nat) -> Nat:
    return RZ5_r(x) % RZ5_G1
@table(RZ5_G0*RZ5_G1)
def RZ5_d1(r: Nat) -> Nat:
    return RZ5_D1(r//(RZ5_G1),r % RZ5_G1)
def RZ5_k2(x: Nat) -> Nat:
    r = RZ5_r(x)
    return (x - RZ5_o(r))//(RZ5_d1(r))
def RZ5_k3(x: Nat) -> Nat:
    r = RZ5_r(x)
    return (x - RZ5_o(r)) % RZ5_d1(r)
def RZ5_i(k: Nat, l: Nat, p: Nat, q: Nat) -> Nat:
    return RZ5_o((k*RZ5_G1+l)) + (p*RZ5_D1(k,l)+q)
assert all(RZ5_k0(RZ5_i(k,l,p,q)) == k and RZ5_k1(RZ5_i(k,l,p,q)) == l and RZ5_k2(RZ5_i(k,l,p,q)) == p and RZ5_k3(RZ5_i(k,l,p,q)) == q for k in range(RZ5_G0) for l in range(RZ5_G1) for p in range(RZ5_D0(k,l)) for q in range(RZ5_D1(k,l))) #RZ5
def RZ5_g(k: Nat, l: Nat, p: Nat, q: Nat) -> Real:
    return RZ5_f(k,l,p,q) if au(p)+au(q) == au(k)+au(l) else 0
@table(RZ5_o(RZ5_G0*RZ5_G1))
def RZ5_T(x: Nat) -> Real:
    return RZ5_g(RZ5_k0(x), RZ5_k1(x), RZ5_k2(x), RZ5_k3(x))
def RZ5(k: Nat, l: Nat, p: Nat, q: Nat) -> Real:
    return RZ5_T(RZ5_i(k,l,p,q)) if k < RZ5_G0 and l < RZ5_G1 and p < RZ5_D0(k,l) and q < RZ5_D1(k,l) and (au(p)+au(q) == au(k)+au(l)) else RZ5_f(k,l,p,q)
def RZ5_E(k: Nat, l: Nat) -> Nat:
    return RZ5_D0(k,l) if k < RZ5_G0 and l < RZ5_G1 else 0
def RZ(k: Nat, l: Nat, p: Nat, q: Nat) -> Real:
    return (RZ5(k,l,p,q) if k <= l else RZ5(l,k,q,p)) if au(p)+au(q) == au(k)+au(l) else 0
@table(no(), no(), no(), no())
def ZRZ(k: Nat, l: Nat, m: Nat, n: Nat) -> Real:
    return sum(ze(k,l,p,q)*RZ(m,n,p,q) for p in range(aNN()) for q in range(aNN()))
@table(no(), no(), no(), no())
def ZZ(k: Nat, l: Nat, m: Nat, n: Nat) -> Real:
    return sum(tz(b,k,l,v)*tz(b,m,n,v) for b in range(aNN()) for v in range(tn()))
def TS_f(l: Nat, b: Nat, m: Nat, c: Nat) -> Real:
    return sum((1+te(v))/2*sum(ts(b,j,l,v)*ts(c,j,m,v) for j in range(no())) for v in range(tn()))
TS_G0 = no()
TS_G1 = nM()
@table(TS_G0, TS_G1)
def TS_D0(l: Nat, b: Nat) -> Nat:
    return no()
@table(TS_G0, TS_G1)
def TS_D1(l: Nat, b: Nat) -> Nat:
    return nM()
@table(TS_G0*TS_G1+1)
def TS_o(r: Nat) -> Nat:
    return 0 if r == 0 else TS_o(r-1) + TS_D0((r-1)//(TS_G1),(r-1) % TS_G1)*TS_D1((r-1)//(TS_G1),(r-1) % TS_G1)
def TS_s(n: Nat, a: Nat, b: Nat, x: Nat) -> Nat:
    return a if n == 0 else a if b <= a+1 else TS_s(n-1, (a+b)//2, b, x) if TS_o((a+b)//2) <= x else TS_s(n-1, a, (a+b)//2, x)
@table(TS_o(TS_G0*TS_G1))
def TS_r(x: Nat) -> Nat:
    return TS_s(40, 0, TS_G0*TS_G1, x)
def TS_k0(x: Nat) -> Nat:
    return TS_r(x)//(TS_G1)
def TS_k1(x: Nat) -> Nat:
    return TS_r(x) % TS_G1
@table(TS_G0*TS_G1)
def TS_d1(r: Nat) -> Nat:
    return TS_D1(r//(TS_G1),r % TS_G1)
def TS_k2(x: Nat) -> Nat:
    r = TS_r(x)
    return (x - TS_o(r))//(TS_d1(r))
def TS_k3(x: Nat) -> Nat:
    r = TS_r(x)
    return (x - TS_o(r)) % TS_d1(r)
def TS_i(l: Nat, b: Nat, m: Nat, c: Nat) -> Nat:
    return TS_o((l*TS_G1+b)) + (m*TS_D1(l,b)+c)
assert all(TS_k0(TS_i(l,b,m,c)) == l and TS_k1(TS_i(l,b,m,c)) == b and TS_k2(TS_i(l,b,m,c)) == m and TS_k3(TS_i(l,b,m,c)) == c for l in range(TS_G0) for b in range(TS_G1) for m in range(TS_D0(l,b)) for c in range(TS_D1(l,b))) #TS
def TS_g(l: Nat, b: Nat, m: Nat, c: Nat) -> Real:
    return TS_f(l,b,m,c) if au(b)+au(m) == au(c)+au(l) else 0
@table(TS_o(TS_G0*TS_G1))
def TS_T(x: Nat) -> Real:
    return TS_g(TS_k0(x), TS_k1(x), TS_k2(x), TS_k3(x))
def TS(l: Nat, b: Nat, m: Nat, c: Nat) -> Real:
    return TS_T(TS_i(l,b,m,c)) if l < TS_G0 and b < TS_G1 and m < TS_D0(l,b) and c < TS_D1(l,b) and (au(b)+au(m) == au(c)+au(l)) else TS_f(l,b,m,c)
def TS_E(l: Nat, b: Nat) -> Nat:
    return TS_D0(l,b) if l < TS_G0 and b < TS_G1 else 0
def TT_f(l: Nat, b: Nat, m: Nat, c: Nat) -> Real:
    return sum((1+te(v))/2*sum(tz(b,l,j,v)*tz(c,m,j,v) for j in range(no())) for v in range(tn()))
TT_G0 = no()
TT_G1 = nM()
@table(TT_G0, TT_G1)
def TT_D0(l: Nat, b: Nat) -> Nat:
    return no()
@table(TT_G0, TT_G1)
def TT_D1(l: Nat, b: Nat) -> Nat:
    return nM()
@table(TT_G0*TT_G1+1)
def TT_o(r: Nat) -> Nat:
    return 0 if r == 0 else TT_o(r-1) + TT_D0((r-1)//(TT_G1),(r-1) % TT_G1)*TT_D1((r-1)//(TT_G1),(r-1) % TT_G1)
def TT_s(n: Nat, a: Nat, b: Nat, x: Nat) -> Nat:
    return a if n == 0 else a if b <= a+1 else TT_s(n-1, (a+b)//2, b, x) if TT_o((a+b)//2) <= x else TT_s(n-1, a, (a+b)//2, x)
@table(TT_o(TT_G0*TT_G1))
def TT_r(x: Nat) -> Nat:
    return TT_s(40, 0, TT_G0*TT_G1, x)
def TT_k0(x: Nat) -> Nat:
    return TT_r(x)//(TT_G1)
def TT_k1(x: Nat) -> Nat:
    return TT_r(x) % TT_G1
@table(TT_G0*TT_G1)
def TT_d1(r: Nat) -> Nat:
    return TT_D1(r//(TT_G1),r % TT_G1)
def TT_k2(x: Nat) -> Nat:
    r = TT_r(x)
    return (x - TT_o(r))//(TT_d1(r))
def TT_k3(x: Nat) -> Nat:
    r = TT_r(x)
    return (x - TT_o(r)) % TT_d1(r)
def TT_i(l: Nat, b: Nat, m: Nat, c: Nat) -> Nat:
    return TT_o((l*TT_G1+b)) + (m*TT_D1(l,b)+c)
assert all(TT_k0(TT_i(l,b,m,c)) == l and TT_k1(TT_i(l,b,m,c)) == b and TT_k2(TT_i(l,b,m,c)) == m and TT_k3(TT_i(l,b,m,c)) == c for l in range(TT_G0) for b in range(TT_G1) for m in range(TT_D0(l,b)) for c in range(TT_D1(l,b))) #TT
def TT_g(l: Nat, b: Nat, m: Nat, c: Nat) -> Real:
    return TT_f(l,b,m,c) if au(b)+au(m) == au(c)+au(l) else 0
@table(TT_o(TT_G0*TT_G1))
def TT_T(x: Nat) -> Real:
    return TT_g(TT_k0(x), TT_k1(x), TT_k2(x), TT_k3(x))
def TT(l: Nat, b: Nat, m: Nat, c: Nat) -> Real:
    return TT_T(TT_i(l,b,m,c)) if l < TT_G0 and b < TT_G1 and m < TT_D0(l,b) and c < TT_D1(l,b) and (au(b)+au(m) == au(c)+au(l)) else TT_f(l,b,m,c)
def TT_E(l: Nat, b: Nat) -> Nat:
    return TT_D0(l,b) if l < TT_G0 and b < TT_G1 else 0
def K1v(b: Nat, c: Nat, v: Nat) -> Real:
    return tU(b,v)*tU(c,v) - sum(tz(b,k,l,v)*ts(c,k,l,v) for k in range(no()) for l in range(no())) + (0 if b < nM() or c < nM() else (1+1/te(v))*no()*(sum(ts(b,j,l,v)*ts(c,j,l,v) for j in range(no()) for l in range(no())) + 2*sum(tz(b,l,j,v)*tz(c,l,j,v) for j in range(no()) for l in range(no()))))
def K1(b: Nat, c: Nat) -> Real:
    return sum(K1v(b,c,v) for v in range(tn()))
def ynb() -> Nat: ...
def yr(b: Nat) -> Nat: ...
def yc(b: Nat) -> Nat: ...
def yo(b: Nat) -> Nat: ...
def ysc(b: Nat, i: Nat) -> Real: ...
def yt(c: Nat) -> Nat: ...
def yb(l: Nat) -> Nat: ...
def yl(c: Nat, t: Nat, p: Nat, q: Nat) -> Nat: ...
def yp(c: Nat, t: Nat, p: Nat, q: Nat) -> Nat: ...
def ys(c: Nat, t: Nat, p: Nat, q: Nat) -> Real: ...
def GF_f(b: Nat, i: Nat, r: Nat) -> Real:
    return ysc(b,i)*dq(yo(b) + r*yc(b) + i)
GF_G0 = ynb()
@table(GF_G0)
def GF_D0(b: Nat) -> Nat:
    return yc(b)
@table(GF_G0)
def GF_D1(b: Nat) -> Nat:
    return yr(b)
@table(GF_G0+1)
def GF_o(r: Nat) -> Nat:
    return 0 if r == 0 else GF_o(r-1) + GF_D0((r-1))*GF_D1((r-1))
def GF_s(n: Nat, a: Nat, b: Nat, x: Nat) -> Nat:
    return a if n == 0 else a if b <= a+1 else GF_s(n-1, (a+b)//2, b, x) if GF_o((a+b)//2) <= x else GF_s(n-1, a, (a+b)//2, x)
@table(GF_o(GF_G0))
def GF_r(x: Nat) -> Nat:
    return GF_s(40, 0, GF_G0, x)
def GF_k0(x: Nat) -> Nat:
    return GF_r(x)
@table(GF_G0)
def GF_d1(r: Nat) -> Nat:
    return GF_D1(r)
def GF_k1(x: Nat) -> Nat:
    r = GF_r(x)
    return (x - GF_o(r))//(GF_d1(r))
def GF_k2(x: Nat) -> Nat:
    r = GF_r(x)
    return (x - GF_o(r)) % GF_d1(r)
def GF_i(b: Nat, i: Nat, r: Nat) -> Nat:
    return GF_o(b) + (i*GF_D1(b)+r)
assert all(GF_k0(GF_i(b,i,r)) == b and GF_k1(GF_i(b,i,r)) == i and GF_k2(GF_i(b,i,r)) == r for b in range(GF_G0) for i in range(GF_D0(b)) for r in range(GF_D1(b))) #GF
@table(GF_o(GF_G0))
def GF_T(x: Nat) -> Real:
    return GF_f(GF_k0(x), GF_k1(x), GF_k2(x))
def GF(b: Nat, i: Nat, r: Nat) -> Real:
    return GF_T(GF_i(b,i,r)) if b < GF_G0 and i < GF_D0(b) and r < GF_D1(b) else GF_f(b,i,r)
def GF_E(b: Nat) -> Nat:
    return GF_D0(b) if b < GF_G0 else 0
def GY_f(b: Nat, i: Nat, j: Nat) -> Real:
    return sum(GF(b,i,r)*GF(b,j,r) for r in range(yr(b)))
GY_G0 = ynb()
@table(GY_G0)
def GY_D0(b: Nat) -> Nat:
    return yc(b)
@table(GY_G0)
def GY_D1(b: Nat) -> Nat:
    return yc(b)
@table(GY_G0+1)
def GY_o(r: Nat) -> Nat:
    return 0 if r == 0 else GY_o(r-1) + GY_D0((r-1))*GY_D1((r-1))
def GY_s(n: Nat, a: Nat, b: Nat, x: Nat) -> Nat:
    return a if n == 0 else a if b <= a+1 else GY_s(n-1, (a+b)//2, b, x) if GY_o((a+b)//2) <= x else GY_s(n-1, a, (a+b)//2, x)
@table(GY_o(GY_G0))
def GY_r(x: Nat) -> Nat:
    return GY_s(40, 0, GY_G0, x)
def GY_k0(x: Nat) -> Nat:
    return GY_r(x)
@table(GY_G0)
def GY_d1(r: Nat) -> Nat:
    return GY_D1(r)
def GY_k1(x: Nat) -> Nat:
    r = GY_r(x)
    return (x - GY_o(r))//(GY_d1(r))
def GY_k2(x: Nat) -> Nat:
    r = GY_r(x)
    return (x - GY_o(r)) % GY_d1(r)
def GY_i(b: Nat, i: Nat, j: Nat) -> Nat:
    return GY_o(b) + (i*GY_D1(b)+j)
assert all(GY_k0(GY_i(b,i,j)) == b and GY_k1(GY_i(b,i,j)) == i and GY_k2(GY_i(b,i,j)) == j for b in range(GY_G0) for i in range(GY_D0(b)) for j in range(GY_D1(b))) #GY
def GY_g(b: Nat, i: Nat, j: Nat) -> Real:
    return GY_f(b,i,j) if j <= i else 0
@table(GY_o(GY_G0))
def GY_T(x: Nat) -> Real:
    return GY_g(GY_k0(x), GY_k1(x), GY_k2(x))
def GY(b: Nat, i: Nat, j: Nat) -> Real:
    return GY_T(GY_i(b,i,j)) if b < GY_G0 and i < GY_D0(b) and j < GY_D1(b) and (j <= i) else GY_f(b,i,j)
def GY_E(b: Nat) -> Nat:
    return GY_D0(b) if b < GY_G0 else 0
def GS(b: Nat, i: Nat, j: Nat) -> Real:
    return GY(b, max(i,j), min(i,j))
def Ym(c: Nat, p: Nat, q: Nat, r: Nat, s: Nat) -> Real:
    return sum(ys(c,t,p,q)*ys(c,t,r,s)*GS(yb(yl(c,t,p,q)), yp(c,t,p,q), yp(c,t,r,s)) if yl(c,t,p,q) < 1000 and yl(c,t,r,s) == yl(c,t,p,q) else 0 for t in range(yt(c)))
def MS(l: Nat, b: Nat, m: Nat, c: Nat) -> Real:
    return Ym(0,l,b,m,c) + (TS(l,b,m,c) if l < no() and m < no() else 0)
def MT(l: Nat, b: Nat, m: Nat, c: Nat) -> Real:
    return Ym(1,l,b,m,c) + (TT(l,b,m,c) if l < no() and m < no() else 0)
def MY(p: Nat, r: Nat) -> Real:
    return Ym(3,p,0,r,0) - Ym(4,r,0,p,0) - (Ym(5,0,0,0,0) if p == r else 0)
cN = 2*sum(Ym(4,p,0,p,0) for p in range(nM())) + 13*Ym(5,0,0,0,0)
def D2(p: Nat, q: Nat, r: Nat, s: Nat) -> Real:
    return MS(r,p,q,s) - 2*MT(s,p,q,r) - MT(r,p,q,s) + Ym(2,p,q,r,s) - (MY(p,r) if q == s else 0)
def D1(p: Nat, q: Nat) -> Real:
    return sum(MS(l,p,l,q) + 3*MT(l,p,l,q) - 2*Ym(2,l,q,l,p) - 2*Ym(2,q,l,p,l) + Ym(2,l,q,p,l) + Ym(2,q,l,l,p) for l in range(nM())) + 2*Ym(0,nM(),0,p,q) + 13*MY(p,q) - (cN if p == q else 0)
D0 = Ym(0,nM(),0,nM(),0) + sum(4*Ym(2,p,q,p,q) - 2*Ym(2,p,q,q,p) for p in range(nM()) for q in range(nM())) + 14*cN
def DD(p: Nat, q: Nat, r: Nat, s: Nat) -> Real:
    return D2(p,q,r,s) + (ZRZ(p,q,r,s)/2 + ZZ(p,q,r,s) if (p < no() and q < no()) and (r < no() and s < no()) else 0)
def pc(b: Nat) -> Nat: ...
def pp(b: Nat, i: Nat) -> Nat: ...
def pq(b: Nat, i: Nat) -> Nat: ...
def px(p: Nat, q: Nat) -> Nat: ...
pn = 8*amm()+2
def pl(p: Nat, q: Nat) -> Nat:
    return 2*(au(p)+au(q)) + (0 if p <= q else 1)
assert all(pl(p,q) < pn and px(p,q) < pc(pl(p,q)) and pp(pl(p,q),px(p,q)) == p and pq(pl(p,q),px(p,q)) == q for p in range(nM()) for q in range(nM())) #p1
assert all(pp(b,i) < nM() and pq(b,i) < nM() and pl(pp(b,i),pq(b,i)) == b and px(pp(b,i),pq(b,i)) == i for b in range(pn) for i in range(pc(b))) #p2
def psg(b: Nat) -> Real:
    return 1 if b % 2 == 0 else -1
def pw(b: Nat, i: Nat) -> Real:
    return 0.25 if pp(b,i) == pq(b,i) else 0.5
def xc(b: Nat) -> Nat: ...
def xo(b: Nat) -> Nat: ...
def xs(b: Nat, i: Nat) -> Real: ...
def xso() -> Real: ...
def Xb_f(b: Nat, j: Nat, i: Nat) -> Real:
    return xso()*dq(xo(b) + j*pc(b) + i) if j < xc(b) else xs(b,i)*xs(b,j)*dq(xo(b) + xc(b)*pc(b) + tri(i,j))
Xb_G0 = pn
@table(Xb_G0)
def Xb_D0(b: Nat) -> Nat:
    return pc(b)
@table(Xb_G0)
def Xb_D1(b: Nat) -> Nat:
    return pc(b)
@table(Xb_G0+1)
def Xb_o(r: Nat) -> Nat:
    return 0 if r == 0 else Xb_o(r-1) + Xb_D0((r-1))*Xb_D1((r-1))
def Xb_s(n: Nat, a: Nat, b: Nat, x: Nat) -> Nat:
    return a if n == 0 else a if b <= a+1 else Xb_s(n-1, (a+b)//2, b, x) if Xb_o((a+b)//2) <= x else Xb_s(n-1, a, (a+b)//2, x)
@table(Xb_o(Xb_G0))
def Xb_r(x: Nat) -> Nat:
    return Xb_s(40, 0, Xb_G0, x)
def Xb_k0(x: Nat) -> Nat:
    return Xb_r(x)
@table(Xb_G0)
def Xb_d1(r: Nat) -> Nat:
    return Xb_D1(r)
def Xb_k1(x: Nat) -> Nat:
    r = Xb_r(x)
    return (x - Xb_o(r))//(Xb_d1(r))
def Xb_k2(x: Nat) -> Nat:
    r = Xb_r(x)
    return (x - Xb_o(r)) % Xb_d1(r)
def Xb_i(b: Nat, j: Nat, i: Nat) -> Nat:
    return Xb_o(b) + (j*Xb_D1(b)+i)
assert all(Xb_k0(Xb_i(b,j,i)) == b and Xb_k1(Xb_i(b,j,i)) == j and Xb_k2(Xb_i(b,j,i)) == i for b in range(Xb_G0) for j in range(Xb_D0(b)) for i in range(Xb_D1(b))) #Xb
@table(Xb_o(Xb_G0))
def Xb_T(x: Nat) -> Real:
    return Xb_f(Xb_k0(x), Xb_k1(x), Xb_k2(x))
def Xb(b: Nat, j: Nat, i: Nat) -> Real:
    return Xb_T(Xb_i(b,j,i)) if b < Xb_G0 and j < Xb_D0(b) and i < Xb_D1(b) else Xb_f(b,j,i)
def Xb_E(b: Nat) -> Nat:
    return Xb_D0(b) if b < Xb_G0 else 0
def Rq(g: Real, p: Nat, q: Nat, r: Nat, s: Nat) -> Real:
    return aER(p,q,r,s) + g*aER(p,q,s,r) + g*(aER(q,p,r,s) + g*aER(q,p,s,r))
def Dq(g: Real, p: Nat, q: Nat, r: Nat, s: Nat) -> Real:
    return DD(p,q,r,s) + g*DD(p,q,s,r) + g*(DD(q,p,r,s) + g*DD(q,p,s,r))
def Rb_f(b: Nat, i: Nat, j: Nat) -> Real:
    return Rq(psg(b), pp(b,i), pq(b,i), pp(b,j), pq(b,j))
Rb_G0 = pn
@table(Rb_G0)
def Rb_D0(b: Nat) -> Nat:
    return pc(b)
@table(Rb_G0)
def Rb_D1(b: Nat) -> Nat:
    return pc(b)
@table(Rb_G0+1)
def Rb_o(r: Nat) -> Nat:
    return 0 if r == 0 else Rb_o(r-1) + Rb_D0((r-1))*Rb_D1((r-1))
def Rb_s(n: Nat, a: Nat, b: Nat, x: Nat) -> Nat:
    return a if n == 0 else a if b <= a+1 else Rb_s(n-1, (a+b)//2, b, x) if Rb_o((a+b)//2) <= x else Rb_s(n-1, a, (a+b)//2, x)
@table(Rb_o(Rb_G0))
def Rb_r(x: Nat) -> Nat:
    return Rb_s(40, 0, Rb_G0, x)
def Rb_k0(x: Nat) -> Nat:
    return Rb_r(x)
@table(Rb_G0)
def Rb_d1(r: Nat) -> Nat:
    return Rb_D1(r)
def Rb_k1(x: Nat) -> Nat:
    r = Rb_r(x)
    return (x - Rb_o(r))//(Rb_d1(r))
def Rb_k2(x: Nat) -> Nat:
    r = Rb_r(x)
    return (x - Rb_o(r)) % Rb_d1(r)
def Rb_i(b: Nat, i: Nat, j: Nat) -> Nat:
    return Rb_o(b) + (i*Rb_D1(b)+j)
assert all(Rb_k0(Rb_i(b,i,j)) == b and Rb_k1(Rb_i(b,i,j)) == i and Rb_k2(Rb_i(b,i,j)) == j for b in range(Rb_G0) for i in range(Rb_D0(b)) for j in range(Rb_D1(b))) #Rb
@table(Rb_o(Rb_G0))
def Rb_T(x: Nat) -> Real:
    return Rb_f(Rb_k0(x), Rb_k1(x), Rb_k2(x))
def Rb(b: Nat, i: Nat, j: Nat) -> Real:
    return Rb_T(Rb_i(b,i,j)) if b < Rb_G0 and i < Rb_D0(b) and j < Rb_D1(b) else Rb_f(b,i,j)
def Rb_E(b: Nat) -> Nat:
    return Rb_D0(b) if b < Rb_G0 else 0
def RX_f(b: Nat, j: Nat, i: Nat) -> Real:
    return sum(Xb(b,j,k)*Rb(b,i,k) for k in range(pc(b)))
RX_G0 = pn
@table(RX_G0)
def RX_D0(b: Nat) -> Nat:
    return pc(b)
@table(RX_G0)
def RX_D1(b: Nat) -> Nat:
    return pc(b)
@table(RX_G0+1)
def RX_o(r: Nat) -> Nat:
    return 0 if r == 0 else RX_o(r-1) + RX_D0((r-1))*RX_D1((r-1))
def RX_s(n: Nat, a: Nat, b: Nat, x: Nat) -> Nat:
    return a if n == 0 else a if b <= a+1 else RX_s(n-1, (a+b)//2, b, x) if RX_o((a+b)//2) <= x else RX_s(n-1, a, (a+b)//2, x)
@table(RX_o(RX_G0))
def RX_r(x: Nat) -> Nat:
    return RX_s(40, 0, RX_G0, x)
def RX_k0(x: Nat) -> Nat:
    return RX_r(x)
@table(RX_G0)
def RX_d1(r: Nat) -> Nat:
    return RX_D1(r)
def RX_k1(x: Nat) -> Nat:
    r = RX_r(x)
    return (x - RX_o(r))//(RX_d1(r))
def RX_k2(x: Nat) -> Nat:
    r = RX_r(x)
    return (x - RX_o(r)) % RX_d1(r)
def RX_i(b: Nat, j: Nat, i: Nat) -> Nat:
    return RX_o(b) + (j*RX_D1(b)+i)
assert all(RX_k0(RX_i(b,j,i)) == b and RX_k1(RX_i(b,j,i)) == j and RX_k2(RX_i(b,j,i)) == i for b in range(RX_G0) for j in range(RX_D0(b)) for i in range(RX_D1(b))) #RX
@table(RX_o(RX_G0))
def RX_T(x: Nat) -> Real:
    return RX_f(RX_k0(x), RX_k1(x), RX_k2(x))
def RX(b: Nat, j: Nat, i: Nat) -> Real:
    return RX_T(RX_i(b,j,i)) if b < RX_G0 and j < RX_D0(b) and i < RX_D1(b) else RX_f(b,j,i)
def RX_E(b: Nat) -> Nat:
    return RX_D0(b) if b < RX_G0 else 0
def XX_f(b: Nat, i: Nat, j: Nat) -> Real:
    return sum(Xb(b,i,k)*RX(b,j,k) for k in range(pc(b)))
XX_G0 = pn
@table(XX_G0)
def XX_D0(b: Nat) -> Nat:
    return pc(b)
@table(XX_G0)
def XX_D1(b: Nat) -> Nat:
    return pc(b)
@table(XX_G0+1)
def XX_o(r: Nat) -> Nat:
    return 0 if r == 0 else XX_o(r-1) + XX_D0((r-1))*XX_D1((r-1))
def XX_s(n: Nat, a: Nat, b: Nat, x: Nat) -> Nat:
    return a if n == 0 else a if b <= a+1 else XX_s(n-1, (a+b)//2, b, x) if XX_o((a+b)//2) <= x else XX_s(n-1, a, (a+b)//2, x)
@table(XX_o(XX_G0))
def XX_r(x: Nat) -> Nat:
    return XX_s(40, 0, XX_G0, x)
def XX_k0(x: Nat) -> Nat:
    return XX_r(x)
@table(XX_G0)
def XX_d1(r: Nat) -> Nat:
    return XX_D1(r)
def XX_k1(x: Nat) -> Nat:
    r = XX_r(x)
    return (x - XX_o(r))//(XX_d1(r))
def XX_k2(x: Nat) -> Nat:
    r = XX_r(x)
    return (x - XX_o(r)) % XX_d1(r)
def XX_i(b: Nat, i: Nat, j: Nat) -> Nat:
    return XX_o(b) + (i*XX_D1(b)+j)
assert all(XX_k0(XX_i(b,i,j)) == b and XX_k1(XX_i(b,i,j)) == i and XX_k2(XX_i(b,i,j)) == j for b in range(XX_G0) for i in range(XX_D0(b)) for j in range(XX_D1(b))) #XX
def XX_g(b: Nat, i: Nat, j: Nat) -> Real:
    return XX_f(b,i,j) if j <= i else 0
@table(XX_o(XX_G0))
def XX_T(x: Nat) -> Real:
    return XX_g(XX_k0(x), XX_k1(x), XX_k2(x))
def XX(b: Nat, i: Nat, j: Nat) -> Real:
    return XX_T(XX_i(b,i,j)) if b < XX_G0 and i < XX_D0(b) and j < XX_D1(b) and (j <= i) else XX_f(b,i,j)
def XX_E(b: Nat) -> Nat:
    return XX_D0(b) if b < XX_G0 else 0
def XZ(b: Nat, j: Nat, k: Nat, l: Nat) -> Real:
    return sum(Xb(b,j,i)*(RZ(k,l,pp(b,i),pq(b,i)) + psg(b)*RZ(k,l,pq(b,i),pp(b,i))) for i in range(pc(b))) if k < no() and l < no() else 0
def Fm(b: Nat, i: Nat, j: Nat) -> Real:
    return Xb(b,j,i) - XX(b,max(i,j),min(i,j))/2 - pw(b,j)*(XZ(b,i,pp(b,j),pq(b,j)) + psg(b)*XZ(b,i,pq(b,j),pp(b,j))) - pw(b,i)*pw(b,j)*Dq(psg(b), pp(b,i), pq(b,i), pp(b,j), pq(b,j))
assert all(psd(pc(b), lambda i, j: Fm(b,i,j)) for b in range(pn)) #fm
def H1(p: Nat, q: Nat) -> Real:
    return (K1(p,q) if p < aNN() and q < aNN() else 0) + (D1(p,q) if p < nM() and q < nM() else 0)
def Hb_f(u: Nat, i: Nat, j: Nat) -> Real:
    return H1(aen(u,i), aen(u,j))
Hb_G0 = 2*amm()+1
@table(Hb_G0)
def Hb_D0(u: Nat) -> Nat:
    return an(am(u))
@table(Hb_G0)
def Hb_D1(u: Nat) -> Nat:
    return an(am(u))
@table(Hb_G0+1)
def Hb_o(r: Nat) -> Nat:
    return 0 if r == 0 else Hb_o(r-1) + Hb_D0((r-1))*Hb_D1((r-1))
def Hb_s(n: Nat, a: Nat, b: Nat, x: Nat) -> Nat:
    return a if n == 0 else a if b <= a+1 else Hb_s(n-1, (a+b)//2, b, x) if Hb_o((a+b)//2) <= x else Hb_s(n-1, a, (a+b)//2, x)
@table(Hb_o(Hb_G0))
def Hb_r(x: Nat) -> Nat:
    return Hb_s(40, 0, Hb_G0, x)
def Hb_k0(x: Nat) -> Nat:
    return Hb_r(x)
@table(Hb_G0)
def Hb_d1(r: Nat) -> Nat:
    return Hb_D1(r)
def Hb_k1(x: Nat) -> Nat:
    r = Hb_r(x)
    return (x - Hb_o(r))//(Hb_d1(r))
def Hb_k2(x: Nat) -> Nat:
    r = Hb_r(x)
    return (x - Hb_o(r)) % Hb_d1(r)
def Hb_i(u: Nat, i: Nat, j: Nat) -> Nat:
    return Hb_o(u) + (i*Hb_D1(u)+j)
assert all(Hb_k0(Hb_i(u,i,j)) == u and Hb_k1(Hb_i(u,i,j)) == i and Hb_k2(Hb_i(u,i,j)) == j for u in range(Hb_G0) for i in range(Hb_D0(u)) for j in range(Hb_D1(u))) #Hb
@table(Hb_o(Hb_G0))
def Hb_T(x: Nat) -> Real:
    return Hb_f(Hb_k0(x), Hb_k1(x), Hb_k2(x))
def Hb(u: Nat, i: Nat, j: Nat) -> Real:
    return Hb_T(Hb_i(u,i,j)) if u < Hb_G0 and i < Hb_D0(u) and j < Hb_D1(u) else Hb_f(u,i,j)
def Hb_E(u: Nat) -> Nat:
    return Hb_D0(u) if u < Hb_G0 else 0
def hse(m: Nat) -> Real: ...
def Hs(m: Nat, i: Nat, j: Nat) -> Real:
    return Hb(amm()+m,i,j) + (hse(m) if i == j else 0)
assert all(psd(an(am(u)), lambda i, j: Hs(am(u),i,j) - Hb(u,i,j)) for u in range(2*amm()+1)) #hs
def nfr(m: Nat) -> Nat: ...
def nfd(k: Nat, m: Nat, r: Nat, i: Nat) -> Real: ...
def NK(k: Nat, m: Nat, i: Nat, j: Nat) -> Real:
    return sum(nfd(k,m,r,i)*nfd(k,m,r,j) for r in range(nfr(m)))
def Ob_f(k: Nat, m: Nat, i: Nat, j: Nat) -> Real:
    return Hs(m,i,j) - NK(k,m,i,j)
Ob_G0 = nk()+1
Ob_G1 = amm()+1
@table(Ob_G0, Ob_G1)
def Ob_D0(k: Nat, m: Nat) -> Nat:
    return an(m)
@table(Ob_G0, Ob_G1)
def Ob_D1(k: Nat, m: Nat) -> Nat:
    return an(m)
@table(Ob_G0*Ob_G1+1)
def Ob_o(r: Nat) -> Nat:
    return 0 if r == 0 else Ob_o(r-1) + Ob_D0((r-1)//(Ob_G1),(r-1) % Ob_G1)*Ob_D1((r-1)//(Ob_G1),(r-1) % Ob_G1)
def Ob_s(n: Nat, a: Nat, b: Nat, x: Nat) -> Nat:
    return a if n == 0 else a if b <= a+1 else Ob_s(n-1, (a+b)//2, b, x) if Ob_o((a+b)//2) <= x else Ob_s(n-1, a, (a+b)//2, x)
@table(Ob_o(Ob_G0*Ob_G1))
def Ob_r(x: Nat) -> Nat:
    return Ob_s(40, 0, Ob_G0*Ob_G1, x)
def Ob_k0(x: Nat) -> Nat:
    return Ob_r(x)//(Ob_G1)
def Ob_k1(x: Nat) -> Nat:
    return Ob_r(x) % Ob_G1
@table(Ob_G0*Ob_G1)
def Ob_d1(r: Nat) -> Nat:
    return Ob_D1(r//(Ob_G1),r % Ob_G1)
def Ob_k2(x: Nat) -> Nat:
    r = Ob_r(x)
    return (x - Ob_o(r))//(Ob_d1(r))
def Ob_k3(x: Nat) -> Nat:
    r = Ob_r(x)
    return (x - Ob_o(r)) % Ob_d1(r)
def Ob_i(k: Nat, m: Nat, i: Nat, j: Nat) -> Nat:
    return Ob_o((k*Ob_G1+m)) + (i*Ob_D1(k,m)+j)
assert all(Ob_k0(Ob_i(k,m,i,j)) == k and Ob_k1(Ob_i(k,m,i,j)) == m and Ob_k2(Ob_i(k,m,i,j)) == i and Ob_k3(Ob_i(k,m,i,j)) == j for k in range(Ob_G0) for m in range(Ob_G1) for i in range(Ob_D0(k,m)) for j in range(Ob_D1(k,m))) #Ob
@table(Ob_o(Ob_G0*Ob_G1))
def Ob_T(x: Nat) -> Real:
    return Ob_f(Ob_k0(x), Ob_k1(x), Ob_k2(x), Ob_k3(x))
def Ob(k: Nat, m: Nat, i: Nat, j: Nat) -> Real:
    return Ob_T(Ob_i(k,m,i,j)) if k < Ob_G0 and m < Ob_G1 and i < Ob_D0(k,m) and j < Ob_D1(k,m) else Ob_f(k,m,i,j)
def Ob_E(k: Nat, m: Nat) -> Nat:
    return Ob_D0(k,m) if k < Ob_G0 and m < Ob_G1 else 0
def OO(k: Nat, u: Nat, i: Nat, j: Nat) -> Real:
    return Ob(k,am(u),i,j)
lowb = -125.74381
assert all(lowb <= 14*mu0() - D0 - 2*sum(NK(k,am(u),i,i) for u in range(2*amm()+1) for i in range(an(am(u)))) + vn(k) - ons for k in range(nk()+1)) #fin
def kap() -> Real: ...
def th() -> Real: ...
def e1() -> Real: ...
def e2() -> Real: ...
def gn() -> Nat: ...
def gw() -> Real: ...
def gc(j: Nat) -> Real: ...
def ga(j: Nat) -> Real: ...
def sl(A: Nat) -> Real: ...
def eta(A: Nat) -> Real: ...
def un(A: Nat) -> Nat: ...
def uc0(A: Nat, j: Nat) -> Real: ...
def ua(A: Nat, j: Nat) -> Real: ...
def ub(A: Nat, j: Nat) -> Real: ...
def rn(A: Nat) -> Nat: ...
def rc(A: Nat, j: Nat) -> Real: ...
def ra(A: Nat, j: Nat) -> Real: ...
def sZ(A: Nat) -> Real:
    return 9.0 if A == 0 else 5.0 if A == 1 else 0.0 if A == 2 else 1.0
def ty(s: Nat) -> Nat:
    return s if s < 3 else 3
def si(k: Nat, A: Nat) -> Nat:
    return A if A < 3 else k + 3
@table(nk()+4)
def sz(s: Nat) -> Real:
    return jz(s) if s < 3 else tk(s-3)
@table(4, un(0))
def uc(A: Nat, j: Nat) -> Real:
    return uc0(A,j) if A < 3 else uc0(A,j)*exp(ub(A,j)*dk**2/4)
assert 0 < kap() and 0 < th() and 0 < e1() and e1() + e2() <= 1 and th() + 4*sum(eta(A) for A in range(4)) <= 0.5 and 0 < nk() and mu0() + th()*kap() + sum(cst(A) for A in range(4)) <= 0 #par
assert all(0 < ga(j) for j in range(gn())) #ga
assert all(0 <= 10000*gw() + sum(lgn(10000*gc(j), 10000/(4*ga(j)), i, e) for j in range(gn())) + lrn(kap()/10000, i, e) for i in range(100001) for e in range(2)) #res
assert all(0 <= ub(A,j) and ub(A,j) <= ua(A,j) and 0 <= (1+sl(A))*uc(A,j) for A in range(4) for j in range(un(A))) #u
assert all(ub(A,j) == ua(A,j) for A in range(3) for j in range(un(A))) #iso
assert 0 < sl(3) and all(0 <= uc0(3,j) for j in range(un(3))) #u3
assert all(0 <= ra(A,j) for A in range(4) for j in range(rn(A))) #ra
assert all(0 <= ja(A,g,j) for A in range(3) for g in range(wn()) for j in range(jq())) #ja
assert all(0 <= eta(A) and 0 <= -sZ(A) + eta(A)/rhn(1) for A in range(4)) #eta
@table(4, 100001, 2)
def ul(A: Nat, i: Nat, e: Nat) -> Real:
    return sum(lgn(sl(A)*uc0(A,j), ua(A,j), i, e) for j in range(un(A)))
@table(4, 100001, 2)
def rl(A: Nat, i: Nat, e: Nat) -> Real:
    return sum(lgn(rc(A,j), ra(A,j), i, e) for j in range(rn(A)))
assert all(0 < rl(A,i,e) and 1 <= ul(A,i,e)*rl(A,i,e) for A in range(4) for i in range(100001) for e in range(2)) #ur
assert all(0 <= sum(lgn(jc(A,g,j), ja(A,g,j), i, e) for g in range(wn() if A < 3 else 0) for j in range(jq())) + sum(lgn(th()*uc0(A,j), ua(A,j), i, e) for j in range(un(A))) + cst(A) + lsn(-sZ(A), eta(A), i, e) for A in range(4) for i in range(100001) for e in range(2)) #zu
def vl(x: Nat) -> Nat: ...
@table(amm()+1, aN(0), aN(0))
def Gp(m: Nat, a: Nat, c: Nat) -> Real:
    return sum(gc(j)*sqrt(ga(j)/pi)**3*(T2n(m, 0, 0, aP(ash(m,a)), aP(ash(m,c)), ga(j))*Z2n(ak(m,a), ak(m,c), aP(ash(m,a)), aB(ash(m,a)), aP(ash(m,c)), aB(ash(m,c)), ga(j))) for j in range(gn())) if a < aN(m) and c < aN(m) else 0
@table(amm()+1, an(0), aN(0))
def Gh(m: Nat, j: Nat, a: Nat) -> Real:
    return sum(aC(m,j,c)*Gp(m,a,c) for c in range(aN(m)))
@table(amm()+1, an(0), an(0))
def Gf(m: Nat, i: Nat, j: Nat) -> Real:
    return sum(aC(m,i,a)*Gh(m,j,a) for a in range(aN(m)))
def pot(m: Nat, a: Nat, c: Nat, x: Real, y: Real, z: Real) -> Real:
    p = aP(ash(m,a))+aP(ash(m,c))
    return Tn(m, p+x)*(exp(-y*z*z)*Zn(ak(m,a)+ak(m,c), p+y, aB(ash(m,a))+aB(ash(m,c))+y*z))
def Up(s: Nat, m: Nat, a: Nat, c: Nat) -> Real:
    return sum(uc(ty(s),j)*pot(m, a, c, ua(ty(s),j), ub(ty(s),j), sz(s)+2.309) for j in range(un(ty(s)))) if a < aN(m) and c < aN(m) else 0
def Uh(s: Nat, m: Nat, j: Nat, a: Nat) -> Real:
    return sum(aC(m,j,c)*Up(s,m,a,c) for c in range(aN(m)))
def Uf(s: Nat, m: Nat, i: Nat, j: Nat) -> Real:
    return sum(aC(m,i,a)*Uh(s,m,j,a) for a in range(aN(m)))
@table(nk()+4, un(0))
def vUB(s: Nat, j: Nat) -> Real:
    return ub(ty(s),j)*(sz(s)+2.309)
@table(nk()+4, un(0))
def vUE(s: Nat, j: Nat) -> Real:
    return uc(ty(s),j)*exp(-ub(ty(s),j)*(sz(s)+2.309)*(sz(s)+2.309))
def vUO_f(s: Nat, x: Nat, y: Nat, j: Nat) -> Real:
    return Zn(0, aP(x)+aP(y)+ub(ty(s),j), aB(x)+aB(y)+vUB(s,j))
vUO_G0 = nk()+4
vUO_G1 = ans()
@table(vUO_G0, vUO_G1)
def vUO_D0(s: Nat, x: Nat) -> Nat:
    return x+1
@table(vUO_G0, vUO_G1)
def vUO_D1(s: Nat, x: Nat) -> Nat:
    return un(ty(s))
@table(vUO_G0*vUO_G1+1)
def vUO_o(r: Nat) -> Nat:
    return 0 if r == 0 else vUO_o(r-1) + vUO_D0((r-1)//(vUO_G1),(r-1) % vUO_G1)*vUO_D1((r-1)//(vUO_G1),(r-1) % vUO_G1)
def vUO_s(n: Nat, a: Nat, b: Nat, x: Nat) -> Nat:
    return a if n == 0 else a if b <= a+1 else vUO_s(n-1, (a+b)//2, b, x) if vUO_o((a+b)//2) <= x else vUO_s(n-1, a, (a+b)//2, x)
@table(vUO_o(vUO_G0*vUO_G1))
def vUO_r(x: Nat) -> Nat:
    return vUO_s(40, 0, vUO_G0*vUO_G1, x)
def vUO_k0(x: Nat) -> Nat:
    return vUO_r(x)//(vUO_G1)
def vUO_k1(x: Nat) -> Nat:
    return vUO_r(x) % vUO_G1
@table(vUO_G0*vUO_G1)
def vUO_d1(r: Nat) -> Nat:
    return vUO_D1(r//(vUO_G1),r % vUO_G1)
def vUO_k2(x: Nat) -> Nat:
    r = vUO_r(x)
    return (x - vUO_o(r))//(vUO_d1(r))
def vUO_k3(x: Nat) -> Nat:
    r = vUO_r(x)
    return (x - vUO_o(r)) % vUO_d1(r)
def vUO_i(s: Nat, x: Nat, y: Nat, j: Nat) -> Nat:
    return vUO_o((s*vUO_G1+x)) + (y*vUO_D1(s,x)+j)
assert all(vUO_k0(vUO_i(s,x,y,j)) == s and vUO_k1(vUO_i(s,x,y,j)) == x and vUO_k2(vUO_i(s,x,y,j)) == y and vUO_k3(vUO_i(s,x,y,j)) == j for s in range(vUO_G0) for x in range(vUO_G1) for y in range(vUO_D0(s,x)) for j in range(vUO_D1(s,x))) #vUO
@table(vUO_o(vUO_G0*vUO_G1))
def vUO_T(x: Nat) -> Real:
    return vUO_f(vUO_k0(x), vUO_k1(x), vUO_k2(x), vUO_k3(x))
def vUO(s: Nat, x: Nat, y: Nat, j: Nat) -> Real:
    return vUO_T(vUO_i(s,x,y,j)) if s < vUO_G0 and x < vUO_G1 and y < vUO_D0(s,x) and j < vUO_D1(s,x) else vUO_f(s,x,y,j)
def vUO_E(s: Nat, x: Nat) -> Nat:
    return vUO_D0(s,x) if s < vUO_G0 and x < vUO_G1 else 0
def vUZ_f(s: Nat, x: Nat, y: Nat, k: Nat, j: Nat) -> Real:
    return vUE(s,j)*Zq(k, vUO(s,x,y,j), aP(x)+aP(y)+ub(ty(s),j), aB(x)+aB(y)+vUB(s,j))
vUZ_G0 = nk()+4
vUZ_G1 = ans()
vUZ_G2 = ans()
@table(vUZ_G0, vUZ_G1, vUZ_G2)
def vUZ_D0(s: Nat, x: Nat, y: Nat) -> Nat:
    return (vl(x)+vl(y)+1 if y <= x else 0)
@table(vUZ_G0, vUZ_G1, vUZ_G2)
def vUZ_D1(s: Nat, x: Nat, y: Nat) -> Nat:
    return un(ty(s))
@table(vUZ_G0*vUZ_G1*vUZ_G2+1)
def vUZ_o(r: Nat) -> Nat:
    return 0 if r == 0 else vUZ_o(r-1) + vUZ_D0((r-1)//(vUZ_G1*vUZ_G2),(r-1)//(vUZ_G2) % vUZ_G1,(r-1) % vUZ_G2)*vUZ_D1((r-1)//(vUZ_G1*vUZ_G2),(r-1)//(vUZ_G2) % vUZ_G1,(r-1) % vUZ_G2)
def vUZ_s(n: Nat, a: Nat, b: Nat, x: Nat) -> Nat:
    return a if n == 0 else a if b <= a+1 else vUZ_s(n-1, (a+b)//2, b, x) if vUZ_o((a+b)//2) <= x else vUZ_s(n-1, a, (a+b)//2, x)
@table(vUZ_o(vUZ_G0*vUZ_G1*vUZ_G2))
def vUZ_r(x: Nat) -> Nat:
    return vUZ_s(40, 0, vUZ_G0*vUZ_G1*vUZ_G2, x)
def vUZ_k0(x: Nat) -> Nat:
    return vUZ_r(x)//(vUZ_G1*vUZ_G2)
def vUZ_k1(x: Nat) -> Nat:
    return vUZ_r(x)//(vUZ_G2) % vUZ_G1
def vUZ_k2(x: Nat) -> Nat:
    return vUZ_r(x) % vUZ_G2
@table(vUZ_G0*vUZ_G1*vUZ_G2)
def vUZ_d1(r: Nat) -> Nat:
    return vUZ_D1(r//(vUZ_G1*vUZ_G2),r//(vUZ_G2) % vUZ_G1,r % vUZ_G2)
def vUZ_k3(x: Nat) -> Nat:
    r = vUZ_r(x)
    return (x - vUZ_o(r))//(vUZ_d1(r))
def vUZ_k4(x: Nat) -> Nat:
    r = vUZ_r(x)
    return (x - vUZ_o(r)) % vUZ_d1(r)
def vUZ_i(s: Nat, x: Nat, y: Nat, k: Nat, j: Nat) -> Nat:
    return vUZ_o(((s*vUZ_G1+x)*vUZ_G2+y)) + (k*vUZ_D1(s,x,y)+j)
assert all(vUZ_k0(vUZ_i(s,x,y,k,j)) == s and vUZ_k1(vUZ_i(s,x,y,k,j)) == x and vUZ_k2(vUZ_i(s,x,y,k,j)) == y and vUZ_k3(vUZ_i(s,x,y,k,j)) == k and vUZ_k4(vUZ_i(s,x,y,k,j)) == j for s in range(vUZ_G0) for x in range(vUZ_G1) for y in range(vUZ_G2) for k in range(vUZ_D0(s,x,y)) for j in range(vUZ_D1(s,x,y))) #vUZ
@table(vUZ_o(vUZ_G0*vUZ_G1*vUZ_G2))
def vUZ_T(x: Nat) -> Real:
    return vUZ_f(vUZ_k0(x), vUZ_k1(x), vUZ_k2(x), vUZ_k3(x), vUZ_k4(x))
def vUZ(s: Nat, x: Nat, y: Nat, k: Nat, j: Nat) -> Real:
    return vUZ_T(vUZ_i(s,x,y,k,j)) if s < vUZ_G0 and x < vUZ_G1 and y < vUZ_G2 and k < vUZ_D0(s,x,y) and j < vUZ_D1(s,x,y) else vUZ_f(s,x,y,k,j)
def vUZ_E(s: Nat, x: Nat, y: Nat) -> Nat:
    return vUZ_D0(s,x,y) if s < vUZ_G0 and x < vUZ_G1 and y < vUZ_G2 else 0
def vUT_f(A: Nat, x: Nat, y: Nat, m: Nat, j: Nat) -> Real:
    return Tn(m, aP(x)+aP(y)+ua(A,j))
vUT_G0 = 4
vUT_G1 = ans()
vUT_G2 = ans()
@table(vUT_G0, vUT_G1, vUT_G2)
def vUT_D0(A: Nat, x: Nat, y: Nat) -> Nat:
    return (vl(x)-(vl(x)-vl(y))+1 if y <= x else 0)
@table(vUT_G0, vUT_G1, vUT_G2)
def vUT_D1(A: Nat, x: Nat, y: Nat) -> Nat:
    return un(A)
@table(vUT_G0*vUT_G1*vUT_G2+1)
def vUT_o(r: Nat) -> Nat:
    return 0 if r == 0 else vUT_o(r-1) + vUT_D0((r-1)//(vUT_G1*vUT_G2),(r-1)//(vUT_G2) % vUT_G1,(r-1) % vUT_G2)*vUT_D1((r-1)//(vUT_G1*vUT_G2),(r-1)//(vUT_G2) % vUT_G1,(r-1) % vUT_G2)
def vUT_s(n: Nat, a: Nat, b: Nat, x: Nat) -> Nat:
    return a if n == 0 else a if b <= a+1 else vUT_s(n-1, (a+b)//2, b, x) if vUT_o((a+b)//2) <= x else vUT_s(n-1, a, (a+b)//2, x)
@table(vUT_o(vUT_G0*vUT_G1*vUT_G2))
def vUT_r(x: Nat) -> Nat:
    return vUT_s(40, 0, vUT_G0*vUT_G1*vUT_G2, x)
def vUT_k0(x: Nat) -> Nat:
    return vUT_r(x)//(vUT_G1*vUT_G2)
def vUT_k1(x: Nat) -> Nat:
    return vUT_r(x)//(vUT_G2) % vUT_G1
def vUT_k2(x: Nat) -> Nat:
    return vUT_r(x) % vUT_G2
@table(vUT_G0*vUT_G1*vUT_G2)
def vUT_d1(r: Nat) -> Nat:
    return vUT_D1(r//(vUT_G1*vUT_G2),r//(vUT_G2) % vUT_G1,r % vUT_G2)
def vUT_k3(x: Nat) -> Nat:
    r = vUT_r(x)
    return (x - vUT_o(r))//(vUT_d1(r))
def vUT_k4(x: Nat) -> Nat:
    r = vUT_r(x)
    return (x - vUT_o(r)) % vUT_d1(r)
def vUT_i(A: Nat, x: Nat, y: Nat, m: Nat, j: Nat) -> Nat:
    return vUT_o(((A*vUT_G1+x)*vUT_G2+y)) + (m*vUT_D1(A,x,y)+j)
assert all(vUT_k0(vUT_i(A,x,y,m,j)) == A and vUT_k1(vUT_i(A,x,y,m,j)) == x and vUT_k2(vUT_i(A,x,y,m,j)) == y and vUT_k3(vUT_i(A,x,y,m,j)) == m and vUT_k4(vUT_i(A,x,y,m,j)) == j for A in range(vUT_G0) for x in range(vUT_G1) for y in range(vUT_G2) for m in range(vUT_D0(A,x,y)) for j in range(vUT_D1(A,x,y))) #vUT
@table(vUT_o(vUT_G0*vUT_G1*vUT_G2))
def vUT_T(x: Nat) -> Real:
    return vUT_f(vUT_k0(x), vUT_k1(x), vUT_k2(x), vUT_k3(x), vUT_k4(x))
def vUT(A: Nat, x: Nat, y: Nat, m: Nat, j: Nat) -> Real:
    return vUT_T(vUT_i(A,x,y,m,j)) if A < vUT_G0 and x < vUT_G1 and y < vUT_G2 and m < vUT_D0(A,x,y) and j < vUT_D1(A,x,y) else vUT_f(A,x,y,m,j)
def vUT_E(A: Nat, x: Nat, y: Nat) -> Nat:
    return vUT_D0(A,x,y) if A < vUT_G0 and x < vUT_G1 and y < vUT_G2 else 0
def vUS_f(s: Nat, x: Nat, y: Nat, m: Nat, k: Nat) -> Real:
    return sum((vUT(ty(s),x,y,m,j)*vUZ(s,x,y,k,j)) for j in range(un(ty(s))))
def vUS_F(s: Nat, x: Nat, y: Nat, m: Nat, k: Nat) -> Real:
    h_0 = vUT_E((ty(s)),(x),(y))
    h_1 = vUT_D1((ty(s)),(x),(y))
    h_2 = vUT_o((((ty(s))*vUT_G1+(x))*vUT_G2+(y)))
    h_3 = vUZ_E((s),(x),(y))
    h_4 = vUZ_D1((s),(x),(y))
    h_5 = vUZ_o((((s)*vUZ_G1+(x))*vUZ_G2+(y)))
    return sum((vUT_T(h_2 + ((m)*h_1+(j)))*vUZ_T(h_5 + ((k)*h_4+(j))) if (m) < h_0 and (j) < h_1 and (k) < h_3 and (j) < h_4 else vUT(ty(s),x,y,m,j)*vUZ(s,x,y,k,j)) for j in range(un(ty(s))))
vUS_G0 = nk()+4
vUS_G1 = ans()
vUS_G2 = ans()
@table(vUS_G0, vUS_G1, vUS_G2)
def vUS_D0(s: Nat, x: Nat, y: Nat) -> Nat:
    return (vl(x)-(vl(x)-vl(y))+1 if y <= x else 0)
@table(vUS_G0, vUS_G1, vUS_G2)
def vUS_D1(s: Nat, x: Nat, y: Nat) -> Nat:
    return vl(x)+vl(y)+1
@table(vUS_G0*vUS_G1*vUS_G2+1)
def vUS_o(r: Nat) -> Nat:
    return 0 if r == 0 else vUS_o(r-1) + vUS_D0((r-1)//(vUS_G1*vUS_G2),(r-1)//(vUS_G2) % vUS_G1,(r-1) % vUS_G2)*vUS_D1((r-1)//(vUS_G1*vUS_G2),(r-1)//(vUS_G2) % vUS_G1,(r-1) % vUS_G2)
def vUS_s(n: Nat, a: Nat, b: Nat, x: Nat) -> Nat:
    return a if n == 0 else a if b <= a+1 else vUS_s(n-1, (a+b)//2, b, x) if vUS_o((a+b)//2) <= x else vUS_s(n-1, a, (a+b)//2, x)
@table(vUS_o(vUS_G0*vUS_G1*vUS_G2))
def vUS_r(x: Nat) -> Nat:
    return vUS_s(40, 0, vUS_G0*vUS_G1*vUS_G2, x)
def vUS_k0(x: Nat) -> Nat:
    return vUS_r(x)//(vUS_G1*vUS_G2)
def vUS_k1(x: Nat) -> Nat:
    return vUS_r(x)//(vUS_G2) % vUS_G1
def vUS_k2(x: Nat) -> Nat:
    return vUS_r(x) % vUS_G2
@table(vUS_G0*vUS_G1*vUS_G2)
def vUS_d1(r: Nat) -> Nat:
    return vUS_D1(r//(vUS_G1*vUS_G2),r//(vUS_G2) % vUS_G1,r % vUS_G2)
def vUS_k3(x: Nat) -> Nat:
    r = vUS_r(x)
    return (x - vUS_o(r))//(vUS_d1(r))
def vUS_k4(x: Nat) -> Nat:
    r = vUS_r(x)
    return (x - vUS_o(r)) % vUS_d1(r)
def vUS_i(s: Nat, x: Nat, y: Nat, m: Nat, k: Nat) -> Nat:
    return vUS_o(((s*vUS_G1+x)*vUS_G2+y)) + (m*vUS_D1(s,x,y)+k)
assert all(vUS_k0(vUS_i(s,x,y,m,k)) == s and vUS_k1(vUS_i(s,x,y,m,k)) == x and vUS_k2(vUS_i(s,x,y,m,k)) == y and vUS_k3(vUS_i(s,x,y,m,k)) == m and vUS_k4(vUS_i(s,x,y,m,k)) == k for s in range(vUS_G0) for x in range(vUS_G1) for y in range(vUS_G2) for m in range(vUS_D0(s,x,y)) for k in range(vUS_D1(s,x,y))) #vUS
def vUS_g(s: Nat, x: Nat, y: Nat, m: Nat, k: Nat) -> Real:
    return vUS_F(s,x,y,m,k) if k+2*m <= vl(x)+vl(y) else 0
@table(vUS_o(vUS_G0*vUS_G1*vUS_G2))
def vUS_T(x: Nat) -> Real:
    return vUS_g(vUS_k0(x), vUS_k1(x), vUS_k2(x), vUS_k3(x), vUS_k4(x))
def vUS(s: Nat, x: Nat, y: Nat, m: Nat, k: Nat) -> Real:
    return vUS_T(vUS_i(s,x,y,m,k)) if s < vUS_G0 and x < vUS_G1 and y < vUS_G2 and m < vUS_D0(s,x,y) and k < vUS_D1(s,x,y) and (k+2*m <= vl(x)+vl(y)) else vUS_f(s,x,y,m,k)
def vUS_E(s: Nat, x: Nat, y: Nat) -> Nat:
    return vUS_D0(s,x,y) if s < vUS_G0 and x < vUS_G1 and y < vUS_G2 else 0
def vUq_f(s: Nat, m: Nat, a: Nat, c: Nat) -> Real:
    return vUS(s,ash(m,a),ash(m,c),m,ak(m,a)+ak(m,c)) if ash(m,c) <= ash(m,a) else vUS(s,ash(m,c),ash(m,a),m,ak(m,c)+ak(m,a))
vUq_G0 = nk()+4
vUq_G1 = amm()+1
@table(vUq_G0, vUq_G1)
def vUq_D0(s: Nat, m: Nat) -> Nat:
    return aN(m)
@table(vUq_G0, vUq_G1)
def vUq_D1(s: Nat, m: Nat) -> Nat:
    return aN(m)
@table(vUq_G0*vUq_G1+1)
def vUq_o(r: Nat) -> Nat:
    return 0 if r == 0 else vUq_o(r-1) + vUq_D0((r-1)//(vUq_G1),(r-1) % vUq_G1)*vUq_D1((r-1)//(vUq_G1),(r-1) % vUq_G1)
def vUq_s(n: Nat, a: Nat, b: Nat, x: Nat) -> Nat:
    return a if n == 0 else a if b <= a+1 else vUq_s(n-1, (a+b)//2, b, x) if vUq_o((a+b)//2) <= x else vUq_s(n-1, a, (a+b)//2, x)
@table(vUq_o(vUq_G0*vUq_G1))
def vUq_r(x: Nat) -> Nat:
    return vUq_s(40, 0, vUq_G0*vUq_G1, x)
def vUq_k0(x: Nat) -> Nat:
    return vUq_r(x)//(vUq_G1)
def vUq_k1(x: Nat) -> Nat:
    return vUq_r(x) % vUq_G1
@table(vUq_G0*vUq_G1)
def vUq_d1(r: Nat) -> Nat:
    return vUq_D1(r//(vUq_G1),r % vUq_G1)
def vUq_k2(x: Nat) -> Nat:
    r = vUq_r(x)
    return (x - vUq_o(r))//(vUq_d1(r))
def vUq_k3(x: Nat) -> Nat:
    r = vUq_r(x)
    return (x - vUq_o(r)) % vUq_d1(r)
def vUq_i(s: Nat, m: Nat, a: Nat, c: Nat) -> Nat:
    return vUq_o((s*vUq_G1+m)) + (a*vUq_D1(s,m)+c)
assert all(vUq_k0(vUq_i(s,m,a,c)) == s and vUq_k1(vUq_i(s,m,a,c)) == m and vUq_k2(vUq_i(s,m,a,c)) == a and vUq_k3(vUq_i(s,m,a,c)) == c for s in range(vUq_G0) for m in range(vUq_G1) for a in range(vUq_D0(s,m)) for c in range(vUq_D1(s,m))) #vUq
@table(vUq_o(vUq_G0*vUq_G1))
def vUq_T(x: Nat) -> Real:
    return vUq_f(vUq_k0(x), vUq_k1(x), vUq_k2(x), vUq_k3(x))
def vUq(s: Nat, m: Nat, a: Nat, c: Nat) -> Real:
    return vUq_T(vUq_i(s,m,a,c)) if s < vUq_G0 and m < vUq_G1 and a < vUq_D0(s,m) and c < vUq_D1(s,m) else vUq_f(s,m,a,c)
def vUq_E(s: Nat, m: Nat) -> Nat:
    return vUq_D0(s,m) if s < vUq_G0 and m < vUq_G1 else 0
def Rp(s: Nat, m: Nat, a: Nat, c: Nat) -> Real:
    return sum(rc(ty(s),j)*pot(m, a, c, ra(ty(s),j), ra(ty(s),j), sz(s)+2.309) for j in range(rn(ty(s)))) if a < aN(m) and c < aN(m) else 0
def Rh(s: Nat, m: Nat, j: Nat, a: Nat) -> Real:
    return sum(aC(m,j,c)*Rp(s,m,a,c) for c in range(aN(m)))
def Rf(s: Nat, m: Nat, i: Nat, j: Nat) -> Real:
    return sum(aC(m,i,a)*Rh(s,m,j,a) for a in range(aN(m)))
@table(nk()+4, rn(0))
def vRB(s: Nat, j: Nat) -> Real:
    return ra(ty(s),j)*(sz(s)+2.309)
@table(nk()+4, rn(0))
def vRE(s: Nat, j: Nat) -> Real:
    return rc(ty(s),j)*exp(-ra(ty(s),j)*(sz(s)+2.309)*(sz(s)+2.309))
def vRO_f(s: Nat, x: Nat, y: Nat, j: Nat) -> Real:
    return Zn(0, aP(x)+aP(y)+ra(ty(s),j), aB(x)+aB(y)+vRB(s,j))
vRO_G0 = nk()+4
vRO_G1 = ans()
@table(vRO_G0, vRO_G1)
def vRO_D0(s: Nat, x: Nat) -> Nat:
    return x+1
@table(vRO_G0, vRO_G1)
def vRO_D1(s: Nat, x: Nat) -> Nat:
    return rn(ty(s))
@table(vRO_G0*vRO_G1+1)
def vRO_o(r: Nat) -> Nat:
    return 0 if r == 0 else vRO_o(r-1) + vRO_D0((r-1)//(vRO_G1),(r-1) % vRO_G1)*vRO_D1((r-1)//(vRO_G1),(r-1) % vRO_G1)
def vRO_s(n: Nat, a: Nat, b: Nat, x: Nat) -> Nat:
    return a if n == 0 else a if b <= a+1 else vRO_s(n-1, (a+b)//2, b, x) if vRO_o((a+b)//2) <= x else vRO_s(n-1, a, (a+b)//2, x)
@table(vRO_o(vRO_G0*vRO_G1))
def vRO_r(x: Nat) -> Nat:
    return vRO_s(40, 0, vRO_G0*vRO_G1, x)
def vRO_k0(x: Nat) -> Nat:
    return vRO_r(x)//(vRO_G1)
def vRO_k1(x: Nat) -> Nat:
    return vRO_r(x) % vRO_G1
@table(vRO_G0*vRO_G1)
def vRO_d1(r: Nat) -> Nat:
    return vRO_D1(r//(vRO_G1),r % vRO_G1)
def vRO_k2(x: Nat) -> Nat:
    r = vRO_r(x)
    return (x - vRO_o(r))//(vRO_d1(r))
def vRO_k3(x: Nat) -> Nat:
    r = vRO_r(x)
    return (x - vRO_o(r)) % vRO_d1(r)
def vRO_i(s: Nat, x: Nat, y: Nat, j: Nat) -> Nat:
    return vRO_o((s*vRO_G1+x)) + (y*vRO_D1(s,x)+j)
assert all(vRO_k0(vRO_i(s,x,y,j)) == s and vRO_k1(vRO_i(s,x,y,j)) == x and vRO_k2(vRO_i(s,x,y,j)) == y and vRO_k3(vRO_i(s,x,y,j)) == j for s in range(vRO_G0) for x in range(vRO_G1) for y in range(vRO_D0(s,x)) for j in range(vRO_D1(s,x))) #vRO
@table(vRO_o(vRO_G0*vRO_G1))
def vRO_T(x: Nat) -> Real:
    return vRO_f(vRO_k0(x), vRO_k1(x), vRO_k2(x), vRO_k3(x))
def vRO(s: Nat, x: Nat, y: Nat, j: Nat) -> Real:
    return vRO_T(vRO_i(s,x,y,j)) if s < vRO_G0 and x < vRO_G1 and y < vRO_D0(s,x) and j < vRO_D1(s,x) else vRO_f(s,x,y,j)
def vRO_E(s: Nat, x: Nat) -> Nat:
    return vRO_D0(s,x) if s < vRO_G0 and x < vRO_G1 else 0
def vRZ_f(s: Nat, x: Nat, y: Nat, k: Nat, j: Nat) -> Real:
    return vRE(s,j)*Zq(k, vRO(s,x,y,j), aP(x)+aP(y)+ra(ty(s),j), aB(x)+aB(y)+vRB(s,j))
vRZ_G0 = nk()+4
vRZ_G1 = ans()
vRZ_G2 = ans()
@table(vRZ_G0, vRZ_G1, vRZ_G2)
def vRZ_D0(s: Nat, x: Nat, y: Nat) -> Nat:
    return (vl(x)+vl(y)+1 if y <= x else 0)
@table(vRZ_G0, vRZ_G1, vRZ_G2)
def vRZ_D1(s: Nat, x: Nat, y: Nat) -> Nat:
    return rn(ty(s))
@table(vRZ_G0*vRZ_G1*vRZ_G2+1)
def vRZ_o(r: Nat) -> Nat:
    return 0 if r == 0 else vRZ_o(r-1) + vRZ_D0((r-1)//(vRZ_G1*vRZ_G2),(r-1)//(vRZ_G2) % vRZ_G1,(r-1) % vRZ_G2)*vRZ_D1((r-1)//(vRZ_G1*vRZ_G2),(r-1)//(vRZ_G2) % vRZ_G1,(r-1) % vRZ_G2)
def vRZ_s(n: Nat, a: Nat, b: Nat, x: Nat) -> Nat:
    return a if n == 0 else a if b <= a+1 else vRZ_s(n-1, (a+b)//2, b, x) if vRZ_o((a+b)//2) <= x else vRZ_s(n-1, a, (a+b)//2, x)
@table(vRZ_o(vRZ_G0*vRZ_G1*vRZ_G2))
def vRZ_r(x: Nat) -> Nat:
    return vRZ_s(40, 0, vRZ_G0*vRZ_G1*vRZ_G2, x)
def vRZ_k0(x: Nat) -> Nat:
    return vRZ_r(x)//(vRZ_G1*vRZ_G2)
def vRZ_k1(x: Nat) -> Nat:
    return vRZ_r(x)//(vRZ_G2) % vRZ_G1
def vRZ_k2(x: Nat) -> Nat:
    return vRZ_r(x) % vRZ_G2
@table(vRZ_G0*vRZ_G1*vRZ_G2)
def vRZ_d1(r: Nat) -> Nat:
    return vRZ_D1(r//(vRZ_G1*vRZ_G2),r//(vRZ_G2) % vRZ_G1,r % vRZ_G2)
def vRZ_k3(x: Nat) -> Nat:
    r = vRZ_r(x)
    return (x - vRZ_o(r))//(vRZ_d1(r))
def vRZ_k4(x: Nat) -> Nat:
    r = vRZ_r(x)
    return (x - vRZ_o(r)) % vRZ_d1(r)
def vRZ_i(s: Nat, x: Nat, y: Nat, k: Nat, j: Nat) -> Nat:
    return vRZ_o(((s*vRZ_G1+x)*vRZ_G2+y)) + (k*vRZ_D1(s,x,y)+j)
assert all(vRZ_k0(vRZ_i(s,x,y,k,j)) == s and vRZ_k1(vRZ_i(s,x,y,k,j)) == x and vRZ_k2(vRZ_i(s,x,y,k,j)) == y and vRZ_k3(vRZ_i(s,x,y,k,j)) == k and vRZ_k4(vRZ_i(s,x,y,k,j)) == j for s in range(vRZ_G0) for x in range(vRZ_G1) for y in range(vRZ_G2) for k in range(vRZ_D0(s,x,y)) for j in range(vRZ_D1(s,x,y))) #vRZ
@table(vRZ_o(vRZ_G0*vRZ_G1*vRZ_G2))
def vRZ_T(x: Nat) -> Real:
    return vRZ_f(vRZ_k0(x), vRZ_k1(x), vRZ_k2(x), vRZ_k3(x), vRZ_k4(x))
def vRZ(s: Nat, x: Nat, y: Nat, k: Nat, j: Nat) -> Real:
    return vRZ_T(vRZ_i(s,x,y,k,j)) if s < vRZ_G0 and x < vRZ_G1 and y < vRZ_G2 and k < vRZ_D0(s,x,y) and j < vRZ_D1(s,x,y) else vRZ_f(s,x,y,k,j)
def vRZ_E(s: Nat, x: Nat, y: Nat) -> Nat:
    return vRZ_D0(s,x,y) if s < vRZ_G0 and x < vRZ_G1 and y < vRZ_G2 else 0
def vRT_f(A: Nat, x: Nat, y: Nat, m: Nat, j: Nat) -> Real:
    return Tn(m, aP(x)+aP(y)+ra(A,j))
vRT_G0 = 4
vRT_G1 = ans()
vRT_G2 = ans()
@table(vRT_G0, vRT_G1, vRT_G2)
def vRT_D0(A: Nat, x: Nat, y: Nat) -> Nat:
    return (vl(x)-(vl(x)-vl(y))+1 if y <= x else 0)
@table(vRT_G0, vRT_G1, vRT_G2)
def vRT_D1(A: Nat, x: Nat, y: Nat) -> Nat:
    return rn(A)
@table(vRT_G0*vRT_G1*vRT_G2+1)
def vRT_o(r: Nat) -> Nat:
    return 0 if r == 0 else vRT_o(r-1) + vRT_D0((r-1)//(vRT_G1*vRT_G2),(r-1)//(vRT_G2) % vRT_G1,(r-1) % vRT_G2)*vRT_D1((r-1)//(vRT_G1*vRT_G2),(r-1)//(vRT_G2) % vRT_G1,(r-1) % vRT_G2)
def vRT_s(n: Nat, a: Nat, b: Nat, x: Nat) -> Nat:
    return a if n == 0 else a if b <= a+1 else vRT_s(n-1, (a+b)//2, b, x) if vRT_o((a+b)//2) <= x else vRT_s(n-1, a, (a+b)//2, x)
@table(vRT_o(vRT_G0*vRT_G1*vRT_G2))
def vRT_r(x: Nat) -> Nat:
    return vRT_s(40, 0, vRT_G0*vRT_G1*vRT_G2, x)
def vRT_k0(x: Nat) -> Nat:
    return vRT_r(x)//(vRT_G1*vRT_G2)
def vRT_k1(x: Nat) -> Nat:
    return vRT_r(x)//(vRT_G2) % vRT_G1
def vRT_k2(x: Nat) -> Nat:
    return vRT_r(x) % vRT_G2
@table(vRT_G0*vRT_G1*vRT_G2)
def vRT_d1(r: Nat) -> Nat:
    return vRT_D1(r//(vRT_G1*vRT_G2),r//(vRT_G2) % vRT_G1,r % vRT_G2)
def vRT_k3(x: Nat) -> Nat:
    r = vRT_r(x)
    return (x - vRT_o(r))//(vRT_d1(r))
def vRT_k4(x: Nat) -> Nat:
    r = vRT_r(x)
    return (x - vRT_o(r)) % vRT_d1(r)
def vRT_i(A: Nat, x: Nat, y: Nat, m: Nat, j: Nat) -> Nat:
    return vRT_o(((A*vRT_G1+x)*vRT_G2+y)) + (m*vRT_D1(A,x,y)+j)
assert all(vRT_k0(vRT_i(A,x,y,m,j)) == A and vRT_k1(vRT_i(A,x,y,m,j)) == x and vRT_k2(vRT_i(A,x,y,m,j)) == y and vRT_k3(vRT_i(A,x,y,m,j)) == m and vRT_k4(vRT_i(A,x,y,m,j)) == j for A in range(vRT_G0) for x in range(vRT_G1) for y in range(vRT_G2) for m in range(vRT_D0(A,x,y)) for j in range(vRT_D1(A,x,y))) #vRT
@table(vRT_o(vRT_G0*vRT_G1*vRT_G2))
def vRT_T(x: Nat) -> Real:
    return vRT_f(vRT_k0(x), vRT_k1(x), vRT_k2(x), vRT_k3(x), vRT_k4(x))
def vRT(A: Nat, x: Nat, y: Nat, m: Nat, j: Nat) -> Real:
    return vRT_T(vRT_i(A,x,y,m,j)) if A < vRT_G0 and x < vRT_G1 and y < vRT_G2 and m < vRT_D0(A,x,y) and j < vRT_D1(A,x,y) else vRT_f(A,x,y,m,j)
def vRT_E(A: Nat, x: Nat, y: Nat) -> Nat:
    return vRT_D0(A,x,y) if A < vRT_G0 and x < vRT_G1 and y < vRT_G2 else 0
def vRS_f(s: Nat, x: Nat, y: Nat, m: Nat, k: Nat) -> Real:
    return sum((vRT(ty(s),x,y,m,j)*vRZ(s,x,y,k,j)) for j in range(rn(ty(s))))
def vRS_F(s: Nat, x: Nat, y: Nat, m: Nat, k: Nat) -> Real:
    h_0 = vRT_E((ty(s)),(x),(y))
    h_1 = vRT_D1((ty(s)),(x),(y))
    h_2 = vRT_o((((ty(s))*vRT_G1+(x))*vRT_G2+(y)))
    h_3 = vRZ_E((s),(x),(y))
    h_4 = vRZ_D1((s),(x),(y))
    h_5 = vRZ_o((((s)*vRZ_G1+(x))*vRZ_G2+(y)))
    return sum((vRT_T(h_2 + ((m)*h_1+(j)))*vRZ_T(h_5 + ((k)*h_4+(j))) if (m) < h_0 and (j) < h_1 and (k) < h_3 and (j) < h_4 else vRT(ty(s),x,y,m,j)*vRZ(s,x,y,k,j)) for j in range(rn(ty(s))))
vRS_G0 = nk()+4
vRS_G1 = ans()
vRS_G2 = ans()
@table(vRS_G0, vRS_G1, vRS_G2)
def vRS_D0(s: Nat, x: Nat, y: Nat) -> Nat:
    return (vl(x)-(vl(x)-vl(y))+1 if y <= x else 0)
@table(vRS_G0, vRS_G1, vRS_G2)
def vRS_D1(s: Nat, x: Nat, y: Nat) -> Nat:
    return vl(x)+vl(y)+1
@table(vRS_G0*vRS_G1*vRS_G2+1)
def vRS_o(r: Nat) -> Nat:
    return 0 if r == 0 else vRS_o(r-1) + vRS_D0((r-1)//(vRS_G1*vRS_G2),(r-1)//(vRS_G2) % vRS_G1,(r-1) % vRS_G2)*vRS_D1((r-1)//(vRS_G1*vRS_G2),(r-1)//(vRS_G2) % vRS_G1,(r-1) % vRS_G2)
def vRS_s(n: Nat, a: Nat, b: Nat, x: Nat) -> Nat:
    return a if n == 0 else a if b <= a+1 else vRS_s(n-1, (a+b)//2, b, x) if vRS_o((a+b)//2) <= x else vRS_s(n-1, a, (a+b)//2, x)
@table(vRS_o(vRS_G0*vRS_G1*vRS_G2))
def vRS_r(x: Nat) -> Nat:
    return vRS_s(40, 0, vRS_G0*vRS_G1*vRS_G2, x)
def vRS_k0(x: Nat) -> Nat:
    return vRS_r(x)//(vRS_G1*vRS_G2)
def vRS_k1(x: Nat) -> Nat:
    return vRS_r(x)//(vRS_G2) % vRS_G1
def vRS_k2(x: Nat) -> Nat:
    return vRS_r(x) % vRS_G2
@table(vRS_G0*vRS_G1*vRS_G2)
def vRS_d1(r: Nat) -> Nat:
    return vRS_D1(r//(vRS_G1*vRS_G2),r//(vRS_G2) % vRS_G1,r % vRS_G2)
def vRS_k3(x: Nat) -> Nat:
    r = vRS_r(x)
    return (x - vRS_o(r))//(vRS_d1(r))
def vRS_k4(x: Nat) -> Nat:
    r = vRS_r(x)
    return (x - vRS_o(r)) % vRS_d1(r)
def vRS_i(s: Nat, x: Nat, y: Nat, m: Nat, k: Nat) -> Nat:
    return vRS_o(((s*vRS_G1+x)*vRS_G2+y)) + (m*vRS_D1(s,x,y)+k)
assert all(vRS_k0(vRS_i(s,x,y,m,k)) == s and vRS_k1(vRS_i(s,x,y,m,k)) == x and vRS_k2(vRS_i(s,x,y,m,k)) == y and vRS_k3(vRS_i(s,x,y,m,k)) == m and vRS_k4(vRS_i(s,x,y,m,k)) == k for s in range(vRS_G0) for x in range(vRS_G1) for y in range(vRS_G2) for m in range(vRS_D0(s,x,y)) for k in range(vRS_D1(s,x,y))) #vRS
def vRS_g(s: Nat, x: Nat, y: Nat, m: Nat, k: Nat) -> Real:
    return vRS_F(s,x,y,m,k) if k+2*m <= vl(x)+vl(y) else 0
@table(vRS_o(vRS_G0*vRS_G1*vRS_G2))
def vRS_T(x: Nat) -> Real:
    return vRS_g(vRS_k0(x), vRS_k1(x), vRS_k2(x), vRS_k3(x), vRS_k4(x))
def vRS(s: Nat, x: Nat, y: Nat, m: Nat, k: Nat) -> Real:
    return vRS_T(vRS_i(s,x,y,m,k)) if s < vRS_G0 and x < vRS_G1 and y < vRS_G2 and m < vRS_D0(s,x,y) and k < vRS_D1(s,x,y) and (k+2*m <= vl(x)+vl(y)) else vRS_f(s,x,y,m,k)
def vRS_E(s: Nat, x: Nat, y: Nat) -> Nat:
    return vRS_D0(s,x,y) if s < vRS_G0 and x < vRS_G1 and y < vRS_G2 else 0
def vRq_f(s: Nat, m: Nat, a: Nat, c: Nat) -> Real:
    return vRS(s,ash(m,a),ash(m,c),m,ak(m,a)+ak(m,c)) if ash(m,c) <= ash(m,a) else vRS(s,ash(m,c),ash(m,a),m,ak(m,c)+ak(m,a))
vRq_G0 = nk()+4
vRq_G1 = amm()+1
@table(vRq_G0, vRq_G1)
def vRq_D0(s: Nat, m: Nat) -> Nat:
    return aN(m)
@table(vRq_G0, vRq_G1)
def vRq_D1(s: Nat, m: Nat) -> Nat:
    return aN(m)
@table(vRq_G0*vRq_G1+1)
def vRq_o(r: Nat) -> Nat:
    return 0 if r == 0 else vRq_o(r-1) + vRq_D0((r-1)//(vRq_G1),(r-1) % vRq_G1)*vRq_D1((r-1)//(vRq_G1),(r-1) % vRq_G1)
def vRq_s(n: Nat, a: Nat, b: Nat, x: Nat) -> Nat:
    return a if n == 0 else a if b <= a+1 else vRq_s(n-1, (a+b)//2, b, x) if vRq_o((a+b)//2) <= x else vRq_s(n-1, a, (a+b)//2, x)
@table(vRq_o(vRq_G0*vRq_G1))
def vRq_r(x: Nat) -> Nat:
    return vRq_s(40, 0, vRq_G0*vRq_G1, x)
def vRq_k0(x: Nat) -> Nat:
    return vRq_r(x)//(vRq_G1)
def vRq_k1(x: Nat) -> Nat:
    return vRq_r(x) % vRq_G1
@table(vRq_G0*vRq_G1)
def vRq_d1(r: Nat) -> Nat:
    return vRq_D1(r//(vRq_G1),r % vRq_G1)
def vRq_k2(x: Nat) -> Nat:
    r = vRq_r(x)
    return (x - vRq_o(r))//(vRq_d1(r))
def vRq_k3(x: Nat) -> Nat:
    r = vRq_r(x)
    return (x - vRq_o(r)) % vRq_d1(r)
def vRq_i(s: Nat, m: Nat, a: Nat, c: Nat) -> Nat:
    return vRq_o((s*vRq_G1+m)) + (a*vRq_D1(s,m)+c)
assert all(vRq_k0(vRq_i(s,m,a,c)) == s and vRq_k1(vRq_i(s,m,a,c)) == m and vRq_k2(vRq_i(s,m,a,c)) == a and vRq_k3(vRq_i(s,m,a,c)) == c for s in range(vRq_G0) for m in range(vRq_G1) for a in range(vRq_D0(s,m)) for c in range(vRq_D1(s,m))) #vRq
@table(vRq_o(vRq_G0*vRq_G1))
def vRq_T(x: Nat) -> Real:
    return vRq_f(vRq_k0(x), vRq_k1(x), vRq_k2(x), vRq_k3(x))
def vRq(s: Nat, m: Nat, a: Nat, c: Nat) -> Real:
    return vRq_T(vRq_i(s,m,a,c)) if s < vRq_G0 and m < vRq_G1 and a < vRq_D0(s,m) and c < vRq_D1(s,m) else vRq_f(s,m,a,c)
def vRq_E(s: Nat, m: Nat) -> Nat:
    return vRq_D0(s,m) if s < vRq_G0 and m < vRq_G1 else 0
@table(amm()+1, an(0), an(0))
def AM(m: Nat, i: Nat, j: Nat) -> Real:
    return aKf(m,i,j) + kap()*(real(1) if i == j else 0)
def GM(m: Nat, i: Nat, j: Nat) -> Real:
    return gw()*(real(1) if i == j else 0) + Gf(m,i,j)
def ioff(m: Nat) -> Nat: ...
def Aid(i: Nat) -> Real: ...
def Yd(i: Nat) -> Real: ...
def Fd(s: Nat, i: Nat) -> Real: ...
def Fh(s: Nat, i: Nat) -> Real: ...
def Fw(s: Nat, i: Nat) -> Real: ...
def Fr() -> Nat: ...
def Ai(m: Nat, i: Nat, j: Nat) -> Real:
    return Aid(ioff(m)+tri(i,j)) if i < an(m) and j < an(m) else 0
def Yi(m: Nat, i: Nat, j: Nat) -> Real:
    return Yd(ioff(m)+tri(i,j)) if i < an(m) and j < an(m) else 0
@table(nk()+4, ioff(amm()+1))
def Ft(s: Nat, i: Nat) -> Real:
    return Fd(s,i) if s < 3 else sum(Fw(s-3,r)*Fh(r,i) for r in range(Fr()))
def Fi(s: Nat, m: Nat, i: Nat, j: Nat) -> Real:
    return Ft(s,ioff(m)+tri(i,j)) if i < an(m) and j < an(m) else 0
@table(amm()+1, an(0), an(0))
def AIh(m: Nat, j: Nat, k: Nat) -> Real:
    return (real(2) if k == j else 0) - sum(AM(m,k,l)*Ai(m,l,j) for l in range(an(m)))
@table(amm()+1, an(0), an(0))
def AI(m: Nat, i: Nat, j: Nat) -> Real:
    return sum(Ai(m,k,i)*AIh(m,j,k) for k in range(an(m)))
@table(amm()+1, an(0), an(0))
def GA(m: Nat, i: Nat, j: Nat) -> Real:
    return GM(m,i,j) - AI(m,i,j)
@table(amm()+1, an(0), an(0))
def YIh(m: Nat, j: Nat, k: Nat) -> Real:
    return (real(2) if k == j else 0) - sum(GA(m,k,l)*Yi(m,l,j) for l in range(an(m)))
@table(amm()+1, an(0), an(0))
def YI(m: Nat, i: Nat, j: Nat) -> Real:
    return sum(Yi(m,k,i)*YIh(m,j,k) for k in range(an(m)))
def RIh(s: Nat, m: Nat, j: Nat, k: Nat) -> Real:
    return (real(2) if k == j else 0) - sum(Rf(s,m,k,l)*Fi(s,m,l,j) for l in range(an(m)))
def RI(s: Nat, m: Nat, i: Nat, j: Nat) -> Real:
    return sum(Fi(s,m,k,i)*RIh(s,m,j,k) for k in range(an(m)))
def vUh_f(s: Nat, m: Nat, j: Nat, a: Nat) -> Real:
    return sum((aC(m,j,c)*vUq(s,m,a,c)) for c in range(aN(m)))
def vUh_F(s: Nat, m: Nat, j: Nat, a: Nat) -> Real:
    h_0 = vUq_E((s),(m))
    h_1 = vUq_D1((s),(m))
    h_2 = vUq_o(((s)*vUq_G1+(m)))
    return sum((aC(m,j,c)*vUq_T(h_2 + ((a)*h_1+(c))) if (a) < h_0 and (c) < h_1 else aC(m,j,c)*vUq(s,m,a,c)) for c in range(aN(m)))
vUh_G0 = nk()+4
vUh_G1 = amm()+1
@table(vUh_G0, vUh_G1)
def vUh_D0(s: Nat, m: Nat) -> Nat:
    return an(m)
@table(vUh_G0, vUh_G1)
def vUh_D1(s: Nat, m: Nat) -> Nat:
    return aN(m)
@table(vUh_G0*vUh_G1+1)
def vUh_o(r: Nat) -> Nat:
    return 0 if r == 0 else vUh_o(r-1) + vUh_D0((r-1)//(vUh_G1),(r-1) % vUh_G1)*vUh_D1((r-1)//(vUh_G1),(r-1) % vUh_G1)
def vUh_s(n: Nat, a: Nat, b: Nat, x: Nat) -> Nat:
    return a if n == 0 else a if b <= a+1 else vUh_s(n-1, (a+b)//2, b, x) if vUh_o((a+b)//2) <= x else vUh_s(n-1, a, (a+b)//2, x)
@table(vUh_o(vUh_G0*vUh_G1))
def vUh_r(x: Nat) -> Nat:
    return vUh_s(40, 0, vUh_G0*vUh_G1, x)
def vUh_k0(x: Nat) -> Nat:
    return vUh_r(x)//(vUh_G1)
def vUh_k1(x: Nat) -> Nat:
    return vUh_r(x) % vUh_G1
@table(vUh_G0*vUh_G1)
def vUh_d1(r: Nat) -> Nat:
    return vUh_D1(r//(vUh_G1),r % vUh_G1)
def vUh_k2(x: Nat) -> Nat:
    r = vUh_r(x)
    return (x - vUh_o(r))//(vUh_d1(r))
def vUh_k3(x: Nat) -> Nat:
    r = vUh_r(x)
    return (x - vUh_o(r)) % vUh_d1(r)
def vUh_i(s: Nat, m: Nat, j: Nat, a: Nat) -> Nat:
    return vUh_o((s*vUh_G1+m)) + (j*vUh_D1(s,m)+a)
assert all(vUh_k0(vUh_i(s,m,j,a)) == s and vUh_k1(vUh_i(s,m,j,a)) == m and vUh_k2(vUh_i(s,m,j,a)) == j and vUh_k3(vUh_i(s,m,j,a)) == a for s in range(vUh_G0) for m in range(vUh_G1) for j in range(vUh_D0(s,m)) for a in range(vUh_D1(s,m))) #vUh
@table(vUh_o(vUh_G0*vUh_G1))
def vUh_T(x: Nat) -> Real:
    return vUh_F(vUh_k0(x), vUh_k1(x), vUh_k2(x), vUh_k3(x))
def vUh(s: Nat, m: Nat, j: Nat, a: Nat) -> Real:
    return vUh_T(vUh_i(s,m,j,a)) if s < vUh_G0 and m < vUh_G1 and j < vUh_D0(s,m) and a < vUh_D1(s,m) else vUh_f(s,m,j,a)
def vUh_E(s: Nat, m: Nat) -> Nat:
    return vUh_D0(s,m) if s < vUh_G0 and m < vUh_G1 else 0
def vUg_f(s: Nat, m: Nat, i: Nat, j: Nat) -> Real:
    return sum((aC(m,i,a)*vUh(s,m,j,a)) for a in range(aN(m)))
def vUg_F(s: Nat, m: Nat, i: Nat, j: Nat) -> Real:
    h_0 = vUh_E((s),(m))
    h_1 = vUh_D1((s),(m))
    h_2 = vUh_o(((s)*vUh_G1+(m)))
    return sum((aC(m,i,a)*vUh_T(h_2 + ((j)*h_1+(a))) if (j) < h_0 and (a) < h_1 else aC(m,i,a)*vUh(s,m,j,a)) for a in range(aN(m)))
vUg_G0 = nk()+4
vUg_G1 = amm()+1
@table(vUg_G0, vUg_G1)
def vUg_D0(s: Nat, m: Nat) -> Nat:
    return an(m)
@table(vUg_G0, vUg_G1)
def vUg_D1(s: Nat, m: Nat) -> Nat:
    return an(m)
@table(vUg_G0*vUg_G1+1)
def vUg_o(r: Nat) -> Nat:
    return 0 if r == 0 else vUg_o(r-1) + vUg_D0((r-1)//(vUg_G1),(r-1) % vUg_G1)*vUg_D1((r-1)//(vUg_G1),(r-1) % vUg_G1)
def vUg_s(n: Nat, a: Nat, b: Nat, x: Nat) -> Nat:
    return a if n == 0 else a if b <= a+1 else vUg_s(n-1, (a+b)//2, b, x) if vUg_o((a+b)//2) <= x else vUg_s(n-1, a, (a+b)//2, x)
@table(vUg_o(vUg_G0*vUg_G1))
def vUg_r(x: Nat) -> Nat:
    return vUg_s(40, 0, vUg_G0*vUg_G1, x)
def vUg_k0(x: Nat) -> Nat:
    return vUg_r(x)//(vUg_G1)
def vUg_k1(x: Nat) -> Nat:
    return vUg_r(x) % vUg_G1
@table(vUg_G0*vUg_G1)
def vUg_d1(r: Nat) -> Nat:
    return vUg_D1(r//(vUg_G1),r % vUg_G1)
def vUg_k2(x: Nat) -> Nat:
    r = vUg_r(x)
    return (x - vUg_o(r))//(vUg_d1(r))
def vUg_k3(x: Nat) -> Nat:
    r = vUg_r(x)
    return (x - vUg_o(r)) % vUg_d1(r)
def vUg_i(s: Nat, m: Nat, i: Nat, j: Nat) -> Nat:
    return vUg_o((s*vUg_G1+m)) + (i*vUg_D1(s,m)+j)
assert all(vUg_k0(vUg_i(s,m,i,j)) == s and vUg_k1(vUg_i(s,m,i,j)) == m and vUg_k2(vUg_i(s,m,i,j)) == i and vUg_k3(vUg_i(s,m,i,j)) == j for s in range(vUg_G0) for m in range(vUg_G1) for i in range(vUg_D0(s,m)) for j in range(vUg_D1(s,m))) #vUg
def vUg_g(s: Nat, m: Nat, i: Nat, j: Nat) -> Real:
    return vUg_F(s,m,i,j) if j <= i else 0
@table(vUg_o(vUg_G0*vUg_G1))
def vUg_T(x: Nat) -> Real:
    return vUg_g(vUg_k0(x), vUg_k1(x), vUg_k2(x), vUg_k3(x))
def vUg(s: Nat, m: Nat, i: Nat, j: Nat) -> Real:
    return vUg_T(vUg_i(s,m,i,j)) if s < vUg_G0 and m < vUg_G1 and i < vUg_D0(s,m) and j < vUg_D1(s,m) and (j <= i) else vUg_f(s,m,i,j)
def vUg_E(s: Nat, m: Nat) -> Nat:
    return vUg_D0(s,m) if s < vUg_G0 and m < vUg_G1 else 0
def vUf(s: Nat, m: Nat, i: Nat, j: Nat) -> Real:
    return vUg(s,m,i,j) if j <= i else vUg(s,m,j,i)
@table(amm()+1, aN(0), an(0))
def vCt(m: Nat, a: Nat, k: Nat) -> Real:
    return aC(m,k,a)
def vFC_f(s: Nat, m: Nat, i: Nat, a: Nat) -> Real:
    return sum(Fi(s,m,k,i)*vCt(m,a,k) for k in range(an(m)))
vFC_G0 = nk()+4
vFC_G1 = amm()+1
@table(vFC_G0, vFC_G1)
def vFC_D0(s: Nat, m: Nat) -> Nat:
    return an(m)
@table(vFC_G0, vFC_G1)
def vFC_D1(s: Nat, m: Nat) -> Nat:
    return aN(m)
@table(vFC_G0*vFC_G1+1)
def vFC_o(r: Nat) -> Nat:
    return 0 if r == 0 else vFC_o(r-1) + vFC_D0((r-1)//(vFC_G1),(r-1) % vFC_G1)*vFC_D1((r-1)//(vFC_G1),(r-1) % vFC_G1)
def vFC_s(n: Nat, a: Nat, b: Nat, x: Nat) -> Nat:
    return a if n == 0 else a if b <= a+1 else vFC_s(n-1, (a+b)//2, b, x) if vFC_o((a+b)//2) <= x else vFC_s(n-1, a, (a+b)//2, x)
@table(vFC_o(vFC_G0*vFC_G1))
def vFC_r(x: Nat) -> Nat:
    return vFC_s(40, 0, vFC_G0*vFC_G1, x)
def vFC_k0(x: Nat) -> Nat:
    return vFC_r(x)//(vFC_G1)
def vFC_k1(x: Nat) -> Nat:
    return vFC_r(x) % vFC_G1
@table(vFC_G0*vFC_G1)
def vFC_d1(r: Nat) -> Nat:
    return vFC_D1(r//(vFC_G1),r % vFC_G1)
def vFC_k2(x: Nat) -> Nat:
    r = vFC_r(x)
    return (x - vFC_o(r))//(vFC_d1(r))
def vFC_k3(x: Nat) -> Nat:
    r = vFC_r(x)
    return (x - vFC_o(r)) % vFC_d1(r)
def vFC_i(s: Nat, m: Nat, i: Nat, a: Nat) -> Nat:
    return vFC_o((s*vFC_G1+m)) + (i*vFC_D1(s,m)+a)
assert all(vFC_k0(vFC_i(s,m,i,a)) == s and vFC_k1(vFC_i(s,m,i,a)) == m and vFC_k2(vFC_i(s,m,i,a)) == i and vFC_k3(vFC_i(s,m,i,a)) == a for s in range(vFC_G0) for m in range(vFC_G1) for i in range(vFC_D0(s,m)) for a in range(vFC_D1(s,m))) #vFC
@table(vFC_o(vFC_G0*vFC_G1))
def vFC_T(x: Nat) -> Real:
    return vFC_f(vFC_k0(x), vFC_k1(x), vFC_k2(x), vFC_k3(x))
def vFC(s: Nat, m: Nat, i: Nat, a: Nat) -> Real:
    return vFC_T(vFC_i(s,m,i,a)) if s < vFC_G0 and m < vFC_G1 and i < vFC_D0(s,m) and a < vFC_D1(s,m) else vFC_f(s,m,i,a)
def vFC_E(s: Nat, m: Nat) -> Nat:
    return vFC_D0(s,m) if s < vFC_G0 and m < vFC_G1 else 0
def vRh_f(s: Nat, m: Nat, j: Nat, a: Nat) -> Real:
    return sum((vFC(s,m,j,c)*vRq(s,m,a,c)) for c in range(aN(m)))
def vRh_F(s: Nat, m: Nat, j: Nat, a: Nat) -> Real:
    h_0 = vFC_E((s),(m))
    h_1 = vFC_D1((s),(m))
    h_2 = vFC_o(((s)*vFC_G1+(m)))
    h_3 = vRq_E((s),(m))
    h_4 = vRq_D1((s),(m))
    h_5 = vRq_o(((s)*vRq_G1+(m)))
    return sum((vFC_T(h_2 + ((j)*h_1+(c)))*vRq_T(h_5 + ((a)*h_4+(c))) if (j) < h_0 and (c) < h_1 and (a) < h_3 and (c) < h_4 else vFC(s,m,j,c)*vRq(s,m,a,c)) for c in range(aN(m)))
vRh_G0 = nk()+4
vRh_G1 = amm()+1
@table(vRh_G0, vRh_G1)
def vRh_D0(s: Nat, m: Nat) -> Nat:
    return an(m)
@table(vRh_G0, vRh_G1)
def vRh_D1(s: Nat, m: Nat) -> Nat:
    return aN(m)
@table(vRh_G0*vRh_G1+1)
def vRh_o(r: Nat) -> Nat:
    return 0 if r == 0 else vRh_o(r-1) + vRh_D0((r-1)//(vRh_G1),(r-1) % vRh_G1)*vRh_D1((r-1)//(vRh_G1),(r-1) % vRh_G1)
def vRh_s(n: Nat, a: Nat, b: Nat, x: Nat) -> Nat:
    return a if n == 0 else a if b <= a+1 else vRh_s(n-1, (a+b)//2, b, x) if vRh_o((a+b)//2) <= x else vRh_s(n-1, a, (a+b)//2, x)
@table(vRh_o(vRh_G0*vRh_G1))
def vRh_r(x: Nat) -> Nat:
    return vRh_s(40, 0, vRh_G0*vRh_G1, x)
def vRh_k0(x: Nat) -> Nat:
    return vRh_r(x)//(vRh_G1)
def vRh_k1(x: Nat) -> Nat:
    return vRh_r(x) % vRh_G1
@table(vRh_G0*vRh_G1)
def vRh_d1(r: Nat) -> Nat:
    return vRh_D1(r//(vRh_G1),r % vRh_G1)
def vRh_k2(x: Nat) -> Nat:
    r = vRh_r(x)
    return (x - vRh_o(r))//(vRh_d1(r))
def vRh_k3(x: Nat) -> Nat:
    r = vRh_r(x)
    return (x - vRh_o(r)) % vRh_d1(r)
def vRh_i(s: Nat, m: Nat, j: Nat, a: Nat) -> Nat:
    return vRh_o((s*vRh_G1+m)) + (j*vRh_D1(s,m)+a)
assert all(vRh_k0(vRh_i(s,m,j,a)) == s and vRh_k1(vRh_i(s,m,j,a)) == m and vRh_k2(vRh_i(s,m,j,a)) == j and vRh_k3(vRh_i(s,m,j,a)) == a for s in range(vRh_G0) for m in range(vRh_G1) for j in range(vRh_D0(s,m)) for a in range(vRh_D1(s,m))) #vRh
@table(vRh_o(vRh_G0*vRh_G1))
def vRh_T(x: Nat) -> Real:
    return vRh_F(vRh_k0(x), vRh_k1(x), vRh_k2(x), vRh_k3(x))
def vRh(s: Nat, m: Nat, j: Nat, a: Nat) -> Real:
    return vRh_T(vRh_i(s,m,j,a)) if s < vRh_G0 and m < vRh_G1 and j < vRh_D0(s,m) and a < vRh_D1(s,m) else vRh_f(s,m,j,a)
def vRh_E(s: Nat, m: Nat) -> Nat:
    return vRh_D0(s,m) if s < vRh_G0 and m < vRh_G1 else 0
def vRg_f(s: Nat, m: Nat, i: Nat, j: Nat) -> Real:
    return sum((vFC(s,m,i,a)*vRh(s,m,j,a)) for a in range(aN(m)))
def vRg_F(s: Nat, m: Nat, i: Nat, j: Nat) -> Real:
    h_0 = vFC_E((s),(m))
    h_1 = vFC_D1((s),(m))
    h_2 = vFC_o(((s)*vFC_G1+(m)))
    h_3 = vRh_E((s),(m))
    h_4 = vRh_D1((s),(m))
    h_5 = vRh_o(((s)*vRh_G1+(m)))
    return sum((vFC_T(h_2 + ((i)*h_1+(a)))*vRh_T(h_5 + ((j)*h_4+(a))) if (i) < h_0 and (a) < h_1 and (j) < h_3 and (a) < h_4 else vFC(s,m,i,a)*vRh(s,m,j,a)) for a in range(aN(m)))
vRg_G0 = nk()+4
vRg_G1 = amm()+1
@table(vRg_G0, vRg_G1)
def vRg_D0(s: Nat, m: Nat) -> Nat:
    return an(m)
@table(vRg_G0, vRg_G1)
def vRg_D1(s: Nat, m: Nat) -> Nat:
    return an(m)
@table(vRg_G0*vRg_G1+1)
def vRg_o(r: Nat) -> Nat:
    return 0 if r == 0 else vRg_o(r-1) + vRg_D0((r-1)//(vRg_G1),(r-1) % vRg_G1)*vRg_D1((r-1)//(vRg_G1),(r-1) % vRg_G1)
def vRg_s(n: Nat, a: Nat, b: Nat, x: Nat) -> Nat:
    return a if n == 0 else a if b <= a+1 else vRg_s(n-1, (a+b)//2, b, x) if vRg_o((a+b)//2) <= x else vRg_s(n-1, a, (a+b)//2, x)
@table(vRg_o(vRg_G0*vRg_G1))
def vRg_r(x: Nat) -> Nat:
    return vRg_s(40, 0, vRg_G0*vRg_G1, x)
def vRg_k0(x: Nat) -> Nat:
    return vRg_r(x)//(vRg_G1)
def vRg_k1(x: Nat) -> Nat:
    return vRg_r(x) % vRg_G1
@table(vRg_G0*vRg_G1)
def vRg_d1(r: Nat) -> Nat:
    return vRg_D1(r//(vRg_G1),r % vRg_G1)
def vRg_k2(x: Nat) -> Nat:
    r = vRg_r(x)
    return (x - vRg_o(r))//(vRg_d1(r))
def vRg_k3(x: Nat) -> Nat:
    r = vRg_r(x)
    return (x - vRg_o(r)) % vRg_d1(r)
def vRg_i(s: Nat, m: Nat, i: Nat, j: Nat) -> Nat:
    return vRg_o((s*vRg_G1+m)) + (i*vRg_D1(s,m)+j)
assert all(vRg_k0(vRg_i(s,m,i,j)) == s and vRg_k1(vRg_i(s,m,i,j)) == m and vRg_k2(vRg_i(s,m,i,j)) == i and vRg_k3(vRg_i(s,m,i,j)) == j for s in range(vRg_G0) for m in range(vRg_G1) for i in range(vRg_D0(s,m)) for j in range(vRg_D1(s,m))) #vRg
def vRg_g(s: Nat, m: Nat, i: Nat, j: Nat) -> Real:
    return vRg_F(s,m,i,j) if j <= i else 0
@table(vRg_o(vRg_G0*vRg_G1))
def vRg_T(x: Nat) -> Real:
    return vRg_g(vRg_k0(x), vRg_k1(x), vRg_k2(x), vRg_k3(x))
def vRg(s: Nat, m: Nat, i: Nat, j: Nat) -> Real:
    return vRg_T(vRg_i(s,m,i,j)) if s < vRg_G0 and m < vRg_G1 and i < vRg_D0(s,m) and j < vRg_D1(s,m) and (j <= i) else vRg_f(s,m,i,j)
def vRg_E(s: Nat, m: Nat) -> Nat:
    return vRg_D0(s,m) if s < vRg_G0 and m < vRg_G1 else 0
def vRI(s: Nat, m: Nat, i: Nat, j: Nat) -> Real:
    return 2*Fi(s,m,j,i) - (vRg(s,m,i,j) if j <= i else vRg(s,m,j,i))
def vOO_f(k: Nat, u: Nat, i: Nat, j: Nat) -> Real:
    return OO(k,u,i,j)
vOO_G0 = nk()+1
vOO_G1 = 2*amm()+1
@table(vOO_G0, vOO_G1)
def vOO_D0(k: Nat, u: Nat) -> Nat:
    return an(am(u))
@table(vOO_G0, vOO_G1)
def vOO_D1(k: Nat, u: Nat) -> Nat:
    return an(am(u))
@table(vOO_G0*vOO_G1+1)
def vOO_o(r: Nat) -> Nat:
    return 0 if r == 0 else vOO_o(r-1) + vOO_D0((r-1)//(vOO_G1),(r-1) % vOO_G1)*vOO_D1((r-1)//(vOO_G1),(r-1) % vOO_G1)
def vOO_s(n: Nat, a: Nat, b: Nat, x: Nat) -> Nat:
    return a if n == 0 else a if b <= a+1 else vOO_s(n-1, (a+b)//2, b, x) if vOO_o((a+b)//2) <= x else vOO_s(n-1, a, (a+b)//2, x)
@table(vOO_o(vOO_G0*vOO_G1))
def vOO_r(x: Nat) -> Nat:
    return vOO_s(40, 0, vOO_G0*vOO_G1, x)
def vOO_k0(x: Nat) -> Nat:
    return vOO_r(x)//(vOO_G1)
def vOO_k1(x: Nat) -> Nat:
    return vOO_r(x) % vOO_G1
@table(vOO_G0*vOO_G1)
def vOO_d1(r: Nat) -> Nat:
    return vOO_D1(r//(vOO_G1),r % vOO_G1)
def vOO_k2(x: Nat) -> Nat:
    r = vOO_r(x)
    return (x - vOO_o(r))//(vOO_d1(r))
def vOO_k3(x: Nat) -> Nat:
    r = vOO_r(x)
    return (x - vOO_o(r)) % vOO_d1(r)
def vOO_i(k: Nat, u: Nat, i: Nat, j: Nat) -> Nat:
    return vOO_o((k*vOO_G1+u)) + (i*vOO_D1(k,u)+j)
assert all(vOO_k0(vOO_i(k,u,i,j)) == k and vOO_k1(vOO_i(k,u,i,j)) == u and vOO_k2(vOO_i(k,u,i,j)) == i and vOO_k3(vOO_i(k,u,i,j)) == j for k in range(vOO_G0) for u in range(vOO_G1) for i in range(vOO_D0(k,u)) for j in range(vOO_D1(k,u))) #vOO
@table(vOO_o(vOO_G0*vOO_G1))
def vOO_T(x: Nat) -> Real:
    return vOO_f(vOO_k0(x), vOO_k1(x), vOO_k2(x), vOO_k3(x))
def vOO(k: Nat, u: Nat, i: Nat, j: Nat) -> Real:
    return vOO_T(vOO_i(k,u,i,j)) if k < vOO_G0 and u < vOO_G1 and i < vOO_D0(k,u) and j < vOO_D1(k,u) else vOO_f(k,u,i,j)
def vOO_E(k: Nat, u: Nat) -> Nat:
    return vOO_D0(k,u) if k < vOO_G0 and u < vOO_G1 else 0
def MA(k: Nat, u: Nat, i: Nat, j: Nat) -> Real:
    return th()*(AM(am(u),i,j) + sum((1/sl(A))**2*RI(si(k,A),am(u),i,j) - (1+1/sl(A))*Uf(si(k,A),am(u),i,j) for A in range(4))) - OO(k,u,i,j)
def MB(k: Nat, u: Nat, i: Nat, j: Nat) -> Real:
    return th()*sum(-(1/sl(A))*RI(si(k,A),am(u),i,j) for A in range(4)) - OO(k,u,i,j)
def MC(k: Nat, u: Nat, i: Nat, j: Nat) -> Real:
    return th()*((1-(e1()+e2()))*YI(am(u),i,j) + sum(RI(si(k,A),am(u),i,j) for A in range(4))) - OO(k,u,i,j)
def vMA(k: Nat, u: Nat, i: Nat, j: Nat) -> Real:
    return th()*(AM(am(u),i,j) + sum((1/sl(A))**2*vRI(si(k,A),am(u),i,j) - (1+1/sl(A))*vUf(si(k,A),am(u),i,j) for A in range(4))) - vOO(k,u,i,j)
def vMB(k: Nat, u: Nat, i: Nat, j: Nat) -> Real:
    return th()*sum(-(1/sl(A))*vRI(si(k,A),am(u),i,j) for A in range(4)) - vOO(k,u,i,j)
def vMC(k: Nat, u: Nat, i: Nat, j: Nat) -> Real:
    return th()*((1-(e1()+e2()))*YI(am(u),i,j) + sum(vRI(si(k,A),am(u),i,j) for A in range(4))) - vOO(k,u,i,j)
assert all(psd(an(am(u))+an(am(u)), lambda i, j: (vMA(k,u,i,j) if j < an(am(u)) else vMB(k,u,i,j-an(am(u)))) if i < an(am(u)) else (vMB(k,u,i-an(am(u)),j) if j < an(am(u)) else vMC(k,u,i-an(am(u)),j-an(am(u))))) for k in range(nk()+1) for u in range(2*amm()+1)) #ob
def nb() -> Nat: ...
def nx(k: Nat) -> Nat: ...
def bX0(k: Nat, i: Nat) -> Real: ...
def blo(i: Nat, k: Nat) -> Nat: ...
def bhi(i: Nat, k: Nat) -> Nat: ...
def bxV(i: Nat) -> Real: ...
def vnr() -> Nat: ...
def vn1() -> Nat: ...
def vrep(i: Nat) -> Nat: ...
def vrb(r: Nat) -> Nat: ...
def vsn(i: Nat, k: Nat) -> Nat: ...
def vxr(i: Nat, k: Nat) -> Nat: ...
def vxb(k: Nat, x: Nat) -> Nat: ...
def vnx(k: Nat) -> Nat: ...
def vV(i: Nat) -> Nat: ...
def vW(i: Nat) -> Nat: ...
def bxH(i: Nat) -> Real: ...
@table(nb(), 3)
def xl(i: Nat, k: Nat) -> Real:
    return bX0(k,blo(i,k))
@table(nb(), 3)
def xh(i: Nat, k: Nat) -> Real:
    return bX0(k,bhi(i,k))
assert all(bX0(k,j) <= bX0(k,i) for k in range(3) for i in range(nx(k)) for j in range(i)) #mono
assert all(0 < bxV(i) and all(blo(i,k) < nx(k) and bhi(i,k) < nx(k) and xl(i,k) < xh(i,k) and xh(i,k) - xl(i,k) <= bxH(i) for k in range(3)) for i in range(nb())) #box
def dst(k: Nat, c: Nat, lo: Real, hi: Real) -> Real:
    return max(0 if c == 0 else max(0, bX0(k,c-1) - hi), lo - bX0(k,c) if c < nx(k) else 0)
def Umax(a: Nat, b: Nat, c: Nat, A: Nat) -> Real:
    r = dst(0,a,0,0)**2 + dst(1,b,0,0)**2
    z = dst(2, c, jz(A) if A < 3 else 2.1, jz(A) if A < 3 else 3)**2
    return sum((1+sl(A))*uc(A,j)*exp(-ua(A,j)*r - ub(A,j)*z) for j in range(un(A)))
@table(nx(0)+1, nx(1)+1, 4, un(0))
def vER(a: Nat, b: Nat, A: Nat, j: Nat) -> Real:
    return (1+sl(A))*uc(A,j)*exp(-ua(A,j)*(dst(0,a,0,0)**2 + dst(1,b,0,0)**2))
@table(nx(2)+1, 4, un(0))
def vEZ(c: Nat, A: Nat, j: Nat) -> Real:
    return exp(-(ub(A,j)*dst(2, c, jz(A) if A < 3 else 2.1, jz(A) if A < 3 else 3)**2))
def vSV(a: Nat, b: Nat, c: Nat) -> Nat:
    return sum(vV(i) if (blo(i,2) < c and c <= bhi(i,2)) and ((blo(i,1) < b and b <= bhi(i,1)) and (blo(i,0) < a and a <= bhi(i,0))) else 0 for i in range(nb()))
def vSW(a: Nat, b: Nat, c: Nat) -> Nat:
    return sum(vW(i) if (blo(i,2) < c and c <= bhi(i,2)) and ((blo(i,1) < b and b <= bhi(i,1)) and (blo(i,0) < a and a <= bhi(i,0))) else 0 for i in range(nb()))
assert all(real(vV(i))/68719476736 <= bxV(i) and bxV(i)*(bxH(i)/3.14)**2 <= real(vW(i))/70368744177664 for i in range(nb())) #vw
assert all(sum(vER(a,b,A,j)*vEZ(c,A,j) for A in range(4) for j in range(un(A))) <= e2()*kap() + real(vSV(a,b,c))/68719476736 and real(vSW(a,b,c))/70368744177664 <= e2() for a in range(nx(0)+1) for b in range(nx(1)+1) for c in range(nx(2)+1)) #cell
def E1n(g: Real, x: Real) -> Real:
    return sqrt(pi)/(2*sqrt(g))*erf(sqrt(g)*x)
def E2n(g: Real, x: Real) -> Real:
    return x*E1n(g,x) + exp(-g*x**2)/(2*g)
@table(gn())
def gkk(j: Nat) -> Real:
    return gc(j)*sqrt(ga(j)/pi)**3
@table(nx(0), nx(0), gn())
def Et0(i: Nat, j: Nat, g: Nat) -> Real:
    return E2n(ga(g), bX0(0,i) - bX0(0,j))
def In0(i: Nat, j: Nat, g: Nat) -> Real:
    return Et0(bhi(i,0),blo(j,0),g) - Et0(bhi(i,0),bhi(j,0),g) - (Et0(blo(i,0),blo(j,0),g) - Et0(blo(i,0),bhi(j,0),g))
@table(nx(1), nx(1), gn())
def Et1(i: Nat, j: Nat, g: Nat) -> Real:
    return E2n(ga(g), bX0(1,i) - bX0(1,j))
def In1(i: Nat, j: Nat, g: Nat) -> Real:
    return Et1(bhi(i,1),blo(j,1),g) - Et1(bhi(i,1),bhi(j,1),g) - (Et1(blo(i,1),blo(j,1),g) - Et1(blo(i,1),bhi(j,1),g))
def Et2(i: Nat, j: Nat, g: Nat) -> Real:
    return E2n(ga(g), bX0(2,i) - bX0(2,j))
def In2(i: Nat, j: Nat, g: Nat) -> Real:
    return Et2(bhi(i,2),blo(j,2),g) - Et2(bhi(i,2),bhi(j,2),g) - (Et2(blo(i,2),blo(j,2),g) - Et2(blo(i,2),bhi(j,2),g))
@table(3, ans(), nx(2), amm()+1)
def Mt(k: Nat, s: Nat, i: Nat, n: Nat) -> Real:
    p = aP(s)
    b = aB(s) if k == 2 else 0
    x = bX0(k,i) + 2.309 if k == 2 else bX0(k,i)
    return exp(b*b/p)*E1n(p, x - b/p) if n == 0 else (b*Mt(k,s,i,n-1) + (n-1)/2*Mt(k,s,i,n-1-1) - x**(n-1)*exp(-p*x**2 + 2*b*x)/2)/p
def Md(k: Nat, s: Nat, i: Nat, n: Nat) -> Real:
    return Mt(k,s,bhi(i,k),n) - Mt(k,s,blo(i,k),n)
def Sp(i: Nat, u: Nat, a: Nat) -> Real:
    return sum((-1 if u < amm() else 1)**j*(-1)**(j//2)*choose(am(u),j)*(Md(0,ash(am(u),a),i,am(u)-j)*Md(1,ash(am(u),a),i,j)) for j in range(am(u)+1))*Md(2,ash(am(u),a),i,ak(am(u),a)) if a < aN(am(u)) else 0
def Sf(i: Nat, u: Nat, k: Nat) -> Real:
    return sum(aC(am(u),k,a)*Sp(i,u,a) for a in range(aN(am(u))))
def SA(i: Nat, u: Nat, k: Nat) -> Real:
    return sum(AI(am(u),k,l)*Sf(i,u,l) for l in range(an(am(u))))
def bxD(i: Nat) -> Real:
    return e1()*prod(xh(i,k) - xl(i,k) for k in range(3))/bxV(i)
def GB(i: Nat, j: Nat) -> Real:
    return gw()*prod(max(min(xh(i,k),xh(j,k)) - max(xl(i,k),xl(j,k)), 0) for k in range(3)) + sum(gkk(g)*(In0(i,j,g)*In1(i,j,g)*In2(i,j,g)) for g in range(gn()))
def BM(i: Nat, j: Nat) -> Real:
    return (bxD(i) if i == j else 0) - GB(i,j) + sum(Sf(i,u,k)*SA(j,u,k) for u in range(2*amm()+1) for k in range(an(am(u))))
assert amm() == 7 and all(bX0(k,nx(k)-1-i) <= -bX0(k,i) and -bX0(k,i) <= bX0(k,nx(k)-1-i) for k in range(2) for i in range(nx(k))) #vmir
assert all(blo(vrb(vrep(i)),2) == blo(i,2) and bhi(vrb(vrep(i)),2) == bhi(i,2) for i in range(nb())) #vz
assert all((vsn(i,k) == 2 or (blo(vrb(vrep(i)),k) == blo(i,k) and bhi(vrb(vrep(i)),k) == bhi(i,k))) and (vsn(i,k) == 1 or (blo(vrb(vrep(i)),k)+bhi(i,k)+1 == nx(k) and bhi(vrb(vrep(i)),k)+blo(i,k)+1 == nx(k))) for i in range(nb()) for k in range(2)) #vxy
assert all(blo(vxb(k,vxr(i,k)),k) == blo(i,k) and bhi(vxb(k,vxr(i,k)),k) == bhi(i,k) for i in range(nb()) for k in range(2)) #vx
def vsg(i: Nat, k: Nat) -> Real:
    return 1.0 if vsn(i,k) == 1 else -1.0 if vsn(i,k) == 2 else 0
def vA_f(r: Nat, m: Nat, e: Nat, a: Nat) -> Real:
    return sum((-1)**(j//2)*choose(m,j)*(Md(0,ash(m,a),vrb(r),m-j)*Md(1,ash(m,a),vrb(r),j)) if j % 2 == e else 0 for j in range(m+1))*Md(2,ash(m,a),vrb(r),ak(m,a))
vA_G0 = vnr()
vA_G1 = 8
vA_G2 = 2
@table(vA_G0, vA_G1, vA_G2)
def vA_D0(r: Nat, m: Nat, e: Nat) -> Nat:
    return (aN(m) if (r < vn1() and e <= m) or (e == 0 and m % 2 == 0) else 0)
@table(vA_G0*vA_G1*vA_G2+1)
def vA_o(r: Nat) -> Nat:
    return 0 if r == 0 else vA_o(r-1) + vA_D0((r-1)//(vA_G1*vA_G2),(r-1)//(vA_G2) % vA_G1,(r-1) % vA_G2)
def vA_s(n: Nat, a: Nat, b: Nat, x: Nat) -> Nat:
    return a if n == 0 else a if b <= a+1 else vA_s(n-1, (a+b)//2, b, x) if vA_o((a+b)//2) <= x else vA_s(n-1, a, (a+b)//2, x)
@table(vA_o(vA_G0*vA_G1*vA_G2))
def vA_r(x: Nat) -> Nat:
    return vA_s(40, 0, vA_G0*vA_G1*vA_G2, x)
def vA_k0(x: Nat) -> Nat:
    return vA_r(x)//(vA_G1*vA_G2)
def vA_k1(x: Nat) -> Nat:
    return vA_r(x)//(vA_G2) % vA_G1
def vA_k2(x: Nat) -> Nat:
    return vA_r(x) % vA_G2
def vA_k3(x: Nat) -> Nat:
    r = vA_r(x)
    return (x - vA_o(r))
def vA_i(r: Nat, m: Nat, e: Nat, a: Nat) -> Nat:
    return vA_o(((r*vA_G1+m)*vA_G2+e)) + a
assert all(vA_k0(vA_i(r,m,e,a)) == r and vA_k1(vA_i(r,m,e,a)) == m and vA_k2(vA_i(r,m,e,a)) == e and vA_k3(vA_i(r,m,e,a)) == a for r in range(vA_G0) for m in range(vA_G1) for e in range(vA_G2) for a in range(vA_D0(r,m,e))) #vA
@table(vA_o(vA_G0*vA_G1*vA_G2))
def vA_T(x: Nat) -> Real:
    return vA_f(vA_k0(x), vA_k1(x), vA_k2(x), vA_k3(x))
def vA(r: Nat, m: Nat, e: Nat, a: Nat) -> Real:
    return vA_T(vA_i(r,m,e,a)) if r < vA_G0 and m < vA_G1 and e < vA_G2 and a < vA_D0(r,m,e) else vA_f(r,m,e,a)
def vA_E(r: Nat, m: Nat, e: Nat) -> Nat:
    return vA_D0(r,m,e) if r < vA_G0 and m < vA_G1 and e < vA_G2 else 0
def vAf_f(m: Nat, e: Nat, r: Nat, k: Nat) -> Real:
    return sum((aC(m,k,a)*vA(r,m,e,a)) for a in range(aN(m)))
def vAf_F(m: Nat, e: Nat, r: Nat, k: Nat) -> Real:
    h_0 = vA_E((r),(m),(e))
    h_1 = vA_o((((r)*vA_G1+(m))*vA_G2+(e)))
    return sum((aC(m,k,a)*vA_T(h_1 + (a)) if (a) < h_0 else aC(m,k,a)*vA(r,m,e,a)) for a in range(aN(m)))
vAf_G0 = 8
vAf_G1 = 2
vAf_G2 = vnr()
@table(vAf_G0, vAf_G1, vAf_G2)
def vAf_D0(m: Nat, e: Nat, r: Nat) -> Nat:
    return (an(m) if (r < vn1() and e <= m) or (e == 0 and m % 2 == 0) else 0)
@table(vAf_G0*vAf_G1*vAf_G2+1)
def vAf_o(r: Nat) -> Nat:
    return 0 if r == 0 else vAf_o(r-1) + vAf_D0((r-1)//(vAf_G1*vAf_G2),(r-1)//(vAf_G2) % vAf_G1,(r-1) % vAf_G2)
def vAf_s(n: Nat, a: Nat, b: Nat, x: Nat) -> Nat:
    return a if n == 0 else a if b <= a+1 else vAf_s(n-1, (a+b)//2, b, x) if vAf_o((a+b)//2) <= x else vAf_s(n-1, a, (a+b)//2, x)
@table(vAf_o(vAf_G0*vAf_G1*vAf_G2))
def vAf_r(x: Nat) -> Nat:
    return vAf_s(40, 0, vAf_G0*vAf_G1*vAf_G2, x)
def vAf_k0(x: Nat) -> Nat:
    return vAf_r(x)//(vAf_G1*vAf_G2)
def vAf_k1(x: Nat) -> Nat:
    return vAf_r(x)//(vAf_G2) % vAf_G1
def vAf_k2(x: Nat) -> Nat:
    return vAf_r(x) % vAf_G2
def vAf_k3(x: Nat) -> Nat:
    r = vAf_r(x)
    return (x - vAf_o(r))
def vAf_i(m: Nat, e: Nat, r: Nat, k: Nat) -> Nat:
    return vAf_o(((m*vAf_G1+e)*vAf_G2+r)) + k
assert all(vAf_k0(vAf_i(m,e,r,k)) == m and vAf_k1(vAf_i(m,e,r,k)) == e and vAf_k2(vAf_i(m,e,r,k)) == r and vAf_k3(vAf_i(m,e,r,k)) == k for m in range(vAf_G0) for e in range(vAf_G1) for r in range(vAf_G2) for k in range(vAf_D0(m,e,r))) #vAf
@table(vAf_o(vAf_G0*vAf_G1*vAf_G2))
def vAf_T(x: Nat) -> Real:
    return vAf_F(vAf_k0(x), vAf_k1(x), vAf_k2(x), vAf_k3(x))
def vAf(m: Nat, e: Nat, r: Nat, k: Nat) -> Real:
    return vAf_T(vAf_i(m,e,r,k)) if m < vAf_G0 and e < vAf_G1 and r < vAf_G2 and k < vAf_D0(m,e,r) else vAf_f(m,e,r,k)
def vAf_E(m: Nat, e: Nat, r: Nat) -> Nat:
    return vAf_D0(m,e,r) if m < vAf_G0 and e < vAf_G1 and r < vAf_G2 else 0
def vAA_f(m: Nat, e: Nat, r: Nat, k: Nat) -> Real:
    return sum((AI(m,k,l)*vAf(m,e,r,l)) for l in range(an(m)))
def vAA_F(m: Nat, e: Nat, r: Nat, k: Nat) -> Real:
    h_0 = vAf_E((m),(e),(r))
    h_1 = vAf_o((((m)*vAf_G1+(e))*vAf_G2+(r)))
    return sum((AI(m,k,l)*vAf_T(h_1 + (l)) if (l) < h_0 else AI(m,k,l)*vAf(m,e,r,l)) for l in range(an(m)))
vAA_G0 = 8
vAA_G1 = 2
vAA_G2 = vnr()
@table(vAA_G0, vAA_G1, vAA_G2)
def vAA_D0(m: Nat, e: Nat, r: Nat) -> Nat:
    return (an(m) if (r < vn1() and e <= m) or (e == 0 and m % 2 == 0) else 0)
@table(vAA_G0*vAA_G1*vAA_G2+1)
def vAA_o(r: Nat) -> Nat:
    return 0 if r == 0 else vAA_o(r-1) + vAA_D0((r-1)//(vAA_G1*vAA_G2),(r-1)//(vAA_G2) % vAA_G1,(r-1) % vAA_G2)
def vAA_s(n: Nat, a: Nat, b: Nat, x: Nat) -> Nat:
    return a if n == 0 else a if b <= a+1 else vAA_s(n-1, (a+b)//2, b, x) if vAA_o((a+b)//2) <= x else vAA_s(n-1, a, (a+b)//2, x)
@table(vAA_o(vAA_G0*vAA_G1*vAA_G2))
def vAA_r(x: Nat) -> Nat:
    return vAA_s(40, 0, vAA_G0*vAA_G1*vAA_G2, x)
def vAA_k0(x: Nat) -> Nat:
    return vAA_r(x)//(vAA_G1*vAA_G2)
def vAA_k1(x: Nat) -> Nat:
    return vAA_r(x)//(vAA_G2) % vAA_G1
def vAA_k2(x: Nat) -> Nat:
    return vAA_r(x) % vAA_G2
def vAA_k3(x: Nat) -> Nat:
    r = vAA_r(x)
    return (x - vAA_o(r))
def vAA_i(m: Nat, e: Nat, r: Nat, k: Nat) -> Nat:
    return vAA_o(((m*vAA_G1+e)*vAA_G2+r)) + k
assert all(vAA_k0(vAA_i(m,e,r,k)) == m and vAA_k1(vAA_i(m,e,r,k)) == e and vAA_k2(vAA_i(m,e,r,k)) == r and vAA_k3(vAA_i(m,e,r,k)) == k for m in range(vAA_G0) for e in range(vAA_G1) for r in range(vAA_G2) for k in range(vAA_D0(m,e,r))) #vAA
@table(vAA_o(vAA_G0*vAA_G1*vAA_G2))
def vAA_T(x: Nat) -> Real:
    return vAA_F(vAA_k0(x), vAA_k1(x), vAA_k2(x), vAA_k3(x))
def vAA(m: Nat, e: Nat, r: Nat, k: Nat) -> Real:
    return vAA_T(vAA_i(m,e,r,k)) if m < vAA_G0 and e < vAA_G1 and r < vAA_G2 and k < vAA_D0(m,e,r) else vAA_f(m,e,r,k)
def vAA_E(m: Nat, e: Nat, r: Nat) -> Nat:
    return vAA_D0(m,e,r) if m < vAA_G0 and e < vAA_G1 and r < vAA_G2 else 0
def vQ(r: Nat, t: Nat, m: Nat, e: Nat, f: Nat) -> Real:
    return sum((vAf(m,e,r,k)*vAA(m,f,t,k)) for k in range(an(m)))
def vQ_F(r: Nat, t: Nat, m: Nat, e: Nat, f: Nat) -> Real:
    h_0 = vAf_E((m),(e),(r))
    h_1 = vAf_o((((m)*vAf_G1+(e))*vAf_G2+(r)))
    h_2 = vAA_E((m),(f),(t))
    h_3 = vAA_o((((m)*vAA_G1+(f))*vAA_G2+(t)))
    return sum((vAf_T(h_1 + (k))*vAA_T(h_3 + (k)) if (k) < h_0 and (k) < h_2 else vAf(m,e,r,k)*vAA(m,f,t,k)) for k in range(an(m)))
def vBQ_f(p: Nat, e: Nat, r: Nat, t: Nat) -> Real:
    return sum((1.0 if m == 0 else 2.0)*vQ(r,t,m,e,e) if (m+e) % 2 == p and e <= m else 0 for m in range(8))
def vBQ_F(p: Nat, e: Nat, r: Nat, t: Nat) -> Real:
    return sum((1.0 if m == 0 else 2.0)*vQ_F(r,t,m,e,e) if (m+e) % 2 == p and e <= m else 0 for m in range(8))
vBQ_G0 = 2
vBQ_G1 = 2
vBQ_G2 = vnr()
@table(vBQ_G0, vBQ_G1, vBQ_G2)
def vBQ_D0(p: Nat, e: Nat, r: Nat) -> Nat:
    return (r+1 if r < vn1() or p+e == 0 else 0)
@table(vBQ_G0*vBQ_G1*vBQ_G2+1)
def vBQ_o(r: Nat) -> Nat:
    return 0 if r == 0 else vBQ_o(r-1) + vBQ_D0((r-1)//(vBQ_G1*vBQ_G2),(r-1)//(vBQ_G2) % vBQ_G1,(r-1) % vBQ_G2)
def vBQ_s(n: Nat, a: Nat, b: Nat, x: Nat) -> Nat:
    return a if n == 0 else a if b <= a+1 else vBQ_s(n-1, (a+b)//2, b, x) if vBQ_o((a+b)//2) <= x else vBQ_s(n-1, a, (a+b)//2, x)
@table(vBQ_o(vBQ_G0*vBQ_G1*vBQ_G2))
def vBQ_r(x: Nat) -> Nat:
    return vBQ_s(40, 0, vBQ_G0*vBQ_G1*vBQ_G2, x)
def vBQ_k0(x: Nat) -> Nat:
    return vBQ_r(x)//(vBQ_G1*vBQ_G2)
def vBQ_k1(x: Nat) -> Nat:
    return vBQ_r(x)//(vBQ_G2) % vBQ_G1
def vBQ_k2(x: Nat) -> Nat:
    return vBQ_r(x) % vBQ_G2
def vBQ_k3(x: Nat) -> Nat:
    r = vBQ_r(x)
    return (x - vBQ_o(r))
def vBQ_i(p: Nat, e: Nat, r: Nat, t: Nat) -> Nat:
    return vBQ_o(((p*vBQ_G1+e)*vBQ_G2+r)) + t
assert all(vBQ_k0(vBQ_i(p,e,r,t)) == p and vBQ_k1(vBQ_i(p,e,r,t)) == e and vBQ_k2(vBQ_i(p,e,r,t)) == r and vBQ_k3(vBQ_i(p,e,r,t)) == t for p in range(vBQ_G0) for e in range(vBQ_G1) for r in range(vBQ_G2) for t in range(vBQ_D0(p,e,r))) #vBQ
@table(vBQ_o(vBQ_G0*vBQ_G1*vBQ_G2))
def vBQ_T(x: Nat) -> Real:
    return vBQ_F(vBQ_k0(x), vBQ_k1(x), vBQ_k2(x), vBQ_k3(x))
def vBQ(p: Nat, e: Nat, r: Nat, t: Nat) -> Real:
    return vBQ_T(vBQ_i(p,e,r,t)) if p < vBQ_G0 and e < vBQ_G1 and r < vBQ_G2 and t < vBQ_D0(p,e,r) else vBQ_f(p,e,r,t)
def vBQ_E(p: Nat, e: Nat, r: Nat) -> Nat:
    return vBQ_D0(p,e,r) if p < vBQ_G0 and e < vBQ_G1 and r < vBQ_G2 else 0
@table(vnx(0), vnx(0), gn())
def vI0(x: Nat, y: Nat, g: Nat) -> Real:
    return gkk(g)*In0(vxb(0,x),vxb(0,y),g)
@table(vnx(1), vnx(1), gn())
def vI1(x: Nat, y: Nat, g: Nat) -> Real:
    return In1(vxb(1,x),vxb(1,y),g)
def vmx(i: Nat, j: Nat) -> Nat:
    return i if j <= i else j
def vmn(i: Nat, j: Nat) -> Nat:
    return j if j <= i else i
def vEt_f(i: Nat, j: Nat, g: Nat) -> Real:
    return Et2(i,j,g)
vEt_G0 = nx(2)
vEt_G1 = nx(2)
@table(vEt_G0, vEt_G1)
def vEt_D0(i: Nat, j: Nat) -> Nat:
    return (gn() if j <= i else 0)
@table(vEt_G0*vEt_G1+1)
def vEt_o(r: Nat) -> Nat:
    return 0 if r == 0 else vEt_o(r-1) + vEt_D0((r-1)//(vEt_G1),(r-1) % vEt_G1)
def vEt_s(n: Nat, a: Nat, b: Nat, x: Nat) -> Nat:
    return a if n == 0 else a if b <= a+1 else vEt_s(n-1, (a+b)//2, b, x) if vEt_o((a+b)//2) <= x else vEt_s(n-1, a, (a+b)//2, x)
@table(vEt_o(vEt_G0*vEt_G1))
def vEt_r(x: Nat) -> Nat:
    return vEt_s(40, 0, vEt_G0*vEt_G1, x)
def vEt_k0(x: Nat) -> Nat:
    return vEt_r(x)//(vEt_G1)
def vEt_k1(x: Nat) -> Nat:
    return vEt_r(x) % vEt_G1
def vEt_k2(x: Nat) -> Nat:
    r = vEt_r(x)
    return (x - vEt_o(r))
def vEt_i(i: Nat, j: Nat, g: Nat) -> Nat:
    return vEt_o((i*vEt_G1+j)) + g
assert all(vEt_k0(vEt_i(i,j,g)) == i and vEt_k1(vEt_i(i,j,g)) == j and vEt_k2(vEt_i(i,j,g)) == g for i in range(vEt_G0) for j in range(vEt_G1) for g in range(vEt_D0(i,j))) #vEt
@table(vEt_o(vEt_G0*vEt_G1))
def vEt_T(x: Nat) -> Real:
    return vEt_f(vEt_k0(x), vEt_k1(x), vEt_k2(x))
def vEt(i: Nat, j: Nat, g: Nat) -> Real:
    return vEt_T(vEt_i(i,j,g)) if i < vEt_G0 and j < vEt_G1 and g < vEt_D0(i,j) else vEt_f(i,j,g)
def vEt_E(i: Nat, j: Nat) -> Nat:
    return vEt_D0(i,j) if i < vEt_G0 and j < vEt_G1 else 0
def vGB(i: Nat, j: Nat) -> Real:
    return sum((vI0(vxr(i,0),vxr(j,0),g)*vI1(vxr(i,1),vxr(j,1),g)*(vEt(vmx(bhi(i,2),blo(j,2)),vmn(bhi(i,2),blo(j,2)),g) - vEt(vmx(bhi(i,2),bhi(j,2)),vmn(bhi(i,2),bhi(j,2)),g) - (vEt(vmx(blo(i,2),blo(j,2)),vmn(blo(i,2),blo(j,2)),g) - vEt(vmx(blo(i,2),bhi(j,2)),vmn(blo(i,2),bhi(j,2)),g)))) for g in range(gn()))
def vGB_F(i: Nat, j: Nat) -> Real:
    h_0 = vEt_E((vmx(bhi(i,2),blo(j,2))),(vmn(bhi(i,2),blo(j,2))))
    h_1 = vEt_o(((vmx(bhi(i,2),blo(j,2)))*vEt_G1+(vmn(bhi(i,2),blo(j,2)))))
    h_2 = vEt_E((vmx(bhi(i,2),bhi(j,2))),(vmn(bhi(i,2),bhi(j,2))))
    h_3 = vEt_o(((vmx(bhi(i,2),bhi(j,2)))*vEt_G1+(vmn(bhi(i,2),bhi(j,2)))))
    h_4 = vEt_E((vmx(blo(i,2),blo(j,2))),(vmn(blo(i,2),blo(j,2))))
    h_5 = vEt_o(((vmx(blo(i,2),blo(j,2)))*vEt_G1+(vmn(blo(i,2),blo(j,2)))))
    h_6 = vEt_E((vmx(blo(i,2),bhi(j,2))),(vmn(blo(i,2),bhi(j,2))))
    h_7 = vEt_o(((vmx(blo(i,2),bhi(j,2)))*vEt_G1+(vmn(blo(i,2),bhi(j,2)))))
    return sum((vI0(vxr(i,0),vxr(j,0),g)*vI1(vxr(i,1),vxr(j,1),g)*(vEt_T(h_1 + (g)) - vEt_T(h_3 + (g)) - (vEt_T(h_5 + (g)) - vEt_T(h_7 + (g)))) if (g) < h_0 and (g) < h_2 and (g) < h_4 and (g) < h_6 else vI0(vxr(i,0),vxr(j,0),g)*vI1(vxr(i,1),vxr(j,1),g)*(vEt(vmx(bhi(i,2),blo(j,2)),vmn(bhi(i,2),blo(j,2)),g) - vEt(vmx(bhi(i,2),bhi(j,2)),vmn(bhi(i,2),bhi(j,2)),g) - (vEt(vmx(blo(i,2),blo(j,2)),vmn(blo(i,2),blo(j,2)),g) - vEt(vmx(blo(i,2),bhi(j,2)),vmn(blo(i,2),bhi(j,2)),g)))) for g in range(gn()))
def vSS(i: Nat, j: Nat) -> Real:
    return vBQ(0,0,vrep(i),vrep(j)) + (0 if vsn(i,0)+vsn(i,1) == 0 or vsn(j,0)+vsn(j,1) == 0 else vsg(i,0)*vsg(j,0)*vBQ(1,0,vrep(i),vrep(j)) + vsg(i,1)*vsg(j,1)*(vBQ(0,1,vrep(i),vrep(j)) + vsg(i,0)*vsg(j,0)*vBQ(1,1,vrep(i),vrep(j))))
def vBM(i: Nat, j: Nat) -> Real:
    return (bxD(i) if i == j else 0) - (gw()*prod(max(min(xh(i,k),xh(j,k)) - max(xl(i,k),xl(j,k)), 0) for k in range(3)) + vGB_F(i,j)) + vSS(i,j)
def vBN(i: Nat, j: Nat) -> Real:
    return vBM(i,j) if vrep(j) <= vrep(i) else vBM(j,i)
assert psd(nb(), lambda i, j: vBN(i,j) if i == j else 2*vBN(i,j) if (i < j and (i+j) % 2 == 0) or (j < i and (i+j) % 2 == 1) else 0) #bp
def bns() -> Nat: ...
def bmm() -> Nat: ...
def bex(s: Nat) -> Real: ...
def bcz(s: Nat) -> Real: ...
def bN(m: Nat) -> Nat: ...
def bn(m: Nat) -> Nat: ...
def bsh(m: Nat, a: Nat) -> Nat: ...
def bk(m: Nat, a: Nat) -> Nat: ...
def bdat(m: Nat, i: Nat, a: Nat) -> Real: ...
@table(bns())
def bP(s: Nat) -> Real:
    return max(bex(s), 0.0001)
@table(bns())
def bB(s: Nat) -> Real:
    return bP(s)*bcz(s)
def bm(u: Nat) -> Nat:
    return (u - bmm()) + (bmm() - u)
@table(bmm()+1, bN(0), bN(0))
def bS(m: Nat, a: Nat, c: Nat) -> Real:
    return Tn(m, bP(bsh(m,a))+bP(bsh(m,c)))*Zn(bk(m,a)+bk(m,c), bP(bsh(m,a))+bP(bsh(m,c)), bB(bsh(m,a))+bB(bsh(m,c)))
@table(bmm()+1, bN(0)+bn(0), bN(0))
def bX(m: Nat, i: Nat, a: Nat) -> Real:
    s = bsh(m,a)
    return exp(-bB(s)*bcz(s))*sum(bdat(m,i,c)*choose(bk(m,c), bk(m,a))*(-bcz(s))**(bk(m,c)-bk(m,a)) if bsh(m,c) == s and bk(m,a) <= bk(m,c) else 0 for c in range(bN(m))) if i < bn(m) and a < bN(m) else 0
@table(bmm()+1, bN(0)+bn(0), bN(0))
def bSX(m: Nat, j: Nat, a: Nat) -> Real:
    return sum(bS(m,a,c)*bX(m,j,c) for c in range(bN(m)))
@table(bmm()+1, bn(0), bN(0)+bn(0))
def bV0(m: Nat, i: Nat, j: Nat) -> Real:
    return bX(m,i,j) if j < bN(m) else sum(bX(m,i,a)*bSX(m,j-bN(m),a) for a in range(bN(m)))
@table(bmm()+1, bn(0), bN(0)+bn(0))
def bV(m: Nat, i: Nat, j: Nat) -> Real:
    return bV0(m,i,j) - sum(bV(m,k,bN(m)+i)/bV(m,k,bN(m)+k)*bV(m,k,j) for k in range(i))
assert all(0 < bV(m,i,bN(m)+i) for m in range(bmm()+1) for i in range(bn(m))) #bon
@table(bmm()+1, bn(0), bN(0))
def bC(m: Nat, i: Nat, a: Nat) -> Real:
    return bV(m,i,a)/sqrt(bV(m,i,bN(m)+i))
@table(bmm()+1, bN(0), bN(0))
def bKp(m: Nat, a: Nat, c: Nat) -> Real:
    return Kinn(m, bk(m,a), bk(m,c), bP(bsh(m,a)), bB(bsh(m,a)), bP(bsh(m,c)), bB(bsh(m,c)))
@table(bmm()+1, bn(0), bN(0))
def bKh(m: Nat, j: Nat, a: Nat) -> Real:
    return sum(bC(m,j,c)*bKp(m,a,c) for c in range(bN(m)))
@table(bmm()+1, bn(0), bn(0))
def bKf(m: Nat, i: Nat, j: Nat) -> Real:
    return sum(bC(m,i,a)*bKh(m,j,a) for a in range(bN(m)))
def bL() -> Nat: ...
def bNN() -> Nat: ...
def bu(p: Nat) -> Nat: ...
def bi(p: Nat) -> Nat: ...
def ben(u: Nat, i: Nat) -> Nat: ...
def bNL(m: Nat) -> Nat: ...
def bnP(m: Nat) -> Nat: ...
def bml() -> Nat: ...
def bsn() -> Nat: ...
def bs1(s: Nat) -> Nat: ...
def bs2(s: Nat) -> Nat: ...
def bsl(s: Nat) -> Nat: ...
def bdn(d: Nat) -> Nat: ...
def bdp(d: Nat, x: Nat) -> Nat: ...
def bds(d: Nat, x: Nat) -> Nat: ...
def bdk(d: Nat, x: Nat) -> Nat: ...
def bdx(d: Nat, s: Nat, t: Nat) -> Nat: ...
def brn() -> Nat: ...
def brc(g: Nat) -> Real: ...
def bra(g: Nat) -> Real: ...
def bom(p: Nat) -> Nat:
    return bm(bu(p))
def bCo(p: Nat, a: Nat) -> Real:
    return bC(bom(p), bi(p), a)
assert bNN() <= bL() and bmm() < 60 and all(bNL(m) <= bN(m) for m in range(bmm()+1)) and all(0 <= bra(g) for g in range(brn())) #bsz
assert all(bu(p) < 2*bmm()+1 and bi(p) < bn(bm(bu(p))) and ben(bu(p), bi(p)) == p for p in range(bL())) #be1
assert all(ben(u,i) < bL() and bu(ben(u,i)) == u and bi(ben(u,i)) == i for u in range(2*bmm()+1) for i in range(bn(bm(u)))) #be2
assert all(a < bNL(bom(p)) or bCo(p,a) == 0 for p in range(bNN()) for a in range(bN(bom(p)))) #bcz
def bok(d: Nat, m: Nat, n: Nat, x: Nat) -> Nat:
    return x if d == m+n or d == dd(m,n) else 0
@table(2*bml()+1, bml()+1, bml()+1, bNL(0), bNL(0))
def bDI(d: Nat, m: Nat, n: Nat, a: Nat, c: Nat) -> Nat:
    return bdx(d, tri(bsh(m,a), bsh(n,c)), (m+n-d)//2) + bk(m,a) + bk(n,c) if a < bok(d,m,n,bNL(m)) and c < bNL(n) else 0
def bDK(d: Nat, x: Nat, s: Nat, k: Nat, a: Nat, c: Nat) -> Nat:
    return 0 if bds(d,x) == s and bdk(d,x) == k and ((bs1(bdp(d,x)) == a and bs2(bdp(d,x)) == c) or (bs1(bdp(d,x)) == c and bs2(bdp(d,x)) == a)) else 1
assert all(bDK(d, bDI(d,m,n,a,c), (m+n-d)//2, bk(m,a)+bk(n,c), bsh(m,a), bsh(n,c)) == 0 for m in range(bmm()+1) for n in range(bmm()+1) for d in range(m+n+1) for a in range(bok(d,m,n,bNL(m))) for c in range(bNL(n))) #bdi
@table(bsn())
def bsp(s: Nat) -> Real:
    return bP(bs1(s)) + bP(bs2(s))
@table(bsn())
def bsb(s: Nat) -> Real:
    return bB(bs1(s)) + bB(bs2(s))
@table(bsn(), brn())
def bsr(s: Nat, g: Nat) -> Real:
    return bra(g)/(bsp(s)+bra(g))
def bTc_f(d: Nat, y: Nat, g: Nat, j: Nat) -> Real:
    return brc(g)*(choose(bds(d,y), j)*choose(bds(d,y)+d, j)*bsr(bdp(d,y),g)**(2*(bds(d,y)-j)+d)*Tn(j, bsp(bdp(d,y))+bra(g)))
bTc_G0 = 2*bml()+1
bTc_G1 = bdn(0)
@table(bTc_G0, bTc_G1)
def bTc_D0(d: Nat, y: Nat) -> Nat:
    return brn()
@table(bTc_G0, bTc_G1)
def bTc_D1(d: Nat, y: Nat) -> Nat:
    return bds(d,y)+1 if y < bdn(d) else 0
@table(bTc_G0*bTc_G1+1)
def bTc_o(r: Nat) -> Nat:
    return 0 if r == 0 else bTc_o(r-1) + bTc_D0((r-1)//(bTc_G1),(r-1) % bTc_G1)*bTc_D1((r-1)//(bTc_G1),(r-1) % bTc_G1)
def bTc_s(n: Nat, a: Nat, b: Nat, x: Nat) -> Nat:
    return a if n == 0 else a if b <= a+1 else bTc_s(n-1, (a+b)//2, b, x) if bTc_o((a+b)//2) <= x else bTc_s(n-1, a, (a+b)//2, x)
@table(bTc_o(bTc_G0*bTc_G1))
def bTc_r(x: Nat) -> Nat:
    return bTc_s(40, 0, bTc_G0*bTc_G1, x)
def bTc_k0(x: Nat) -> Nat:
    return bTc_r(x)//(bTc_G1)
def bTc_k1(x: Nat) -> Nat:
    return bTc_r(x) % bTc_G1
@table(bTc_G0*bTc_G1)
def bTc_d1(r: Nat) -> Nat:
    return bTc_D1(r//(bTc_G1),r % bTc_G1)
def bTc_k2(x: Nat) -> Nat:
    r = bTc_r(x)
    return (x - bTc_o(r))//(bTc_d1(r))
def bTc_k3(x: Nat) -> Nat:
    r = bTc_r(x)
    return (x - bTc_o(r)) % bTc_d1(r)
def bTc_i(d: Nat, y: Nat, g: Nat, j: Nat) -> Nat:
    return bTc_o((d*bTc_G1+y)) + (g*bTc_D1(d,y)+j)
assert all(bTc_k0(bTc_i(d,y,g,j)) == d and bTc_k1(bTc_i(d,y,g,j)) == y and bTc_k2(bTc_i(d,y,g,j)) == g and bTc_k3(bTc_i(d,y,g,j)) == j for d in range(bTc_G0) for y in range(bTc_G1) for g in range(bTc_D0(d,y)) for j in range(bTc_D1(d,y))) #bTc
@table(bTc_o(bTc_G0*bTc_G1))
def bTc_T(x: Nat) -> Real:
    return bTc_f(bTc_k0(x), bTc_k1(x), bTc_k2(x), bTc_k3(x))
def bTc(d: Nat, y: Nat, g: Nat, j: Nat) -> Real:
    return bTc_T(bTc_i(d,y,g,j)) if d < bTc_G0 and y < bTc_G1 and g < bTc_D0(d,y) and j < bTc_D1(d,y) else bTc_f(d,y,g,j)
def bTc_E(d: Nat, y: Nat) -> Nat:
    return bTc_D0(d,y) if d < bTc_G0 and y < bTc_G1 else 0
def bZc_f(s: Nat, l: Nat, g: Nat, i: Nat) -> Real:
    return choose(l, i)*bsr(s,g)**(l-i)*Zn(i, bsp(s)+bra(g), bsb(s))
bZc_G0 = bsn()
bZc_G1 = 2*bml()+1
@table(bZc_G0, bZc_G1)
def bZc_D0(s: Nat, l: Nat) -> Nat:
    return brn()
@table(bZc_G0, bZc_G1)
def bZc_D1(s: Nat, l: Nat) -> Nat:
    return l+1
@table(bZc_G0*bZc_G1+1)
def bZc_o(r: Nat) -> Nat:
    return 0 if r == 0 else bZc_o(r-1) + bZc_D0((r-1)//(bZc_G1),(r-1) % bZc_G1)*bZc_D1((r-1)//(bZc_G1),(r-1) % bZc_G1)
def bZc_s(n: Nat, a: Nat, b: Nat, x: Nat) -> Nat:
    return a if n == 0 else a if b <= a+1 else bZc_s(n-1, (a+b)//2, b, x) if bZc_o((a+b)//2) <= x else bZc_s(n-1, a, (a+b)//2, x)
@table(bZc_o(bZc_G0*bZc_G1))
def bZc_r(x: Nat) -> Nat:
    return bZc_s(40, 0, bZc_G0*bZc_G1, x)
def bZc_k0(x: Nat) -> Nat:
    return bZc_r(x)//(bZc_G1)
def bZc_k1(x: Nat) -> Nat:
    return bZc_r(x) % bZc_G1
@table(bZc_G0*bZc_G1)
def bZc_d1(r: Nat) -> Nat:
    return bZc_D1(r//(bZc_G1),r % bZc_G1)
def bZc_k2(x: Nat) -> Nat:
    r = bZc_r(x)
    return (x - bZc_o(r))//(bZc_d1(r))
def bZc_k3(x: Nat) -> Nat:
    r = bZc_r(x)
    return (x - bZc_o(r)) % bZc_d1(r)
def bZc_i(s: Nat, l: Nat, g: Nat, i: Nat) -> Nat:
    return bZc_o((s*bZc_G1+l)) + (g*bZc_D1(s,l)+i)
assert all(bZc_k0(bZc_i(s,l,g,i)) == s and bZc_k1(bZc_i(s,l,g,i)) == l and bZc_k2(bZc_i(s,l,g,i)) == g and bZc_k3(bZc_i(s,l,g,i)) == i for s in range(bZc_G0) for l in range(bZc_G1) for g in range(bZc_D0(s,l)) for i in range(bZc_D1(s,l))) #bZc
@table(bZc_o(bZc_G0*bZc_G1))
def bZc_T(x: Nat) -> Real:
    return bZc_f(bZc_k0(x), bZc_k1(x), bZc_k2(x), bZc_k3(x))
def bZc(s: Nat, l: Nat, g: Nat, i: Nat) -> Real:
    return bZc_T(bZc_i(s,l,g,i)) if s < bZc_G0 and l < bZc_G1 and g < bZc_D0(s,l) and i < bZc_D1(s,l) else bZc_f(s,l,g,i)
def bZc_E(s: Nat, l: Nat) -> Nat:
    return bZc_D0(s,l) if s < bZc_G0 and l < bZc_G1 else 0
def bTt_f(s: Nat, t: Nat, g: Nat, k: Nat) -> Real:
    return Tn(k, bsp(s)+bsp(t)*bsr(t,g))
bTt_G0 = bsn()
bTt_G1 = bsn()
@table(bTt_G0, bTt_G1)
def bTt_D0(s: Nat, t: Nat) -> Nat:
    return brn()
@table(bTt_G0, bTt_G1)
def bTt_D1(s: Nat, t: Nat) -> Nat:
    return (bsl(s)+bsl(t))//2+1 if t <= s else 0
@table(bTt_G0*bTt_G1+1)
def bTt_o(r: Nat) -> Nat:
    return 0 if r == 0 else bTt_o(r-1) + bTt_D0((r-1)//(bTt_G1),(r-1) % bTt_G1)*bTt_D1((r-1)//(bTt_G1),(r-1) % bTt_G1)
def bTt_s(n: Nat, a: Nat, b: Nat, x: Nat) -> Nat:
    return a if n == 0 else a if b <= a+1 else bTt_s(n-1, (a+b)//2, b, x) if bTt_o((a+b)//2) <= x else bTt_s(n-1, a, (a+b)//2, x)
@table(bTt_o(bTt_G0*bTt_G1))
def bTt_r(x: Nat) -> Nat:
    return bTt_s(40, 0, bTt_G0*bTt_G1, x)
def bTt_k0(x: Nat) -> Nat:
    return bTt_r(x)//(bTt_G1)
def bTt_k1(x: Nat) -> Nat:
    return bTt_r(x) % bTt_G1
@table(bTt_G0*bTt_G1)
def bTt_d1(r: Nat) -> Nat:
    return bTt_D1(r//(bTt_G1),r % bTt_G1)
def bTt_k2(x: Nat) -> Nat:
    r = bTt_r(x)
    return (x - bTt_o(r))//(bTt_d1(r))
def bTt_k3(x: Nat) -> Nat:
    r = bTt_r(x)
    return (x - bTt_o(r)) % bTt_d1(r)
def bTt_i(s: Nat, t: Nat, g: Nat, k: Nat) -> Nat:
    return bTt_o((s*bTt_G1+t)) + (g*bTt_D1(s,t)+k)
assert all(bTt_k0(bTt_i(s,t,g,k)) == s and bTt_k1(bTt_i(s,t,g,k)) == t and bTt_k2(bTt_i(s,t,g,k)) == g and bTt_k3(bTt_i(s,t,g,k)) == k for s in range(bTt_G0) for t in range(bTt_G1) for g in range(bTt_D0(s,t)) for k in range(bTt_D1(s,t))) #bTt
@table(bTt_o(bTt_G0*bTt_G1))
def bTt_T(x: Nat) -> Real:
    return bTt_f(bTt_k0(x), bTt_k1(x), bTt_k2(x), bTt_k3(x))
def bTt(s: Nat, t: Nat, g: Nat, k: Nat) -> Real:
    return bTt_T(bTt_i(s,t,g,k)) if s < bTt_G0 and t < bTt_G1 and g < bTt_D0(s,t) and k < bTt_D1(s,t) else bTt_f(s,t,g,k)
def bTt_E(s: Nat, t: Nat) -> Nat:
    return bTt_D0(s,t) if s < bTt_G0 and t < bTt_G1 else 0
def bZ0_f(s: Nat, t: Nat, g: Nat) -> Real:
    return Zn(0, bsp(s)+bsp(t)*bsr(t,g), bsb(s)+bsb(t)*bsr(t,g))
bZ0_G0 = bsn()
bZ0_G1 = bsn()
@table(bZ0_G0, bZ0_G1)
def bZ0_D0(s: Nat, t: Nat) -> Nat:
    return brn() if t <= s else 0
@table(bZ0_G0*bZ0_G1+1)
def bZ0_o(r: Nat) -> Nat:
    return 0 if r == 0 else bZ0_o(r-1) + bZ0_D0((r-1)//(bZ0_G1),(r-1) % bZ0_G1)
def bZ0_s(n: Nat, a: Nat, b: Nat, x: Nat) -> Nat:
    return a if n == 0 else a if b <= a+1 else bZ0_s(n-1, (a+b)//2, b, x) if bZ0_o((a+b)//2) <= x else bZ0_s(n-1, a, (a+b)//2, x)
@table(bZ0_o(bZ0_G0*bZ0_G1))
def bZ0_r(x: Nat) -> Nat:
    return bZ0_s(40, 0, bZ0_G0*bZ0_G1, x)
def bZ0_k0(x: Nat) -> Nat:
    return bZ0_r(x)//(bZ0_G1)
def bZ0_k1(x: Nat) -> Nat:
    return bZ0_r(x) % bZ0_G1
def bZ0_k2(x: Nat) -> Nat:
    r = bZ0_r(x)
    return (x - bZ0_o(r))
def bZ0_i(s: Nat, t: Nat, g: Nat) -> Nat:
    return bZ0_o((s*bZ0_G1+t)) + g
assert all(bZ0_k0(bZ0_i(s,t,g)) == s and bZ0_k1(bZ0_i(s,t,g)) == t and bZ0_k2(bZ0_i(s,t,g)) == g for s in range(bZ0_G0) for t in range(bZ0_G1) for g in range(bZ0_D0(s,t))) #bZ0
@table(bZ0_o(bZ0_G0*bZ0_G1))
def bZ0_T(x: Nat) -> Real:
    return bZ0_f(bZ0_k0(x), bZ0_k1(x), bZ0_k2(x))
def bZ0(s: Nat, t: Nat, g: Nat) -> Real:
    return bZ0_T(bZ0_i(s,t,g)) if s < bZ0_G0 and t < bZ0_G1 and g < bZ0_D0(s,t) else bZ0_f(s,t,g)
def bZ0_E(s: Nat, t: Nat) -> Nat:
    return bZ0_D0(s,t) if s < bZ0_G0 and t < bZ0_G1 else 0
def bZt_f(s: Nat, t: Nat, g: Nat, k: Nat) -> Real:
    return Zn(k, bsp(s)+bsp(t)*bsr(t,g), bsb(s)+bsb(t)*bsr(t,g))
def bZt_F(s: Nat, t: Nat, g: Nat, k: Nat) -> Real:
    return Zq(k, bZ0(s,t,g), bsp(s)+bsp(t)*bsr(t,g), bsb(s)+bsb(t)*bsr(t,g))
bZt_G0 = bsn()
bZt_G1 = bsn()
@table(bZt_G0, bZt_G1)
def bZt_D0(s: Nat, t: Nat) -> Nat:
    return brn()
@table(bZt_G0, bZt_G1)
def bZt_D1(s: Nat, t: Nat) -> Nat:
    return bsl(s)+bsl(t)+1 if t <= s else 0
@table(bZt_G0*bZt_G1+1)
def bZt_o(r: Nat) -> Nat:
    return 0 if r == 0 else bZt_o(r-1) + bZt_D0((r-1)//(bZt_G1),(r-1) % bZt_G1)*bZt_D1((r-1)//(bZt_G1),(r-1) % bZt_G1)
def bZt_s(n: Nat, a: Nat, b: Nat, x: Nat) -> Nat:
    return a if n == 0 else a if b <= a+1 else bZt_s(n-1, (a+b)//2, b, x) if bZt_o((a+b)//2) <= x else bZt_s(n-1, a, (a+b)//2, x)
@table(bZt_o(bZt_G0*bZt_G1))
def bZt_r(x: Nat) -> Nat:
    return bZt_s(40, 0, bZt_G0*bZt_G1, x)
def bZt_k0(x: Nat) -> Nat:
    return bZt_r(x)//(bZt_G1)
def bZt_k1(x: Nat) -> Nat:
    return bZt_r(x) % bZt_G1
@table(bZt_G0*bZt_G1)
def bZt_d1(r: Nat) -> Nat:
    return bZt_D1(r//(bZt_G1),r % bZt_G1)
def bZt_k2(x: Nat) -> Nat:
    r = bZt_r(x)
    return (x - bZt_o(r))//(bZt_d1(r))
def bZt_k3(x: Nat) -> Nat:
    r = bZt_r(x)
    return (x - bZt_o(r)) % bZt_d1(r)
def bZt_i(s: Nat, t: Nat, g: Nat, k: Nat) -> Nat:
    return bZt_o((s*bZt_G1+t)) + (g*bZt_D1(s,t)+k)
assert all(bZt_k0(bZt_i(s,t,g,k)) == s and bZt_k1(bZt_i(s,t,g,k)) == t and bZt_k2(bZt_i(s,t,g,k)) == g and bZt_k3(bZt_i(s,t,g,k)) == k for s in range(bZt_G0) for t in range(bZt_G1) for g in range(bZt_D0(s,t)) for k in range(bZt_D1(s,t))) #bZt
@table(bZt_o(bZt_G0*bZt_G1))
def bZt_T(x: Nat) -> Real:
    return bZt_F(bZt_k0(x), bZt_k1(x), bZt_k2(x), bZt_k3(x))
def bZt(s: Nat, t: Nat, g: Nat, k: Nat) -> Real:
    return bZt_T(bZt_i(s,t,g,k)) if s < bZt_G0 and t < bZt_G1 and g < bZt_D0(s,t) and k < bZt_D1(s,t) else bZt_f(s,t,g,k)
def bZt_E(s: Nat, t: Nat) -> Nat:
    return bZt_D0(s,t) if s < bZt_G0 and t < bZt_G1 else 0
def bB0(d: Nat, y: Nat, p: Nat, q: Nat, s: Nat, t: Nat, k: Nat, l: Nat) -> Real:
    return sum(sum((bTc(d,y,g,j)*bTt(p,q,g,s+d+(t-j))) for j in range(t+1))*sum((bZc(q,l,g,i)*bZt(p,q,g,k+(l-i))) for i in range(l+1)) for g in range(brn()))
def bB0_F(d: Nat, y: Nat, p: Nat, q: Nat, s: Nat, t: Nat, k: Nat, l: Nat) -> Real:
    h_0 = bTc_E((d),(y))
    h_1 = bTc_D1((d),(y))
    h_2 = bTc_o(((d)*bTc_G1+(y)))
    h_3 = bTt_E((p),(q))
    h_4 = bTt_D1((p),(q))
    h_5 = bTt_o(((p)*bTt_G1+(q)))
    h_6 = bZc_E((q),(l))
    h_7 = bZc_D1((q),(l))
    h_8 = bZc_o(((q)*bZc_G1+(l)))
    h_9 = bZt_E((p),(q))
    h_10 = bZt_D1((p),(q))
    h_11 = bZt_o(((p)*bZt_G1+(q)))
    return sum(sum((bTc_T(h_2 + ((g)*h_1+(j)))*bTt_T(h_5 + ((g)*h_4+(s+d+(t-j)))) if (g) < h_0 and (j) < h_1 and (g) < h_3 and (s+d+(t-j)) < h_4 else bTc(d,y,g,j)*bTt(p,q,g,s+d+(t-j))) for j in range(t+1))*sum((bZc_T(h_8 + ((g)*h_7+(i)))*bZt_T(h_11 + ((g)*h_10+(k+(l-i)))) if (g) < h_6 and (i) < h_7 and (g) < h_9 and (k+(l-i)) < h_10 else bZc(q,l,g,i)*bZt(p,q,g,k+(l-i))) for i in range(l+1)) for g in range(brn()))
def bB1_f(d: Nat, x: Nat, y: Nat) -> Real:
    return bB0(d, y, bdp(d,x), bdp(d,y), bds(d,x), bds(d,y), bdk(d,x), bdk(d,y))
def bB1_F(d: Nat, x: Nat, y: Nat) -> Real:
    return bB0_F(d, y, bdp(d,x), bdp(d,y), bds(d,x), bds(d,y), bdk(d,x), bdk(d,y))
bB1_G0 = 2*bml()+1
bB1_G1 = bdn(0)
@table(bB1_G0, bB1_G1)
def bB1_D0(d: Nat, x: Nat) -> Nat:
    return x+1 if x < bdn(d) else 0
@table(bB1_G0*bB1_G1+1)
def bB1_o(r: Nat) -> Nat:
    return 0 if r == 0 else bB1_o(r-1) + bB1_D0((r-1)//(bB1_G1),(r-1) % bB1_G1)
def bB1_s(n: Nat, a: Nat, b: Nat, x: Nat) -> Nat:
    return a if n == 0 else a if b <= a+1 else bB1_s(n-1, (a+b)//2, b, x) if bB1_o((a+b)//2) <= x else bB1_s(n-1, a, (a+b)//2, x)
@table(bB1_o(bB1_G0*bB1_G1))
def bB1_r(x: Nat) -> Nat:
    return bB1_s(40, 0, bB1_G0*bB1_G1, x)
def bB1_k0(x: Nat) -> Nat:
    return bB1_r(x)//(bB1_G1)
def bB1_k1(x: Nat) -> Nat:
    return bB1_r(x) % bB1_G1
def bB1_k2(x: Nat) -> Nat:
    r = bB1_r(x)
    return (x - bB1_o(r))
def bB1_i(d: Nat, x: Nat, y: Nat) -> Nat:
    return bB1_o((d*bB1_G1+x)) + y
assert all(bB1_k0(bB1_i(d,x,y)) == d and bB1_k1(bB1_i(d,x,y)) == x and bB1_k2(bB1_i(d,x,y)) == y for d in range(bB1_G0) for x in range(bB1_G1) for y in range(bB1_D0(d,x))) #bB1
@table(bB1_o(bB1_G0*bB1_G1))
def bB1_T(x: Nat) -> Real:
    return bB1_F(bB1_k0(x), bB1_k1(x), bB1_k2(x))
def bB1(d: Nat, x: Nat, y: Nat) -> Real:
    return bB1_T(bB1_i(d,x,y)) if d < bB1_G0 and x < bB1_G1 and y < bB1_D0(d,x) else bB1_f(d,x,y)
def bB1_E(d: Nat, x: Nat) -> Nat:
    return bB1_D0(d,x) if d < bB1_G0 and x < bB1_G1 else 0
def bB2(d: Nat, x: Nat, y: Nat) -> Real:
    return bB1(d, max(x,y), min(x,y))
def bB2m(w: Real, d: Nat, x: Nat, y: Nat) -> Real:
    return (w*bB1(d, max(x,y), min(x,y)))
def bB2m_F(w: Real, d: Nat, x: Nat, y: Nat) -> Real:
    h_0 = bB1_E((d),(max(x,y)))
    h_1 = bB1_o(((d)*bB1_G1+(max(x,y))))
    return (w*bB1_T(h_1 + (min(x,y))) if (min(x,y)) < h_0 else w*bB1(d, max(x,y), min(x,y)))
def bnq(d: Nat, m: Nat, n: Nat) -> Nat:
    return bok(d,m,n,bnP(m)) if n <= m and 0 < bnP(n) else 0
def bH1_f(d: Nat, m: Nat, n: Nat, y: Nat, i: Nat, c: Nat) -> Real:
    return sum(bC(m,i,a)*bB2(d,bDI(d,m,n,a,c),y) for a in range(bNL(m)))
def bH1_F(d: Nat, m: Nat, n: Nat, y: Nat, i: Nat, c: Nat) -> Real:
    return sum(bB2m_F(bC(m,i,a),d,bDI(d,m,n,a,c),y) for a in range(bNL(m)))
bH1_G0 = 2*bml()+1
bH1_G1 = bml()+1
bH1_G2 = bml()+1
@table(bH1_G0, bH1_G1, bH1_G2)
def bH1_D0(d: Nat, m: Nat, n: Nat) -> Nat:
    return bdn(d)
@table(bH1_G0, bH1_G1, bH1_G2)
def bH1_D1(d: Nat, m: Nat, n: Nat) -> Nat:
    return bNL(n)
@table(bH1_G0, bH1_G1, bH1_G2)
def bH1_D2(d: Nat, m: Nat, n: Nat) -> Nat:
    return bnq(d,m,n)
@table(bH1_G0*bH1_G1*bH1_G2+1)
def bH1_o(r: Nat) -> Nat:
    return 0 if r == 0 else bH1_o(r-1) + bH1_D0((r-1)//(bH1_G1*bH1_G2),(r-1)//(bH1_G2) % bH1_G1,(r-1) % bH1_G2)*bH1_D1((r-1)//(bH1_G1*bH1_G2),(r-1)//(bH1_G2) % bH1_G1,(r-1) % bH1_G2)*bH1_D2((r-1)//(bH1_G1*bH1_G2),(r-1)//(bH1_G2) % bH1_G1,(r-1) % bH1_G2)
def bH1_s(n: Nat, a: Nat, b: Nat, x: Nat) -> Nat:
    return a if n == 0 else a if b <= a+1 else bH1_s(n-1, (a+b)//2, b, x) if bH1_o((a+b)//2) <= x else bH1_s(n-1, a, (a+b)//2, x)
@table(bH1_o(bH1_G0*bH1_G1*bH1_G2))
def bH1_r(x: Nat) -> Nat:
    return bH1_s(40, 0, bH1_G0*bH1_G1*bH1_G2, x)
def bH1_k0(x: Nat) -> Nat:
    return bH1_r(x)//(bH1_G1*bH1_G2)
def bH1_k1(x: Nat) -> Nat:
    return bH1_r(x)//(bH1_G2) % bH1_G1
def bH1_k2(x: Nat) -> Nat:
    return bH1_r(x) % bH1_G2
@table(bH1_G0*bH1_G1*bH1_G2)
def bH1_d1(r: Nat) -> Nat:
    return bH1_D1(r//(bH1_G1*bH1_G2),r//(bH1_G2) % bH1_G1,r % bH1_G2)
@table(bH1_G0*bH1_G1*bH1_G2)
def bH1_d2(r: Nat) -> Nat:
    return bH1_D2(r//(bH1_G1*bH1_G2),r//(bH1_G2) % bH1_G1,r % bH1_G2)
def bH1_k3(x: Nat) -> Nat:
    r = bH1_r(x)
    return (x - bH1_o(r))//(bH1_d1(r)*bH1_d2(r))
def bH1_k4(x: Nat) -> Nat:
    r = bH1_r(x)
    return (x - bH1_o(r))//(bH1_d2(r)) % bH1_d1(r)
def bH1_k5(x: Nat) -> Nat:
    r = bH1_r(x)
    return (x - bH1_o(r)) % bH1_d2(r)
def bH1_i(d: Nat, m: Nat, n: Nat, y: Nat, i: Nat, c: Nat) -> Nat:
    return bH1_o(((d*bH1_G1+m)*bH1_G2+n)) + ((y*bH1_D1(d,m,n)+c)*bH1_D2(d,m,n)+i)
assert all(bH1_k0(bH1_i(d,m,n,y,i,c)) == d and bH1_k1(bH1_i(d,m,n,y,i,c)) == m and bH1_k2(bH1_i(d,m,n,y,i,c)) == n and bH1_k3(bH1_i(d,m,n,y,i,c)) == y and bH1_k4(bH1_i(d,m,n,y,i,c)) == c and bH1_k5(bH1_i(d,m,n,y,i,c)) == i for d in range(bH1_G0) for m in range(bH1_G1) for n in range(bH1_G2) for y in range(bH1_D0(d,m,n)) for c in range(bH1_D1(d,m,n)) for i in range(bH1_D2(d,m,n))) #bH1
@table(bH1_o(bH1_G0*bH1_G1*bH1_G2))
def bH1_T(x: Nat) -> Real:
    return bH1_F(bH1_k0(x), bH1_k1(x), bH1_k2(x), bH1_k3(x), bH1_k5(x), bH1_k4(x))
def bH1(d: Nat, m: Nat, n: Nat, y: Nat, i: Nat, c: Nat) -> Real:
    return bH1_T(bH1_i(d,m,n,y,i,c)) if d < bH1_G0 and m < bH1_G1 and n < bH1_G2 and y < bH1_D0(d,m,n) and c < bH1_D1(d,m,n) and i < bH1_D2(d,m,n) else bH1_f(d,m,n,y,i,c)
def bH1_E(d: Nat, m: Nat, n: Nat) -> Nat:
    return bH1_D0(d,m,n) if d < bH1_G0 and m < bH1_G1 and n < bH1_G2 else 0
def bH2_f(d: Nat, m: Nat, n: Nat, y: Nat, i: Nat, j: Nat) -> Real:
    return sum((bC(n,j,c)*bH1(d,m,n,y,i,c)) for c in range(bNL(n)))
def bH2_F(d: Nat, m: Nat, n: Nat, y: Nat, i: Nat, j: Nat) -> Real:
    h_0 = bH1_E((d),(m),(n))
    h_1 = bH1_D1((d),(m),(n))
    h_2 = bH1_D2((d),(m),(n))
    h_3 = bH1_o((((d)*bH1_G1+(m))*bH1_G2+(n)))
    return sum((bC(n,j,c)*bH1_T(h_3 + (((y)*h_1+(c))*h_2+(i))) if (y) < h_0 and (c) < h_1 and (i) < h_2 else bC(n,j,c)*bH1(d,m,n,y,i,c)) for c in range(bNL(n)))
bH2_G0 = 2*bml()+1
bH2_G1 = bml()+1
bH2_G2 = bml()+1
@table(bH2_G0, bH2_G1, bH2_G2)
def bH2_D0(d: Nat, m: Nat, n: Nat) -> Nat:
    return bdn(d)
@table(bH2_G0, bH2_G1, bH2_G2)
def bH2_D1(d: Nat, m: Nat, n: Nat) -> Nat:
    return bnq(d,m,n)
@table(bH2_G0, bH2_G1, bH2_G2)
def bH2_D2(d: Nat, m: Nat, n: Nat) -> Nat:
    return bnP(n)
@table(bH2_G0*bH2_G1*bH2_G2+1)
def bH2_o(r: Nat) -> Nat:
    return 0 if r == 0 else bH2_o(r-1) + bH2_D0((r-1)//(bH2_G1*bH2_G2),(r-1)//(bH2_G2) % bH2_G1,(r-1) % bH2_G2)*bH2_D1((r-1)//(bH2_G1*bH2_G2),(r-1)//(bH2_G2) % bH2_G1,(r-1) % bH2_G2)*bH2_D2((r-1)//(bH2_G1*bH2_G2),(r-1)//(bH2_G2) % bH2_G1,(r-1) % bH2_G2)
def bH2_s(n: Nat, a: Nat, b: Nat, x: Nat) -> Nat:
    return a if n == 0 else a if b <= a+1 else bH2_s(n-1, (a+b)//2, b, x) if bH2_o((a+b)//2) <= x else bH2_s(n-1, a, (a+b)//2, x)
@table(bH2_o(bH2_G0*bH2_G1*bH2_G2))
def bH2_r(x: Nat) -> Nat:
    return bH2_s(40, 0, bH2_G0*bH2_G1*bH2_G2, x)
def bH2_k0(x: Nat) -> Nat:
    return bH2_r(x)//(bH2_G1*bH2_G2)
def bH2_k1(x: Nat) -> Nat:
    return bH2_r(x)//(bH2_G2) % bH2_G1
def bH2_k2(x: Nat) -> Nat:
    return bH2_r(x) % bH2_G2
@table(bH2_G0*bH2_G1*bH2_G2)
def bH2_d1(r: Nat) -> Nat:
    return bH2_D1(r//(bH2_G1*bH2_G2),r//(bH2_G2) % bH2_G1,r % bH2_G2)
@table(bH2_G0*bH2_G1*bH2_G2)
def bH2_d2(r: Nat) -> Nat:
    return bH2_D2(r//(bH2_G1*bH2_G2),r//(bH2_G2) % bH2_G1,r % bH2_G2)
def bH2_k3(x: Nat) -> Nat:
    r = bH2_r(x)
    return (x - bH2_o(r))//(bH2_d1(r)*bH2_d2(r))
def bH2_k4(x: Nat) -> Nat:
    r = bH2_r(x)
    return (x - bH2_o(r))//(bH2_d2(r)) % bH2_d1(r)
def bH2_k5(x: Nat) -> Nat:
    r = bH2_r(x)
    return (x - bH2_o(r)) % bH2_d2(r)
def bH2_i(d: Nat, m: Nat, n: Nat, y: Nat, i: Nat, j: Nat) -> Nat:
    return bH2_o(((d*bH2_G1+m)*bH2_G2+n)) + ((y*bH2_D1(d,m,n)+i)*bH2_D2(d,m,n)+j)
assert all(bH2_k0(bH2_i(d,m,n,y,i,j)) == d and bH2_k1(bH2_i(d,m,n,y,i,j)) == m and bH2_k2(bH2_i(d,m,n,y,i,j)) == n and bH2_k3(bH2_i(d,m,n,y,i,j)) == y and bH2_k4(bH2_i(d,m,n,y,i,j)) == i and bH2_k5(bH2_i(d,m,n,y,i,j)) == j for d in range(bH2_G0) for m in range(bH2_G1) for n in range(bH2_G2) for y in range(bH2_D0(d,m,n)) for i in range(bH2_D1(d,m,n)) for j in range(bH2_D2(d,m,n))) #bH2
def bH2_g(d: Nat, m: Nat, n: Nat, y: Nat, i: Nat, j: Nat) -> Real:
    return bH2_F(d,m,n,y,i,j) if n < m or j <= i else 0
@table(bH2_o(bH2_G0*bH2_G1*bH2_G2))
def bH2_T(x: Nat) -> Real:
    return bH2_g(bH2_k0(x), bH2_k1(x), bH2_k2(x), bH2_k3(x), bH2_k4(x), bH2_k5(x))
def bH2(d: Nat, m: Nat, n: Nat, y: Nat, i: Nat, j: Nat) -> Real:
    return bH2_T(bH2_i(d,m,n,y,i,j)) if d < bH2_G0 and m < bH2_G1 and n < bH2_G2 and y < bH2_D0(d,m,n) and i < bH2_D1(d,m,n) and j < bH2_D2(d,m,n) and (n < m or j <= i) else bH2_f(d,m,n,y,i,j)
def bH2_E(d: Nat, m: Nat, n: Nat) -> Nat:
    return bH2_D0(d,m,n) if d < bH2_G0 and m < bH2_G1 and n < bH2_G2 else 0
def bH3_f(d: Nat, m: Nat, n: Nat, u: Nat, v: Nat, i: Nat, j: Nat, k: Nat, c: Nat) -> Real:
    return sum((bC(u,k,a)*bH2(d,m,n,bDI(d,u,v,a,c),i,j)) for a in range(bNL(u)))
def bH3_F(d: Nat, m: Nat, n: Nat, u: Nat, v: Nat, i: Nat, j: Nat, k: Nat, c: Nat) -> Real:
    h_0 = bH2_E((d),(m),(n))
    h_1 = bH2_D1((d),(m),(n))
    h_2 = bH2_D2((d),(m),(n))
    h_3 = bH2_o((((d)*bH2_G1+(m))*bH2_G2+(n)))
    return sum((bC(u,k,a)*bH2_T(h_3 + (((bDI(d,u,v,a,c))*h_1+(i))*h_2+(j))) if (bDI(d,u,v,a,c)) < h_0 and (i) < h_1 and (j) < h_2 and ((n) < (m) or (j) <= (i)) else bC(u,k,a)*bH2(d,m,n,bDI(d,u,v,a,c),i,j)) for a in range(bNL(u)))
bH3_G0 = 2*bml()+1
bH3_G1 = bml()+1
bH3_G2 = bml()+1
bH3_G3 = bml()+1
bH3_G4 = bml()+1
@table(bH3_G0, bH3_G1, bH3_G2, bH3_G3, bH3_G4)
def bH3_D0(d: Nat, m: Nat, n: Nat, u: Nat, v: Nat) -> Nat:
    return bnq(d,m,n)
@table(bH3_G0, bH3_G1, bH3_G2, bH3_G3, bH3_G4)
def bH3_D1(d: Nat, m: Nat, n: Nat, u: Nat, v: Nat) -> Nat:
    return bnP(n)
@table(bH3_G0, bH3_G1, bH3_G2, bH3_G3, bH3_G4)
def bH3_D2(d: Nat, m: Nat, n: Nat, u: Nat, v: Nat) -> Nat:
    return bNL(v)
@table(bH3_G0, bH3_G1, bH3_G2, bH3_G3, bH3_G4)
def bH3_D3(d: Nat, m: Nat, n: Nat, u: Nat, v: Nat) -> Nat:
    return bnq(d,u,v)
@table(bH3_G0*bH3_G1*bH3_G2*bH3_G3*bH3_G4+1)
def bH3_o(r: Nat) -> Nat:
    return 0 if r == 0 else bH3_o(r-1) + bH3_D0((r-1)//(bH3_G1*bH3_G2*bH3_G3*bH3_G4),(r-1)//(bH3_G2*bH3_G3*bH3_G4) % bH3_G1,(r-1)//(bH3_G3*bH3_G4) % bH3_G2,(r-1)//(bH3_G4) % bH3_G3,(r-1) % bH3_G4)*bH3_D1((r-1)//(bH3_G1*bH3_G2*bH3_G3*bH3_G4),(r-1)//(bH3_G2*bH3_G3*bH3_G4) % bH3_G1,(r-1)//(bH3_G3*bH3_G4) % bH3_G2,(r-1)//(bH3_G4) % bH3_G3,(r-1) % bH3_G4)*bH3_D2((r-1)//(bH3_G1*bH3_G2*bH3_G3*bH3_G4),(r-1)//(bH3_G2*bH3_G3*bH3_G4) % bH3_G1,(r-1)//(bH3_G3*bH3_G4) % bH3_G2,(r-1)//(bH3_G4) % bH3_G3,(r-1) % bH3_G4)*bH3_D3((r-1)//(bH3_G1*bH3_G2*bH3_G3*bH3_G4),(r-1)//(bH3_G2*bH3_G3*bH3_G4) % bH3_G1,(r-1)//(bH3_G3*bH3_G4) % bH3_G2,(r-1)//(bH3_G4) % bH3_G3,(r-1) % bH3_G4)
def bH3_s(n: Nat, a: Nat, b: Nat, x: Nat) -> Nat:
    return a if n == 0 else a if b <= a+1 else bH3_s(n-1, (a+b)//2, b, x) if bH3_o((a+b)//2) <= x else bH3_s(n-1, a, (a+b)//2, x)
@table(bH3_o(bH3_G0*bH3_G1*bH3_G2*bH3_G3*bH3_G4))
def bH3_r(x: Nat) -> Nat:
    return bH3_s(40, 0, bH3_G0*bH3_G1*bH3_G2*bH3_G3*bH3_G4, x)
def bH3_k0(x: Nat) -> Nat:
    return bH3_r(x)//(bH3_G1*bH3_G2*bH3_G3*bH3_G4)
def bH3_k1(x: Nat) -> Nat:
    return bH3_r(x)//(bH3_G2*bH3_G3*bH3_G4) % bH3_G1
def bH3_k2(x: Nat) -> Nat:
    return bH3_r(x)//(bH3_G3*bH3_G4) % bH3_G2
def bH3_k3(x: Nat) -> Nat:
    return bH3_r(x)//(bH3_G4) % bH3_G3
def bH3_k4(x: Nat) -> Nat:
    return bH3_r(x) % bH3_G4
@table(bH3_G0*bH3_G1*bH3_G2*bH3_G3*bH3_G4)
def bH3_d1(r: Nat) -> Nat:
    return bH3_D1(r//(bH3_G1*bH3_G2*bH3_G3*bH3_G4),r//(bH3_G2*bH3_G3*bH3_G4) % bH3_G1,r//(bH3_G3*bH3_G4) % bH3_G2,r//(bH3_G4) % bH3_G3,r % bH3_G4)
@table(bH3_G0*bH3_G1*bH3_G2*bH3_G3*bH3_G4)
def bH3_d2(r: Nat) -> Nat:
    return bH3_D2(r//(bH3_G1*bH3_G2*bH3_G3*bH3_G4),r//(bH3_G2*bH3_G3*bH3_G4) % bH3_G1,r//(bH3_G3*bH3_G4) % bH3_G2,r//(bH3_G4) % bH3_G3,r % bH3_G4)
@table(bH3_G0*bH3_G1*bH3_G2*bH3_G3*bH3_G4)
def bH3_d3(r: Nat) -> Nat:
    return bH3_D3(r//(bH3_G1*bH3_G2*bH3_G3*bH3_G4),r//(bH3_G2*bH3_G3*bH3_G4) % bH3_G1,r//(bH3_G3*bH3_G4) % bH3_G2,r//(bH3_G4) % bH3_G3,r % bH3_G4)
def bH3_k5(x: Nat) -> Nat:
    r = bH3_r(x)
    return (x - bH3_o(r))//(bH3_d1(r)*bH3_d2(r)*bH3_d3(r))
def bH3_k6(x: Nat) -> Nat:
    r = bH3_r(x)
    return (x - bH3_o(r))//(bH3_d2(r)*bH3_d3(r)) % bH3_d1(r)
def bH3_k7(x: Nat) -> Nat:
    r = bH3_r(x)
    return (x - bH3_o(r))//(bH3_d3(r)) % bH3_d2(r)
def bH3_k8(x: Nat) -> Nat:
    r = bH3_r(x)
    return (x - bH3_o(r)) % bH3_d3(r)
def bH3_i(d: Nat, m: Nat, n: Nat, u: Nat, v: Nat, i: Nat, j: Nat, k: Nat, c: Nat) -> Nat:
    return bH3_o(((((d*bH3_G1+m)*bH3_G2+n)*bH3_G3+u)*bH3_G4+v)) + (((i*bH3_D1(d,m,n,u,v)+j)*bH3_D2(d,m,n,u,v)+c)*bH3_D3(d,m,n,u,v)+k)
assert all(bH3_k0(bH3_i(d,m,n,u,v,i,j,k,c)) == d and bH3_k1(bH3_i(d,m,n,u,v,i,j,k,c)) == m and bH3_k2(bH3_i(d,m,n,u,v,i,j,k,c)) == n and bH3_k3(bH3_i(d,m,n,u,v,i,j,k,c)) == u and bH3_k4(bH3_i(d,m,n,u,v,i,j,k,c)) == v and bH3_k5(bH3_i(d,m,n,u,v,i,j,k,c)) == i and bH3_k6(bH3_i(d,m,n,u,v,i,j,k,c)) == j and bH3_k7(bH3_i(d,m,n,u,v,i,j,k,c)) == c and bH3_k8(bH3_i(d,m,n,u,v,i,j,k,c)) == k for d in range(bH3_G0) for m in range(bH3_G1) for n in range(bH3_G2) for u in range(bH3_G3) for v in range(bH3_G4) for i in range(bH3_D0(d,m,n,u,v)) for j in range(bH3_D1(d,m,n,u,v)) for c in range(bH3_D2(d,m,n,u,v)) for k in range(bH3_D3(d,m,n,u,v))) #bH3
def bH3_g(d: Nat, m: Nat, n: Nat, u: Nat, v: Nat, i: Nat, j: Nat, k: Nat, c: Nat) -> Real:
    return bH3_F(d,m,n,u,v,i,j,k,c) if n < m or j <= i else 0
@table(bH3_o(bH3_G0*bH3_G1*bH3_G2*bH3_G3*bH3_G4))
def bH3_T(x: Nat) -> Real:
    return bH3_g(bH3_k0(x), bH3_k1(x), bH3_k2(x), bH3_k3(x), bH3_k4(x), bH3_k5(x), bH3_k6(x), bH3_k8(x), bH3_k7(x))
def bH3(d: Nat, m: Nat, n: Nat, u: Nat, v: Nat, i: Nat, j: Nat, k: Nat, c: Nat) -> Real:
    return bH3_T(bH3_i(d,m,n,u,v,i,j,k,c)) if d < bH3_G0 and m < bH3_G1 and n < bH3_G2 and u < bH3_G3 and v < bH3_G4 and i < bH3_D0(d,m,n,u,v) and j < bH3_D1(d,m,n,u,v) and c < bH3_D2(d,m,n,u,v) and k < bH3_D3(d,m,n,u,v) and (n < m or j <= i) else bH3_f(d,m,n,u,v,i,j,k,c)
def bH3_E(d: Nat, m: Nat, n: Nat, u: Nat, v: Nat) -> Nat:
    return bH3_D0(d,m,n,u,v) if d < bH3_G0 and m < bH3_G1 and n < bH3_G2 and u < bH3_G3 and v < bH3_G4 else 0
def bH4_f(d: Nat, m: Nat, n: Nat, u: Nat, v: Nat, i: Nat, j: Nat, k: Nat, l: Nat) -> Real:
    return sum((bC(v,l,c)*bH3(d,m,n,u,v,i,j,k,c)) for c in range(bNL(v)))
def bH4_F(d: Nat, m: Nat, n: Nat, u: Nat, v: Nat, i: Nat, j: Nat, k: Nat, l: Nat) -> Real:
    h_0 = bH3_E((d),(m),(n),(u),(v))
    h_1 = bH3_D1((d),(m),(n),(u),(v))
    h_2 = bH3_D2((d),(m),(n),(u),(v))
    h_3 = bH3_D3((d),(m),(n),(u),(v))
    h_4 = bH3_o((((((d)*bH3_G1+(m))*bH3_G2+(n))*bH3_G3+(u))*bH3_G4+(v)))
    return sum((bC(v,l,c)*bH3_T(h_4 + ((((i)*h_1+(j))*h_2+(c))*h_3+(k))) if (i) < h_0 and (j) < h_1 and (c) < h_2 and (k) < h_3 and ((n) < (m) or (j) <= (i)) else bC(v,l,c)*bH3(d,m,n,u,v,i,j,k,c)) for c in range(bNL(v)))
bH4_G0 = 2*bml()+1
bH4_G1 = bml()+1
bH4_G2 = bml()+1
bH4_G3 = bml()+1
bH4_G4 = bml()+1
@table(bH4_G0, bH4_G1, bH4_G2, bH4_G3, bH4_G4)
def bH4_D0(d: Nat, m: Nat, n: Nat, u: Nat, v: Nat) -> Nat:
    return bnq(d,m,n)
@table(bH4_G0, bH4_G1, bH4_G2, bH4_G3, bH4_G4)
def bH4_D1(d: Nat, m: Nat, n: Nat, u: Nat, v: Nat) -> Nat:
    return bnP(n)
@table(bH4_G0, bH4_G1, bH4_G2, bH4_G3, bH4_G4)
def bH4_D2(d: Nat, m: Nat, n: Nat, u: Nat, v: Nat) -> Nat:
    return bnq(d,u,v)
@table(bH4_G0, bH4_G1, bH4_G2, bH4_G3, bH4_G4)
def bH4_D3(d: Nat, m: Nat, n: Nat, u: Nat, v: Nat) -> Nat:
    return bnP(v)
# Left out here: 39 repetitive lines, which define bH4_o, bH4_s, bH4_r, bH4_k0, bH4_k1, bH4_k2, bH4_k3, bH4_k4, bH4_d1, bH4_d2, bH4_d3, bH4_k5 and more.

def bH4_i(d: Nat, m: Nat, n: Nat, u: Nat, v: Nat, i: Nat, j: Nat, k: Nat, l: Nat) -> Nat:
    return bH4_o(((((d*bH4_G1+m)*bH4_G2+n)*bH4_G3+u)*bH4_G4+v)) + (((i*bH4_D1(d,m,n,u,v)+j)*bH4_D2(d,m,n,u,v)+k)*bH4_D3(d,m,n,u,v)+l)
assert all(bH4_k0(bH4_i(d,m,n,u,v,i,j,k,l)) == d and bH4_k1(bH4_i(d,m,n,u,v,i,j,k,l)) == m and bH4_k2(bH4_i(d,m,n,u,v,i,j,k,l)) == n and bH4_k3(bH4_i(d,m,n,u,v,i,j,k,l)) == u and bH4_k4(bH4_i(d,m,n,u,v,i,j,k,l)) == v and bH4_k5(bH4_i(d,m,n,u,v,i,j,k,l)) == i and bH4_k6(bH4_i(d,m,n,u,v,i,j,k,l)) == j and bH4_k7(bH4_i(d,m,n,u,v,i,j,k,l)) == k and bH4_k8(bH4_i(d,m,n,u,v,i,j,k,l)) == l for d in range(bH4_G0) for m in range(bH4_G1) for n in range(bH4_G2) for u in range(bH4_G3) for v in range(bH4_G4) for i in range(bH4_D0(d,m,n,u,v)) for j in range(bH4_D1(d,m,n,u,v)) for k in range(bH4_D2(d,m,n,u,v)) for l in range(bH4_D3(d,m,n,u,v))) #bH4
def bH4_g(d: Nat, m: Nat, n: Nat, u: Nat, v: Nat, i: Nat, j: Nat, k: Nat, l: Nat) -> Real:
    return bH4_F(d,m,n,u,v,i,j,k,l) if (n < m or j <= i) and (v < u or l <= k) else 0
@table(bH4_o(bH4_G0*bH4_G1*bH4_G2*bH4_G3*bH4_G4))
def bH4_T(x: Nat) -> Real:
    return bH4_g(bH4_k0(x), bH4_k1(x), bH4_k2(x), bH4_k3(x), bH4_k4(x), bH4_k5(x), bH4_k6(x), bH4_k7(x), bH4_k8(x))
def bH4(d: Nat, m: Nat, n: Nat, u: Nat, v: Nat, i: Nat, j: Nat, k: Nat, l: Nat) -> Real:
    return bH4_T(bH4_i(d,m,n,u,v,i,j,k,l)) if d < bH4_G0 and m < bH4_G1 and n < bH4_G2 and u < bH4_G3 and v < bH4_G4 and i < bH4_D0(d,m,n,u,v) and j < bH4_D1(d,m,n,u,v) and k < bH4_D2(d,m,n,u,v) and l < bH4_D3(d,m,n,u,v) and ((n < m or j <= i) and (v < u or l <= k)) else bH4_f(d,m,n,u,v,i,j,k,l)
def bH4_E(d: Nat, m: Nat, n: Nat, u: Nat, v: Nat) -> Nat:
    return bH4_D0(d,m,n,u,v) if d < bH4_G0 and m < bH4_G1 and n < bH4_G2 and u < bH4_G3 and v < bH4_G4 else 0
def bE1(d: Nat, p: Nat, r: Nat, q: Nat, s: Nat) -> Real:
    return bH4(d, bom(p), bom(r), bom(q), bom(s), bi(p), bi(r), bi(q), bi(s))
@table(bL())
def bky(p: Nat) -> Nat:
    return 1000*bom(p) + bi(p)
def bE2(d: Nat, p: Nat, r: Nat, q: Nat, s: Nat) -> Real:
    return bE1(d,p,r,q,s) if bky(s) <= bky(q) else bE1(d,p,r,s,q)
def bER(p: Nat, q: Nat, r: Nat, s: Nat) -> Real:
    return (bE2(dd(bu(p),bu(r)),p,r,q,s) if bky(r) <= bky(p) else bE2(dd(bu(p),bu(r)),r,p,q,s)) if bu(p)+bu(q) == bu(r)+bu(s) else 0
def cn() -> Nat: ...
def cw(g: Nat) -> Real: ...
def ce(g: Nat) -> Real: ...
def ch() -> Real: ...
def cH() -> Real: ...
def ct0(i: Nat, j: Nat, a: Nat, b: Nat) -> Real: ...
def cv() -> Nat: ...
upb = -124.8906797
assert bL() == 7+cv() and bL() <= bNN() and 0 <= ch() and 0 <= -1+ch()/rhn(1) and 2.1 <= cH() and cH() <= 3 and all(0 <= ce(g) for g in range(cn())) #c0
assert all(0 <= lsn(1,0,i,e) + sum(lgn(cw(g), ce(g), i, e) for g in range(cn())) for i in range(100001) for e in range(2)) #c1
assert all(0 <= lsn(-1,ch(),i,e) + sum(lgn(brc(g), bra(g), i, e) for g in range(brn())) for i in range(100001) for e in range(2)) #c2
def cpot(m: Nat, a: Nat, c: Nat, x: Real, y: Real, z: Real) -> Real:
    p = bP(bsh(m,a))+bP(bsh(m,c))
    return Tn(m, p+x)*(exp(-y*z*z)*Zn(bk(m,a)+bk(m,c), p+y, bB(bsh(m,a))+bB(bsh(m,c))+y*z))
def cZ(s: Nat) -> Real:
    return -2.309 if s == 0 else 0 if s == 1 else cH()
@table(3, bmm()+1, bN(0), bN(0))
def cUp(s: Nat, m: Nat, a: Nat, c: Nat) -> Real:
    return sum(cw(j)*cpot(m, a, c, ce(j), ce(j), cZ(s)+2.309) for j in range(cn())) if a < bN(m) and c < bN(m) else 0
@table(3, bmm()+1, bn(0), bN(0))
def cUh(s: Nat, m: Nat, j: Nat, a: Nat) -> Real:
    return sum(bC(m,j,c)*cUp(s,m,a,c) for c in range(bN(m)))
@table(3, bmm()+1, bn(0), bn(0))
def cUf(s: Nat, m: Nat, i: Nat, j: Nat) -> Real:
    return sum(bC(m,i,a)*cUh(s,m,j,a) for a in range(bN(m)))
@table(7, 7, cv(), cv())
def ct(i: Nat, j: Nat, a: Nat, b: Nat) -> Real:
    return ct0(i,j,a,b) + ct0(j,i,b,a)
@table(7, 7, cv(), cv())
def ctt(i: Nat, j: Nat, a: Nat, b: Nat) -> Real:
    return 4*ct(i,j,a,b) - 2*ct(i,j,b,a)
def cdl(p: Nat, q: Nat) -> Real:
    return 1 if p == q else 0
def cY1(k: Nat, l: Nat, a: Nat, b: Nat, c: Nat, d: Nat) -> Real:
    return sum(ct(k,j,a,b)*ct(l,j,c,d) for j in range(7))
def cY2(a: Nat, b: Nat, c: Nat, d: Nat) -> Real:
    return sum(ct(i,j,a,b)*ctt(i,j,c,d) for i in range(7) for j in range(7))
@table(cv(), cv())
def cgv(a: Nat, b: Nat) -> Real:
    return sum(cY2(a,c,b,c) for c in range(cv()))
cnr = 1 + sum(cgv(a,a) for a in range(cv()))/2
def cs1(j: Nat, i: Nat, a: Nat, b: Nat, c: Nat) -> Real:
    return 4*cY1(j,i,a,c,b,c) + 4*cY1(j,i,c,a,c,b) - 2*cY1(j,i,a,c,c,b) - 2*cY1(j,i,c,a,b,c)
def cs2(j: Nat, i: Nat, a: Nat, b: Nat, c: Nat) -> Real:
    return 8*cY1(j,i,a,c,b,c) + 2*cY1(j,i,c,a,c,b) - 4*cY1(j,i,a,c,c,b) - 4*cY1(j,i,c,a,b,c)
def cs3(i: Nat, j: Nat, k: Nat, l: Nat, a: Nat, b: Nat) -> Real:
    return ct(k,l,a,b)*ctt(i,j,a,b) + ct(k,l,b,a)*ctt(i,j,b,a)
def cG1(j: Nat, i: Nat, a: Nat, b: Nat) -> Real:
    return sum(cs1(j,i,a,b,c) for c in range(cv()))
@table(7, 7)
def cho(j: Nat, i: Nat) -> Real:
    return sum(cG1(j,i,a,a) for a in range(cv()))/2
@table(7, 7, 7, 7)
def coo(i: Nat, j: Nat, k: Nat, l: Nat) -> Real:
    return (4*cdl(i,k)*cdl(j,l) - 2*cdl(i,l)*cdl(j,k))*cnr - 2*cdl(i,k)*cho(l,j) - 2*cdl(j,l)*cho(k,i) + cdl(i,l)*cho(k,j) + cdl(j,k)*cho(l,i) + sum(cs3(i,j,k,l,a,b) for a in range(cv()) for b in range(cv()))/2
def cd1(p: Nat, q: Nat) -> Real:
    return (2*cdl(p,q)*cnr - cho(q,p) if q < 7 else 0) if p < 7 else 0 if q < 7 else cgv(p-7,q-7)
def cd3(a: Nat, i: Nat, r: Nat, s: Nat) -> Real:
    return (0 if s < 7 else sum(cs2(r,i,a,s-7,c) for c in range(cv())) - cdl(i,r)*cgv(a,s-7)) if r < 7 else 2*cdl(i,s)*cgv(a,r-7) - cG1(s,i,a,r-7) if s < 7 else 0
def cd4(i: Nat, j: Nat, r: Nat, s: Nat) -> Real:
    return (coo(i,j,r,s) if s < 7 else 0) if r < 7 else 0 if s < 7 else ctt(i,j,r-7,s-7)
def cd5(a: Nat, b: Nat, r: Nat, s: Nat) -> Real:
    return (ctt(r,s,a,b) if s < 7 else 0) if r < 7 else 0 if s < 7 else cY2(a,b,r-7,s-7)
def cd2(p: Nat, q: Nat, r: Nat, s: Nat) -> Real:
    return (cd4(p,q,r,s) if q < 7 else cd3(q-7,p,s,r)) if p < 7 else cd3(p-7,q,r,s) if q < 7 else cd5(p-7,q-7,r,s)
@table(bL(), bL())
def cE2(p: Nat, q: Nat) -> Real:
    return sum(bER(p,q,r,s)*cd2(p,q,r,s) if bu(p)+bu(q) == bu(r)+bu(s) else 0 for r in range(bL()) for s in range(bL()))
def cT(p: Nat, q: Nat) -> Real:
    return bKf(bom(p),bi(p),bi(q)) if bu(p) == bu(q) else 0
def cP(s: Nat, p: Nat, q: Nat) -> Real:
    return cUf(s,bom(p),bi(p),bi(q)) if bu(p) == bu(q) else 0
cE = sum(((1/2+26*ch())*cT(p,q) + (9*cP(0,p,q)+5*cP(1,p,q)+cP(2,p,q)))*cd1(p,q) for p in range(bL()) for q in range(bL())) + sum(cE2(p,q) for p in range(bL()) for q in range(bL()))/2
assert cE < (upb - (45/2.309 + 5/cH() + 9/(cH()+2.309)))*cnr #c3
```

## Proof

Comments that start with `-->` or `/->` are Lean's own output: what is new in the first goal and its hypotheses before the next tactic, apart from very long entries. In them, … is a subterm that hasn't changed since that goal or hypothesis was last shown.

```lean
set_option autoImplicit false

/-! ## Base -/
section
noncomputable section
open MeasureTheory Finset ComplexConjugate
open scoped ContDiff

def wt (x : Space) : ℝ := ((1+‖x‖)^4)⁻¹
lemma wt_pos (x : Space) : 0 < wt x := by unfold wt; positivity
lemma wt_le (x : Space) : wt x ≤ 1 := inv_le_one_of_one_le₀ (one_le_pow₀ (by simp))
@[fun_prop] lemma wt_cont : Continuous wt := by
  unfold wt; exact Continuous.inv₀ (by fun_prop) (fun x => by positivity)
lemma wt_int : Integrable wt := …  -- left out, as it's much like another proof

variable {𝕜 : Type} [RCLike 𝕜]
@[fun_prop] def Bdd (f : Space → 𝕜) : Prop := Measurable f ∧ ∃ C, ∀ x, ‖f x‖ ≤ C
@[fun_prop] def Dom (f : Space → 𝕜) : Prop := Measurable f ∧ ∃ C, ∀ x, ‖f x‖ ≤ C * wt x
variable {f g : Space → 𝕜}
@[fun_prop] lemma Dom.bdd (h : Dom f) : Bdd f := by
  obtain ⟨m, C, h⟩ := h
  --> m : Measurable f;  C : ℝ;  h : ∀ (x : Space), ‖f x‖ ≤ C * wt x
  refine ⟨m, |C|, fun x => (h x).trans ?_⟩
  --> x : Space  ⊢ C * wt x ≤ |C|
  nlinarith [wt_pos x, wt_le x, le_abs_self C, abs_nonneg C]
lemma Dom.int (h : Dom f) : Integrable f := by
  obtain ⟨m, C, h⟩ := h
  --> m : Measurable f;  C : ℝ;  h : ∀ (x : Space), ‖f x‖ ≤ C * wt x
  exact (wt_int.const_mul C).mono' m.aestronglyMeasurable (ae_of_all _ h)
@[fun_prop] lemma Bdd.const (c : 𝕜) : Bdd fun _ => c := ⟨measurable_const, ‖c‖, fun _ => le_rfl⟩
@[fun_prop] lemma Bdd.add (h : Bdd f) (k : Bdd g) : Bdd fun x => f x + g x := …  -- left out, as it's much like another proof
@[fun_prop] lemma Bdd.mul (h : Bdd f) (k : Bdd g) : Bdd fun x => f x * g x := …  -- left out, as it's much like another proof
@[fun_prop] lemma Bdd.sum {ι : Type} (s : Finset ι) {f : ι → Space → 𝕜} (h : ∀ i ∈ s, Bdd (f i)) :
    Bdd fun x => ∑ i ∈ s, f i x := …  -- left out, as it's much like another proof
@[fun_prop] lemma Bdd.ofReal {f : Space → ℝ} (h : Bdd f) : Bdd fun x => (f x : ℂ) := by
  obtain ⟨m, C, h⟩ := h; /-> m : Measurable f;  C : ℝ;  h : ∀ (x : Space), ‖f x‖ ≤ C -/ exact ⟨by fun_prop, C, by simpa using h⟩
lemma Dom.zero : Dom fun _ => (0:𝕜) := ⟨measurable_const, 0, by simp⟩
@[fun_prop] lemma Dom.add (h : Dom f) (k : Dom g) : Dom fun x => f x + g x := …  -- left out, as it's much like another proof
@[fun_prop] lemma Dom.neg (h : Dom f) : Dom fun x => - f x := by
  obtain ⟨m, C, h⟩ := h; /-> m : Measurable f;  C : ℝ;  h : ∀ (x : Space), ‖f x‖ ≤ C * wt x -/ exact ⟨m.neg, C, by simpa using h⟩
@[fun_prop] lemma Dom.sub (h : Dom f) (k : Dom g) : Dom fun x => f x - g x := by
  simpa [sub_eq_add_neg] using h.add k.neg
@[fun_prop] lemma Dom.bmul (h : Bdd f) (k : Dom g) : Dom fun x => f x * g x := by
  obtain ⟨m, C, h⟩ := h; obtain ⟨n, D, k⟩ := k
  --> m : Measurable f;  C : ℝ;  h : ∀ (x : Space), ‖f x‖ ≤ C;  n : Measurable g;  D : ℝ
  --> k : ∀ (x : Space), ‖g x‖ ≤ D * wt x
  exact ⟨m.mul n, C * D, fun x => (norm_mul_le_of_le (h x) (k x)).trans (by linarith)⟩
@[fun_prop] lemma Dom.mulb (h : Dom f) (k : Bdd g) : Dom fun x => f x * g x := by
  simpa [mul_comm] using Dom.bmul k h
lemma Dom.mul (h : Dom f) (k : Dom g) : Dom fun x => f x * g x := h.mulb k.bdd
lemma Dom.cmul (h : Dom f) (c : 𝕜) : Dom fun x => c * f x := .bmul (.const c) h
@[fun_prop] lemma Dom.sq (h : Dom f) : Dom fun x => f x ^ 2 := by simpa [pow_two] using h.mul h
@[fun_prop] lemma Dom.sum {ι : Type} (s : Finset ι) {f : ι → Space → 𝕜} (h : ∀ i ∈ s, Dom (f i)) :
    Dom fun x => ∑ i ∈ s, f i x := …  -- left out, as it's much like another proof
lemma Dom.mono {𝕂 : Type} [RCLike 𝕂] {g : Space → 𝕂} (h : Dom f) (m : Measurable g) (k : ∀ x, ‖g x‖ ≤ ‖f x‖) : Dom g := by
  obtain ⟨_, C, h⟩ := h; /-> left✝ : Measurable f;  C : ℝ;  h : ∀ (x : Space), ‖f x‖ ≤ C * wt x -/ exact ⟨m, C, fun x => (k x).trans (h x)⟩
@[fun_prop] lemma Dom.ofReal {f : Space → ℝ} (h : Dom f) : Dom fun x => (f x : ℂ) :=
  h.mono (by have := h.1; fun_prop) (by simp)
@[fun_prop] lemma Dom.re {f : Space → ℂ} (h : Dom f) : Dom fun x => (f x).re :=
  h.mono (by have := h.1; fun_prop) (fun x => Complex.abs_re_le_norm _)
@[fun_prop] lemma Dom.im {f : Space → ℂ} (h : Dom f) : Dom fun x => (f x).im :=
  h.mono (by have := h.1; fun_prop) (fun x => Complex.abs_im_le_norm _)
@[fun_prop] lemma Dom.cj {f : Space → ℂ} (h : Dom f) : Dom fun x => conj (f x) :=
  h.mono (Complex.continuous_conj.measurable.comp h.1) (by simp)
@[fun_prop] lemma Dom.norm (h : Dom f) : Dom fun x => ‖f x‖ := h.mono h.1.norm (by simp)
lemma Dom.of_cs (c : Continuous f) (h : HasCompactSupport f) : Dom f := by
  have h2 : HasCompactSupport fun x => ‖f x‖ * (wt x)⁻¹ := h.norm.mul_right
  obtain ⟨C, hC⟩ := h2.exists_bound_of_continuous (c.norm.mul (wt_cont.inv₀ fun x => (wt_pos x).ne'))
  --> C : ℝ;  hC : ∀ (x : Space), ‖‖f x‖ * (wt x)⁻¹‖ ≤ C
  refine ⟨c.measurable, C, fun x => ?_⟩
  --> x : Space  ⊢ ‖f x‖ ≤ C * wt x
  rw [← mul_inv_le_iff₀ (wt_pos x)]; /-> ⊢ ‖f x‖ * (wt x)⁻¹ ≤ C -/ exact (le_abs_self _).trans (hC x)

macro "dint" : tactic => `(tactic| (apply Dom.int; fun_prop))

def Dv (k : Fin 3) (f : Space → 𝕜) (x : Space) : 𝕜 := fderiv ℝ f x (EuclideanSpace.single k 1)
structure Sm (f : Space → 𝕜) : Prop where
  cd : ContDiff ℝ ∞ f
  dom : Dom f
  dd : ∀ k, Dom (Dv k f)
lemma Sm.diff (h : Sm f) : Differentiable ℝ f := h.cd.differentiable (by simp)
lemma Sm.cont (h : Sm f) : Continuous f := h.cd.continuous
lemma Sm.dcont (h : Sm f) (k) : Continuous (Dv k f) :=
  (h.cd.continuous_fderiv (by simp)).clm_apply continuous_const
lemma Sm.of_cs (c : ContDiff ℝ ∞ f) (h : HasCompactSupport f) : Sm f :=
  ⟨c, .of_cs c.continuous h, fun k => .of_cs ((c.continuous_fderiv (by simp)).clm_apply continuous_const) (h.fderiv_apply ℝ _)⟩
lemma Dv_add (h : Sm f) (h' : Sm g) (k) : Dv k (fun x => f x + g x) = fun x => Dv k f x + Dv k g x := by
  ext x; /-> x : Space  ⊢ Dv k (fun x => f x + g x) x = Dv k f x + Dv k g x -/ simp [Dv, fderiv_fun_add (h.diff x) (h'.diff x)]
lemma Dv_cmul (h : Sm f) (c : 𝕜) (k) : Dv k (fun x => c * f x) = fun x => c * Dv k f x := by
  ext x; /-> x : Space  ⊢ Dv k (fun x => c * f x) x = c * Dv k f x -/ simp [Dv, fderiv_const_mul (h.diff x)]
lemma Dv_zero (k) : Dv k (fun _ => (0:𝕜)) = fun _ => 0 := by ext; /-> x✝ : Space  ⊢ Dv k (fun x => 0) x✝ = 0 -/ simp [Dv]
lemma Sm.zero : Sm fun _ => (0:𝕜) := ⟨contDiff_const, .zero, fun k => by rw [Dv_zero]; /-> ⊢ Dom fun x => 0 -/ exact .zero⟩
lemma Sm.add (h : Sm f) (h' : Sm g) : Sm fun x => f x + g x :=
  ⟨h.cd.add h'.cd, h.dom.add h'.dom, fun k => by rw [Dv_add h h']; /-> ⊢ Dom fun x => Dv k f x + Dv k g x -/ exact (h.dd k).add (h'.dd k)⟩
lemma Sm.cmul (h : Sm f) (c : 𝕜) : Sm fun x => c * f x :=
  ⟨contDiff_const.mul h.cd, h.dom.cmul c, fun k => by rw [Dv_cmul h]; /-> ⊢ Dom fun x => c * Dv k f x -/ exact (h.dd k).cmul c⟩
lemma Sm.sub (h : Sm f) (h' : Sm g) : Sm fun x => f x - g x := by
  simpa [sub_eq_add_neg] using h.add (h'.cmul (-1))
lemma Sm.sum {ι : Type} (s : Finset ι) {f : ι → Space → 𝕜} (h : ∀ i ∈ s, Sm (f i)) :
    Sm fun x => ∑ i ∈ s, f i x := …  -- left out, as it's much like another proof
lemma Dv_sum {ι : Type} (s : Finset ι) {f : ι → Space → 𝕜} (h : ∀ i ∈ s, Sm (f i)) (c : ι → 𝕜) (k) :
    Dv k (fun x => ∑ i ∈ s, c i * f i x) = fun x => ∑ i ∈ s, c i * Dv k (f i) x := by
  ext x; unfold Dv
  --> x : Space
  --> ⊢ (fderiv ℝ (fun x => ∑ i ∈ s, c i * f i x) x) (EuclideanSpace.single k 1) = ∑ i ∈ s, c i * (fderiv ℝ (f i) x) (EuclideanSpace.single k 1)
  rw [fderiv_fun_sum (fun i hi => ((h i hi).cmul (c i)).diff x)]
  --> ⊢ (∑ i ∈ s, fderiv ℝ (fun x => c i * f i x) x) (EuclideanSpace.single k 1) = …
  simp only [ContinuousLinearMap.sum_apply]
  --> ⊢ ∑ i ∈ s, (fderiv ℝ (fun x => c i * f i x) x) (EuclideanSpace.single k 1) = …
  exact sum_congr rfl fun i hi => congrFun (Dv_cmul (h i hi) (c i) k) x
lemma Dv_clm {𝕂 : Type} [RCLike 𝕂] (h : Sm f) (L : 𝕜 →L[ℝ] 𝕂) (k) : Dv k (fun x => L (f x)) = fun x => L (Dv k f x) := by
  ext x; unfold Dv
  --> x : Space
  --> ⊢ (fderiv ℝ (fun x => L (f x)) x) (EuclideanSpace.single k 1) = L ((fderiv ℝ f x) (EuclideanSpace.single k 1))
  have := (L.hasFDerivAt.comp x (h.diff x).hasFDerivAt).fderiv
  --> this : fderiv ℝ (⇑L ∘ f) x = L ∘SL fderiv ℝ f x
  exact DFunLike.congr_fun this _
lemma Dom.clm {𝕂 : Type} [RCLike 𝕂] (h : Dom f) (L : 𝕜 →L[ℝ] 𝕂) : Dom (fun x => L (f x)) :=
  (h.norm.cmul ‖L‖).mono (L.continuous.measurable.comp h.1) (fun x => by simpa using L.le_opNorm _)
lemma Sm.clm {𝕂 : Type} [RCLike 𝕂] (h : Sm f) (L : 𝕜 →L[ℝ] 𝕂) : Sm (fun x => L (f x)) :=
  ⟨L.contDiff.comp h.cd, h.dom.clm L, fun k => by rw [Dv_clm h]; /-> ⊢ Dom fun x => L (Dv k f x) -/ exact (h.dd k).clm L⟩

lemma int_sum {ι : Type} (s : Finset ι) {f : ι → Space → 𝕜} (h : ∀ i ∈ s, Dom (f i)) (c : ι → 𝕜) :
    ∫ x, ∑ i ∈ s, c i * f i x = ∑ i ∈ s, c i * ∫ x, f i x := by
  rw [integral_finset_sum _ fun i hi => ((h i hi).cmul _).int]; /-> ⊢ ∑ i ∈ s, ∫ (a : Space), c i * f i a = ∑ i ∈ s, c i * ∫ (x : Space), f i x -/ simp only [integral_const_mul]

/-- bounded measurable kernels -/
def Ker (K : Space → Space → 𝕜) : Prop := Measurable (fun z : Space × Space => K z.1 z.2) ∧ ∃ C, ∀ x y, ‖K x y‖ ≤ C
def kf (K : Space → Space → 𝕜) (f g : Space → 𝕜) : 𝕜 := ∫ z : Space × Space, K z.1 z.2 * (f z.1 * g z.2)
lemma Ker.int {K : Space → Space → 𝕜} (hK : Ker K) (h : Dom f) (h' : Dom g) :
    Integrable fun z : Space × Space => K z.1 z.2 * (f z.1 * g z.2) := by
  obtain ⟨m, C, hC⟩ := hK
  --> m : Measurable fun z => K z.1 z.2;  C : ℝ;  hC : ∀ (x y : Space), ‖K x y‖ ≤ C
  exact (h.int.mul_prod h'.int).bdd_mul m.aestronglyMeasurable (ae_of_all _ fun z => hC _ _)

/-- bilinear forms on a class of functions -/
structure Bil (P : (Space → 𝕜) → Prop) (B : (Space → 𝕜) → (Space → 𝕜) → 𝕜) : Prop where
  cl : ∀ {ι : Type} (s : Finset ι) (f : ι → Space → 𝕜) (c : ι → 𝕜), (∀ i ∈ s, P (f i)) → P fun x => ∑ i ∈ s, c i * f i x
  l : ∀ {ι : Type} (s : Finset ι) (f : ι → Space → 𝕜) (c : ι → 𝕜) g, (∀ i ∈ s, P (f i)) → P g →
    B (fun x => ∑ i ∈ s, c i * f i x) g = ∑ i ∈ s, c i * B (f i) g
  r : ∀ {ι : Type} (s : Finset ι) (f : ι → Space → 𝕜) (c : ι → 𝕜) g, (∀ i ∈ s, P (f i)) → P g →
    B g (fun x => ∑ i ∈ s, c i * f i x) = ∑ i ∈ s, c i * B g (f i)
lemma Bil.lr {P B} (h : Bil (𝕜 := 𝕜) P B) {ι κ : Type} (s : Finset ι) (t : Finset κ) (f : ι → Space → 𝕜) (g : κ → Space → 𝕜)
    (c : ι → 𝕜) (d : κ → 𝕜) (hf : ∀ i ∈ s, P (f i)) (hg : ∀ i ∈ t, P (g i)) :
    B (fun x => ∑ i ∈ s, c i * f i x) (fun x => ∑ j ∈ t, d j * g j x) = ∑ i ∈ s, c i * ∑ j ∈ t, d j * B (f i) (g j) := by
  rw [h.l s f c _ hf (h.cl t g d hg)]
  --> ⊢ (∑ i ∈ s, c i * B (f i) fun x => ∑ i ∈ t, d i * g i x) = ∑ i ∈ s, c i * ∑ j ∈ t, d j * B (f i) (g j)
  exact sum_congr rfl fun i hi => by rw [h.r t g d _ hg (hf i hi)]
def pf (U f g : Space → 𝕜) : 𝕜 := ∫ x, U x * (f x * g x)
def ov (f g : Space → 𝕜) : 𝕜 := ∫ x, f x * g x
def gf (f g : Space → 𝕜) : 𝕜 := ∑ k, ov (Dv k f) (Dv k g)
lemma ov_comm (f g : Space → 𝕜) : ov f g = ov g f := by simp [ov, mul_comm]
lemma gf_comm (f g : Space → 𝕜) : gf f g = gf g f := by simp [gf, ov, mul_comm]
lemma pf_comm (U f g : Space → 𝕜) : pf U f g = pf U g f := by simp [pf, mul_comm]
lemma bil_pf {U : Space → 𝕜} (hU : Bdd U) : Bil Dom (pf U) := by
  have l : ∀ {ι : Type} (s : Finset ι) (f : ι → Space → 𝕜) (c : ι → 𝕜) g, (∀ i ∈ s, Dom (f i)) → Dom g →
    pf U (fun x => ∑ i ∈ s, c i * f i x) g = ∑ i ∈ s, c i * pf U (f i) g := by
    intro ι s f c g hf hg; unfold pf
    --> ι : Type;  s : Finset ι;  f : ι → Space → 𝕜;  c : ι → 𝕜;  g : Space → 𝕜;  hf : ∀ i ∈ s, Dom (f i)
    --> hg : Dom g
    --> ⊢ ∫ (x : Space), U x * ((fun x => ∑ i ∈ s, c i * f i x) x * g x) = ∑ i ∈ s, c i * ∫ (x : Space), U x * (f i x * g x)
    rw [← int_sum s fun i hi => .bmul hU ((hf i hi).mul hg)]
    --> ⊢ … = ∫ (x : Space), ∑ i ∈ s, c i * (U x * (f i x * g x))
    congr 1; ext x; simp only [sum_mul, mul_sum]; /-> x : Space  ⊢ ∑ i ∈ s, U x * (c i * f i x * g x) = ∑ i ∈ s, c i * (U x * (f i x * g x)) -/ exact sum_congr rfl fun _ _ => by ring
  exact ⟨fun s f c h => .sum s fun i hi => (h i hi).cmul _, l, fun s f c g hf hg => by simpa only [pf_comm U g] using l s f c g hf hg⟩
lemma pf_one : pf (fun _ => (1:𝕜)) = ov := by ext; /-> x✝¹ x✝ : Space → 𝕜  ⊢ pf (fun x => 1) x✝¹ x✝ = ov x✝¹ x✝ -/ simp [pf, ov]
lemma bil_ov : Bil (𝕜 := 𝕜) Dom ov := pf_one (𝕜 := 𝕜) ▸ bil_pf (.const 1)
lemma bil_gf : Bil (𝕜 := 𝕜) Sm gf := by
  have l : ∀ {ι : Type} (s : Finset ι) (f : ι → Space → 𝕜) (c : ι → 𝕜) g, (∀ i ∈ s, Sm (f i)) → Sm g →
    gf (fun x => ∑ i ∈ s, c i * f i x) g = ∑ i ∈ s, c i * gf (f i) g := by
    intro ι s f c g hf hg; simp only [gf, Dv_sum s hf, mul_sum]
    --> ι : Type;  s : Finset ι;  f : ι → Space → 𝕜;  c : ι → 𝕜;  g : Space → 𝕜;  hf : ∀ i ∈ s, Sm (f i)
    --> hg : Sm g
    --> ⊢ ∑ x, ov (fun x_1 => ∑ i ∈ s, c i * Dv x (f i) x_1) (Dv x g) = ∑ i ∈ s, ∑ i_1, c i * ov (Dv i_1 (f i)) (Dv i_1 g)
    rw [sum_comm]
    --> ⊢ ∑ x, ov (fun x_1 => ∑ i ∈ s, c i * Dv x (f i) x_1) (Dv x g) = ∑ y, ∑ x ∈ s, c x * ov (Dv y (f x)) (Dv y g)
    exact sum_congr rfl fun k _ => bil_ov.l s _ c _ (fun i hi => (hf i hi).dd k) (hg.dd k)
  exact ⟨fun s f c h => .sum s fun i hi => (h i hi).cmul _, l, fun s f c g hf hg => by simpa only [gf_comm g] using l s f c g hf hg⟩
lemma bil_kf {K : Space → Space → 𝕜} (hK : Ker K) : Bil Dom (kf K) := by
  refine ⟨fun s f c h => .sum s fun i hi => (h i hi).cmul _, ?_, ?_⟩ <;> intro ι s f c g hf hg <;>
    simp only [kf, ← integral_const_mul]
  --> ι : Type;  s : Finset ι;  f : ι → Space → 𝕜;  c : ι → 𝕜;  g : Space → 𝕜;  hf : ∀ i ∈ s, Dom (f i)
  --> hg : Dom g
  --> ⊢ ∫ (z : Space × Space), K z.1 z.2 * ((∑ i ∈ s, c i * f i z.1) * g z.2) = ∑ i ∈ s, ∫ (a : Space × Space), c i * (K a.1 a.2 * (f i a.1 * g a.2))
  · rw [← integral_finset_sum _ fun i hi => (hK.int (hf i hi) hg).const_mul _]
    --> ⊢ … = ∫ (a : Space × Space), ∑ i ∈ s, …
    congr 1; ext x; simp only [sum_mul, mul_sum]; /-> x : Space × Space  ⊢ ∑ i ∈ s, K x.1 x.2 * (c i * f i x.1 * g x.2) = ∑ i ∈ s, c i * (K x.1 x.2 * (f i x.1 * g x.2)) -/ exact sum_congr rfl fun _ _ => by ring
  --> ι : Type;  s : Finset ι;  f : ι → Space → 𝕜;  c : ι → 𝕜;  g : Space → 𝕜;  hf : ∀ i ∈ s, Dom (f i)
  --> hg : Dom g
  --> ⊢ ∫ (z : Space × Space), K z.1 z.2 * (g z.1 * ∑ i ∈ s, c i * f i z.2) = ∑ i ∈ s, ∫ (a : Space × Space), c i * (K a.1 a.2 * (g a.1 * f i a.2))
  · rw [← integral_finset_sum _ fun i hi => (hK.int hg (hf i hi)).const_mul _]
    --> ⊢ … = ∫ (a : Space × Space), ∑ i ∈ s, …
    congr 1; ext x; simp only [sum_mul, mul_sum]; /-> x : Space × Space  ⊢ ∑ i ∈ s, K x.1 x.2 * (g x.1 * (c i * f i x.2)) = ∑ i ∈ s, c i * (K x.1 x.2 * (g x.1 * f i x.2)) -/ exact sum_congr rfl fun _ _ => by ring
lemma kf_sum {ι : Type} (s : Finset ι) {K : ι → Space → Space → 𝕜} (hK : ∀ i ∈ s, Ker (K i)) (c : ι → 𝕜) (h : Dom f) (h' : Dom g) :
    kf (fun x y => ∑ i ∈ s, c i * K i x y) f g = ∑ i ∈ s, c i * kf (K i) f g := by
  simp only [kf, ← integral_const_mul]
  --> ⊢ ∫ (z : Space × Space), (∑ i ∈ s, c i * K i z.1 z.2) * (f z.1 * g z.2) = ∑ i ∈ s, ∫ (a : Space × Space), c i * (K i a.1 a.2 * (f a.1 * g a.2))
  rw [← integral_finset_sum _ fun i hi => ((hK i hi).int h h').const_mul _]
  --> ⊢ … = ∫ (a : Space × Space), ∑ i ∈ s, …
  congr 1; ext x; simp only [sum_mul, mul_sum]; /-> x : Space × Space  ⊢ ∑ i ∈ s, c i * K i x.1 x.2 * (f x.1 * g x.2) = ∑ i ∈ s, c i * (K i x.1 x.2 * (f x.1 * g x.2)) -/ exact sum_congr rfl fun _ _ => by ring
lemma pf_sum {ι : Type} (s : Finset ι) {U : ι → Space → 𝕜} (hU : ∀ i ∈ s, Bdd (U i)) (c : ι → 𝕜) (h : Dom f) (h' : Dom g) :
    pf (fun x => ∑ i ∈ s, c i * U i x) f g = ∑ i ∈ s, c i * pf (U i) f g := by
  unfold pf
  --> ⊢ ∫ (x : Space), (fun x => ∑ i ∈ s, c i * U i x) x * (f x * g x) = ∑ i ∈ s, c i * ∫ (x : Space), U i x * (f x * g x)
  rw [← int_sum s fun i hi => .bmul (hU i hi) (h.mul h')]
  --> ⊢ … = ∫ (x : Space), ∑ i ∈ s, c i * (U i x * (f x * g x))
  congr 1; ext x; simp only [sum_mul, mul_sum]; /-> x : Space  ⊢ ∑ i ∈ s, c i * U i x * (f x * g x) = ∑ i ∈ s, c i * (U i x * (f x * g x)) -/ exact sum_congr rfl fun _ _ => by ring
lemma Ker.ofReal {K : Space → Space → ℝ} (h : Ker K) : Ker fun x y => (K x y : ℂ) := by
  obtain ⟨m, C, h⟩ := h; /-> m : Measurable fun z => K z.1 z.2;  C : ℝ;  h : ∀ (x y : Space), ‖K x y‖ ≤ C -/ exact ⟨Complex.measurable_ofReal.comp m, C, by simpa using h⟩

/-- a sum of Gaussians -/
def gs (n : ℕ) (c a : ℕ → ℝ) (r : ℝ) : ℝ := ∑ j ∈ range n, c j * Real.exp (-a j * r^2)
lemma exp_le1 {a : ℝ} (h : 0 ≤ a) (r : ℝ) : ‖Real.exp (-a * r^2)‖ ≤ 1 := by
  simp; positivity
lemma gs_le {n c a} (h : ∀ j < n, 0 ≤ a j) (r) : ‖gs n c a r‖ ≤ ∑ j ∈ range n, ‖c j‖ * 1 :=
  norm_sum_le_of_le _ fun j hj => norm_mul_le_of_le le_rfl (exp_le1 (h j (mem_range.1 hj)) r)
@[fun_prop] lemma gs_cont (n c a) : Continuous (gs n c a) := by unfold gs; fun_prop
lemma ker_exp {a : ℝ} (h : 0 ≤ a) : Ker fun x y => Real.exp (-a * ‖x - y‖^2) :=
  ⟨by fun_prop, 1, fun _ _ => exp_le1 h _⟩
lemma ker_gs {n c a} (h : ∀ j < n, 0 ≤ a j) : Ker fun x y => gs n c a ‖x - y‖ :=
  ⟨Continuous.measurable (by fun_prop), _, fun _ _ => gs_le h _⟩
lemma bdd_gs {n c a} (h : ∀ j < n, 0 ≤ a j) (C : Space) : Bdd fun x => gs n c a ‖x - C‖ :=
  ⟨Continuous.measurable (by fun_prop), _, fun _ => gs_le h _⟩
end
end

/-! ## Gauss -/
section
noncomputable section
open MeasureTheory Finset ComplexConjugate
open scoped ContDiff

def Wc (x : Space) : ℂ := x 0 + x 1 * Complex.I
def zt (x : Space) : ℝ := x 2 + 2.309
def gT (u v : ℕ) (p : ℝ) (w : ℂ) : ℂ := w^u * conj w^v * (Real.exp (-p * ‖w‖^2) : ℝ)
def gZ (k : ℕ) (p b z : ℝ) : ℝ := z^k * Real.exp (-p * z^2 + 2*b*z)
def GG (u v k : ℕ) (p q b : ℝ) (x : Space) : ℂ := gT u v p (Wc x) * gZ k q b (zt x)
lemma Wc_norm (x : Space) : ‖Wc x‖^2 = x 0^2 + x 1^2 := by
  rw [← Complex.normSq_eq_norm_sq, Wc, Complex.normSq_add_mul_I]
lemma sp_norm (x : Space) : ‖x‖^2 = x 0^2 + x 1^2 + x 2^2 := by
  simp [EuclideanSpace.norm_sq_eq, Fin.sum_univ_three]
lemma int_split (f : ℂ → ℂ) (g : ℝ → ℝ) : ∫ x, f (Wc x) * g (zt x) = (∫ w, f w) * (∫ z, g z : ℝ) := by
  rw [← (PiLp.volume_preserving_toLp (Fin 3)).integral_comp (MeasurableEquiv.toLp 2 _).measurableEmbedding]
  --> ⊢ ∫ (x : Fin 3 → ℝ), f (Wc (WithLp.toLp 2 x)) * ↑(g (zt (WithLp.toLp 2 x))) ∂volume = …
  rw [← integral_add_right_eq_self g 2.309, ← Complex.volume_preserving_equiv_pi.symm.integral_comp' f, mul_comm,
    ← integral_complex_ofReal, ← integral_prod_mul]
  --> ⊢ … = ∫ (z : ℝ × (Fin 2 → ℝ)), ↑(g (z.1 + 2.309)) * f (Complex.measurableEquivPi.symm z.2) ∂volume.prod volume
  refine Eq.trans ?_ ((volume_preserving_piFinSuccAbove (fun _ : Fin 3 => ℝ) 2).integral_comp' _)
  --> ⊢ … = ∫ (x : Fin (2 + 1) → ℝ), ↑(g (((MeasurableEquiv.piFinSuccAbove (fun x => ℝ) 2) x).1 + 2.309)) * f (Complex.measurableEquivPi.symm ((MeasurableEquiv.piFinSuccAbove (fun x => ℝ) 2) x).2) ∂volume
  congr 1; ext x; /-> x : Fin 3 → ℝ  ⊢ f (Wc (WithLp.toLp 2 x)) * ↑(g (zt (WithLp.toLp 2 x))) = ↑(g (((MeasurableEquiv.piFinSuccAbove (fun x => ℝ) 2) x).1 + 2.309)) * f (Complex.measurableEquivPi.symm ((MeasurableEquiv.piFinSuccAbove (fun x => ℝ) 2) x).2) -/ exact mul_comm _ _

def Ti (u : ℕ) (p : ℝ) : ℝ := Real.pi * u.factorial / p^(u+1)
lemma int_gT (u v : ℕ) {p : ℝ} (hp : 0 < p) : ∫ w, gT u v p w = ((if u = v then Ti u p else 0 : ℝ) : ℂ) := by
  split_ifs with h
  --> h : u = v  ⊢ ∫ (w : ℂ), gT u v p w = ↑(Ti u p)
  · subst h
    --> ⊢ ∫ (w : ℂ), gT u u p w = ↑(Ti u p)
    have := Complex.integral_rpow_mul_exp_neg_mul_rpow (p := 2) (q := (2*u : ℕ)) (by norm_num) (lt_of_lt_of_le (by norm_num) (Nat.cast_nonneg _)) hp
    --> this : ∫ (x : ℂ), ‖x‖ ^ ↑(2 * u) * Real.exp (-p * ‖x‖ ^ 2) = 2 * Real.pi / 2 * p ^ (-(↑(2 * u) + 2) / 2) * Real.Gamma ((↑(2 * u) + 2) / 2)
    have e : ∀ w, gT u u p w = ((‖w‖^((2*u : ℕ):ℝ) * Real.exp (-p * ‖w‖^(2:ℝ)) : ℝ) : ℂ) := fun w => by
      --> w : ℂ  ⊢ gT u u p w = ↑(‖w‖ ^ ↑(2 * u) * Real.exp (-p * ‖w‖ ^ 2))
      rw [gT, ← mul_pow, Complex.mul_conj', Real.rpow_natCast]; /-> ⊢ (↑‖w‖ ^ 2) ^ u * ↑(Real.exp (-p * ‖w‖ ^ 2)) = ↑(‖w‖ ^ (2 * u) * Real.exp (-p * ‖w‖ ^ 2)) -/ simp [pow_mul]
    simp only [e]; rw [integral_complex_ofReal, this]; congr 1
    --> ⊢ 2 * Real.pi / 2 * p ^ (-(↑(2 * u) + 2) / 2) * Real.Gamma ((↑(2 * u) + 2) / 2) = Ti u p
    rw [show (((2*u:ℕ):ℝ) + 2) / 2 = u + 1 by push_cast; ring, show -(((2*u:ℕ):ℝ) + 2) / 2 = -((u + 1:ℕ):ℝ) by push_cast; /-> ⊢ -(2 * ↑u + 2) / 2 = -(↑u + 1) -/ ring,
      Real.Gamma_nat_eq_factorial, Real.rpow_neg hp.le, Real.rpow_natCast, Ti]; /-> ⊢ 2 * Real.pi / 2 * (p ^ (u + 1))⁻¹ * ↑u.factorial = Real.pi * ↑u.factorial / p ^ (u + 1) -/ ring
  --> h : ¬u = v  ⊢ ∫ (w : ℂ), gT u v p w = ↑0
  · have hd : (u:ℂ) - v ≠ 0 := sub_ne_zero.2 (by exact_mod_cast h)
    let c : Circle := Circle.exp (Real.pi / (u - v))
    have hc : (c:ℂ)^u * conj (c:ℂ)^v = -1 := by
      simp only [c, Circle.coe_exp, ← Complex.exp_conj, ← Complex.exp_nat_mul, ← Complex.exp_add, ← Complex.exp_pi_mul_I]
      --> ⊢ Complex.exp (↑u * (↑(Real.pi / (↑u - ↑v)) * Complex.I) + ↑v * (starRingEnd ℂ) (↑(Real.pi / (↑u - ↑v)) * Complex.I)) = Complex.exp (↑Real.pi * Complex.I)
      congr 1; simp; field_simp; /-> ⊢ ↑u + -↑v = ↑u - ↑v -/ ring
    have := (rotation c).measurePreserving.integral_comp (rotation c).toHomeomorph.measurableEmbedding (gT u v p)
    --> this : ∫ (x : ℂ), gT u v p ((rotation c) x) ∂volume = ∫ (y : ℂ), gT u v p y ∂volume
    have e : ∀ w, gT u v p (rotation c w) = - gT u v p w := fun w => by
      --> w : ℂ  ⊢ gT u v p ((rotation c) w) = -gT u v p w
      rw [gT, gT, LinearIsometryEquiv.norm_map, rotation_apply, map_mul]
      --> ⊢ (↑c * w) ^ u * ((starRingEnd ℂ) ↑c * (starRingEnd ℂ) w) ^ v * ↑(Real.exp (-p * ‖w‖ ^ 2)) = -(w ^ u * (starRingEnd ℂ) w ^ v * ↑(Real.exp (-p * ‖w‖ ^ 2)))
      linear_combination (w^u * conj w^v * (Real.exp (-p * ‖w‖^2) : ℝ)) * hc
    simp only [e, integral_neg] at this
    --> this : -∫ (a : ℂ), gT u v p a ∂volume = ∫ (a : ℂ), gT u v p a ∂volume
    push_cast; /-> ⊢ ∫ (w : ℂ), gT u v p w = 0 -/ linear_combination -this/2

lemma pg_le (n : ℕ) {p : ℝ} (hp : 0 < p) (b : ℝ) : ∃ C, ∀ z : ℝ, |z|^n * Real.exp (-p*z^2 + 2*b*z) ≤ C * Real.exp (-(p/2)*z^2) := by
  refine ⟨Real.exp ((n + 2*|b|)^2/(2*p)), fun z => ?_⟩
  --> z : ℝ  ⊢ … ≤ Real.exp ((↑n + 2 * |b|) ^ 2 / (2 * p)) * Real.exp (-(p / 2) * z ^ 2)
  calc _ ≤ Real.exp |z| ^ n * Real.exp (-p*z^2 + 2*b*z) := by gcongr; /-> ⊢ |z| ≤ Real.exp |z| -/ linarith [Real.add_one_le_exp |z|]
    _ ≤ _ := by
      rw [← Real.exp_nat_mul, ← Real.exp_add, ← Real.exp_add]; apply Real.exp_le_exp.2
      --> ⊢ ↑n * |z| + (-p * z ^ 2 + 2 * b * z) ≤ (↑n + 2 * |b|) ^ 2 / (2 * p) + -(p / 2) * z ^ 2
      have : (n + 2*|b|)*|z| - p/2*|z|^2 ≤ (n + 2*|b|)^2/(2*p) := by
        rw [le_div_iff₀ (by positivity)]; /-> ⊢ ((↑n + 2 * |b|) * |z| - p / 2 * |z| ^ 2) * (2 * p) ≤ (↑n + 2 * |b|) ^ 2 -/ nlinarith [sq_nonneg (n + 2*|b| - p*|z|)]
      have h2 := le_abs_self (b*z); rw [abs_mul] at h2; rw [sq_abs] at this; /-> this : (↑n + 2 * |b|) * |z| - p / 2 * z ^ 2 ≤ (↑n + 2 * |b|) ^ 2 / (2 * p);  h2 : b * z ≤ |b| * |z| -/ linarith
lemma gZ_le (n : ℕ) {p : ℝ} (hp : 0 < p) (b : ℝ) : ∃ C, ∀ z : ℝ, ‖gZ n p b z‖ ≤ C * Real.exp (-(p/2)*z^2) := by
  simpa [gZ] using pg_le n hp b
lemma gT_le (u v : ℕ) {p : ℝ} (hp : 0 < p) : ∃ C, ∀ w, ‖gT u v p w‖ ≤ C * Real.exp (-(p/2)*‖w‖^2) := by
  obtain ⟨C, h⟩ := pg_le (u+v) hp 0
  --> C : ℝ
  --> h : ∀ (z : ℝ), |z| ^ (u + v) * Real.exp (-p * z ^ 2 + 2 * 0 * z) ≤ C * Real.exp (-(p / 2) * z ^ 2)
  refine ⟨C, fun w => ?_⟩
  --> w : ℂ
  rw [gT, norm_mul, Complex.norm_real]; /-> ⊢ ‖w ^ u * (starRingEnd ℂ) w ^ v‖ * ‖Real.exp (-p * ‖w‖ ^ 2)‖ ≤ C * Real.exp (-(p / 2) * ‖w‖ ^ 2) -/ simpa [pow_add] using h ‖w‖
@[fun_prop] lemma gZ_cont (k p b) : Continuous (gZ k p b) := by unfold gZ; /-> ⊢ Continuous fun z => z ^ k * Real.exp (-p * z ^ 2 + 2 * b * z) -/ fun_prop
@[fun_prop] lemma gT_cont (u v p) : Continuous (gT u v p) := by unfold gT; fun_prop
lemma gZ_int (n : ℕ) {p : ℝ} (hp : 0 < p) (b : ℝ) : Integrable (gZ n p b) := by
  obtain ⟨C, h⟩ := gZ_le n hp b
  --> C : ℝ;  h : ∀ (z : ℝ), ‖gZ n p b z‖ ≤ C * Real.exp (-(p / 2) * z ^ 2)
  exact ((integrable_exp_neg_mul_sq (half_pos hp)).const_mul C).mono' (gZ_cont ..).aestronglyMeasurable (ae_of_all _ h)
lemma gT_int (u v : ℕ) {p : ℝ} (hp : 0 < p) : Integrable (gT u v p) := by
  obtain ⟨C, h⟩ := gT_le u v hp
  have : Integrable (gT 0 0 (p/2)) := Integrable.of_integral_ne_zero (by rw [int_gT _ _ (half_pos hp)]; simp [Ti, hp.ne'])
  refine (this.norm.const_mul C).mono' (gT_cont ..).aestronglyMeasurable (ae_of_all _ fun w => (h w).trans_eq ?_)
  rw [gT, norm_mul, Complex.norm_real]; simp
lemma dom_exp {p : ℝ} (hp : 0 < p) : Dom fun x : Space => Real.exp (-p*‖x‖^2) := by
  refine ⟨by fun_prop, Real.exp (4/p), fun x => ?_⟩
  --> x : Space  ⊢ ‖(fun x => Real.exp (-p * ‖x‖ ^ 2)) x‖ ≤ Real.exp (4 / p) * wt x
  rw [wt, le_mul_inv_iff₀ (by positivity), Real.norm_of_nonneg (by positivity)]
  --> ⊢ (fun x => Real.exp (-p * ‖x‖ ^ 2)) x * (1 + ‖x‖) ^ 4 ≤ Real.exp (4 / p)
  calc _ ≤ Real.exp (-p*‖x‖^2) * Real.exp ‖x‖ ^ 4 := by gcongr; /-> ⊢ 1 + ‖x‖ ≤ Real.exp ‖x‖ -/ linarith [Real.add_one_le_exp ‖x‖]
    _ ≤ _ := by
      rw [← Real.exp_nat_mul, ← Real.exp_add]; apply Real.exp_le_exp.2
      --> ⊢ -p * ‖x‖ ^ 2 + ↑4 * ‖x‖ ≤ 4 / p
      rw [le_div_iff₀ hp]; push_cast; /-> ⊢ (-p * ‖x‖ ^ 2 + 4 * ‖x‖) * p ≤ 4 -/ nlinarith [sq_nonneg (2 - p*‖x‖)]
lemma GG_dom (u v k) {p q : ℝ} (hp : 0 < p) (hq : 0 < q) (b) : Dom (GG u v k p q b) := by
  obtain ⟨C, h⟩ := gT_le u v hp
  --> C : ℝ;  h : ∀ (w : ℂ), ‖gT u v p w‖ ≤ C * Real.exp (-(p / 2) * ‖w‖ ^ 2)
  obtain ⟨D, h'⟩ := gZ_le k hq b
  --> D : ℝ;  h' : ∀ (z : ℝ), ‖gZ k q b z‖ ≤ D * Real.exp (-(q / 2) * z ^ 2)
  refine ((dom_exp (p := min p q/4) (by positivity)).cmul (C*D*Real.exp (3*q))).mono (Continuous.measurable (by unfold GG Wc zt; fun_prop)) fun x => ?_
  --> x : Space  ⊢ ‖GG u v k p q b x‖ ≤ ‖C * D * Real.exp (3 * q) * Real.exp (-(min p q / 4) * ‖x‖ ^ 2)‖
  rw [GG, norm_mul, Complex.norm_real]
  --> ⊢ ‖gT u v p (Wc x)‖ * ‖gZ k q b (zt x)‖ ≤ ‖C * D * Real.exp (3 * q) * Real.exp (-(min p q / 4) * ‖x‖ ^ 2)‖
  have hC : 0 ≤ C := by simpa using (norm_nonneg _).trans (h 0)
  have hD : 0 ≤ D := by simpa using (norm_nonneg _).trans (h' 0)
  refine (mul_le_mul (h _) (h' _) (by positivity) (by positivity)).trans (le_trans ?_ (le_abs_self _))
  --> ⊢ C * Real.exp (-(p / 2) * ‖Wc x‖ ^ 2) * (D * Real.exp (-(q / 2) * zt x ^ 2)) ≤ …
  rw [mul_mul_mul_comm, mul_assoc (C*D), ← Real.exp_add, ← Real.exp_add]
  --> ⊢ C * D * Real.exp (-(p / 2) * ‖Wc x‖ ^ 2 + -(q / 2) * zt x ^ 2) ≤ C * D * Real.exp (3 * q + -(min p q / 4) * ‖x‖ ^ 2)
  refine mul_le_mul_of_nonneg_left (Real.exp_le_exp.2 ?_) (by positivity)
  --> ⊢ -(p / 2) * ‖Wc x‖ ^ 2 + -(q / 2) * zt x ^ 2 ≤ 3 * q + -(min p q / 4) * ‖x‖ ^ 2
  rw [Wc_norm, sp_norm, zt]
  --> ⊢ -(p / 2) * (x.ofLp 0 ^ 2 + x.ofLp 1 ^ 2) + -(q / 2) * (x.ofLp 2 + 2.309) ^ 2 ≤ 3 * q + -(min p q / 4) * (x.ofLp 0 ^ 2 + x.ofLp 1 ^ 2 + x.ofLp 2 ^ 2)
  have h1 := min_le_left p q; have h2 := min_le_right p q
  --> h1 : min p q ≤ p;  h2 : min p q ≤ q
  nlinarith [mul_nonneg hq.le (sq_nonneg (x 2 + 2*2.309)), sq_nonneg (x 0), sq_nonneg (x 1), sq_nonneg (x 2)]

def Zi (k : ℕ) (p b : ℝ) : ℝ := ∫ z, gZ k p b z
lemma gZ_der (k p b z) : HasDerivAt (gZ k p b) (k * gZ (k-1) p b z - 2*p*gZ (k+1) p b z + 2*b*gZ k p b z) z := by
  have := (hasDerivAt_pow k z).mul ((((hasDerivAt_pow 2 z).const_mul (-p)).add ((hasDerivAt_id z).const_mul (2*b))).exp)
  --> this : HasDerivAt ((fun x => x ^ k) * fun x => Real.exp (((fun y => -p * y ^ 2) + fun y => 2 * b * id y) x)) (↑k * z ^ (k - 1) * Real.exp (((fun y => -p * y ^ 2) + fun y => 2 * b * id y) z) + z ^ k * (Real.exp (((fun y => -p * y ^ 2) + fun y => 2 * b * id y) z) * (-p * (↑2 * z ^ (2 - 1)) + 2 * b * 1))) z
  refine this.congr_deriv ?_
  --> ⊢ ↑k * z ^ (k - 1) * Real.exp (((fun y => -p * y ^ 2) + fun y => 2 * b * id y) z) + z ^ k * (Real.exp (((fun y => -p * y ^ 2) + fun y => 2 * b * id y) z) * (-p * (↑2 * z ^ (2 - 1)) + 2 * b * 1)) = … + 2 * b * gZ k p b z
  simp [gZ]; /-> ⊢ ↑k * z ^ (k - 1) * Real.exp (-(p * z ^ 2) + 2 * b * z) + z ^ k * (Real.exp (-(p * z ^ 2) + 2 * b * z) * (-(p * (2 * z)) + 2 * b)) = ↑k * (z ^ (k - 1) * Real.exp (-(p * z ^ 2) + 2 * b * z)) - 2 * p * (z ^ (k + 1) * Real.exp (-(p * z ^ 2) + 2 * b * z)) + 2 * b * (z ^ k * Real.exp (-(p * z ^ 2) + 2 * b * z)) -/ ring
lemma Zi_zero {p : ℝ} (hp : 0 < p) (b) : Zi 0 p b = Real.sqrt (Real.pi/p) * Real.exp (b*b/p) := by
  rw [Zi, ← integral_gaussian, ← integral_mul_const, ← integral_add_right_eq_self _ (b/p)]
  --> ⊢ ∫ (x : ℝ), gZ 0 p b (x + b / p) ∂volume = ∫ (a : ℝ), Real.exp (-p * a ^ 2) * Real.exp (b * b / p)
  congr 1; ext z; simp only [gZ, pow_zero, one_mul, ← Real.exp_add]; congr 1; field_simp; /-> z : ℝ  ⊢ (p * z + b) * (-(p * z + b) + b * 2) = -(p ^ 2 * z ^ 2) + b ^ 2 -/ ring
lemma Zi_succ (k) {p : ℝ} (hp : 0 < p) (b) : Zi (k+1) p b = (b * Zi k p b + k/2 * Zi (k-1) p b)/p := by
  have I := fun k c => (gZ_int k hp b).const_mul c
  --> I : ∀ (k : ℕ) (c : ℝ), Integrable (fun x => c * gZ k p b x) volume
  have := integral_eq_zero_of_hasDerivAt_of_integrable (gZ_der k p b) (((I _ _).sub (I _ _)).add (I _ _)) (gZ_int k hp b)
  --> this : ∫ (x : ℝ), ↑k * gZ (k - 1) p b x - 2 * p * gZ (k + 1) p b x + 2 * b * gZ k p b x = 0
  rw [integral_add (by exact (I _ _).sub (I _ _)) (I _ _), integral_sub (I _ _) (I _ _)] at this
  --> this : ((∫ (a : ℝ), ↑k * gZ (k - 1) p b a) - ∫ (a : ℝ), 2 * p * gZ (k + 1) p b a) + ∫ (a : ℝ), 2 * b * gZ k p b a = 0
  simp only [integral_const_mul] at this
  --> this : ((↑k * ∫ (a : ℝ), gZ (k - 1) p b a) - 2 * p * ∫ (a : ℝ), gZ (k + 1) p b a) + 2 * b * ∫ (a : ℝ), gZ k p b a = 0
  rw [eq_div_iff hp.ne']; unfold Zi; /-> ⊢ (∫ (z : ℝ), gZ (k + 1) p b z) * p = (b * ∫ (z : ℝ), gZ k p b z) + ↑k / 2 * ∫ (z : ℝ), gZ (k - 1) p b z -/ linarith
lemma int_GG (u v k) {p : ℝ} (hp : 0 < p) (q b) : ∫ x, GG u v k p q b x = ((if u = v then Ti u p * Zi k q b else 0 : ℝ) : ℂ) := by
  unfold GG; rw [int_split, int_gT _ _ hp]; /-> ⊢ ↑(if u = v then Ti u p else 0) * ↑(∫ (z : ℝ), gZ k q b z) = ↑(if u = v then Ti u p * Zi k q b else 0) -/ split_ifs <;> simp [Zi]
lemma gT_mul (u v p u' v' p' w) : gT u v p w * gT u' v' p' w = gT (u+u') (v+v') (p+p') w := by
  simp only [gT, neg_add, add_mul, Real.exp_add, Complex.ofReal_mul]; ring
lemma gZ_mul (k p b k' p' b' z) : gZ k p b z * gZ k' p' b' z = gZ (k+k') (p+p') (b+b') z := by
  simp only [gZ]; rw [mul_mul_mul_comm, ← Real.exp_add]; /-> ⊢ z ^ k * z ^ k' * Real.exp (-p * z ^ 2 + 2 * b * z + (-p' * z ^ 2 + 2 * b' * z)) = z ^ (k + k') * Real.exp (-(p + p') * z ^ 2 + 2 * (b + b') * z) -/ ring_nf
lemma GG_mul (u v k p q b u' v' k' p' q' b' x) : GG u v k p q b x * GG u' v' k' p' q' b' x = GG (u+u') (v+v') (k+k') (p+p') (q+q') (b+b') x := by
  simp only [GG, ← gT_mul, ← gZ_mul, Complex.ofReal_mul]; /-> ⊢ gT u v p (Wc x) * ↑(gZ k q b (zt x)) * (gT u' v' p' (Wc x) * ↑(gZ k' q' b' (zt x))) = gT u v p (Wc x) * gT u' v' p' (Wc x) * (↑(gZ k q b (zt x)) * ↑(gZ k' q' b' (zt x))) -/ ring
lemma GG_conj (u v k p q b x) : conj (GG u v k p q b x) = GG v u k p q b x := by
  simp only [GG, gT, map_mul, map_pow, Complex.conj_ofReal, Complex.conj_conj]; /-> ⊢ (starRingEnd ℂ) (Wc x) ^ u * Wc x ^ v * ↑(Real.exp (-p * ‖Wc x‖ ^ 2)) * ↑(gZ k q b (zt x)) = Wc x ^ v * (starRingEnd ℂ) (Wc x) ^ u * ↑(Real.exp (-p * ‖Wc x‖ ^ 2)) * ↑(gZ k q b (zt x)) -/ ring

def Z2 (k k' : ℕ) (p b p' b' g : ℝ) : ℝ := ∑ i ∈ range (k'+1), k'.choose i * (g/(p'+g))^(k'-i) * Zi i (p'+g) b' * Zi (k+(k'-i)) (p+p'*(g/(p'+g))) (b+b'*(g/(p'+g)))
lemma int_Z2 (k k') {p p' g : ℝ} (hp : 0 < p) (hp' : 0 < p') (hg : 0 ≤ g) (b b') :
    ∫ z, gZ k p b z * ∫ y, gZ k' p' b' y * Real.exp (-g*(z-y)^2) = Z2 k k' p b p' b' g := by
  unfold Z2; set c := g/(p'+g) with hc
  --> ⊢ … = ∑ i ∈ range (k' + 1), ↑(k'.choose i) * c ^ (k' - i) * Zi i (p' + g) b' * Zi (k + (k' - i)) (p + p' * c) (b + b' * c)
  have e : ∀ z, ∫ y, gZ k' p' b' y * Real.exp (-g*(z-y)^2) = ∑ i ∈ range (k'+1), (k'.choose i * c^(k'-i) * gZ (k'-i) (p'*c) (b'*c) z) * Zi i (p'+g) b' := fun z => by
    --> z : ℝ
    --> ⊢ … = ∑ i ∈ range (k' + 1), ↑(k'.choose i) * c ^ (k' - i) * gZ (k' - i) (p' * c) (b' * c) z * Zi i (p' + g) b'
    simp only [Zi, ← integral_const_mul]
    --> ⊢ … = ∑ i ∈ range (k' + 1), ∫ (a : ℝ), … * gZ i (p' + g) b' a
    rw [← integral_finset_sum _ fun i _ => (gZ_int i (by positivity) _).const_mul _, ← integral_add_right_eq_self _ (c*z)]
    --> ⊢ ∫ (x : ℝ), gZ k' p' b' (x + c * z) * Real.exp (-g * (z - (x + c * z)) ^ 2) ∂volume = ∫ (a : ℝ), ∑ i ∈ range (k' + 1), …
    congr 1; ext y
    --> y : ℝ
    --> ⊢ gZ k' p' b' (y + c * z) * Real.exp (-g * (z - (y + c * z)) ^ 2) = ∑ i ∈ range (k' + 1), … * gZ i (p' + g) b' y
    rw [gZ, mul_assoc, ← Real.exp_add, show -p'*(y+c*z)^2+2*b'*(y+c*z) + -g*(z-(y+c*z))^2 = (-(p'*c)*z^2+2*(b'*c)*z) + (-(p'+g)*y^2+2*b'*y) by rw [hc]; field_simp; ring, Real.exp_add, add_pow, sum_mul]
    --> ⊢ ∑ i ∈ range (k' + 1), y ^ i * (c * z) ^ (k' - i) * ↑(k'.choose i) * (Real.exp (-(p' * c) * z ^ 2 + 2 * (b' * c) * z) * Real.exp (-(p' + g) * y ^ 2 + 2 * b' * y)) = …
    exact sum_congr rfl fun i _ => by simp only [gZ]; /-> i : ℕ;  x✝ : i ∈ range (k' + 1)  ⊢ … = ↑(k'.choose i) * c ^ (k' - i) * (z ^ (k' - i) * Real.exp (-(p' * c) * z ^ 2 + 2 * (b' * c) * z)) * (y ^ i * Real.exp (-(p' + g) * y ^ 2 + 2 * b' * y)) -/ ring
  simp only [e, mul_sum]
  --> ⊢ ∫ (z : ℝ), ∑ i ∈ range (k' + 1), gZ k p b z * (↑(k'.choose i) * c ^ (k' - i) * gZ (k' - i) (p' * c) (b' * c) z * Zi i (p' + g) b') = …
  have e2 : ∀ i z, gZ k p b z * ((k'.choose i * c^(k'-i) * gZ (k'-i) (p'*c) (b'*c) z) * Zi i (p'+g) b') = k'.choose i * c^(k'-i) * Zi i (p'+g) b' * gZ (k+(k'-i)) (p+p'*c) (b+b'*c) z := fun i z => by rw [← gZ_mul]; /-> i : ℕ;  z : ℝ  ⊢ … = … * (gZ k p b z * gZ (k' - i) (p' * c) (b' * c) z) -/ ring
  simp only [e2]
  --> ⊢ ∫ (z : ℝ), ∑ x ∈ range (k' + 1), ↑(k'.choose x) * c ^ (k' - x) * Zi x (p' + g) b' * gZ (k + (k' - x)) (p + p' * c) (b + b' * c) z = …
  rw [integral_finset_sum _ fun i _ => (gZ_int _ (by positivity) _).const_mul _]; simp only [integral_const_mul]; /-> ⊢ ∑ x ∈ range (k' + 1), … * ∫ (a : ℝ), gZ (k + (k' - x)) (p + p' * c) (b + b' * c) a = … -/ rfl
lemma int_T2 (u v u' v') {p p' g : ℝ} (hp : 0 < p) (hp' : 0 < p') (hg : 0 ≤ g) :
    ∫ z, gT u v p z * ∫ y, gT u' v' p' y * (Real.exp (-g*‖z-y‖^2) : ℝ) = ((∑ i ∈ range (u'+1), ∑ j ∈ range (v'+1),
      u'.choose i * v'.choose j * (g/(p'+g))^((u'-i)+(v'-j)) * (if i = j then Ti i (p'+g) else 0) *
      (if u+(u'-i) = v+(v'-j) then Ti (u+(u'-i)) (p+p'*(g/(p'+g))) else 0) : ℝ) : ℂ) := by
  have hc0 : 0 ≤ g/(p'+g) := by positivity
  generalize hc : g/(p'+g) = c at *
  --> c : ℝ;  hc : g / (p' + g) = c;  hc0 : 0 ≤ c
  --> ⊢ … = ↑(∑ i ∈ range (u' + 1), ∑ j ∈ range (v' + 1), (↑(u'.choose i) * ↑(v'.choose j) * c ^ (u' - i + (v' - j)) * if i = j then Ti i (p' + g) else 0) * if u + (u' - i) = v + (v' - j) then Ti (u + (u' - i)) (p + p' * c) else 0)
  have e : ∀ z, ∫ y, gT u' v' p' y * (Real.exp (-g*‖z-y‖^2) : ℝ) = ∑ i ∈ range (u'+1) ×ˢ range (v'+1), (u'.choose i.1 * v'.choose i.2 * c^((u'-i.1)+(v'-i.2)) * gT (u'-i.1) (v'-i.2) (p'*c) z) * ∫ y, gT i.1 i.2 (p'+g) y := fun z => by
    --> z : ℂ
    --> ⊢ … = ∑ i ∈ range (u' + 1) ×ˢ range (v' + 1), ↑(u'.choose i.1) * ↑(v'.choose i.2) * ↑c ^ (u' - i.1 + (v' - i.2)) * gT (u' - i.1) (v' - i.2) (p' * c) z * ∫ (y : ℂ), gT i.1 i.2 (p' + g) y
    simp only [← integral_const_mul]
    --> ⊢ … = ∑ x ∈ range (u' + 1) ×ˢ range (v' + 1), ∫ (a : ℂ), ↑(u'.choose x.1) * ↑(v'.choose x.2) * ↑c ^ (u' - x.1 + (v' - x.2)) * gT (u' - x.1) (v' - x.2) (p' * c) z * gT x.1 x.2 (p' + g) a
    rw [← integral_finset_sum _ fun i _ => (gT_int _ _ (by positivity)).const_mul _, ← integral_add_right_eq_self _ (c*z)]
    --> ⊢ ∫ (x : ℂ), gT u' v' p' (x + ↑c * z) * ↑(Real.exp (-g * ‖z - (x + ↑c * z)‖ ^ 2)) ∂volume = ∫ (a : ℂ), ∑ i ∈ range (u' + 1) ×ˢ range (v' + 1), ↑(u'.choose i.1) * ↑(v'.choose i.2) * ↑c ^ (u' - i.1 + (v' - i.2)) * gT (u' - i.1) (v' - i.2) (p' * c) z * gT i.1 i.2 (p' + g) a
    congr 1; ext y
    --> y : ℂ
    --> ⊢ gT u' v' p' (y + ↑c * z) * ↑(Real.exp (-g * ‖z - (y + ↑c * z)‖ ^ 2)) = ∑ i ∈ range (u' + 1) ×ˢ range (v' + 1), … * gT i.1 i.2 (p' + g) y
    rw [gT, mul_assoc, ← Complex.ofReal_mul, ← Real.exp_add, show -p'*‖y+c*z‖^2 + -g*‖z-(y+c*z)‖^2 = (-(p'*c)*‖z‖^2) + (-(p'+g)*‖y‖^2) by
      simp [← Complex.normSq_eq_norm_sq, Complex.normSq_apply]; rw [← hc]; field_simp; ring, Real.exp_add, map_add, add_pow, add_pow, sum_mul_sum, ← sum_product', sum_mul]
    --> ⊢ ∑ i ∈ range (u' + 1) ×ˢ range (v' + 1), y ^ i.1 * (↑c * z) ^ (u' - i.1) * ↑(u'.choose i.1) * ((starRingEnd ℂ) y ^ i.2 * (starRingEnd ℂ) (↑c * z) ^ (v' - i.2) * ↑(v'.choose i.2)) * ↑(Real.exp (-(p' * c) * ‖z‖ ^ 2) * Real.exp (-(p' + g) * ‖y‖ ^ 2)) = …
    exact sum_congr rfl fun i _ => by simp only [gT, map_mul, Complex.conj_ofReal, Complex.ofReal_mul]; /-> i : ℕ × ℕ;  x✝ : i ∈ range (u' + 1) ×ˢ range (v' + 1)  ⊢ … * ((starRingEnd ℂ) y ^ i.2 * (↑c * (starRingEnd ℂ) z) ^ (v' - i.2) * ↑(v'.choose i.2)) * (↑(Real.exp (-(p' * c) * ‖z‖ ^ 2)) * ↑(Real.exp (-(p' + g) * ‖y‖ ^ 2))) = … * (z ^ (u' - i.1) * (starRingEnd ℂ) z ^ (v' - i.2) * ↑(Real.exp (-(p' * c) * ‖z‖ ^ 2))) * (y ^ i.1 * (starRingEnd ℂ) y ^ i.2 * ↑(Real.exp (-(p' + g) * ‖y‖ ^ 2))) -/ ring
  simp only [e, mul_sum]
  --> ⊢ ∫ (z : ℂ), ∑ i ∈ range (u' + 1) ×ˢ range (v' + 1), gT u v p z * (↑(u'.choose i.1) * ↑(v'.choose i.2) * ↑c ^ (u' - i.1 + (v' - i.2)) * gT (u' - i.1) (v' - i.2) (p' * c) z * ∫ (y : ℂ), gT i.1 i.2 (p' + g) y) = …
  have e2 : ∀ i j z A B, gT u v p z * ((A * gT i j (p'*c) z) * B) = A * B * gT (u+i) (v+j) (p+p'*c) z := fun i j z A B => by rw [← gT_mul]; /-> i j : ℕ;  z A B : ℂ  ⊢ gT u v p z * (A * gT i j (p' * c) z * B) = A * B * (gT u v p z * gT i j (p' * c) z) -/ ring
  simp only [e2]
  --> ⊢ ∫ (z : ℂ), ∑ x ∈ range (u' + 1) ×ˢ range (v' + 1), (↑(u'.choose x.1) * ↑(v'.choose x.2) * ↑c ^ (u' - x.1 + (v' - x.2)) * ∫ (y : ℂ), gT x.1 x.2 (p' + g) y) * gT (u + (u' - x.1)) (v + (v' - x.2)) (p + p' * c) z = …
  rw [integral_finset_sum _ fun i _ => (gT_int _ _ (by positivity)).const_mul _]
  --> ⊢ ∑ i ∈ range (u' + 1) ×ˢ range (v' + 1), ∫ (a : ℂ), (↑(u'.choose i.1) * ↑(v'.choose i.2) * ↑c ^ (u' - i.1 + (v' - i.2)) * ∫ (y : ℂ), gT i.1 i.2 (p' + g) y) * gT (u + (u' - i.1)) (v + (v' - i.2)) (p + p' * c) a = …
  simp only [integral_const_mul, int_gT _ _ (show 0 < p'+g by positivity), int_gT _ _ (show 0 < p+p'*c by positivity), sum_product]
  --> ⊢ ∑ x ∈ range (u' + 1), ∑ x_1 ∈ range (v' + 1), ↑(u'.choose x) * ↑(v'.choose x_1) * ↑c ^ (u' - x + (v' - x_1)) * ↑(if x = x_1 then Ti x (p' + g) else 0) * ↑(if u + (u' - x) = v + (v' - x_1) then Ti (u + (u' - x)) (p + p' * c) else 0) = …
  push_cast; /-> ⊢ … = ∑ x ∈ range (u' + 1), ∑ x_1 ∈ range (v' + 1), ↑(u'.choose x) * ↑(v'.choose x_1) * ↑c ^ (u' - x + (v' - x_1)) * ↑(if x = x_1 then Ti x (p' + g) else 0) * ↑(if u + (u' - x) = v + (v' - x_1) then Ti (u + (u' - x)) (p + p' * c) else 0) -/ rfl

def dp (m : ℤ) (s k : ℕ) (p b : ℝ) : Space → ℂ := GG (s + m.toNat) (s + (-m).toNat) k p p b
def prim (m : ℤ) (k : ℕ) (p b : ℝ) : Space → ℂ := GG m.toNat (-m).toNat k p p b
lemma dp_dom (m s k) {p} (hp : 0 < p) (b) : Dom (dp m s k p b) := GG_dom _ _ _ hp hp _
lemma prim_dp (m k p b) : prim m k p b = dp m 0 k p b := by simp [prim, dp]
lemma prim_conj (m k p b x) : conj (prim m k p b x) = prim (-m) k p b x := by simp [prim, GG_conj]
lemma prim_mul (m k p b m' k' p' b' x) : prim m k p b x * prim m' k' p' b' x =
    dp (m+m') ((m.natAbs + m'.natAbs - (m+m').natAbs)/2) (k+k') (p+p') (b+b') x := by
  simp only [prim, dp, GG_mul]; /-> ⊢ GG (m.toNat + m'.toNat) ((-m).toNat + (-m').toNat) (k + k') (p + p') (p + p') (b + b') x = GG (… / 2 + (m + m').toNat) ((m.natAbs + m'.natAbs - (m + m').natAbs) / 2 + (-(m + m')).toNat) (k + k') (p + p') (p + p') (b + b') x -/ congr 1 <;> omega
def T2 (d s s' : ℕ) (p p' g : ℝ) : ℝ := ∑ j ∈ range (s'+1), s'.choose j * (s'+d).choose j * (g/(p'+g))^(2*(s'-j)+d) * Ti j (p'+g) * Ti (s+d+(s'-j)) (p+p'*(g/(p'+g)))
lemma kf_dp (m s k m' s' k') {p p' g : ℝ} (hp : 0 < p) (hp' : 0 < p') (hg : 0 ≤ g) (b b') :
    kf (fun x y => ((Real.exp (-g*‖x-y‖^2) : ℝ) : ℂ)) (dp m s k p b) (dp m' s' k' p' b') =
    ((if m + m' = 0 then T2 m.natAbs s s' p p' g * Z2 k k' p b p' b' g else 0 : ℝ) : ℂ) := by
  rw [kf, Measure.volume_eq_prod, integral_prod _ ((ker_exp hg).ofReal.int (dp_dom _ _ _ hp _) (dp_dom _ _ _ hp' _))]
  --> ⊢ ∫ (x : Space) (y : Space), ↑(Real.exp (-g * ‖(x, y).1 - (x, y).2‖ ^ 2)) * (dp m s k p b (x, y).1 * dp m' s' k' p' b' (x, y).2) = …
  have e : ∀ x y : Space, ((Real.exp (-g*‖x-y‖^2) : ℝ) : ℂ) * (dp m s k p b x * dp m' s' k' p' b' y) = dp m s k p b x *
      ((gT (s'+m'.toNat) (s'+(-m').toNat) p' (Wc y) * (Real.exp (-g*‖Wc x-Wc y‖^2) : ℝ)) * (gZ k' p' b' (zt y) * Real.exp (-g*(zt x-zt y)^2) : ℝ)) := fun x y => by
    --> x y : Space
    --> ⊢ ↑(Real.exp (-g * ‖x - y‖ ^ 2)) * (dp m s k p b x * dp m' s' k' p' b' y) = dp m s k p b x * (gT (s' + m'.toNat) (s' + (-m').toNat) p' (Wc y) * ↑(Real.exp (-g * ‖Wc x - Wc y‖ ^ 2)) * ↑(gZ k' p' b' (zt y) * Real.exp (-g * (zt x - zt y) ^ 2)))
    have : Wc x - Wc y = Wc (x-y) := by simp [Wc]; /-> ⊢ ↑(x.ofLp 0) + ↑(x.ofLp 1) * Complex.I - (↑(y.ofLp 0) + ↑(y.ofLp 1) * Complex.I) = ↑(x.ofLp 0) - ↑(y.ofLp 0) + (↑(x.ofLp 1) - ↑(y.ofLp 1)) * Complex.I -/ ring
    rw [show -g*‖x-y‖^2 = -g*‖Wc x-Wc y‖^2 + -g*(zt x-zt y)^2 by rw [this, Wc_norm, sp_norm]; simp [zt]; /-> ⊢ -(g * ((x.ofLp 0 - y.ofLp 0) ^ 2 + (x.ofLp 1 - y.ofLp 1) ^ 2 + (x.ofLp 2 - y.ofLp 2) ^ 2)) = -(g * ((x.ofLp 0 - y.ofLp 0) ^ 2 + (x.ofLp 1 - y.ofLp 1) ^ 2)) + -(g * (x.ofLp 2 - y.ofLp 2) ^ 2) -/ ring]
    --> ⊢ ↑(Real.exp (-g * ‖Wc x - Wc y‖ ^ 2 + -g * (zt x - zt y) ^ 2)) * … = …
    simp only [Real.exp_add, Complex.ofReal_mul, dp, GG]; /-> ⊢ … * ↑(Real.exp (-g * (zt x - zt y) ^ 2)) * (gT (s + m.toNat) (s + (-m).toNat) p (Wc x) * ↑(gZ k p b (zt x)) * (gT (s' + m'.toNat) (s' + (-m').toNat) p' (Wc y) * ↑(gZ k' p' b' (zt y)))) = gT (s + m.toNat) (s + (-m).toNat) p (Wc x) * ↑(gZ k p b (zt x)) * (gT (s' + m'.toNat) (s' + (-m').toNat) p' (Wc y) * ↑(Real.exp (-g * ‖Wc x - Wc y‖ ^ 2)) * (↑(gZ k' p' b' (zt y)) * ↑(Real.exp (-g * (zt x - zt y) ^ 2)))) -/ ring
  simp only [e, integral_const_mul]
  --> ⊢ ∫ (x : Space), dp m s k p b x * ∫ (a : Space), gT (s' + m'.toNat) (s' + (-m').toNat) p' (Wc a) * ↑(Real.exp (-g * ‖Wc x - Wc a‖ ^ 2)) * ↑(gZ k' p' b' (zt a) * Real.exp (-g * (zt x - zt a) ^ 2)) = …
  simp only [fun x => int_split (fun w => gT (s'+m'.toNat) (s'+(-m').toNat) p' w * (Real.exp (-g*‖Wc x-w‖^2) : ℝ)) (fun z => gZ k' p' b' z * Real.exp (-g*(zt x-z)^2))]
  --> ⊢ ∫ (x : Space), dp m s k p b x * ((∫ (w : ℂ), gT (s' + m'.toNat) (s' + (-m').toNat) p' w * ↑(Real.exp (-g * ‖Wc x - w‖ ^ 2))) * ↑(∫ (z : ℝ), gZ k' p' b' z * Real.exp (-g * (zt x - z) ^ 2))) = …
  have := int_split (fun z => gT (s+m.toNat) (s+(-m).toNat) p z * ∫ w, gT (s'+m'.toNat) (s'+(-m').toNat) p' w * (Real.exp (-g*‖z-w‖^2) : ℝ)) (fun z => gZ k p b z * ∫ y, gZ k' p' b' y * Real.exp (-g*(z-y)^2))
  refine Eq.trans (by congr 1; ext x; simp only [dp, GG, Complex.ofReal_mul]; ring) (this.trans ?_)
  --> ⊢ (∫ (w : ℂ), gT (s + m.toNat) (s + (-m).toNat) p w * ∫ (w_1 : ℂ), gT (s' + m'.toNat) (s' + (-m').toNat) p' w_1 * ↑(Real.exp (-g * ‖w - w_1‖ ^ 2))) * ↑(∫ (z : ℝ), gZ k p b z * ∫ (y : ℝ), gZ k' p' b' y * Real.exp (-g * (z - y) ^ 2)) = …
  rw [int_Z2 _ _ hp hp' hg, int_T2 _ _ _ _ hp hp' hg, ← Complex.ofReal_mul]; congr 1
  split_ifs with h
  --> h : m + m' = 0
  --> ⊢ (∑ i ∈ range (s' + m'.toNat + 1), ∑ j ∈ range (s' + (-m').toNat + 1), (↑((s' + m'.toNat).choose i) * ↑((s' + (-m').toNat).choose j) * (g / (p' + g)) ^ (s' + m'.toNat - i + (s' + (-m').toNat - j)) * if i = j then Ti i (p' + g) else 0) * if s + m.toNat + (s' + m'.toNat - i) = s + (-m).toNat + (s' + (-m').toNat - j) then Ti (s + m.toNat + (s' + m'.toNat - i)) (p + p' * (g / (p' + g))) else 0) * Z2 k k' p b p' b' g = …
  · congr 1; symm
    --> ⊢ T2 m.natAbs s s' p p' g = ∑ i ∈ range (s' + m'.toNat + 1), …
    refine sum_subset_zero_on_sdiff (by simp) (fun i hi => sum_eq_zero fun j hj => ?_) fun i hi => ?_
    --> i : ℕ;  hi : i ∈ range (s' + m'.toNat + 1) \ range (s' + 1);  j : ℕ
    --> hj : j ∈ range (s' + (-m').toNat + 1)
    --> ⊢ ((↑((s' + m'.toNat).choose i) * ↑((s' + (-m').toNat).choose j) * (g / (p' + g)) ^ (s' + m'.toNat - i + (s' + (-m').toNat - j)) * if i = j then Ti i (p' + g) else 0) * if s + m.toNat + (s' + m'.toNat - i) = s + (-m).toNat + (s' + (-m').toNat - j) then Ti (s + m.toNat + (s' + m'.toNat - i)) (p + p' * (g / (p' + g))) else 0) = 0
    · simp only [mem_sdiff, mem_range] at hi hj; rw [if_neg (by omega)]; /-> hi : i < s' + m'.toNat + 1 ∧ ¬i < s' + 1;  hj : j < s' + (-m').toNat + 1  ⊢ (↑((s' + m'.toNat).choose i) * ↑((s' + (-m').toNat).choose j) * (g / (p' + g)) ^ (s' + m'.toNat - i + (s' + (-m').toNat - j)) * 0 * if s + m.toNat + (s' + m'.toNat - i) = s + (-m).toNat + (s' + (-m').toNat - j) then Ti (s + m.toNat + (s' + m'.toNat - i)) (p + p' * (g / (p' + g))) else 0) = 0 -/ simp
    --> i : ℕ;  hi : i ∈ range (s' + 1)
    --> ⊢ ↑(s'.choose i) * ↑((s' + m.natAbs).choose i) * (g / (p' + g)) ^ (2 * (s' - i) + m.natAbs) * Ti i (p' + g) * Ti (s + m.natAbs + (s' - i)) (p + p' * (g / (p' + g))) = …
    · simp only [mem_range] at hi
      --> hi : i < s' + 1
      rw [sum_eq_single_of_mem i (by simp only [mem_range]; omega) (fun j _ h => by simp [h.symm]), if_pos rfl, if_pos (by omega)]
      --> ⊢ … = ↑((s' + m'.toNat).choose i) * ↑((s' + (-m').toNat).choose i) * (g / (p' + g)) ^ (s' + m'.toNat - i + (s' + (-m').toNat - i)) * Ti i (p' + g) * …
      congr 2
      --> ⊢ ↑(s'.choose i) * ↑((s' + m.natAbs).choose i) * (g / (p' + g)) ^ (2 * (s' - i) + m.natAbs) = ↑((s' + m'.toNat).choose i) * ↑((s' + (-m').toNat).choose i) * (g / (p' + g)) ^ (s' + m'.toNat - i + (s' + (-m').toNat - i))
      · congr 1
        --> ⊢ ↑(s'.choose i) * ↑((s' + m.natAbs).choose i) = ↑((s' + m'.toNat).choose i) * ↑((s' + (-m').toNat).choose i)
        · rcases le_total 0 m with h0 | h0
          --> h0 : 0 ≤ m
          · congr 3 <;> omega
          --> h0 : m ≤ 0
          · rw [mul_comm]; /-> ⊢ ↑((s' + m.natAbs).choose i) * ↑(s'.choose i) = ↑((s' + m'.toNat).choose i) * ↑((s' + (-m').toNat).choose i) -/ congr 3 <;> omega
        --> ⊢ (g / (p' + g)) ^ (2 * (s' - i) + m.natAbs) = (g / (p' + g)) ^ (s' + m'.toNat - i + (s' + (-m').toNat - i))
        · congr 1; /-> ⊢ 2 * (s' - i) + m.natAbs = s' + m'.toNat - i + (s' + (-m').toNat - i) -/ omega
      --> ⊢ s + m.natAbs + (s' - i) = s + m.toNat + (s' + m'.toNat - i)
      · omega
  --> h : ¬m + m' = 0
  --> ⊢ (∑ i ∈ range (s' + m'.toNat + 1), ∑ j ∈ range (s' + (-m').toNat + 1), (↑((s' + m'.toNat).choose i) * ↑((s' + (-m').toNat).choose j) * (g / (p' + g)) ^ (s' + m'.toNat - i + (s' + (-m').toNat - j)) * if i = j then Ti i (p' + g) else 0) * if s + m.toNat + (s' + m'.toNat - i) = s + (-m).toNat + (s' + (-m').toNat - j) then Ti (s + m.toNat + (s' + m'.toNat - i)) (p + p' * (g / (p' + g))) else 0) * Z2 k k' p b p' b' g = 0
  · refine mul_eq_zero_of_left (sum_eq_zero fun i hi => sum_eq_zero fun j hj => ?_) _
    --> i : ℕ;  hi : i ∈ range (s' + m'.toNat + 1);  j : ℕ;  hj : j ∈ range (s' + (-m').toNat + 1)
    --> ⊢ ((↑((s' + m'.toNat).choose i) * ↑((s' + (-m').toNat).choose j) * (g / (p' + g)) ^ (s' + m'.toNat - i + (s' + (-m').toNat - j)) * if i = j then Ti i (p' + g) else 0) * if s + m.toNat + (s' + m'.toNat - i) = s + (-m).toNat + (s' + (-m').toNat - j) then Ti (s + m.toNat + (s' + m'.toNat - i)) (p + p' * (g / (p' + g))) else 0) = 0
    simp only [mem_range] at hi hj; /-> hi : i < s' + m'.toNat + 1;  hj : j < s' + (-m').toNat + 1 -/ split_ifs <;> first | (exfalso; omega) | simp

/-- anisotropic Gaussian centred at height `C` above the fluorine -/
def ag (a c C : ℝ) (x : Space) : ℝ := Real.exp (-a*(x 0^2 + x 1^2) - c*(zt x - C)^2)
lemma ag_bdd {a c : ℝ} (ha : 0 ≤ a) (hc : 0 ≤ c) (C) : Bdd (ag a c C) :=
  ⟨Continuous.measurable (by unfold ag zt; fun_prop), 1, fun x => by
    --> ⊢ ‖ag a c C x‖ ≤ 1
    simp only [ag, Real.norm_eq_abs, Real.abs_exp, Real.exp_le_one_iff]
    --> ⊢ -a * (x.ofLp 0 ^ 2 + x.ofLp 1 ^ 2) - c * (zt x - C) ^ 2 ≤ 0
    nlinarith [show 0 ≤ a*(x 0^2 + x 1^2) + c*(zt x - C)^2 by positivity]⟩
lemma pf_prim (m k m' k') {p p' a : ℝ} (hp : 0 < p) (hp' : 0 < p') (ha : 0 ≤ a) (b b' c C) :
    pf (fun x => (ag a c C x : ℂ)) (prim m k p b) (prim m' k' p' b') =
    ((if m + m' = 0 then Ti m.natAbs (p+p'+a) * (Real.exp (-c*C*C) * Zi (k+k') (p+p'+c) (b+b'+c*C)) else 0 : ℝ) : ℂ) := by
  have e : ∀ x, (ag a c C x : ℂ) = (Real.exp (-c*C*C) : ℝ) * GG 0 0 0 a c (c*C) x := fun x => by
    --> x : Space  ⊢ ↑(ag a c C x) = ↑(Real.exp (-c * C * C)) * GG 0 0 0 a c (c * C) x
    simp only [ag, GG, gT, gZ, pow_zero, one_mul, ← Complex.ofReal_mul, ← Real.exp_add, Wc_norm]; congr 2; /-> ⊢ -a * (x.ofLp 0 ^ 2 + x.ofLp 1 ^ 2) - c * (zt x - C) ^ 2 = -c * C * C + (-a * (x.ofLp 0 ^ 2 + x.ofLp 1 ^ 2) + (-c * zt x ^ 2 + 2 * (c * C) * zt x)) -/ ring
  simp only [pf, e, mul_assoc (((Real.exp _ : ℝ) : ℂ)), mul_comm (GG 0 0 0 _ _ _ _)]
  --> ⊢ ∫ (x : Space), ↑(Real.exp (-c * C * C)) * (prim m k p b x * prim m' k' p' b' x * GG 0 0 0 a c (c * C) x) = …
  simp only [prim, GG_mul, integral_const_mul]
  --> ⊢ ↑(Real.exp (-c * C * C)) * ∫ (a_1 : Space), GG (m.toNat + m'.toNat + 0) ((-m).toNat + (-m').toNat + 0) (k + k' + 0) (p + p' + a) (p + p' + c) (b + b' + c * C) a_1 = …
  rw [int_GG _ _ _ (by positivity), ← Complex.ofReal_mul]; congr 1
  --> ⊢ (Real.exp (-c * C * C) * if m.toNat + m'.toNat + 0 = (-m).toNat + (-m').toNat + 0 then Ti (m.toNat + m'.toNat + 0) (p + p' + a) * Zi (k + k' + 0) (p + p' + c) (b + b' + c * C) else 0) = if m + m' = 0 then … else 0
  by_cases h : m + m' = 0
  --> h : m + m' = 0
  · rw [if_pos h, if_pos (by omega), show m.toNat + m'.toNat + 0 = m.natAbs by omega]; /-> ⊢ Real.exp (-c * C * C) * (Ti m.natAbs (p + p' + a) * …) = … -/ ring
  --> h : ¬m + m' = 0
  · rw [if_neg h, if_neg (by omega), mul_zero]
lemma ov_GG (u v k u' v' k') {p p' : ℝ} (hp : 0 < p) (hp' : 0 < p') (b b') : ov (GG u v k p p b) (GG u' v' k' p' p' b') =
    ((if u+u' = v+v' then Ti (u+u') (p+p') * Zi (k+k') (p+p') (b+b') else 0 : ℝ) : ℂ) := by
  simp only [ov, GG_mul]; /-> ⊢ ∫ (x : Space), GG (u + u') (v + v') (k + k') (p + p') (p + p') (b + b') x = … -/ exact int_GG _ _ _ (by positivity) _ _
lemma ov_prim (m k m' k') {p p' : ℝ} (hp : 0 < p) (hp' : 0 < p') (b b') : ov (prim m k p b) (prim m' k' p' b') =
    ((if m + m' = 0 then Ti m.natAbs (p+p') * Zi (k+k') (p+p') (b+b') else 0 : ℝ) : ℂ) := by
  simpa [ag, pf_one] using pf_prim m k m' k' hp hp' le_rfl b b' 0 0

def dA (u v k : ℕ) (p b : ℝ) (x : Space) : ℂ := ∑ i : Fin 2, ![(u:ℂ), -p] i * GG (![u-1,u] i) (![v,v+1] i) k p p b x
def dB (u v k : ℕ) (p b : ℝ) (x : Space) : ℂ := ∑ i : Fin 2, ![(v:ℂ), -p] i * GG (![u,u+1] i) (![v-1,v] i) k p p b x
def dC (u v k : ℕ) (p b : ℝ) (x : Space) : ℂ := ∑ i : Fin 3, ![(k:ℂ), -2*p, 2*b] i * GG u v (![k-1,k+1,k] i) p p b x
lemma GG_cd (u v k p b) : ContDiff ℝ ∞ (GG u v k p p b) := by
  have h1 : ContDiff ℝ ∞ Complex.ofReal := Complex.ofRealCLM.contDiff
  have h2 : ContDiff ℝ ∞ (fun z : ℂ => conj z) := Complex.conjCLE.contDiff
  have h3 : ContDiff ℝ ∞ Wc := by unfold Wc; /-> ⊢ ContDiff ℝ ∞ fun x => ↑(x.ofLp 0) + ↑(x.ofLp 1) * Complex.I -/ fun_prop
  unfold GG gT gZ zt; simp only [Wc_norm]
  --> ⊢ ContDiff ℝ ∞ fun x => Wc x ^ u * (starRingEnd ℂ) (Wc x) ^ v * ↑(Real.exp (-p * (x.ofLp 0 ^ 2 + x.ofLp 1 ^ 2))) * ↑((x.ofLp 2 + 2.309) ^ k * Real.exp (-p * (x.ofLp 2 + 2.309) ^ 2 + 2 * b * (x.ofLp 2 + 2.309)))
  exact (((h3.pow _).mul ((h2.comp h3).pow _)).mul (h1.comp (by fun_prop))).mul (h1.comp (by fun_prop))
lemma GG_der (u v k p b x y) : fderiv ℝ (GG u v k p p b) x y = Wc y * dA u v k p b x + conj (Wc y) * dB u v k p b x + y 2 * dC u v k p b x := by
  rw [← ((GG_cd u v k p b).differentiable (by simp) x).lineDeriv_eq_fderiv]
  --> ⊢ lineDeriv ℝ (GG u v k p p b) x y = …
  apply HasDerivAt.deriv
  --> ⊢ HasDerivAt (fun t => GG u v k p p b (x + t • y)) (… + ↑(y.ofLp 2) * dC u v k p b x) 0
  have l : ∀ a b : ℂ, HasDerivAt (fun t : ℝ => a + t * b) b 0 := fun a b => by
    --> a b : ℂ  ⊢ HasDerivAt (fun t => a + ↑t * b) b 0
    simpa using ((hasDerivAt_id (0:ℝ)).ofReal_comp.mul_const b).const_add a
  have h1 := l (Wc x) (Wc y); have h2 := l (conj (Wc x)) (conj (Wc y))
  --> h1 : HasDerivAt (fun t => Wc x + ↑t * Wc y) (Wc y) 0
  --> h2 : HasDerivAt (fun t => (starRingEnd ℂ) (Wc x) + ↑t * (starRingEnd ℂ) (Wc y)) ((starRingEnd ℂ) (Wc y)) 0
  have h3 := ((gZ_der k p b _).comp (0:ℝ) (((hasDerivAt_id (0:ℝ)).mul_const (y 2)).const_add (zt x))).ofReal_comp
  --> h3 : HasDerivAt (fun y_1 => ↑((gZ k p b ∘ fun x_1 => zt x + id x_1 * y.ofLp 2) y_1)) (↑((↑k * gZ (k - 1) p b (zt x + id 0 * y.ofLp 2) - 2 * p * gZ (k + 1) p b (zt x + id 0 * y.ofLp 2) + 2 * b * gZ k p b (zt x + id 0 * y.ofLp 2)) * (1 * y.ofLp 2))) 0
  have e : ∀ u v w, gT u v p w = w^u * conj w^v * Complex.exp (-p * (w * conj w)) := fun u v w => by simp [gT, Complex.mul_conj']
  refine (((((h1.fun_pow u).fun_mul (h2.fun_pow v)).fun_mul ((h1.fun_mul h2).const_mul (-p:ℂ)).cexp).fun_mul h3).congr_deriv ?_).congr_of_eventuallyEq (.of_forall fun t => ?_)
  · simp [dA, dB, dC, GG, e, Fin.sum_univ_three]; ring
  --> t : ℝ
  --> ⊢ … t = (fun i => (Wc x + ↑i * Wc y) ^ u * ((starRingEnd ℂ) (Wc x) + ↑i * (starRingEnd ℂ) (Wc y)) ^ v * Complex.exp (-↑p * ((Wc x + ↑i * Wc y) * ((starRingEnd ℂ) (Wc x) + ↑i * (starRingEnd ℂ) (Wc y)))) * ↑((gZ k p b ∘ fun x_1 => zt x + id x_1 * y.ofLp 2) i)) t
  · have : Wc (x + t • y) = Wc x + t * Wc y := by simp [Wc]; /-> ⊢ ↑(x.ofLp 0) + ↑t * ↑(y.ofLp 0) + (↑(x.ofLp 1) + ↑t * ↑(y.ofLp 1)) * Complex.I = ↑(x.ofLp 0) + ↑(x.ofLp 1) * Complex.I + ↑t * (↑(y.ofLp 0) + ↑(y.ofLp 1) * Complex.I) -/ ring
    have h : zt (x + t • y) = zt x + t * y 2 := by simp [zt]; /-> ⊢ x.ofLp 2 + t * y.ofLp 2 + 2.309 = x.ofLp 2 + 2.309 + t * y.ofLp 2 -/ ring
    simp [GG, e, this, h]
lemma GG_Dv (u v k p b) : Dv 0 (GG u v k p p b) = (fun x => dA u v k p b x + dB u v k p b x) ∧
    Dv 1 (GG u v k p p b) = (fun x => Complex.I * (dA u v k p b x - dB u v k p b x)) ∧ Dv 2 (GG u v k p p b) = dC u v k p b := by
  refine ⟨?_, ?_, ?_⟩ <;> ext x <;> simp [Dv, GG_der, Wc]; /-> x : Space  ⊢ Complex.I * dA u v k p b x + -(Complex.I * dB u v k p b x) = Complex.I * (dA u v k p b x - dB u v k p b x) -/ ring
lemma dABC_dom (u v k) {p} (hp : 0 < p) (b) : Dom (dA u v k p b) ∧ Dom (dB u v k p b) ∧ Dom (dC u v k p b) := by
  refine ⟨?_, ?_, ?_⟩ <;> exact .sum _ fun i _ => (GG_dom _ _ _ hp hp _).cmul _
lemma prim_sm (m k) {p} (hp : 0 < p) (b) : Sm (prim m k p b) := by
  refine ⟨GG_cd .., GG_dom _ _ _ hp hp _, fun j => ?_⟩
  --> j : Fin 3  ⊢ Dom (Dv j (prim m k p b))
  obtain ⟨h1, h2, h3⟩ := dABC_dom m.toNat (-m).toNat k hp b
  --> h1 : Dom (dA m.toNat (-m).toNat k p b);  h2 : Dom (dB m.toNat (-m).toNat k p b)
  --> h3 : Dom (dC m.toNat (-m).toNat k p b)
  fin_cases j <;> simp [prim, GG_Dv] <;> fun_prop
def Zd (k k' : ℕ) (p' b' P B : ℝ) : ℝ := k' * Zi (k+(k'-1)) P B - 2*p'*Zi (k+(k'+1)) P B + 2*b'*Zi (k+k') P B
def Kin (m k k' : ℕ) (p b p' b' : ℝ) : ℝ := Ti m (p+p') * (4*p*p'*(m+1)/(p+p') * Zi (k+k') (p+p') (b+b') +
  k * Zd (k-1) k' p' b' (p+p') (b+b') - 2*p*Zd (k+1) k' p' b' (p+p') (b+b') + 2*b*Zd k k' p' b' (p+p') (b+b'))
lemma gf_prim (m k m' k') {p p' : ℝ} (hp : 0 < p) (hp' : 0 < p') (b b') : gf (prim m k p b) (prim m' k' p' b') =
    ((if m + m' = 0 then Kin m.natAbs k k' p b p' b' else 0 : ℝ) : ℂ) := by
  have e : ∀ u v u' v', gf (GG u v k p p b) (GG u' v' k' p' p' b') = 2 * (ov (dA u v k p b) (dB u' v' k' p' b') + ov (dB u v k p b) (dA u' v' k' p' b')) + ov (dC u v k p b) (dC u' v' k' p' b') := fun u v u' v' => by
    --> u v u' v' : ℕ
    --> ⊢ gf (GG u v k p p b) (GG u' v' k' p' p' b') = 2 * (ov (dA u v k p b) (dB u' v' k' p' b') + ov (dB u v k p b) (dA u' v' k' p' b')) + ov (dC u v k p b) (dC u' v' k' p' b')
    obtain ⟨h1, h2, h3⟩ := dABC_dom u v k hp b
    --> h1 : Dom (dA u v k p b);  h2 : Dom (dB u v k p b);  h3 : Dom (dC u v k p b)
    obtain ⟨h4, h5, h6⟩ := dABC_dom u' v' k' hp' b'
    --> h4 : Dom (dA u' v' k' p' b');  h5 : Dom (dB u' v' k' p' b');  h6 : Dom (dC u' v' k' p' b')
    simp only [gf, Fin.sum_univ_three, GG_Dv, ov]; congr 1
    --> ⊢ (∫ (x : Space), (dA u v k p b x + dB u v k p b x) * (dA u' v' k' p' b' x + dB u' v' k' p' b' x)) + ∫ (x : Space), Complex.I * (dA u v k p b x - dB u v k p b x) * (Complex.I * (dA u' v' k' p' b' x - dB u' v' k' p' b' x)) = 2 * ((∫ (x : Space), dA u v k p b x * dB u' v' k' p' b' x) + ∫ (x : Space), dB u v k p b x * dA u' v' k' p' b' x)
    rw [← integral_add (by dint) (((h1.sub h2).cmul _).mul ((h4.sub h5).cmul _)).int, ← integral_add (by dint) (by dint), ← integral_const_mul]
    --> ⊢ ∫ (a : Space), (dA u v k p b a + dB u v k p b a) * (dA u' v' k' p' b' a + dB u' v' k' p' b' a) + Complex.I * (dA u v k p b a - dB u v k p b a) * (Complex.I * (dA u' v' k' p' b' a - dB u' v' k' p' b' a)) = ∫ (a : Space), 2 * (dA u v k p b a * dB u' v' k' p' b' a + dB u v k p b a * dA u' v' k' p' b' a)
    congr 1; ext x; ring_nf; simp; /-> x : Space  ⊢ dA u v k p b x * dB u' v' k' p' b' x + dA u v k p b x * dB u' v' k' p' b' x + dB u v k p b x * dA u' v' k' p' b' x + dB u v k p b x * dA u' v' k' p' b' x = dA u v k p b x * dB u' v' k' p' b' x * 2 + dB u v k p b x * dA u' v' k' p' b' x * 2 -/ ring
  rw [prim, prim, e]; unfold dA dB dC
  iterate 3 rw [bil_ov.lr _ _ _ _ _ _ (fun _ _ => GG_dom _ _ _ hp hp _) (fun _ _ => GG_dom _ _ _ hp' hp' _)]
  simp only [ov_GG _ _ _ _ _ _ hp hp', Fin.sum_univ_two, Fin.sum_univ_three, Matrix.cons_val]
  have hP : (p:ℂ) + p' ≠ 0 := by exact_mod_cast (add_pos hp hp').ne'
  have T : ∀ n, Ti (n+1) (p+p') = (n+1)/(p+p') * Ti n (p+p') := fun n => by
    --> n : ℕ  ⊢ Ti (n + 1) (p + p') = (↑n + 1) / (p + p') * Ti n (p + p')
    simp only [Ti, Nat.factorial_succ]; push_cast; field_simp; /-> ⊢ (p + p') * (p + p') ^ (n + 1) = (p + p') ^ (n + 1 + 1) -/ ring
  by_cases h : m + m' = 0
  --> h : m + m' = 0  ⊢ (long)
  · rw [if_pos h, show m'.toNat = (-m).toNat by omega, show (-m').toNat = m.toNat by omega, show m.natAbs = m.toNat + (-m).toNat by omega]
    have : m.toNat = 0 ∨ (-m).toNat = 0 := by omega
    generalize m.toNat = u at *; generalize (-m).toNat = v at *
    --> u v : ℕ;  this : u = 0 ∨ v = 0  ⊢ (long)
    rcases u with _ | u <;> rcases v with _ | v <;> simp at this <;> simp [Kin, Zd, T, add_comm 1] <;> field_simp <;> ring
  --> h : ¬m + m' = 0  ⊢ (long)
  · have z : ∀ (u : ℕ) (A : ℂ), (0 < u → A = 0) → (u:ℂ) * A = 0 := fun u A h => by rcases u with _ | u <;> simp_all
    rcases Nat.eq_zero_or_pos m.toNat with h1 | h1 <;> rcases Nat.eq_zero_or_pos (-m).toNat with h2 | h2 <;>
    rcases Nat.eq_zero_or_pos m'.toNat with h3 | h3 <;> rcases Nat.eq_zero_or_pos (-m').toNat with h4 | h4 <;>
    first | (exfalso; omega) | (simp only [h1, h2, h3, h4, Nat.cast_zero, zero_mul, mul_zero, zero_add, add_zero]; (repeat rw [if_neg (by omega)]); simp)
end
end

/-! ## Four -/
section
noncomputable section
open MeasureTheory Finset ComplexConjugate
open scoped ContDiff FourierTransform

lemma Dom.l2 {f : Space → ℂ} (h : Dom f) : MemLp f 2 :=
  (memLp_two_iff_integrable_sq_norm h.1.aestronglyMeasurable).2 h.norm.sq.int
lemma ft_cont {f : Space → ℂ} (h : Integrable f) : Continuous (𝓕 f) :=
  VectorFourier.fourierIntegral_continuous Real.continuous_fourierChar (by exact continuous_inner) h
lemma ft_ae {f : Space → ℂ} (h : Dom f) : (𝓕 (h.l2.toLp f) : Lp ℂ 2 (volume : Measure Space)) =ᵐ[volume] 𝓕 f := by
  refine ae_eq_of_integral_contDiff_smul_eq ((Lp.memLp _).locallyIntegrable (by norm_num)) (ft_cont h.int).locallyIntegrable fun g hg hc => ?_
  --> g : Space → ℝ;  hg : ContDiff ℝ ∞ g;  hc : HasCompactSupport g
  --> ⊢ ∫ (x : Space), g x • ↑↑(𝓕 (MemLp.toLp f ⋯)) x = ∫ (x : Space), g x • 𝓕 f x
  have h1 : HasCompactSupport (Complex.ofRealCLM ∘ g) := hc.comp_left rfl
  let G : SchwartzMap Space ℂ := h1.toSchwartzMap (by fun_prop)
  have := congrArg (fun T : TemperedDistribution Space ℂ => T G) (Lp.fourier_toTemperedDistribution_eq (h.l2.toLp f))
  --> this : (𝓕 (Lp.toTemperedDistribution (MemLp.toLp f ⋯))) G = (Lp.toTemperedDistribution (𝓕 (MemLp.toLp f ⋯))) G
  simp only [TemperedDistribution.fourier_apply, Lp.toTemperedDistribution_apply] at this
  --> this : ∫ (x : Space), (𝓕 G) x • ↑↑(MemLp.toLp f ⋯) x = ∫ (x : Space), G x • ↑↑(𝓕 (MemLp.toLp f ⋯)) x
  have e := VectorFourier.integral_fourierIntegral_smul_eq_flip (L := innerₗ Space) Real.continuous_fourierChar continuous_inner (G.integrable (μ := volume)) h.int
  --> e : ∫ (ξ : Space), VectorFourier.fourierIntegral 𝐞 volume (innerₗ Space) (⇑G) ξ • f ξ ∂volume = ∫ (x : Space), G x • VectorFourier.fourierIntegral 𝐞 volume (innerₗ Space).flip f x ∂volume
  rw [flip_innerₗ] at e
  --> e : … = ∫ (x : Space), G x • VectorFourier.fourierIntegral 𝐞 volume (innerₗ Space) f x ∂volume
  refine this.symm.trans (Eq.trans (integral_congr_ae ?_) e)
  --> ⊢ (fun x => (𝓕 G) x • ↑↑(MemLp.toLp f ⋯) x) =ᵐ[volume] fun a => VectorFourier.fourierIntegral 𝐞 volume (innerₗ Space) (⇑G) a • f a
  filter_upwards [h.l2.coeFn_toLp] with x hx
  --> x : Space;  hx : ↑↑(MemLp.toLp f ⋯) x = f x
  --> ⊢ (𝓕 G) x • ↑↑(MemLp.toLp f ⋯) x = VectorFourier.fourierIntegral 𝐞 volume (innerₗ Space) (⇑G) x • f x
  rw [hx]; /-> ⊢ (𝓕 G) x • f x = VectorFourier.fourierIntegral 𝐞 volume (innerₗ Space) (⇑G) x • f x -/ rfl
def FT (f : Space → ℝ) : Space → ℂ := 𝓕 (fun x => (f x : ℂ))
lemma planch {f g : Space → ℝ} (hf : Dom f) (hg : Dom g) :
    Integrable (fun x => (FT g x * conj (FT f x)).re) ∧ ∫ x, (FT g x * conj (FT f x)).re = ov f g := by
  have e := Lp.inner_fourier_eq (hf.ofReal.l2.toLp _) (hg.ofReal.l2.toLp _)
  --> e : inner ℂ (𝓕 (MemLp.toLp (fun x => ↑(f x)) ⋯)) (𝓕 (MemLp.toLp (fun x => ↑(g x)) ⋯)) = inner ℂ (MemLp.toLp (fun x => ↑(f x)) ⋯) (MemLp.toLp (fun x => ↑(g x)) ⋯)
  have a : (fun x => inner ℂ ((𝓕 (hf.ofReal.l2.toLp _) : Lp ℂ 2 (volume : Measure Space)) x) ((𝓕 (hg.ofReal.l2.toLp _) : Lp ℂ 2 (volume : Measure Space)) x)) =ᵐ[volume] fun x => FT g x * conj (FT f x) := by
    filter_upwards [ft_ae hf.ofReal, ft_ae hg.ofReal] with x h1 h2
    --> x : Space;  h1 : ↑↑(𝓕 (MemLp.toLp (fun x => ↑(f x)) ⋯)) x = 𝓕 (fun x => ↑(f x)) x
    --> h2 : ↑↑(𝓕 (MemLp.toLp (fun x => ↑(g x)) ⋯)) x = 𝓕 (fun x => ↑(g x)) x
    --> ⊢ … = FT g x * (starRingEnd ℂ) (FT f x)
    rw [h1, h2]; /-> ⊢ inner ℂ (𝓕 (fun x => ↑(f x)) x) (𝓕 (fun x => ↑(g x)) x) = FT g x * (starRingEnd ℂ) (FT f x) -/ rfl
  --> a : (fun x => inner ℂ (↑↑(𝓕 (MemLp.toLp (fun x => ↑(f x)) ⋯)) x) (↑↑(𝓕 (MemLp.toLp (fun x => ↑(g x)) ⋯)) x)) =ᵐ[volume] fun x => FT g x * (starRingEnd ℂ) (FT f x)
  have i := (L2.integrable_inner _ _).congr a
  --> i : Integrable (fun x => FT g x * (starRingEnd ℂ) (FT f x)) volume
  refine ⟨i.re, (integral_re i).trans ?_⟩
  --> ⊢ RCLike.re (∫ (x : Space), FT g x * (starRingEnd ℂ) (FT f x)) = ov f g
  rw [L2.inner_def, L2.inner_def, integral_congr_ae a] at e
  --> e : ∫ (a : Space), FT g a * (starRingEnd ℂ) (FT f a) = ∫ (a : Space), inner ℂ (↑↑(MemLp.toLp (fun x => ↑(f x)) ⋯) a) (↑↑(MemLp.toLp (fun x => ↑(g x)) ⋯) a)
  rw [e, integral_congr_ae (g := fun x => ((f x * g x : ℝ) : ℂ)), integral_complex_ofReal]; /-> ⊢ RCLike.re ↑(∫ (x : Space), f x * g x) = ov f g -/ rfl
  --> ⊢ (fun a => inner ℂ (↑↑(MemLp.toLp (fun x => ↑(f x)) ⋯) a) (↑↑(MemLp.toLp (fun x => ↑(g x)) ⋯) a)) =ᵐ[volume] fun x => ↑(f x * g x)
  filter_upwards [hf.ofReal.l2.coeFn_toLp, hg.ofReal.l2.coeFn_toLp] with x h1 h2
  --> x : Space;  h1 : ↑↑(MemLp.toLp (fun x => ↑(f x)) ⋯) x = ↑(f x)
  --> h2 : ↑↑(MemLp.toLp (fun x => ↑(g x)) ⋯) x = ↑(g x)
  --> ⊢ inner ℂ (↑↑(MemLp.toLp (fun x => ↑(f x)) ⋯) x) (↑↑(MemLp.toLp (fun x => ↑(g x)) ⋯) x) = ↑(f x * g x)
  rw [h1, h2]; /-> ⊢ inner ℂ ↑(f x) ↑(g x) = ↑(f x * g x) -/ simp [mul_comm]
lemma ft_der {f : Space → ℝ} (hf : Sm f) (k x) : FT (Dv k f) x = (2*Real.pi*x k : ℝ) * Complex.I * FT f x := by
  have h := hf.clm Complex.ofRealCLM
  --> h : Sm fun x => Complex.ofRealCLM (f x)
  have i : Integrable (fderiv ℝ fun x => Complex.ofRealCLM (f x)) := by
    refine (integrable_finset_sum univ fun k _ => (h.dd k).int.norm).mono' (h.cd.continuous_fderiv (by simp)).aestronglyMeasurable (ae_of_all _ fun x => ?_)
    --> ⊢ ‖fderiv ℝ (fun x => Complex.ofRealCLM (f x)) x‖ ≤ ∑ i, ‖Dv i (fun x => Complex.ofRealCLM (f x)) x‖
    refine ContinuousLinearMap.opNorm_le_bound _ (by positivity) fun y => ?_
    --> y : Space
    --> ⊢ ‖(fderiv ℝ (fun x => Complex.ofRealCLM (f x)) x) y‖ ≤ (∑ i, ‖Dv i (fun x => Complex.ofRealCLM (f x)) x‖) * ‖y‖
    have : y = ∑ k, y k • EuclideanSpace.single k (1:ℝ) := by ext j; /-> j : Fin 3  ⊢ y.ofLp j = (∑ k, y.ofLp k • EuclideanSpace.single k 1).ofLp j -/ simp [Pi.single_apply]
    conv_lhs => rw [this]
    --> ⊢ ‖… (∑ k, y.ofLp k • EuclideanSpace.single k 1)‖ ≤ …
    rw [map_sum, sum_mul]; refine norm_sum_le_of_le _ fun k _ => ?_
    --> x✝ : k ∈ univ
    --> ⊢ ‖… (y.ofLp k • EuclideanSpace.single k 1)‖ ≤ ‖Dv k (fun x => Complex.ofRealCLM (f x)) x‖ * ‖y‖
    rw [map_smul, norm_smul, mul_comm]; /-> ⊢ ‖… (EuclideanSpace.single k 1)‖ * ‖y.ofLp k‖ ≤ … -/ exact mul_le_mul_of_nonneg_left (PiLp.norm_apply_le y k) (norm_nonneg _)
  have := congrArg (fun T => T x (EuclideanSpace.single k 1)) (Real.fourier_fderiv h.dom.int h.diff i)
  --> this : (𝓕 (fderiv ℝ fun x => Complex.ofRealCLM (f x)) x) (EuclideanSpace.single k 1) = (VectorFourier.fourierSMulRight (-innerSL ℝ) (𝓕 fun x => Complex.ofRealCLM (f x)) x) (EuclideanSpace.single k 1)
  simp only [Real.fourier_continuousLinearMap_apply i] at this
  --> this : 𝓕 (fun x => (fderiv ℝ (fun x => Complex.ofRealCLM (f x)) x) (EuclideanSpace.single k 1)) x = …
  have e := Dv_clm hf Complex.ofRealCLM k
  --> e : (Dv k fun x => Complex.ofRealCLM (f x)) = fun x => Complex.ofRealCLM (Dv k f x)
  unfold Dv at e; rw [e] at this
  --> this : 𝓕 (fun x => Complex.ofRealCLM ((fderiv ℝ f x) (EuclideanSpace.single k 1))) x = …
  --> e : (fun x => (fderiv ℝ (fun x => Complex.ofRealCLM (f x)) x) (EuclideanSpace.single k 1)) = fun x => Complex.ofRealCLM ((fderiv ℝ f x) (EuclideanSpace.single k 1))
  refine this.trans ?_
  --> ⊢ (VectorFourier.fourierSMulRight (-innerSL ℝ) (𝓕 fun x => Complex.ofRealCLM (f x)) x) (EuclideanSpace.single k 1) = …
  have e : innerSL ℝ x (EuclideanSpace.single k (1:ℝ)) = x k := by simp [EuclideanSpace.inner_single_right]
  simp [FT]; erw [e]; /-> ⊢ 2 * ↑Real.pi * Complex.I * (↑(x.ofLp k) * 𝓕 (fun x => ↑(f x)) x) = 2 * ↑Real.pi * ↑(x.ofLp k) * Complex.I * 𝓕 (fun x => ↑(f x)) x -/ ring
lemma ft_gauss {g : Space → ℝ} (hg : Dom g) {a : ℝ} (ha : 0 < a) :
    ∫ x, Real.exp (-(1/(4*a)) * (2*Real.pi*‖x‖)^2) * (FT g x * conj (FT g x)).re = Real.sqrt (a/Real.pi)^3 * kf (fun x y => Real.exp (-a*‖x-y‖^2)) g g := by
  have hb : 0 < ((Real.pi^2/a : ℝ) : ℂ).re := by rw [Complex.ofReal_re]; /-> ⊢ 0 < Real.pi ^ 2 / a -/ positivity
  let G : Space → ℂ := fun x => Complex.exp (-(Real.pi^2/a : ℝ) * ‖x‖^2)
  have iG : Integrable G := by simpa [G] using GaussianFourier.integrable_cexp_neg_mul_sq_norm_add (V := Space) hb 0 0
  let H : Space → Space × Space → ℂ := fun x z => (𝐞 (-inner ℝ x (z.1-z.2)) : ℂ) * (G x * ((g z.1 : ℂ) * g z.2))
  have iH : Integrable (Function.uncurry H) (volume.prod volume) :=
    (iG.mul_prod (hg.ofReal.int.mul_prod hg.ofReal.int)).bdd_mul (c := 1) (Continuous.aestronglyMeasurable (by fun_prop)) (ae_of_all _ fun _ => (Circle.norm_coe _).le)
  have e1 : ∀ x, ∫ z, H x z = (Real.exp (-(1/(4*a)) * (2*Real.pi*‖x‖)^2) : ℝ) * (FT g x * conj (FT g x)) := fun x => by
    --> x : Space  ⊢ ∫ (z : Space × Space), H x z = ↑(Real.exp …) * (FT g x * (starRingEnd ℂ) (FT g x))
    rw [FT, Real.fourier_eq', ← integral_conj, ← integral_prod_mul, ← integral_const_mul]
    --> ⊢ ∫ (z : Space × Space), H x z = ∫ (a_1 : Space × Space), … * (Complex.exp (↑(-2 * Real.pi * inner ℝ a_1.1 x) * Complex.I) • ↑(g a_1.1) * (starRingEnd ℂ) (Complex.exp (↑(-2 * Real.pi * inner ℝ a_1.2 x) * Complex.I) • ↑(g a_1.2))) ∂volume.prod volume
    congr 1; ext z
    --> z : Space × Space
    --> ⊢ H x z = … * (Complex.exp (↑(-2 * Real.pi * inner ℝ z.1 x) * Complex.I) • ↑(g z.1) * (starRingEnd ℂ) (Complex.exp (↑(-2 * Real.pi * inner ℝ z.2 x) * Complex.I) • ↑(g z.2)))
    simp only [H, G, Real.fourierChar_apply, smul_eq_mul, map_mul, ← Complex.exp_conj, Complex.conj_ofReal, Complex.conj_I, Complex.ofReal_exp, inner_sub_right, real_inner_comm x]
    --> ⊢ Complex.exp (↑(2 * Real.pi * -(inner ℝ x z.1 - inner ℝ x z.2)) * Complex.I) * (Complex.exp (-↑(Real.pi ^ 2 / a) * ↑‖x‖ ^ 2) * (↑(g z.1) * ↑(g z.2))) = Complex.exp ↑… * (Complex.exp (↑(-2 * Real.pi * inner ℝ x z.1) * Complex.I) * ↑(g z.1) * (Complex.exp (↑(-2 * Real.pi * inner ℝ x z.2) * -Complex.I) * ↑(g z.2)))
    rw [mul_mul_mul_comm (Complex.exp _), ← mul_assoc, ← mul_assoc (Complex.exp _) (_ * _)]; congr 1
    --> ⊢ Complex.exp (↑(2 * Real.pi * -(inner ℝ x z.1 - inner ℝ x z.2)) * Complex.I) * Complex.exp (-↑(Real.pi ^ 2 / a) * ↑‖x‖ ^ 2) = Complex.exp ↑(-(1 / (4 * a)) * (2 * Real.pi * ‖x‖) ^ 2) * (Complex.exp (↑(-2 * Real.pi * inner ℝ x z.1) * Complex.I) * Complex.exp (↑(-2 * Real.pi * inner ℝ x z.2) * -Complex.I))
    simp only [← Complex.exp_add]; congr 1; push_cast; /-> ⊢ 2 * ↑Real.pi * -(↑(inner ℝ x z.1) - ↑(inner ℝ x z.2)) * Complex.I + -(↑Real.pi ^ 2 / ↑a) * ↑‖x‖ ^ 2 = -(1 / (4 * ↑a)) * (2 * ↑Real.pi * ↑‖x‖) ^ 2 + (-2 * ↑Real.pi * ↑(inner ℝ x z.1) * Complex.I + -2 * ↑Real.pi * ↑(inner ℝ x z.2) * -Complex.I) -/ ring
  have e2 : ∀ z, ∫ x, H x z = ((Real.sqrt (a/Real.pi)^3 * (Real.exp (-a*‖z.1-z.2‖^2) * (g z.1 * g z.2)) : ℝ) : ℂ) := fun z => by
    --> z : Space × Space
    --> ⊢ ∫ (x : Space), H x z = ↑(√(a / Real.pi) ^ 3 * (Real.exp (-a * ‖z.1 - z.2‖ ^ 2) * (g z.1 * g z.2)))
    have := fourier_gaussian_innerProductSpace hb (z.1-z.2)
    --> this : 𝓕 (fun v => Complex.exp (-↑(Real.pi ^ 2 / a) * ↑‖v‖ ^ 2)) (z.1 - z.2) = (↑Real.pi / ↑(Real.pi ^ 2 / a)) ^ (↑(Module.finrank ℝ Space) / 2) * Complex.exp (-↑Real.pi ^ 2 * ↑‖z.1 - z.2‖ ^ 2 / ↑(Real.pi ^ 2 / a))
    simp only [H, ← mul_assoc _ (G _), integral_mul_const]
    --> ⊢ (∫ (a : Space), ↑(𝐞 (-inner ℝ a (z.1 - z.2))) * G a) * (↑(g z.1) * ↑(g z.2)) = …
    rw [← mul_assoc (_^3), Complex.ofReal_mul, Complex.ofReal_mul, Complex.ofReal_mul]; congr 1
    --> ⊢ ∫ (a : Space), ↑(𝐞 (-inner ℝ a (z.1 - z.2))) * G a = ↑(√(a / Real.pi) ^ 3) * ↑(Real.exp (-a * ‖z.1 - z.2‖ ^ 2))
    refine this.trans ?_
    --> ⊢ (↑Real.pi / ↑(Real.pi ^ 2 / a)) ^ (↑(Module.finrank ℝ Space) / 2) * Complex.exp (-↑Real.pi ^ 2 * ↑‖z.1 - z.2‖ ^ 2 / ↑(Real.pi ^ 2 / a)) = …
    have := Real.pi_pos
    --> this : 0 < Real.pi
    congr 1
    --> ⊢ (↑Real.pi / ↑(Real.pi ^ 2 / a)) ^ (↑(Module.finrank ℝ Space) / 2) = ↑(√(a / Real.pi) ^ 3)
    · rw [Real.sqrt_eq_rpow, ← Real.rpow_natCast _ 3, ← Real.rpow_mul (by positivity), Complex.ofReal_cpow (by positivity)]
      --> ⊢ (↑Real.pi / ↑(Real.pi ^ 2 / a)) ^ (↑(Module.finrank ℝ Space) / 2) = ↑(a / Real.pi) ^ ↑(1 / 2 * ↑3)
      congr 1
      --> ⊢ ↑Real.pi / ↑(Real.pi ^ 2 / a) = ↑(a / Real.pi)
      · norm_cast; /-> ⊢ Real.pi / (Real.pi ^ 2 / a) = a / Real.pi -/ field_simp
      --> ⊢ ↑(Module.finrank ℝ Space) / 2 = ↑(1 / 2 * ↑3)
      · simp; /-> ⊢ 3 / 2 = 2⁻¹ * 3 -/ ring
    --> ⊢ Complex.exp (-↑Real.pi ^ 2 * ↑‖z.1 - z.2‖ ^ 2 / ↑(Real.pi ^ 2 / a)) = ↑(Real.exp (-a * ‖z.1 - z.2‖ ^ 2))
    · rw [Complex.ofReal_exp]; congr 1; norm_cast; /-> ⊢ -Real.pi ^ 2 * ‖z.1 - z.2‖ ^ 2 / (Real.pi ^ 2 / a) = -a * ‖z.1 - z.2‖ ^ 2 -/ field_simp
  have := integral_integral_swap iH
  --> this : ∫ (x : Space) (y : Space × Space), H x y = ∫ (y : Space × Space) (x : Space), H x y
  have i := iH.integral_prod_left
  --> i : Integrable (fun x => ∫ (y : Space × Space), Function.uncurry H (x, y)) volume
  simp only [Function.uncurry_apply_pair, e1] at i
  --> i : Integrable (fun x => ↑(Real.exp (-(1 / (4 * a)) * (2 * Real.pi * ‖x‖) ^ 2)) * (FT g x * (starRingEnd ℂ) (FT g x))) volume
  simp only [e1, e2] at this
  --> this : ∫ (x : Space), ↑(Real.exp (-(1 / (4 * a)) * (2 * Real.pi * ‖x‖) ^ 2)) * (FT g x * (starRingEnd ℂ) (FT g x)) = ∫ (y : Space × Space), ↑(√(a / Real.pi) ^ 3 * (Real.exp (-a * ‖y.1 - y.2‖ ^ 2) * (g y.1 * g y.2)))
  have r := integral_re i
  --> r : ∫ (x : Space), RCLike.re (↑(Real.exp (-(1 / (4 * a)) * (2 * Real.pi * ‖x‖) ^ 2)) * (FT g x * (starRingEnd ℂ) (FT g x))) = RCLike.re (∫ (x : Space), ↑(Real.exp (-(1 / (4 * a)) * (2 * Real.pi * ‖x‖) ^ 2)) * (FT g x * (starRingEnd ℂ) (FT g x)))
  rw [this, integral_complex_ofReal, integral_const_mul] at r
  --> r : … = RCLike.re ↑(√(a / Real.pi) ^ 3 * ∫ (a_1 : Space × Space), Real.exp (-a * ‖a_1.1 - a_1.2‖ ^ 2) * (g a_1.1 * g a_1.2))
  simpa only [RCLike.re_to_complex, Complex.re_ofReal_mul, Complex.ofReal_re, kf] using r

def af (κ : ℝ) (f g : Space → ℝ) : ℝ := gf f g + κ * ov f g
lemma duality {κ w : ℝ} (hκ : 0 < κ) {n : ℕ} {c a : ℕ → ℝ} (ha : ∀ j < n, 0 < a j)
    (h : ∀ p > 0, 1/(p^2+κ) ≤ w + gs n c (fun j => 1/(4*a j)) p) {g u : Space → ℝ} (hg : Dom g) (hu : Sm u) :
    2 * ov g u ≤ af κ u u + (w * ov g g + kf (fun x y => gs n (fun j => c j * Real.sqrt (a j/Real.pi)^3) a ‖x-y‖) g g) := by
  let I : (Space → ℝ) → ℝ → Prop := fun f v => Integrable f ∧ ∫ x, f x = v
  have A : ∀ {f g v w}, I f v → I g w → I (fun x => f x + g x) (v+w) := fun h k => ⟨h.1.add k.1, by rw [integral_add h.1 k.1, h.2, k.2]⟩
  have M : ∀ {f v} c, I f v → I (fun x => c * f x) (c*v) := fun c h => ⟨h.1.const_mul c, by rw [integral_const_mul, h.2]⟩
  have S : ∀ {ι : Type} (s : Finset ι) {f : ι → Space → ℝ} {v : ι → ℝ}, (∀ i ∈ s, I (f i) (v i)) → I (fun x => ∑ i ∈ s, f i x) (∑ i ∈ s, v i) := fun s _ _ h =>
    ⟨integrable_finset_sum _ fun i hi => (h i hi).1, by rw [integral_finset_sum _ fun i hi => (h i hi).1]; /-> ι✝ : Type;  s : Finset ι✝;  x✝¹ : ι✝ → Space → ℝ;  x✝ : ι✝ → ℝ;  h : ∀ i ∈ s, I (x✝¹ i) (x✝ i)  ⊢ ∑ i ∈ s, ∫ (a : Space), x✝¹ i a ∂volume = ∑ i ∈ s, x✝ i -/ exact sum_congr rfl fun i hi => (h i hi).2⟩
  have h1 := M 2 (planch hg hu.dom)
  --> h1 : I (fun x => 2 * (FT u x * (starRingEnd ℂ) (FT g x)).re) (2 * ov g u)
  have h3 := S (range n) fun j hj => M (c j) ⟨(planch hg hg).1.bdd_mul (c := 1) (Continuous.aestronglyMeasurable (by fun_prop))
    (ae_of_all _ fun x => exp_le1 (by have := ha j (mem_range.1 hj); positivity) _), ft_gauss hg (ha j (mem_range.1 hj))⟩
  --> h3 : I (fun x => ∑ i ∈ range n, c i * (Real.exp (-(1 / (4 * a i)) * (2 * Real.pi * ‖x‖) ^ 2) * (FT g x * (starRingEnd ℂ) (FT g x)).re)) (∑ i ∈ range n, c i * (√(a i / Real.pi) ^ 3 * kf (fun x y => Real.exp (-a i * ‖x - y‖ ^ 2)) g g))
  have h2 := A (A (S univ fun k _ => planch (hu.dd k) (hu.dd k)) (M κ (planch hu.dom hu.dom))) (A (M w (planch hg hg)) h3)
  unfold gs; rw [kf_sum _ (fun j hj => ker_exp (ha j (mem_range.1 hj)).le) _ hg hg]; simp only [mul_assoc (c _)]
  --> ⊢ 2 * ov g u ≤ af κ u u + (w * ov g g + ∑ x ∈ range n, c x * (√(a x / Real.pi) ^ 3 * kf (fun x_1 y => Real.exp (-a x * ‖x_1 - y‖ ^ 2)) g g))
  rw [af, gf, ← h1.2, ← h2.2]
  --> ⊢ ∫ (x : Space), (fun x => 2 * (FT u x * (starRingEnd ℂ) (FT g x)).re) x ≤ ∫ (x : Space), (fun x => ∑ i, (FT (Dv i u) x * (starRingEnd ℂ) (FT (Dv i u) x)).re + κ * (FT u x * (starRingEnd ℂ) (FT u x)).re + (w * (FT g x * (starRingEnd ℂ) (FT g x)).re + ∑ i ∈ range n, c i * (Real.exp (-(1 / (4 * a i)) * (2 * Real.pi * ‖x‖) ^ 2) * (FT g x * (starRingEnd ℂ) (FT g x)).re))) x
  refine integral_mono_ae h1.1 h2.1 ?_
  --> ⊢ … ≤ᵐ[volume] fun x => …
  filter_upwards [Measure.ae_ne volume 0] with x hx
  --> x : Space;  hx : x ≠ 0
  --> ⊢ 2 * (FT u x * (starRingEnd ℂ) (FT g x)).re ≤ ∑ i, (FT (Dv i u) x * (starRingEnd ℂ) (FT (Dv i u) x)).re + κ * (FT u x * (starRingEnd ℂ) (FT u x)).re + (w * (FT g x * (starRingEnd ℂ) (FT g x)).re + ∑ i ∈ range n, c i * (Real.exp (-(1 / (4 * a i)) * (2 * Real.pi * ‖x‖) ^ 2) * (FT g x * (starRingEnd ℂ) (FT g x)).re))
  have hp := h (2*Real.pi*‖x‖) (by have := norm_pos_iff.2 hx; /-> this : 0 < ‖x‖  ⊢ 2 * Real.pi * ‖x‖ > 0 -/ positivity)
  --> hp : 1 / ((2 * Real.pi * ‖x‖) ^ 2 + κ) ≤ w + gs n c (fun j => 1 / (4 * a j)) (2 * Real.pi * ‖x‖)
  simp only [← mul_assoc (c _), ← sum_mul, ← add_mul]
  --> ⊢ … ≤ … + (w + ∑ i ∈ range n, c i * …) * …
  have e : ∑ k, (FT (Dv k u) x * conj (FT (Dv k u) x)).re = (2*Real.pi*‖x‖)^2 * (FT u x * conj (FT u x)).re := by
    rw [mul_pow, EuclideanSpace.norm_sq_eq]; simp [ft_der hu, Fin.sum_univ_three]; ring
  rw [e, ← add_mul]
  --> ⊢ … ≤ ((2 * Real.pi * ‖x‖) ^ 2 + κ) * … + …
  have hq : 0 < (2*Real.pi*‖x‖)^2 + κ := by positivity
  refine le_trans ?_ (add_le_add le_rfl (mul_le_mul_of_nonneg_right hp (by rw [Complex.mul_conj]; /-> ⊢ 0 ≤ (↑(Complex.normSq (FT g x))).re -/ exact Complex.normSq_nonneg _)))
  --> ⊢ … ≤ … + 1 / ((2 * Real.pi * ‖x‖) ^ 2 + κ) * …
  generalize (2*Real.pi*‖x‖)^2 + κ = q at *
  --> q : ℝ;  hp : 1 / q ≤ w + gs n c (fun j => 1 / (4 * a j)) (2 * Real.pi * ‖x‖);  hq : 0 < q
  --> ⊢ … ≤ q * … + 1 / q * …
  simp; field_simp
  --> ⊢ 2 * ((FT u x).re * (FT g x).re + (FT u x).im * (FT g x).im) * q ≤ q ^ 2 * ((FT u x).re ^ 2 + (FT u x).im ^ 2) + ((FT g x).re ^ 2 + (FT g x).im ^ 2)
  nlinarith [sq_nonneg (q*(FT u x).re - (FT g x).re), sq_nonneg (q*(FT u x).im - (FT g x).im)]
end
end

/-! ## Hardy -/
section
noncomputable section
open MeasureTheory Finset ComplexConjugate
open scoped ContDiff

lemma ov_nonneg (f : Space → ℝ) : 0 ≤ ov f f := integral_nonneg fun _ => mul_self_nonneg _
lemma gf_nonneg (f : Space → ℝ) : 0 ≤ gf f f := sum_nonneg fun _ _ => ov_nonneg _
lemma hardy0 {u : Space → ℝ} (hu : Sm u) (C : Space) {e : ℝ} (he : 0 < e) :
    Integrable (fun x => u x^2/(‖x-C‖^2+e)) ∧ ∫ x, u x^2/(‖x-C‖^2+e) ≤ 4 * gf u u := by
  let q : Space → ℝ := fun x => (‖x-C‖^2+e)⁻¹
  have qp : ∀ x : Space, 0 < ‖x-C‖^2+e := fun x => by positivity
  have bq : Bdd q := ⟨by fun_prop, e⁻¹, fun x => by
    --> x : Space  ⊢ ‖q x‖ ≤ e⁻¹
    rw [Real.norm_of_nonneg (by positivity)]; /-> ⊢ q x ≤ e⁻¹ -/ exact inv_anti₀ he (by simp)⟩
  let v : Fin 3 → Space → ℝ := fun k x => (x k - C k) * q x
  have nn : ∀ x : Space, ‖x-C‖^2 = ∑ k, (x k - C k)^2 := fun x => by simp [EuclideanSpace.norm_sq_eq]
  have bv : ∀ k, Bdd (v k) := fun k => ⟨by fun_prop, 1 + e⁻¹, fun x => by
    --> k : Fin 3;  x : Space  ⊢ ‖v k x‖ ≤ 1 + e⁻¹
    rw [norm_mul, Real.norm_of_nonneg (r := q x) (by positivity), mul_inv_le_iff₀ (qp x)]
    --> ⊢ ‖x.ofLp k - C.ofLp k‖ ≤ (1 + e⁻¹) * (‖x - C‖ ^ 2 + e)
    have h1 : ‖x k - C k‖ ≤ ‖x-C‖ := PiLp.norm_apply_le (x-C) k
    nlinarith [inv_mul_cancel₀ he.ne', sq_nonneg (‖x-C‖-1), show 0 ≤ e⁻¹*‖x-C‖^2 by positivity, norm_nonneg (x-C)]⟩
  have dv : ∀ k x, DifferentiableAt ℝ (v k) x ∧ fderiv ℝ (v k) x (EuclideanSpace.single k 1) = q x + (-2) * (v k x * v k x) := fun k x => by
    --> k : Fin 3;  x : Space
    --> ⊢ DifferentiableAt ℝ (v k) x ∧ (fderiv ℝ (v k) x) (EuclideanSpace.single k 1) = q x + -2 * (v k x * v k x)
    have h1 := (hasDerivAt_inv (qp x).ne').comp_hasFDerivAt x ((((hasFDerivAt_id x).sub_const C).norm_sq).add_const e)
    --> h1 : HasFDerivAt ((fun y => y⁻¹) ∘ fun x => ‖id x - C‖ ^ 2 + e) (-((‖x - C‖ ^ 2 + e) ^ 2)⁻¹ • 2 • (innerSL ℝ) (id x - C) ∘SL ContinuousLinearMap.id ℝ Space) x
    have h2 : HasFDerivAt (v k) _ x := ((EuclideanSpace.proj (𝕜 := ℝ) k).hasFDerivAt.sub_const (C k)).mul h1
    --> h2 : HasFDerivAt (v k) (((EuclideanSpace.proj k) x - C.ofLp k) • -((‖x - C‖ ^ 2 + e) ^ 2)⁻¹ • 2 • (innerSL ℝ) (id x - C) ∘SL ContinuousLinearMap.id ℝ Space + q x • EuclideanSpace.proj k) x
    refine ⟨h2.differentiableAt, ?_⟩
    --> ⊢ (fderiv ℝ (v k) x) (EuclideanSpace.single k 1) = q x + -2 * (v k x * v k x)
    rw [h2.fderiv]; simp [v, q, EuclideanSpace.inner_single_right]; field_simp; /-> ⊢ -((x.ofLp k - C.ofLp k) ^ 2 * 2) + (‖x - C‖ ^ 2 + e) = ‖x - C‖ ^ 2 + e + -((x.ofLp k - C.ofLp k) ^ 2 * 2) -/ ring
  have d := hu.dom
  --> d : Dom u
  have key : ∀ k, ∫ x, (2*q x + (-5)*(v k x * v k x)) * (u x * u x) ≤ 4 * ov (Dv k u) (Dv k u) := fun k => by
    --> k : Fin 3  ⊢ ∫ (x : Space), (2 * q x + -5 * (v k x * v k x)) * (u x * u x) ≤ 4 * ov (Dv k u) (Dv k u)
    have d1 := hu.dd k; have b := bv k
    --> d1 : Dom (Dv k u);  b : Bdd (v k)
    have du : ∀ x, fderiv ℝ (fun x => u x * u x) x (EuclideanSpace.single k 1) = 2 * (u x * Dv k u x) := fun x => by
      --> x : Space  ⊢ (fderiv ℝ (fun x => u x * u x) x) (EuclideanSpace.single k 1) = 2 * (u x * Dv k u x)
      rw [fderiv_fun_mul (hu.diff x) (hu.diff x)]; simp [Dv]; /-> ⊢ u x * (fderiv ℝ u x) (EuclideanSpace.single k 1) + u x * (fderiv ℝ u x) (EuclideanSpace.single k 1) = 2 * (u x * (fderiv ℝ u x) (EuclideanSpace.single k 1)) -/ ring
    have i1 := (Dom.bmul (bq.add ((Bdd.const (-2)).mul (b.mul b))) (d.mul d)).int
    --> i1 : Integrable (fun x => (q x + -2 * (v k x * v k x)) * (u x * u x)) volume
    have i2 := (Dom.bmul b ((d.mul d1).cmul 2)).int
    --> i2 : Integrable (fun x => v k x * (2 * (u x * Dv k u x))) volume
    have := integral_mul_fderiv_eq_neg_fderiv_mul_of_integrable (μ := volume) (f := v k) (g := fun x => u x * u x) (v := EuclideanSpace.single k 1)
      (by simpa only [(dv k _).2] using i1) (by simpa only [du] using i2) (Dom.bmul b (d.mul d)).int (fun x _ => (dv k x).1) (fun x _ => (hu.diff x).mul (hu.diff x))
    --> this : ∫ (x : Space), v k x * (fderiv ℝ (fun x => u x * u x) x) (EuclideanSpace.single k 1) = -∫ (x : Space), (fderiv ℝ (v k) x) (EuclideanSpace.single k 1) * (u x * u x)
    simp only [du, (dv k _).2] at this
    --> this : ∫ (x : Space), v k x * (2 * (u x * Dv k u x)) = -∫ (x : Space), (q x + -2 * (v k x * v k x)) * (u x * u x)
    have m := integral_mono (Dom.bmul (((Bdd.const 2).mul bq).add ((Bdd.const (-5)).mul (b.mul b))) (d.mul d)).int (((d1.mul d1).int.const_mul 4).fun_add ((i1.fun_add i2).const_mul 2))
      (fun x => by dsimp only; /-> x : Space  ⊢ … ≤ 4 * (Dv k u x * Dv k u x) + 2 * ((q x + -2 * (v k x * v k x)) * (u x * u x) + v k x * (2 * (u x * Dv k u x))) -/ nlinarith [sq_nonneg (2*Dv k u x + v k x * u x)])
    --> m : ∫ (x : Space), (2 * q x + -5 * (v k x * v k x)) * (u x * u x) ≤ ∫ (x : Space), 4 * (Dv k u x * Dv k u x) + 2 * ((q x + -2 * (v k x * v k x)) * (u x * u x) + v k x * (2 * (u x * Dv k u x)))
    rw [integral_add ((d1.mul d1).int.const_mul 4) ((i1.fun_add i2).const_mul 2), integral_const_mul, integral_const_mul, integral_add i1 i2, this] at m
    --> m : … ≤ (4 * ∫ (a : Space), Dv k u a * Dv k u a) + 2 * ((∫ (a : Space), (q a + -2 * (v k a * v k a)) * (u a * u a)) + -∫ (x : Space), …)
    unfold ov; /-> ⊢ ∫ (x : Space), (2 * q x + -5 * (v k x * v k x)) * (u x * u x) ≤ 4 * ∫ (x : Space), Dv k u x * Dv k u x -/ linarith
  have i0 : Integrable (fun x => u x^2/(‖x-C‖^2+e)) := (d.sq.mulb bq).int
  have i := fun k => (Dom.bmul (((Bdd.const 2).mul bq).add ((Bdd.const (-5)).mul ((bv k).mul (bv k)))) (d.mul d)).int
  --> i : ∀ (k : Fin 3), Integrable (fun x => (2 * q x + -5 * (v k x * v k x)) * (u x * u x)) volume
  refine ⟨i0, ?_⟩
  --> ⊢ ∫ (x : Space), u x ^ 2 / (‖x - C‖ ^ 2 + e) ≤ 4 * gf u u
  rw [gf, mul_sum]; refine le_trans ?_ (sum_le_sum fun k _ => key k)
  --> ⊢ … ≤ ∑ i, ∫ (x : Space), (2 * q x + -5 * (v i x * v i x)) * (u x * u x)
  rw [← integral_finset_sum _ fun k _ => i k]
  --> ⊢ … ≤ ∫ (a : Space), ∑ i, (2 * q a + -5 * (v i a * v i a)) * (u a * u a)
  refine integral_mono i0 (integrable_finset_sum _ fun k _ => i k) fun x => ?_
  --> x : Space  ⊢ u x ^ 2 / (‖x - C‖ ^ 2 + e) ≤ ∑ i, (2 * q x + -5 * (v i x * v i x)) * (u x * u x)
  have : ∑ k, v k x * v k x = ‖x-C‖^2 * q x^2 := by rw [nn, sum_mul]; /-> ⊢ ∑ k, v k x * v k x = ∑ i, (x.ofLp i - C.ofLp i) ^ 2 * q x ^ 2 -/ exact sum_congr rfl fun k _ => by simp only [v]; /-> k : Fin 3;  x✝ : k ∈ univ  ⊢ (x.ofLp k - C.ofLp k) * q x * ((x.ofLp k - C.ofLp k) * q x) = (x.ofLp k - C.ofLp k) ^ 2 * q x ^ 2 -/ ring
  simp only [← sum_mul, sum_add_distrib, ← mul_sum, this]
  --> ⊢ u x ^ 2 / (‖x - C‖ ^ 2 + e) ≤ ((∑ i, 2) * q x + -5 * (‖x - C‖ ^ 2 * q x ^ 2)) * (u x * u x)
  have h2 : ‖x-C‖^2 * q x^2 ≤ q x := by simp only [q]; field_simp; /-> ⊢ ‖x - C‖ ^ 2 ≤ ‖x - C‖ ^ 2 + e -/ linarith
  change u x^2 * q x ≤ _
  --> ⊢ u x ^ 2 * q x ≤ ((∑ i, 2) * q x + -5 * (‖x - C‖ ^ 2 * q x ^ 2)) * (u x * u x)
  simp; /-> ⊢ u x ^ 2 * q x ≤ (3 * 2 * q x + -(5 * (‖x - C‖ ^ 2 * q x ^ 2))) * (u x * u x) -/ nlinarith [sq_nonneg (u x)]
lemma hardy {u : Space → ℝ} (hu : Sm u) (C : Space) :
    Integrable (fun x => u x^2/‖x-C‖^2) ∧ ∫ x, u x^2/‖x-C‖^2 ≤ 4 * gf u u := by
  have m := hu.dom.1
  --> m : Measurable u
  have h : ∫⁻ x, ENNReal.ofReal (u x^2/‖x-C‖^2) ≤ ENNReal.ofReal (4 * gf u u) := by
    refine le_of_tendsto' (lintegral_tendsto_of_tendsto_of_monotone (f := fun n x => ENNReal.ofReal (u x^2/(‖x-C‖^2+1/(n+1)))) (fun n => by fun_prop) (ae_of_all _ fun x a b hab => by dsimp only; gcongr) ?_) fun n => ?_
    --> ⊢ ∀ᵐ (x : Space), Filter.Tendsto (fun n => ENNReal.ofReal (u x ^ 2 / (‖x - C‖ ^ 2 + 1 / (↑n + 1)))) Filter.atTop (nhds (ENNReal.ofReal (u x ^ 2 / ‖x - C‖ ^ 2)))
    · filter_upwards [Measure.ae_ne volume C] with x hx
      --> x : Space;  hx : x ≠ C
      refine ENNReal.tendsto_ofReal (tendsto_const_nhds.div ?_ (by simpa [sub_eq_zero]))
      --> ⊢ Filter.Tendsto (fun n => ‖x - C‖ ^ 2 + 1 / (↑n + 1)) Filter.atTop (nhds (‖x - C‖ ^ 2))
      simpa using tendsto_one_div_add_atTop_nhds_zero_nat.const_add (‖x-C‖^2)
    --> n : ℕ
    --> ⊢ ∫⁻ (x : Space), ENNReal.ofReal (u x ^ 2 / (‖x - C‖ ^ 2 + 1 / (↑n + 1))) ≤ ENNReal.ofReal (4 * gf u u)
    · have := hardy0 hu C (e := 1/(n+1)) (by positivity)
      --> this : Integrable (fun x => u x ^ 2 / (‖x - C‖ ^ 2 + 1 / (↑n + 1))) volume ∧ ∫ (x : Space), u x ^ 2 / (‖x - C‖ ^ 2 + 1 / (↑n + 1)) ≤ 4 * gf u u
      rw [← ofReal_integral_eq_lintegral_ofReal this.1 (ae_of_all _ fun x => by dsimp; /-> x : Space  ⊢ 0 ≤ u x ^ 2 / (‖x - C‖ ^ 2 + 1 / (↑n + 1)) -/ positivity)]
      --> ⊢ ENNReal.ofReal (∫ (x : Space), u x ^ 2 / (‖x - C‖ ^ 2 + 1 / (↑n + 1))) ≤ ENNReal.ofReal (4 * gf u u)
      exact ENNReal.ofReal_le_ofReal this.2
  have p : 0 ≤ᵐ[volume] fun x => u x^2/‖x-C‖^2 := ae_of_all _ fun x => by dsimp; /-> x : Space  ⊢ 0 ≤ u x ^ 2 / ‖x - C‖ ^ 2 -/ positivity
  have me : AEStronglyMeasurable (fun x => u x^2/‖x-C‖^2) volume := Measurable.aestronglyMeasurable (by fun_prop)
  refine ⟨⟨me, (hasFiniteIntegral_iff_ofReal p).2 (h.trans_lt ENNReal.ofReal_lt_top)⟩, ?_⟩
  --> ⊢ ∫ (x : Space), u x ^ 2 / ‖x - C‖ ^ 2 ≤ 4 * gf u u
  rw [integral_eq_lintegral_of_nonneg_ae p me]
  --> ⊢ (∫⁻ (a : Space), ENNReal.ofReal (u a ^ 2 / ‖a - C‖ ^ 2)).toReal ≤ 4 * gf u u
  exact ENNReal.toReal_le_of_le_ofReal (by have := gf_nonneg u; positivity) h
lemma coul_int {u : Space → ℝ} (hu : Sm u) (C : Space) : Integrable (fun x => 1/‖x-C‖ * (u x * u x)) := by
  have m := hu.dom.1
  --> m : Measurable u
  refine ((hardy hu C).1.add hu.dom.sq.int).mono' (Measurable.aestronglyMeasurable (by fun_prop)) (ae_of_all _ fun x => ?_)
  --> x : Space  ⊢ ‖1 / ‖x - C‖ * (u x * u x)‖ ≤ ((fun x => u x ^ 2 / ‖x - C‖ ^ 2) + fun x => u x ^ 2) x
  rw [← sq, Real.norm_of_nonneg (by positivity)]; simp only [Pi.add_apply, div_eq_mul_inv, ← inv_pow]
  --> ⊢ 1 * ‖x - C‖⁻¹ * u x ^ 2 ≤ u x ^ 2 * ‖x - C‖⁻¹ ^ 2 + u x ^ 2
  nlinarith [mul_nonneg (sq_nonneg (u x)) (sq_nonneg (‖x-C‖⁻¹-1/2)), sq_nonneg (u x)]
/-- a Coulomb potential is bounded by a bounded one and a little kinetic energy -/
lemma coul_le {u U : Space → ℝ} (hu : Sm u) (hU : Bdd U) (C : Space) {Z η : ℝ} (hη : 0 ≤ η) (h : ∀ x, 0 < ‖x-C‖ → Z/‖x-C‖ ≤ U x + η/‖x-C‖^2) :
    Z * pf (fun x => 1/‖x-C‖) u u ≤ pf U u u + 4*η*gf u u := by
  have i := (Dom.bmul hU (hu.dom.mul hu.dom)).int
  --> i : Integrable (fun x => U x * (u x * u x)) volume
  have H := hardy hu C
  --> H : Integrable (fun x => u x ^ 2 / ‖x - C‖ ^ 2) volume ∧ ∫ (x : Space), u x ^ 2 / ‖x - C‖ ^ 2 ≤ 4 * gf u u
  have := integral_mono_ae ((coul_int hu C).const_mul Z) (i.fun_add (H.1.const_mul η)) (by
    --> ⊢ (fun x => Z * (1 / ‖x - C‖ * (u x * u x))) ≤ᵐ[volume] fun i => U i * (u i * u i) + η * (u i ^ 2 / ‖i - C‖ ^ 2)
    filter_upwards [Measure.ae_ne volume C] with x hx
    --> x : Space;  hx : x ≠ C
    --> ⊢ Z * (1 / ‖x - C‖ * (u x * u x)) ≤ U x * (u x * u x) + η * (u x ^ 2 / ‖x - C‖ ^ 2)
    have := mul_le_mul_of_nonneg_right (h x (norm_pos_iff.2 (sub_ne_zero.2 hx))) (sq_nonneg (u x))
    --> this : Z / ‖x - C‖ * u x ^ 2 ≤ (U x + η / ‖x - C‖ ^ 2) * u x ^ 2
    linear_combination this)
  --> this : ∫ (x : Space), Z * (1 / ‖x - C‖ * (u x * u x)) ≤ ∫ (x : Space), U x * (u x * u x) + η * (u x ^ 2 / ‖x - C‖ ^ 2)
  rw [integral_add i (H.1.const_mul η), integral_const_mul, integral_const_mul] at this
  --> this : Z * ∫ (a : Space), 1 / ‖a - C‖ * (u a * u a) ≤ (∫ (a : Space), U a * (u a * u a)) + η * ∫ (a : Space), u a ^ 2 / ‖a - C‖ ^ 2
  unfold pf; /-> ⊢ Z * ∫ (x : Space), (fun x => 1 / ‖x - C‖) x * (u x * u x) ≤ (∫ (x : Space), U x * (u x * u x)) + 4 * η * gf u u -/ nlinarith [H.2]
end
end

/-! ## Low -/
section
noncomputable section
open MeasureTheory Finset ComplexConjugate

def rho (i : ℕ) : ℝ := Real.exp ((i:ℝ)/4000 - 18)
lemma rho_pos (i) : 0 < rho i := Real.exp_pos _
def Cell (r : ℝ) (i : ℕ) (θ : ℝ) : Prop := 0 < r ∧ 0 ≤ θ ∧ θ ≤ 1 ∧
  if i = 0 then r ≤ rho (i+1) else rho i ≤ r ∧ (i < 100000 → r ≤ rho (i+1) ∧ r^2 = (1-θ)*rho i^2 + θ*rho (i+1)^2)
lemma cell_ex {r : ℝ} (hr : 0 < r) : ∃ i < 100001, ∃ θ, Cell r i θ := by
  have : ∀ n, ∃ i ≤ n, (i ≠ 0 → rho i ≤ r) ∧ (i < n → r ≤ rho (i+1)) := fun n => by
    --> n : ℕ  ⊢ ∃ i ≤ n, (i ≠ 0 → rho i ≤ r) ∧ (i < n → r ≤ rho (i + 1))
    induction n with
    --> ⊢ ∃ i ≤ 0, (i ≠ 0 → rho i ≤ r) ∧ (i < 0 → r ≤ rho (i + 1))
    | zero => exact ⟨0, by simp⟩
    | succ n ih =>
      --> ih : ∃ i ≤ n, (i ≠ 0 → rho i ≤ r) ∧ (i < n → r ≤ rho (i + 1))
      --> ⊢ ∃ i ≤ n + 1, (i ≠ 0 → rho i ≤ r) ∧ (i < n + 1 → r ≤ rho (i + 1))
      obtain ⟨i, h1, h2, h3⟩ := ih
      --> i : ℕ;  h1 : i ≤ n;  h2 : i ≠ 0 → rho i ≤ r;  h3 : i < n → r ≤ rho (i + 1)
      rcases le_total r (rho (n+1)) with h | h
      --> h : r ≤ rho (n + 1)
      · exact ⟨i, by omega, h2, fun _ => by rcases h1.lt_or_eq with k | rfl <;> tauto⟩
      --> h : rho (n + 1) ≤ r
      · exact ⟨n+1, le_rfl, fun _ => h, by simp⟩
  obtain ⟨i, h1, h2, h3⟩ := this 100000
  --> i : ℕ;  h1 : i ≤ 100000;  h2 : i ≠ 0 → rho i ≤ r;  h3 : i < 100000 → r ≤ rho (i + 1)
  refine ⟨i, by omega, ?_⟩
  --> ⊢ ∃ θ, Cell r i θ
  by_cases h0 : i = 0
  --> h0 : i = 0
  · exact ⟨0, hr, le_rfl, zero_le_one, by rw [if_pos h0]; /-> ⊢ r ≤ rho (i + 1) -/ exact h3 (by omega)⟩
  --> h0 : ¬i = 0
  by_cases h4 : i < 100000
  --> h4 : i < 100000
  · have := rho_pos i
    --> this : 0 < rho i
    obtain ⟨a, b, ha, hb, hab, e⟩ := Icc_subset_segment (𝕜 := ℝ) (show r^2 ∈ Set.Icc (rho i^2) (rho (i+1)^2) from ⟨by gcongr; exact h2 h0, by gcongr; exact h3 h4⟩)
    --> a b : ℝ;  ha : 0 ≤ a;  hb : 0 ≤ b;  hab : a + b = 1;  e : a • rho i ^ 2 + b • rho (i + 1) ^ 2 = r ^ 2
    exact ⟨b, hr, hb, by linarith, by rw [if_neg h0]; /-> ⊢ rho i ≤ r ∧ (i < 100000 → r ≤ rho (i + 1) ∧ r ^ 2 = (1 - b) * rho i ^ 2 + b * rho (i + 1) ^ 2) -/ exact ⟨h2 h0, fun _ => ⟨h3 h4, by rw [← e, ← hab]; /-> ⊢ a • rho i ^ 2 + b • rho (i + 1) ^ 2 = (a + b - b) * rho i ^ 2 + b * rho (i + 1) ^ 2 -/ simp⟩⟩⟩
  --> h4 : ¬i < 100000
  · exact ⟨0, hr, le_rfl, zero_le_one, by rw [if_neg h0]; /-> ⊢ rho i ≤ r ∧ (i < 100000 → r ≤ rho (i + 1) ∧ r ^ 2 = (1 - 0) * rho i ^ 2 + 0 * rho (i + 1) ^ 2) -/ tauto⟩
def Low (F : ℝ → ℝ) (L : ℕ → ℕ → ℝ) : Prop := ∀ r i θ, Cell r i θ → (1-θ)*L i 0 + θ*L i 1 ≤ F r
lemma Low.add {F G L M} (h : Low F L) (k : Low G M) : Low (fun r => F r + G r) (fun i e => L i e + M i e) :=
  fun r i θ c => by linarith [h r i θ c, k r i θ c]
lemma Low.const (c : ℝ) : Low (fun _ => c) (fun _ _ => c) := fun r i θ _ => by linarith
lemma Low.sum {n : ℕ} {F : ℕ → ℝ → ℝ} {L : ℕ → ℕ → ℕ → ℝ} (h : ∀ j < n, Low (F j) (L j)) : Low (fun r => ∑ j ∈ range n, F j r) (fun i e => ∑ j ∈ range n, L j i e) :=
  fun r i θ c => by simp only [mul_sum, ← sum_add_distrib]; /-> ⊢ ∑ x ∈ range n, ((1 - θ) * L x i 0 + θ * L x i 1) ≤ ∑ j ∈ range n, F j r -/ exact sum_le_sum fun j hj => h j (mem_range.1 hj) r i θ c
def lgs (c a : ℝ) (i e : ℕ) : ℝ :=
  if a ≤ 0 then c else if i = 0 then min c (c * Real.exp (-a*rho (i+1)^2)) else if i < 100000 then
    (if e = 0 then c * Real.exp (-a*rho i^2) else min (c * Real.exp (-a*rho (i+1)^2)) (c * Real.exp (-a*rho i^2) * (1 - a*(rho (i+1)^2 - rho i^2))))
  else min 0 (c * Real.exp (-a*rho i^2))
lemma sandw {θ c x y z f : ℝ} (h0 : 0 ≤ θ) (h1 : f ≤ (1-θ)*x + θ*y) (h2 : (1-θ)*x + θ*z ≤ f) : (1-θ)*(c*x) + θ*min (c*y) (c*z) ≤ c*f := by
  have := mul_le_mul_of_nonneg_left (min_le_left (c*y) (c*z)) h0
  --> this : θ * min (c * y) (c * z) ≤ θ * (c * y)
  have := mul_le_mul_of_nonneg_left (min_le_right (c*y) (c*z)) h0
  --> this : θ * min (c * y) (c * z) ≤ θ * (c * z)
  rcases le_total 0 c with h | h <;> nlinarith
lemma sandw1 {c y z f : ℝ} (h1 : f ≤ y) (h2 : z ≤ f) : min (c*y) (c*z) ≤ c*f := by
  simpa using sandw (θ := 1) (c := c) (x := 0) (y := y) (z := z) (f := f) zero_le_one (by simpa) (by simpa)
lemma cc1 (θ x : ℝ) : (1-θ)*x + θ*x = x := by ring
lemma Low.gauss (c : ℝ) {a : ℝ} (ha : 0 ≤ a) : Low (fun r => c * Real.exp (-a*r^2)) (lgs c a) := by
  rintro r i θ ⟨hr, h0, h1, h⟩
  --> r : ℝ;  i : ℕ;  θ : ℝ;  hr : 0 < r;  h0 : 0 ≤ θ;  h1 : θ ≤ 1
  --> h : if i = 0 then r ≤ rho (i + 1) else rho i ≤ r ∧ (i < 100000 → r ≤ rho (i + 1) ∧ r ^ 2 = (1 - θ) * rho i ^ 2 + θ * rho (i + 1) ^ 2)
  --> ⊢ (1 - θ) * lgs c a i 0 + θ * lgs c a i 1 ≤ (fun r => c * Real.exp (-a * r ^ 2)) r
  have mo : ∀ {x y : ℝ}, 0 < x → x ≤ y → Real.exp (-a*y^2) ≤ Real.exp (-a*x^2) := fun hx hy => by simp only [neg_mul]; /-> hx : 0 < x✝;  hy : x✝ ≤ y✝  ⊢ Real.exp (-(a * y✝ ^ 2)) ≤ Real.exp (-(a * x✝ ^ 2)) -/ gcongr
  simp only [lgs, if_true, one_ne_zero, if_false]
  split_ifs with k1 k2 k3
  --> k1 : a ≤ 0  ⊢ (1 - θ) * c + θ * c ≤ c * Real.exp (-a * r ^ 2)
  · simp [le_antisymm k1 ha, cc1]
  --> k1 : ¬a ≤ 0;  k2 : i = 0
  --> ⊢ (1 - θ) * min c (c * Real.exp (-a * rho (i + 1) ^ 2)) + θ * min c (c * Real.exp (-a * rho (i + 1) ^ 2)) ≤ c * Real.exp (-a * r ^ 2)
  · rw [if_pos k2] at h; rw [cc1]
    --> h : r ≤ rho (i + 1)  ⊢ min c (c * Real.exp (-a * rho (i + 1) ^ 2)) ≤ c * Real.exp (-a * r ^ 2)
    simpa only [mul_one] using sandw1 (c := c) ((le_abs_self _).trans (exp_le1 ha r)) (mo hr h)
  --> k1 : ¬a ≤ 0;  k2 : ¬i = 0;  k3 : i < 100000
  --> ⊢ (1 - θ) * (c * Real.exp (-a * rho i ^ 2)) + θ * min (c * Real.exp (-a * rho (i + 1) ^ 2)) (c * Real.exp (-a * rho i ^ 2) * (1 - a * (rho (i + 1) ^ 2 - rho i ^ 2))) ≤ c * Real.exp (-a * r ^ 2)
  · rw [if_neg k2] at h; rw [mul_assoc c, (h.2 k3).2]
    --> h : rho i ≤ r ∧ (i < 100000 → r ≤ rho (i + 1) ∧ r ^ 2 = (1 - θ) * rho i ^ 2 + θ * rho (i + 1) ^ 2)
    --> ⊢ … + θ * min … (c * (Real.exp (-a * rho i ^ 2) * …)) ≤ c * Real.exp (-a * ((1 - θ) * rho i ^ 2 + θ * rho (i + 1) ^ 2))
    refine sandw h0 ?_ ?_
    --> ⊢ … ≤ (1 - θ) * Real.exp (-a * rho i ^ 2) + θ * Real.exp (-a * rho (i + 1) ^ 2)
    · have := convexOn_exp.2 (Set.mem_univ (-a*rho i^2)) (Set.mem_univ (-a*rho (i+1)^2)) (sub_nonneg.2 h1) h0 (by ring)
      --> this : Real.exp ((1 - θ) • (-a * rho i ^ 2) + θ • (-a * rho (i + 1) ^ 2)) ≤ (1 - θ) • Real.exp (-a * rho i ^ 2) + θ • Real.exp (-a * rho (i + 1) ^ 2)
      refine le_trans (le_of_eq ?_) this; congr 1; simp only [smul_eq_mul]; /-> ⊢ -a * ((1 - θ) * rho i ^ 2 + θ * rho (i + 1) ^ 2) = (1 - θ) * (-a * rho i ^ 2) + θ * (-a * rho (i + 1) ^ 2) -/ ring
    --> ⊢ (1 - θ) * Real.exp (-a * rho i ^ 2) + θ * … ≤ …
    · rw [show -a*((1-θ)*rho i^2+θ*rho (i+1)^2) = -a*rho i^2 + -a*θ*(rho (i+1)^2-rho i^2) by ring, Real.exp_add]
      --> ⊢ … ≤ Real.exp (-a * rho i ^ 2) * Real.exp (-a * θ * (rho (i + 1) ^ 2 - rho i ^ 2))
      linarith [mul_le_mul_of_nonneg_left (Real.add_one_le_exp (-a*θ*(rho (i+1)^2-rho i^2))) (Real.exp_pos (-a*rho i^2)).le]
  --> k1 : ¬a ≤ 0;  k2 : ¬i = 0;  k3 : ¬i < 100000
  --> ⊢ (1 - θ) * min 0 (c * Real.exp (-a * rho i ^ 2)) + θ * min 0 (c * Real.exp (-a * rho i ^ 2)) ≤ c * Real.exp (-a * r ^ 2)
  · rw [if_neg k2] at h; rw [cc1, min_comm]
    --> h : rho i ≤ r ∧ (i < 100000 → r ≤ rho (i + 1) ∧ r ^ 2 = (1 - θ) * rho i ^ 2 + θ * rho (i + 1) ^ 2)
    --> ⊢ min (c * Real.exp (-a * rho i ^ 2)) 0 ≤ c * Real.exp (-a * r ^ 2)
    simpa only [mul_zero] using sandw1 (c := c) (mo (rho_pos i) h.1) (Real.exp_pos _).le
lemma Low.gs {n : ℕ} (c : ℕ → ℝ) {a : ℕ → ℝ} (ha : ∀ j < n, 0 ≤ a j) : Low (gs n c a) (fun i e => ∑ j ∈ range n, lgs (c j) (a j) i e) :=
  Low.sum fun j hj => Low.gauss _ (ha j hj)
def lsg (α η : ℝ) (i e : ℕ) : ℝ :=
  if i = 0 then α/rho (i+1) + η/rho (i+1)^2 else if i < 100000 then
    (if e = 0 then α/rho i + η/rho i^2 else min (α/rho (i+1)) (α*((3 - (rho (i+1)/rho i)^2)/(2*rho i))) + η*((2 - (rho (i+1)/rho i)^2)/rho i^2))
  else min 0 (α/rho i)
lemma Low.sing {α η : ℝ} (hη : 0 ≤ η) (hα : 0 ≤ α + η/rho 1) : Low (fun r => α/r + η/r^2) (lsg α η) := by
  rintro r i θ ⟨hr, h0, h1, h⟩
  --> r : ℝ;  i : ℕ;  θ : ℝ;  hr : 0 < r;  h0 : 0 ≤ θ;  h1 : θ ≤ 1
  --> h : if i = 0 then r ≤ rho (i + 1) else rho i ≤ r ∧ (i < 100000 → r ≤ rho (i + 1) ∧ r ^ 2 = (1 - θ) * rho i ^ 2 + θ * rho (i + 1) ^ 2)
  --> ⊢ (1 - θ) * lsg α η i 0 + θ * lsg α η i 1 ≤ (fun r => α / r + η / r ^ 2) r
  have p := rho_pos i; have q := rho_pos (i+1)
  --> p : 0 < rho i;  q : 0 < rho (i + 1)
  simp only [lsg, if_true, one_ne_zero, if_false]
  --> ⊢ (((1 - θ) * if i = 0 then α / rho (i + 1) + η / rho (i + 1) ^ 2 else if i < 100000 then α / rho i + η / rho i ^ 2 else min 0 (α / rho i)) + θ * if i = 0 then α / rho (i + 1) + η / rho (i + 1) ^ 2 else if i < 100000 then min (α / rho (i + 1)) (α * ((3 - (rho (i + 1) / rho i) ^ 2) / (2 * rho i))) + η * ((2 - (rho (i + 1) / rho i) ^ 2) / rho i ^ 2) else min 0 (α / rho i)) ≤ α / r + η / r ^ 2
  split_ifs with k2 k3
  --> k2 : i = 0
  --> ⊢ (1 - θ) * (α / rho (i + 1) + η / rho (i + 1) ^ 2) + θ * (α / rho (i + 1) + η / rho (i + 1) ^ 2) ≤ α / r + η / r ^ 2
  · rw [if_pos k2] at h; rw [cc1]; subst k2
    --> h : r ≤ rho (0 + 1);  p : 0 < rho 0;  q : 0 < rho (0 + 1)
    --> ⊢ α / rho (0 + 1) + η / rho (0 + 1) ^ 2 ≤ α / r + η / r ^ 2
    have e : ∀ r : ℝ, α/r + η/r^2 = (α + η/r)/r := fun r => by ring
    rw [e, e]; /-> ⊢ (α + η / rho (0 + 1)) / rho (0 + 1) ≤ (α + η / r) / r -/ exact div_le_div₀ (hα.trans (by gcongr)) (by gcongr) hr h
  --> k2 : ¬i = 0;  k3 : i < 100000
  --> ⊢ (1 - θ) * (α / rho i + η / rho i ^ 2) + θ * (… + …) ≤ α / r + η / r ^ 2
  · rw [if_neg k2] at h; obtain ⟨h3, e⟩ := h.2 k3; have h2 := h.1
    --> h : rho i ≤ r ∧ (i < 100000 → r ≤ rho (i + 1) ∧ r ^ 2 = (1 - θ) * rho i ^ 2 + θ * rho (i + 1) ^ 2)
    --> h3 : r ≤ rho (i + 1);  e : r ^ 2 = (1 - θ) * rho i ^ 2 + θ * rho (i + 1) ^ 2;  h2 : rho i ≤ r
    generalize rho i = x at *; generalize rho (i+1) = y at *
    --> x : ℝ;  p : 0 < x;  h2 : x ≤ r;  y : ℝ;  q : 0 < y;  h3 : r ≤ y
    --> h : x ≤ r ∧ (i < 100000 → r ≤ y ∧ r ^ 2 = (1 - θ) * x ^ 2 + θ * y ^ 2)
    --> e : r ^ 2 = (1 - θ) * x ^ 2 + θ * y ^ 2
    --> ⊢ (1 - θ) * (α / x + η / x ^ 2) + θ * (min (α / y) (α * ((3 - (y / x) ^ 2) / (2 * x))) + η * ((2 - (y / x) ^ 2) / x ^ 2)) ≤ α / r + η / r ^ 2
    have A := sandw (c := α) (x := x⁻¹) (y := y⁻¹) (z := (3-(y/x)^2)/(2*x)) (f := r⁻¹) h0 (by
      --> ⊢ r⁻¹ ≤ (1 - θ) * x⁻¹ + θ * y⁻¹
      have t : ∀ x > 0, (3*r^2 - x^2)/(2*r^3) ≤ x⁻¹ := fun x hx => by
        --> p : 0 < x✝;  h2 : x✝ ≤ r;  h : x✝ ≤ r ∧ (i < 100000 → r ≤ y ∧ r ^ 2 = (1 - θ) * x✝ ^ 2 + θ * y ^ 2)
        --> e : r ^ 2 = (1 - θ) * x✝ ^ 2 + θ * y ^ 2;  hx : x > 0  ⊢ (3 * r ^ 2 - x ^ 2) / (2 * r ^ 3) ≤ x⁻¹
        field_simp; /-> ⊢ x * (3 * r ^ 2 - x ^ 2) ≤ r ^ 3 * 2 -/ nlinarith [show 0 ≤ (x-r)^2*(x+2*r) by positivity]
      refine le_trans (le_of_eq ?_) (add_le_add (mul_le_mul_of_nonneg_left (t x p) (sub_nonneg.2 h1)) (mul_le_mul_of_nonneg_left (t y q) h0))
      --> ⊢ r⁻¹ = (1 - θ) * ((3 * r ^ 2 - x ^ 2) / (2 * r ^ 3)) + θ * ((3 * r ^ 2 - y ^ 2) / (2 * r ^ 3))
      field_simp; linarith) (by
      --> ⊢ (1 - θ) * x⁻¹ + θ * ((3 - (y / x) ^ 2) / (2 * x)) ≤ r⁻¹
      field_simp; /-> ⊢ ((1 - θ) * x ^ 2 * 2 + θ * (x ^ 2 * 3 - y ^ 2)) * r ≤ x ^ 3 * 2 -/ nlinarith [show 0 ≤ (x-r)^2*(r+2*x) by positivity])
    --> A : (1 - θ) * (α * x⁻¹) + θ * min (α * y⁻¹) (α * ((3 - (y / x) ^ 2) / (2 * x))) ≤ α * r⁻¹
    have B : (1-θ)/x^2 + θ*((2-(y/x)^2)/x^2) ≤ 1/r^2 := by
      rw [show (1-θ)/x^2 + θ*((2-(y/x)^2)/x^2) = (2*x^2-r^2)/x^4 by rw [e]; field_simp; /-> ⊢ (1 - θ) * x ^ 2 + θ * (x ^ 2 * 2 - y ^ 2) = x ^ 2 * 2 - ((1 - θ) * x ^ 2 + θ * y ^ 2) -/ ring]
      --> ⊢ (2 * x ^ 2 - r ^ 2) / x ^ 4 ≤ 1 / r ^ 2
      field_simp; /-> ⊢ r ^ 2 * (2 * x ^ 2 - r ^ 2) ≤ x ^ 4 -/ nlinarith [sq_nonneg (x^2-r^2)]
    have := mul_le_mul_of_nonneg_left B hη
    --> this : η * ((1 - θ) / x ^ 2 + θ * ((2 - (y / x) ^ 2) / x ^ 2)) ≤ η * (1 / r ^ 2)
    simp only [div_eq_mul_inv] at A this ⊢; /-> A : (1 - θ) * (α * x⁻¹) + θ * min (α * y⁻¹) (α * ((3 - (y * x⁻¹) ^ 2) * (2 * x)⁻¹)) ≤ α * r⁻¹;  this : η * ((1 - θ) * (x ^ 2)⁻¹ + θ * ((2 - (y * x⁻¹) ^ 2) * (x ^ 2)⁻¹)) ≤ η * (1 * (r ^ 2)⁻¹)  ⊢ (1 - θ) * (α * x⁻¹ + η * (x ^ 2)⁻¹) + θ * (min (α * y⁻¹) (α * ((3 - (y * x⁻¹) ^ 2) * (2 * x)⁻¹)) + η * ((2 - (y * x⁻¹) ^ 2) * (x ^ 2)⁻¹)) ≤ α * r⁻¹ + η * (r ^ 2)⁻¹ -/ linarith
  --> k2 : ¬i = 0;  k3 : ¬i < 100000
  --> ⊢ (1 - θ) * min 0 (α / rho i) + θ * min 0 (α / rho i) ≤ α / r + η / r ^ 2
  · rw [if_neg k2] at h; rw [cc1, min_comm]
    --> h : rho i ≤ r ∧ (i < 100000 → r ≤ rho (i + 1) ∧ r ^ 2 = (1 - θ) * rho i ^ 2 + θ * rho (i + 1) ^ 2)
    --> ⊢ min (α / rho i) 0 ≤ α / r + η / r ^ 2
    refine le_add_of_le_of_nonneg ?_ (by positivity)
    --> ⊢ min (α / rho i) 0 ≤ α / r
    simpa only [mul_zero, div_eq_mul_inv] using sandw1 (c := α) (inv_anti₀ p h.1) (inv_pos.2 hr).le
def lre (κ : ℝ) (i e : ℕ) : ℝ := if i = 0 then -(1/κ) else -(1/(rho (if i < 100000 then i+e else i)^2+κ))
lemma Low.res {κ : ℝ} (hκ : 0 < κ) : Low (fun r => -(1/(r^2+κ))) (lre κ) := by
  rintro r i θ ⟨hr, h0, h1, h⟩
  --> r : ℝ;  i : ℕ;  θ : ℝ;  hr : 0 < r;  h0 : 0 ≤ θ;  h1 : θ ≤ 1
  --> h : if i = 0 then r ≤ rho (i + 1) else rho i ≤ r ∧ (i < 100000 → r ≤ rho (i + 1) ∧ r ^ 2 = (1 - θ) * rho i ^ 2 + θ * rho (i + 1) ^ 2)
  --> ⊢ (1 - θ) * lre κ i 0 + θ * lre κ i 1 ≤ (fun r => -(1 / (r ^ 2 + κ))) r
  have p := rho_pos i
  --> p : 0 < rho i
  simp only [lre]
  --> ⊢ (((1 - θ) * if i = 0 then -(1 / κ) else -(1 / (rho (if i < 100000 then i + 0 else i) ^ 2 + κ))) + θ * if i = 0 then -(1 / κ) else -(1 / (rho (if i < 100000 then i + 1 else i) ^ 2 + κ))) ≤ -(1 / (r ^ 2 + κ))
  split_ifs with k2 k3
  --> k2 : i = 0  ⊢ (1 - θ) * -(1 / κ) + θ * -(1 / κ) ≤ -(1 / (r ^ 2 + κ))
  · rw [cc1]; gcongr; /-> ⊢ κ ≤ r ^ 2 + κ -/ simp [sq_nonneg]
  --> k2 : ¬i = 0;  k3 : i < 100000
  --> ⊢ (1 - θ) * -(1 / (rho (i + 0) ^ 2 + κ)) + θ * -(1 / (rho (i + 1) ^ 2 + κ)) ≤ -(1 / (r ^ 2 + κ))
  · rw [if_neg k2] at h
    --> h : rho i ≤ r ∧ (i < 100000 → r ≤ rho (i + 1) ∧ r ^ 2 = (1 - θ) * rho i ^ 2 + θ * rho (i + 1) ^ 2)
    have := (convexOn_zpow (𝕜 := ℝ) (-1)).2 (show 0 < rho i^2+κ by positivity) (show 0 < rho (i+1)^2+κ by positivity) (sub_nonneg.2 h1) h0 (by ring)
    --> this : (fun x => x ^ (-1)) ((1 - θ) • (rho i ^ 2 + κ) + θ • (rho (i + 1) ^ 2 + κ)) ≤ (1 - θ) • (fun x => x ^ (-1)) (rho i ^ 2 + κ) + θ • (fun x => x ^ (-1)) (rho (i + 1) ^ 2 + κ)
    rw [show r^2+κ = (1-θ)*(rho i^2+κ) + θ*(rho (i+1)^2+κ) by rw [(h.2 k3).2]; /-> ⊢ (1 - θ) * rho i ^ 2 + θ * rho (i + 1) ^ 2 + κ = (1 - θ) * (rho i ^ 2 + κ) + θ * (rho (i + 1) ^ 2 + κ) -/ ring]
    --> ⊢ … ≤ -(1 / ((1 - θ) * (rho i ^ 2 + κ) + θ * (rho (i + 1) ^ 2 + κ)))
    simp at this ⊢; /-> this : ((1 - θ) * (rho i ^ 2 + κ) + θ * (rho (i + 1) ^ 2 + κ))⁻¹ ≤ (1 - θ) * (rho i ^ 2 + κ)⁻¹ + θ * (rho (i + 1) ^ 2 + κ)⁻¹  ⊢ …⁻¹ ≤ θ * (rho (i + 1) ^ 2 + κ)⁻¹ + (1 - θ) * (rho i ^ 2 + κ)⁻¹ -/ linarith
  --> k2 : ¬i = 0;  k3 : ¬i < 100000
  --> ⊢ (1 - θ) * -(1 / (rho i ^ 2 + κ)) + θ * -(1 / (rho i ^ 2 + κ)) ≤ -(1 / (r ^ 2 + κ))
  · rw [if_neg k2] at h; rw [cc1]; gcongr; /-> h : rho i ≤ r ∧ (i < 100000 → r ≤ rho (i + 1) ∧ r ^ 2 = (1 - θ) * rho i ^ 2 + θ * rho (i + 1) ^ 2)  ⊢ rho i ≤ r -/ exact h.1
lemma Low.pos {F L} (h : Low F L) (k : ∀ i < 100001, ∀ e < 2, 0 ≤ L i e) {r} (hr : 0 < r) : 0 ≤ F r := by
  obtain ⟨i, hi, θ, c⟩ := cell_ex hr
  --> i : ℕ;  hi : i < 100001;  θ : ℝ;  c : Cell r i θ
  exact (add_nonneg (mul_nonneg (sub_nonneg.2 c.2.2.1) (k i hi 0 (by simp))) (mul_nonneg c.2.1 (k i hi 1 (by simp)))).trans (h r i θ c)
lemma Low.prod {F G L M} (h : Low F L) (h' : Low G M) (k : ∀ i < 100001, ∀ e < 2, 0 < M i e ∧ 1 ≤ L i e * M i e) {r} (hr : 0 < r) : 0 < G r ∧ 1 ≤ F r * G r := by
  obtain ⟨i, hi, θ, c⟩ := cell_ex hr
  --> i : ℕ;  hi : i < 100001;  θ : ℝ;  c : Cell r i θ
  obtain ⟨a, a'⟩ := k i hi 0 (by simp); obtain ⟨b, b'⟩ := k i hi 1 (by simp)
  --> a : 0 < M i 0;  a' : 1 ≤ L i 0 * M i 0;  b : 0 < M i 1;  b' : 1 ≤ L i 1 * M i 1
  have h1 := sub_nonneg.2 c.2.2.1; have h0 := c.2.1
  --> h1 : 0 ≤ 1 - θ;  h0 : 0 ≤ θ
  have p : 0 < (1-θ)*M i 0 + θ*M i 1 := convex_Ioi (0:ℝ) a b h1 h0 (by ring)
  have := (convexOn_zpow (𝕜 := ℝ) (-1)).2 a b h1 h0 (by ring)
  --> this : (fun x => x ^ (-1)) ((1 - θ) • M i 0 + θ • M i 1) ≤ (1 - θ) • (fun x => x ^ (-1)) (M i 0) + θ • (fun x => x ^ (-1)) (M i 1)
  have g := p.trans_le (h' r i θ c)
  --> g : 0 < G r
  rw [← inv_le_iff_one_le_mul₀ (by assumption)] at a' b' ⊢
  --> a' : (M i 0)⁻¹ ≤ L i 0;  b' : (M i 1)⁻¹ ≤ L i 1  ⊢ 0 < G r ∧ (G r)⁻¹ ≤ F r
  simp only [zpow_neg_one, smul_eq_mul] at this
  --> this : ((1 - θ) * M i 0 + θ * M i 1)⁻¹ ≤ (1 - θ) * (M i 0)⁻¹ + θ * (M i 1)⁻¹
  exact ⟨g, (inv_anti₀ p (h' r i θ c)).trans (this.trans (le_trans (by gcongr) (h r i θ c)))⟩
end
end

/-! ## Box -/
section
noncomputable section
open MeasureTheory Finset ComplexConjugate
open scoped ContDiff

section
variable {A B : Type} [MeasurableSpace A] [MeasurableSpace B]
def BM (f : A → ℝ) : Prop := Measurable f ∧ ∃ C, ∀ x, ‖f x‖ ≤ C
lemma BM.int {f : A → ℝ} (h : BM f) {μ : Measure A} [IsFiniteMeasure μ] : Integrable f μ :=
  h.2.elim fun C hC => Integrable.of_bound h.1.aestronglyMeasurable C (ae_of_all _ hC)
lemma BM.comp {f : A → ℝ} (h : BM f) {g : B → A} (m : Measurable g) : BM fun x => f (g x) :=
  ⟨h.1.comp m, h.2.imp fun _ hC _ => hC _⟩
lemma BM.sq {f : A → ℝ} (h : BM f) : BM fun x => f x ^ 2 :=
  ⟨h.1.pow_const 2, h.2.elim fun C hC => ⟨C^2, fun x => by rw [norm_pow]; gcongr; exact hC x⟩⟩
lemma BM.sub {f g : A → ℝ} (h : BM f) (k : BM g) : BM fun x => f x - g x :=
  ⟨h.1.sub k.1, h.2.elim fun C hC => k.2.elim fun D hD => ⟨C+D, fun x => norm_sub_le_of_le (hC x) (hD x)⟩⟩
lemma BM.ir {f : A × B → ℝ} (h : BM f) (ν : Measure B) [IsFiniteMeasure ν] : BM fun x => ∫ y, f (x,y) ∂ν :=
  ⟨h.1.stronglyMeasurable.integral_prod_right'.measurable, h.2.elim fun C hC => ⟨_, fun x => norm_integral_le_of_norm_le_const (ae_of_all _ fun _ => hC _)⟩⟩
lemma BM.var {f : A → ℝ} (h : BM f) (μ : Measure A) [IsProbabilityMeasure μ] :
    ∫ x, (f x - ∫ y, f y ∂μ)^2 ∂μ = ∫ x, f x^2 ∂μ - (∫ y, f y ∂μ)^2 := by
  simp only [sub_sq]
  rw [integral_add (by exact h.sq.int.sub ((h.int.const_mul _).mul_const _)) (integrable_const _), integral_sub h.sq.int ((h.int.const_mul _).mul_const _), integral_mul_const, integral_const_mul]
  simp; ring
def Poi (μ : Measure A) (f g : A → ℝ) : Prop := ∫ x, f x^2 ∂μ ≤ (∫ x, f x ∂μ)^2 + ∫ x, g x ∂μ
lemma Poi.prod {μ : Measure A} {ν : Measure B} [IsProbabilityMeasure μ] [IsProbabilityMeasure ν] {f g k : A × B → ℝ}
    (hf : BM f) (hg : BM g) (hk : BM k) (h1 : ∀ y, Poi μ (fun x => f (x,y)) (fun x => g (x,y)))
    (h2 : ∀ x, Poi ν (fun y => f (x,y)) (fun y => k (x,y))) : Poi (μ.prod ν) f (fun z => g z + k z) := …  -- left out, as it's proved elsewhere
end
def uni (a b : ℝ) : Measure ℝ := ENNReal.ofReal (b-a)⁻¹ • volume.restrict (Set.Ico a b)
instance (a b) : SFinite (uni a b) := by unfold uni; /-> ⊢ SFinite (ENNReal.ofReal (b - a)⁻¹ • volume.restrict (Set.Ico a b)) -/ infer_instance
lemma uni_prob {a b : ℝ} (h : a < b) : IsProbabilityMeasure (uni a b) :=
  ⟨by have := sub_pos.2 h; simp [uni]; rw [← ENNReal.ofReal_mul (by positivity), inv_mul_cancel₀ this.ne']; simp⟩
lemma uni_int {a b : ℝ} (h : a < b) (f : ℝ → ℝ) : ∫ x, f x ∂uni a b = (b-a)⁻¹ * ∫ x in a..b, f x := by
  rw [uni, integral_smul_measure, ENNReal.toReal_ofReal (inv_pos.2 (sub_pos.2 h)).le, integral_Ico_eq_integral_Ioc, intervalIntegral.integral_of_le h.le]; rfl
lemma poi1 {a b h : ℝ} (hab : a < b) (hh : b - a ≤ h) {f d : ℝ → ℝ} (hb : BM f) (hf : ∀ x, HasDerivAt f (d x) x) (hd : Continuous d) :
    Poi (uni a b) f (fun x => (h/3.14*d x)^2) := by
  have := uni_prob hab
  --> this : IsProbabilityMeasure (uni a b)
  have h0 : 0 < h := by linarith
  rw [Poi, ← sub_le_iff_le_add', ← hb.var]
  --> ⊢ ∫ (x : ℝ), (f x - ∫ (y : ℝ), f y ∂uni a b) ^ 2 ∂uni a b ≤ ∫ (x : ℝ), (h / 3.14 * d x) ^ 2 ∂uni a b
  have hm := uni_int hab f
  --> hm : ∫ (x : ℝ), f x ∂uni a b = (b - a)⁻¹ * ∫ (x : ℝ) in a..b, f x
  generalize ∫ x, f x ∂uni a b = m at *
  --> m : ℝ;  hm : m = (b - a)⁻¹ * ∫ (x : ℝ) in a..b, f x
  --> ⊢ ∫ (x : ℝ), (f x - m) ^ 2 ∂uni a b ≤ ∫ (x : ℝ), (h / 3.14 * d x) ^ 2 ∂uni a b
  rw [uni_int hab, uni_int hab]; refine mul_le_mul_of_nonneg_left ?_ (inv_pos.2 (sub_pos.2 hab)).le
  --> ⊢ ∫ (x : ℝ) in a..b, (f x - m) ^ 2 ≤ ∫ (x : ℝ) in a..b, (h / 3.14 * d x) ^ 2
  have cf : Continuous f := continuous_iff_continuousAt.2 fun x => (hf x).continuousAt
  obtain ⟨F, hF, Fa, Fb⟩ : ∃ F : ℝ → ℝ, (∀ x, HasDerivAt F (f x - m) x) ∧ F a = 0 ∧ F b = 0 := by
    refine ⟨fun x => ∫ t in a..x, (f t - m), fun x => ((cf.sub continuous_const).integral_hasStrictDerivAt a x).hasDerivAt, by simp only [intervalIntegral.integral_same], ?_⟩
    --> ⊢ (fun x => ∫ (t : ℝ) in a..x, f t - m) b = 0
    dsimp only; /-> ⊢ ∫ (t : ℝ) in a..b, f t - m = 0 -/ rw [intervalIntegral.integral_sub (cf.intervalIntegrable _ _) (by simp), intervalIntegral.integral_const, hm, smul_eq_mul, mul_inv_cancel_left₀ (sub_pos.2 hab).ne', sub_self]
  set q := h/3.14 with hq
  --> ⊢ ∫ (x : ℝ) in a..b, (f x - m) ^ 2 ≤ ∫ (x : ℝ) in a..b, (q * d x) ^ 2
  have q0 : 0 < q := by positivity
  have q1 : h = 3.14*q := by rw [hq]; /-> ⊢ h = 3.14 * (h / 3.14) -/ ring
  let w := fun x => Real.tan ((x-(a+b)/2)/q)
  have D : ∀ x ∈ Set.Icc a b, HasDerivAt (fun x => w x/q * F x^2 + 2*(F x*(f x-m))) ((f x-m)^2 - (q*d x)^2 + ((w x/q*F x + (f x-m))^2 + (F x/q + q*d x)^2)) x := fun x hx => by
    --> x : ℝ;  hx : x ∈ Set.Icc a b
    --> ⊢ HasDerivAt (fun x => w x / q * F x ^ 2 + 2 * (F x * (f x - m))) ((f x - m) ^ 2 - (q * d x) ^ 2 + ((w x / q * F x + (f x - m)) ^ 2 + (F x / q + q * d x) ^ 2)) x
    have c : Real.cos ((x-(a+b)/2)/q) ≠ 0 := (Real.cos_pos_of_mem_Ioo ⟨by rw [lt_div_iff₀ q0]; nlinarith [Real.pi_gt_d2, hx.1], by rw [div_lt_iff₀ q0]; nlinarith [Real.pi_gt_d2, hx.2]⟩).ne'
    have t : HasDerivAt w ((1 + w x^2) * (1/q)) x := by
      have := (Real.hasDerivAt_tan c).comp x (((hasDerivAt_id' x).sub_const ((a+b)/2)).div_const q)
      --> this : HasDerivAt (Real.tan ∘ fun x => (x - (a + b) / 2) / q) (1 / Real.cos ((x - (a + b) / 2) / q) ^ 2 * (1 / q)) x
      rwa [← Real.inv_one_add_tan_sq c, one_div, inv_inv] at this
    exact (((t.div_const q).fun_mul ((hF x).fun_pow 2)).fun_add (((hF x).fun_mul ((hf x).sub_const m)).const_mul 2)).congr_deriv (by field_simp; /-> ⊢ (1 + w x ^ 2) * F x ^ 2 + w x * q * ↑2 * F x ^ (2 - 1) * (f x - m) + q ^ 2 * 2 * ((f x - m) ^ 2 + F x * d x) = q ^ 2 * ((f x - m) ^ 2 - q ^ 2 * d x ^ 2) + ((w x * F x + q * (f x - m)) ^ 2 + (F x + q ^ 2 * d x) ^ 2) -/ ring)
  have := intervalIntegral.integral_le_sub_of_hasDeriv_right_of_le hab.le (fun x hx => (D x hx).continuousAt.continuousWithinAt)
    (fun x hx => (D x (Set.Ioo_subset_Icc_self hx)).hasDerivWithinAt) (φ := fun x => (f x-m)^2 - (q*d x)^2) (Continuous.integrableOn_Icc (by fun_prop)) (fun x _ => le_add_of_nonneg_right (by positivity))
  --> this : ∫ (y : ℝ) in a..b, (f y - m) ^ 2 - (q * d y) ^ 2 ≤ w b / q * F b ^ 2 + 2 * (F b * (f b - m)) - (w a / q * F a ^ 2 + 2 * (F a * (f a - m)))
  rw [intervalIntegral.integral_sub (Continuous.intervalIntegrable (by fun_prop) _ _) (Continuous.intervalIntegrable (by fun_prop) _ _), Fa, Fb] at this
  --> this : (∫ (x : ℝ) in a..b, (f x - m) ^ 2) - ∫ (x : ℝ) in a..b, (q * d x) ^ 2 ≤ w b / q * 0 ^ 2 + 2 * (0 * (f b - m)) - (w a / q * 0 ^ 2 + 2 * (0 * (f a - m)))
  linarith

def ind (a b : Fin 3 → ℝ) (x : Space) : ℝ := ∏ k, (Set.Ico (a k) (b k)).indicator 1 (x k)
lemma ind_eq (a b x) : ind a b x = if ∀ k, a k ≤ x k ∧ x k < b k then 1 else 0 := by simp [ind, Set.indicator_apply, prod_ite_zero]
@[fun_prop] lemma ind_dom (a b) : Dom (ind a b) := by
  refine ⟨Finset.measurable_prod _ fun k _ => (measurable_one.indicator measurableSet_Ico).comp (by fun_prop), ?_⟩
  --> ⊢ ∃ C, ∀ (x : Space), ‖ind a b x‖ ≤ C * wt x
  obtain ⟨C, hC⟩ := (isCompact_Icc (a := a) (b := b)).exists_bound_of_continuousOn (f := fun y => (wt (WithLp.toLp 2 y))⁻¹)
    (Continuous.inv₀ (by fun_prop) fun _ => (wt_pos _).ne').continuousOn
  --> C : ℝ;  hC : ∀ x ∈ Set.Icc a b, ‖(wt (WithLp.toLp 2 x))⁻¹‖ ≤ C
  refine ⟨|C|, fun x => ?_⟩
  --> x : Space  ⊢ ‖ind a b x‖ ≤ |C| * wt x
  have w := wt_pos x
  --> w : 0 < wt x
  rw [ind_eq]; split_ifs with h
  --> h : ∀ (k : Fin 3), a k ≤ x.ofLp k ∧ x.ofLp k < b k  ⊢ ‖1‖ ≤ |C| * wt x
  · rw [norm_one, ← inv_le_iff_one_le_mul₀ w]; /-> ⊢ (wt x)⁻¹ ≤ |C| -/ exact (le_abs_self _).trans ((hC x ⟨fun k => (h k).1, fun k => (h k).2.le⟩).trans (le_abs_self _))
  --> h : ¬∀ (k : Fin 3), a k ≤ x.ofLp k ∧ x.ofLp k < b k  ⊢ ‖0‖ ≤ |C| * wt x
  · rw [norm_zero]; /-> ⊢ 0 ≤ |C| * wt x -/ positivity
lemma sp_prod (f : Fin 3 → ℝ → ℝ) : ∫ x : Space, ∏ k, f k (x k) = ∏ k, ∫ t, f k t := …  -- left out, as it's much like another proof
lemma ind_prod {a b : Fin 3 → ℝ} (h : ∀ k, a k < b k) (f : Fin 3 → ℝ → ℝ) : ov (ind a b) (fun x => ∏ k, f k (x k)) = ∏ k, ∫ t in a k..b k, f k t := by
  simp only [ov, ind, ← prod_mul_distrib]
  --> ⊢ ∫ (x : Space), ∏ x_1, (Set.Ico (a x_1) (b x_1)).indicator 1 (x.ofLp x_1) * f x_1 (x.ofLp x_1) = ∏ k, ∫ (t : ℝ) in a k..b k, f k t
  rw [sp_prod fun k t => (Set.Ico (a k) (b k)).indicator 1 t * f k t]; congr 1; ext k
  --> k : Fin 3  ⊢ ∫ (t : ℝ), (Set.Ico (a k) (b k)).indicator 1 t * f k t = ∫ (t : ℝ) in a k..b k, f k t
  rw [intervalIntegral.integral_of_le (h k).le, ← integral_Ico_eq_integral_Ioc, ← integral_indicator measurableSet_Ico]; /-> ⊢ … = ∫ (x : ℝ), (Set.Ico (a k) (b k)).indicator (f k) x ∂volume -/ simp [Set.indicator_apply]
def e3 (p : ℝ × ℝ × ℝ) : Space := !₂[p.1, p.2.1, p.2.2]
lemma e3_mp : MeasurePreserving e3 := …  -- left out, as it's much like another proof
lemma ind_uni {a b : Fin 3 → ℝ} (h : ∀ k, a k < b k) {f : Space → ℝ} (hf : Measurable f) :
    ∫ p, f (e3 p) ∂(uni (a 0) (b 0)).prod ((uni (a 1) (b 1)).prod (uni (a 2) (b 2))) = ov (ind a b) f / ∏ k, (b k - a k) := by
  simp only [uni, Measure.prod_smul_left, Measure.prod_smul_right, integral_smul_measure, Measure.prod_restrict, fun k => ENNReal.toReal_ofReal (inv_pos.2 (sub_pos.2 (h k))).le]
  --> ⊢ (b 2 - a 2)⁻¹ • (b 1 - a 1)⁻¹ • (b 0 - a 0)⁻¹ • ∫ (p : ℝ × ℝ × ℝ) in Set.Ico (a 0) (b 0) ×ˢ Set.Ico (a 1) (b 1) ×ˢ Set.Ico (a 2) (b 2), f (e3 p) ∂volume.prod (volume.prod volume) = ov (ind a b) f / ∏ k, (b k - a k)
  rw [ov, ← e3_mp.map_eq, integral_map e3_mp.aemeasurable (by exact ((ind_dom a b).1.mul hf).aestronglyMeasurable),
    ← integral_indicator (measurableSet_Ico.prod (measurableSet_Ico.prod measurableSet_Ico))]
  --> ⊢ (b 2 - a 2)⁻¹ • (b 1 - a 1)⁻¹ • (b 0 - a 0)⁻¹ • ∫ (x : ℝ × ℝ × ℝ), (Set.Ico (a 0) (b 0) ×ˢ …).indicator (fun p => f (e3 p)) x ∂volume.prod (volume.prod volume) = (∫ (x : ℝ × ℝ × ℝ), ind a b (e3 x) * f (e3 x) ∂volume) / ∏ k, (b k - a k)
  have : (Set.Ico (a 0) (b 0) ×ˢ Set.Ico (a 1) (b 1) ×ˢ Set.Ico (a 2) (b 2)).indicator (fun p => f (e3 p)) = fun p => ind a b (e3 p) * f (e3 p) := by
    ext p; /-> p : ℝ × ℝ × ℝ  ⊢ … (fun p => f (e3 p)) p = ind a b (e3 p) * f (e3 p) -/ simp [Set.indicator_apply, ind_eq, Fin.forall_fin_succ, e3]
  rw [this]; simp only [Fin.prod_univ_three, smul_eq_mul, div_eq_mul_inv, mul_inv, Measure.volume_eq_prod]; /-> ⊢ (b 2 - a 2)⁻¹ * ((b 1 - a 1)⁻¹ * ((b 0 - a 0)⁻¹ * ∫ (x : ℝ × ℝ × ℝ), ind a b (e3 x) * f (e3 x) ∂volume.prod (volume.prod volume))) = (∫ (x : ℝ × ℝ × ℝ), ind a b (e3 x) * f (e3 x) ∂volume.prod (volume.prod volume)) * ((b 0 - a 0)⁻¹ * (b 1 - a 1)⁻¹ * (b 2 - a 2)⁻¹) -/ ring
lemma box_poi {a b : Fin 3 → ℝ} (h : ∀ k, a k < b k) {H : ℝ} (hH : ∀ k, b k - a k ≤ H) {u : Space → ℝ} (hu : Sm u) :
    ov (ind a b) (fun x => u x^2) ≤ ov (ind a b) u^2 / (∏ k, (b k - a k)) + (H/3.14)^2 * ov (ind a b) (fun x => ∑ k, Dv k u x^2) := by
  have := fun k => uni_prob (h k)
  --> this : ∀ (k : Fin 3), IsProbabilityMeasure (uni (a k) (b k))
  have B : BM fun p => u (e3 p) := BM.comp hu.dom.bdd e3_mp.measurable
  have G : ∀ k, Dom fun x => (H/3.14 * Dv k u x)^2 := fun k => ((hu.dd k).cmul _).sq
  have G' := fun k => BM.comp (G k).bdd e3_mp.measurable
  --> G' : ∀ (k : Fin 3), BM fun x => (H / 3.14 * Dv k u (e3 x)) ^ 2
  have L : ∀ k (l : ℝ → Space), (∀ t, l t = l 0 + t • EuclideanSpace.single k 1) → Poi (uni (a k) (b k)) (fun t => u (l t)) (fun t => (H/3.14 * Dv k u (l t))^2) := fun k l hl => by
    --> k : Fin 3;  l : ℝ → Space;  hl : ∀ (t : ℝ), l t = l 0 + t • EuclideanSpace.single k 1
    --> ⊢ Poi (uni (a k) (b k)) (fun t => u (l t)) fun t => (H / 3.14 * Dv k u (l t)) ^ 2
    rw [funext hl]
    --> ⊢ Poi (uni (a k) (b k)) (fun t => u ((fun x => l 0 + x • EuclideanSpace.single k 1) t)) fun t => (H / 3.14 * Dv k u ((fun x => l 0 + x • EuclideanSpace.single k 1) t)) ^ 2
    refine poi1 (h k) (hH k) (BM.comp hu.dom.bdd (by fun_prop)) (fun t => ?_) ((hu.dcont k).comp (by fun_prop))
    --> t : ℝ  ⊢ HasDerivAt … (Dv k u …) t
    exact (hu.diff _).hasFDerivAt.comp_hasDerivAt t (by simpa using (hasDerivAt_id t).smul_const (EuclideanSpace.single k (1:ℝ)))
  have P := Poi.prod B (G' 0) (BM.comp ((G 1).add (G 2)).bdd e3_mp.measurable) (fun y => L 0 (fun t => e3 (t,y)) fun t => by ext k; /-> y : ℝ × ℝ;  t : ℝ;  k : Fin 3  ⊢ (e3 (t, y)).ofLp k = (e3 (0, y) + t • EuclideanSpace.single 0 1).ofLp k -/ fin_cases k <;> simp [e3])
    fun x => Poi.prod (B.comp (measurable_prodMk_left (x := x))) ((G' 1).comp (measurable_prodMk_left (x := x))) ((G' 2).comp (measurable_prodMk_left (x := x)))
      (fun y => L 1 (fun t => e3 (x,t,y)) fun t => by ext k; fin_cases k <;> simp [e3]) (fun y => L 2 (fun t => e3 (x,y,t)) fun t => by ext k; /-> x y t : ℝ;  k : Fin 3  ⊢ (e3 (x, y, t)).ofLp k = (e3 (x, y, 0) + t • EuclideanSpace.single 2 1).ofLp k -/ fin_cases k <;> simp [e3])
  --> P : Poi ((uni (a 0) (b 0)).prod ((uni (a 1) (b 1)).prod (uni (a 2) (b 2)))) (fun p => u (e3 p)) fun z => (H / 3.14 * Dv 0 u (e3 z)) ^ 2 + ((H / 3.14 * Dv 1 u (e3 z)) ^ 2 + (H / 3.14 * Dv 2 u (e3 z)) ^ 2)
  rw [Poi, ind_uni h hu.dom.1, ind_uni h hu.dom.sq.1, ind_uni h ((G 0).add ((G 1).add (G 2))).1] at P
  --> P : (ov (ind a b) fun x => u x ^ 2) / ∏ k, (b k - a k) ≤ (ov (ind a b) u / ∏ k, (b k - a k)) ^ 2 + (ov (ind a b) fun x => (H / 3.14 * Dv 0 u x) ^ 2 + ((H / 3.14 * Dv 1 u x) ^ 2 + (H / 3.14 * Dv 2 u x) ^ 2)) / ∏ k, (b k - a k)
  have v : 0 < ∏ k, (b k - a k) := prod_pos fun k _ => sub_pos.2 (h k)
  rw [div_le_iff₀ v] at P; refine P.trans_eq ?_
  --> P : (ov (ind a b) fun x => u x ^ 2) ≤ (… + …) * ∏ k, (b k - a k)
  --> ⊢ ((ov (ind a b) u / ∏ k, (b k - a k)) ^ 2 + (ov (ind a b) fun x => (H / 3.14 * Dv 0 u x) ^ 2 + ((H / 3.14 * Dv 1 u x) ^ 2 + (H / 3.14 * Dv 2 u x) ^ 2)) / ∏ k, (b k - a k)) * ∏ k, (b k - a k) = …
  rw [add_mul, div_mul_cancel₀ _ v.ne']; congr 1
  --> ⊢ (ov (ind a b) u / ∏ k, (b k - a k)) ^ 2 * ∏ k, (b k - a k) = ov (ind a b) u ^ 2 / ∏ k, (b k - a k)
  · field_simp
  --> ⊢ (ov (ind a b) fun x => (H / 3.14 * Dv 0 u x) ^ 2 + ((H / 3.14 * Dv 1 u x) ^ 2 + (H / 3.14 * Dv 2 u x) ^ 2)) = (H / 3.14) ^ 2 * ov (ind a b) fun x => ∑ k, Dv k u x ^ 2
  · simp only [ov, ← integral_const_mul, Fin.sum_univ_three]; congr 1; ext; /-> x✝ : Space  ⊢ ind a b x✝ * ((H / 3.14 * Dv 0 u x✝) ^ 2 + ((H / 3.14 * Dv 1 u x✝) ^ 2 + (H / 3.14 * Dv 2 u x✝) ^ 2)) = (H / 3.14) ^ 2 * (ind a b x✝ * (Dv 0 u x✝ ^ 2 + Dv 1 u x✝ ^ 2 + Dv 2 u x✝ ^ 2)) -/ ring
lemma box_sum {n : ℕ} {a b : ℕ → Fin 3 → ℝ} {H V : ℕ → ℝ} (h : ∀ i < n, 0 < V i ∧ ∀ k, a i k < b i k ∧ b i k - a i k ≤ H i)
    {U u : Space → ℝ} (hU : Bdd U) {e κ : ℝ} (h1 : ∀ x, U x ≤ e*κ + ∑ i ∈ range n, ind (a i) (b i) x * V i ∧ ∑ i ∈ range n, ind (a i) (b i) x * (V i * (H i/3.14)^2) ≤ e) (hu : Sm u) :
    pf U u u ≤ e * af κ u u + ∑ i ∈ range n, V i * (ov (ind (a i) (b i)) u^2 / ∏ k, (b i k - a i k)) := by
  have d := hu.dom
  --> d : Dom u
  have g : Dom fun x => ∑ k, Dv k u x^2 := Dom.sum _ fun k _ => (hu.dd k).sq
  have eg : gf u u = ∫ x, ∑ k, Dv k u x^2 := by rw [integral_finset_sum _ fun k _ => (hu.dd k).sq.int]; /-> ⊢ gf u u = ∑ i, ∫ (a : Space), Dv i u a ^ 2 -/ simp only [gf, ov, sq]
  have s := sum_le_sum (s := range n) fun i hi => have h := h i (mem_range.1 hi); mul_le_mul_of_nonneg_left (box_poi (fun k => (h.2 k).1) (fun k => (h.2 k).2) hu) h.1.le
  --> s : (∑ i ∈ range n, V i * ov (ind (a i) (b i)) fun x => u x ^ 2) ≤ ∑ i ∈ range n, V i * (ov (ind (a i) (b i)) u ^ 2 / ∏ k, (b i k - a i k) + (H i / 3.14) ^ 2 * ov (ind (a i) (b i)) fun x => ∑ k, Dv k u x ^ 2)
  simp only [mul_add, sum_add_distrib, ← mul_assoc] at s
  --> s : … ≤ ∑ x ∈ range n, V x * (ov (ind (a x) (b x)) u ^ 2 / ∏ k, (b x k - a x k)) + ∑ x ∈ range n, V x * (H x / 3.14) ^ 2 * ov (ind (a x) (b x)) fun x => ∑ k, Dv k u x ^ 2
  have k1 : pf U u u ≤ e*κ*ov u u + ∑ i ∈ range n, V i * ov (ind (a i) (b i)) (fun x => u x^2) := by
    simp only [ov]
    --> ⊢ pf U u u ≤ (e * κ * ∫ (x : Space), u x * u x) + ∑ i ∈ range n, V i * ∫ (x : Space), ind (a i) (b i) x * u x ^ 2
    rw [← int_sum _ (fun i _ => (ind_dom _ _).mul d.sq), ← integral_const_mul, ← integral_add (by dint) (Dom.sum _ fun i _ => ((ind_dom _ _).mul d.sq).cmul _).int]
    --> ⊢ pf U u u ≤ ∫ (a_1 : Space), e * κ * (u a_1 * u a_1) + ∑ i ∈ range n, V i * (ind (a i) (b i) a_1 * u a_1 ^ 2)
    refine integral_mono (by dint) (((d.mul d).cmul _).add (Dom.sum _ fun i _ => ((ind_dom _ _).mul d.sq).cmul _)).int fun x => ?_
    --> x : Space
    --> ⊢ U x * (u x * u x) ≤ e * κ * (u x * u x) + ∑ i ∈ range n, V i * (ind (a i) (b i) x * u x ^ 2)
    refine (mul_le_mul_of_nonneg_right (h1 x).1 (mul_self_nonneg _)).trans_eq ?_
    --> ⊢ (e * κ + ∑ i ∈ range n, ind (a i) (b i) x * V i) * (u x * u x) = …
    rw [add_mul, sum_mul]; congr 1; /-> ⊢ ∑ i ∈ range n, ind (a i) (b i) x * V i * (u x * u x) = ∑ i ∈ range n, V i * (ind (a i) (b i) x * u x ^ 2) -/ exact sum_congr rfl fun _ _ => by ring
  have k2 : ∑ i ∈ range n, V i * (H i/3.14)^2 * ov (ind (a i) (b i)) (fun x => ∑ k, Dv k u x^2) ≤ e * gf u u := by
    simp only [ov]
    --> ⊢ ∑ i ∈ range n, V i * (H i / 3.14) ^ 2 * ∫ (x : Space), ind (a i) (b i) x * ∑ k, Dv k u x ^ 2 ≤ e * gf u u
    rw [← int_sum _ (fun i _ => (ind_dom _ _).mul g), eg, ← integral_const_mul]
    --> ⊢ ∫ (x : Space), ∑ i ∈ range n, V i * (H i / 3.14) ^ 2 * (ind (a i) (b i) x * ∑ k, Dv k u x ^ 2) ≤ ∫ (a : Space), e * ∑ k, Dv k u a ^ 2
    refine integral_mono (Dom.sum _ fun i _ => ((ind_dom _ _).mul g).cmul _).int (g.cmul _).int fun x => ?_
    --> x : Space
    --> ⊢ ∑ i ∈ range n, V i * (H i / 3.14) ^ 2 * (ind (a i) (b i) x * ∑ k, Dv k u x ^ 2) ≤ e * ∑ k, Dv k u x ^ 2
    refine le_trans (le_of_eq ?_) (mul_le_mul_of_nonneg_right (h1 x).2 (by positivity))
    --> ⊢ … = (∑ i ∈ range n, ind (a i) (b i) x * (V i * (H i / 3.14) ^ 2)) * ∑ k, Dv k u x ^ 2
    rw [sum_mul]; /-> ⊢ … = ∑ i ∈ range n, … * ∑ k, Dv k u x ^ 2 -/ exact sum_congr rfl fun _ _ => by ring
  rw [af]; /-> ⊢ pf U u u ≤ e * (gf u u + κ * ov u u) + … -/ linarith

def erf0 (x : ℝ) : ℝ := … (left out)
def E1 (g x : ℝ) : ℝ := Real.sqrt Real.pi / (2*Real.sqrt g) * erf0 (Real.sqrt g * x)
def E2 (g x : ℝ) : ℝ := x * E1 g x + Real.exp (-g*x^2) / (2*g)
lemma E1_der {g : ℝ} (h : 0 < g) (x) : HasDerivAt (E1 g) (Real.exp (-g*x^2)) x := by
  have := ((show Continuous fun t : ℝ => Real.exp (-t^2) by fun_prop).integral_hasStrictDerivAt 0 _).hasDerivAt.comp x ((hasDerivAt_id' x).const_mul (Real.sqrt g))
  refine ((this.const_mul _).const_mul _).congr_deriv ?_
  rw [mul_pow, Real.sq_sqrt h.le]; field_simp
lemma E2_der {g : ℝ} (h : 0 < g) (x) : HasDerivAt (E2 g) (E1 g x) x :=
  (((hasDerivAt_id' x).fun_mul (E1_der h x)).fun_add (((hasDerivAt_pow 2 x).const_mul (-g)).exp.div_const (2*g))).congr_deriv (by field_simp; ring)
lemma ftc {F f : ℝ → ℝ} (h : ∀ x, HasDerivAt F (f x) x) (c : Continuous f) (a b) : ∫ x in a..b, f x = F b - F a :=
  intervalIntegral.integral_eq_sub_of_hasDerivAt (fun x _ => h x) (c.intervalIntegrable _ _)
def I2 (g a b c d : ℝ) : ℝ := E2 g (b-c) - E2 g (b-d) - (E2 g (a-c) - E2 g (a-d))
lemma kf_ind {a b c d : Fin 3 → ℝ} (h : ∀ k, a k < b k) (h' : ∀ k, c k < d k) {g : ℝ} (hg : 0 < g) :
    kf (fun x y => Real.exp (-g*‖x-y‖^2)) (ind a b) (ind c d) = ∏ k, I2 g (a k) (b k) (c k) (d k) := by
  have cE : Continuous (E1 g) := continuous_iff_continuousAt.2 fun x => (E1_der hg x).continuousAt
  rw [kf, Measure.volume_eq_prod, integral_prod _ ((ker_exp hg.le).int (ind_dom _ _) (ind_dom _ _))]
  --> ⊢ ∫ (x : Space) (y : Space), Real.exp (-g * ‖(x, y).1 - (x, y).2‖ ^ 2) * (ind a b (x, y).1 * ind c d (x, y).2) = ∏ k, I2 g (a k) (b k) (c k) (d k)
  refine Eq.trans ?_ ((ind_prod h fun k t => E1 g (t - c k) - E1 g (t - d k)).trans (prod_congr rfl fun k _ =>
    ftc (fun x => ((E2_der hg _).comp_sub_const x _).fun_sub ((E2_der hg _).comp_sub_const x _)) (by fun_prop) _ _))
  --> ⊢ … = ov (ind a b) fun x => ∏ k, (E1 g (x.ofLp k - c k) - E1 g (x.ofLp k - d k))
  rw [ov]; congr 1; ext x
  --> x : Space  ⊢ ∫ (y : Space), … = ind a b x * …
  have : ∀ k, E1 g (x k - c k) - E1 g (x k - d k) = ∫ t in c k..d k, Real.exp (-g*(x k - t)^2) := fun k => by
    --> k : Fin 3
    --> ⊢ E1 g (x.ofLp k - c k) - E1 g (x.ofLp k - d k) = ∫ (t : ℝ) in c k..d k, Real.exp (-g * (x.ofLp k - t) ^ 2)
    rw [intervalIntegral.integral_comp_sub_left (fun t => Real.exp (-g*t^2)), ftc (E1_der hg) (by fun_prop)]
  simp only [this]; rw [← ind_prod h', ov, ← integral_const_mul]; congr 1; ext y
  --> y : Space
  --> ⊢ Real.exp (-g * ‖x - y‖ ^ 2) * (ind a b x * ind c d y) = ind a b x * (ind c d y * ∏ k, Real.exp (-g * (x.ofLp k - y.ofLp k) ^ 2))
  rw [← Real.exp_sum, ← mul_sum, sp_norm, Fin.sum_univ_three]; simp only [PiLp.sub_apply]; /-> ⊢ Real.exp (-g * ((x.ofLp 0 - y.ofLp 0) ^ 2 + (x.ofLp 1 - y.ofLp 1) ^ 2 + (x.ofLp 2 - y.ofLp 2) ^ 2)) * (ind a b x * ind c d y) = ind a b x * (ind c d y * Real.exp (-g * ((x.ofLp 0 - y.ofLp 0) ^ 2 + (x.ofLp 1 - y.ofLp 1) ^ 2 + (x.ofLp 2 - y.ofLp 2) ^ 2))) -/ ring
def Mi (p b x : ℝ) : ℕ → ℝ
  | 0 => Real.exp (b*b/p) * E1 p (x - b/p)
  | k+1 => (b * Mi p b x k + k/2 * Mi p b x (k-1) - gZ k p b x/2)/p
lemma Mi_der {p : ℝ} (hp : 0 < p) (b k x) : HasDerivAt (fun x => Mi p b x k) (gZ k p b x) x := by
  induction k using Nat.strong_induction_on with | _ k ih =>
  --> ih : ∀ m < k, HasDerivAt (fun x => Mi p b x m) (gZ m p b x) x
  rcases k with _ | k <;> simp only [Mi]
  --> ih : ∀ m < 0, HasDerivAt (fun x => Mi p b x m) (gZ m p b x) x
  --> ⊢ HasDerivAt (fun x => Real.exp (b * b / p) * E1 p (x - b / p)) (gZ 0 p b x) x
  · refine (((E1_der hp _).comp_sub_const x _).const_mul _).congr_deriv ?_
    --> ⊢ Real.exp (b * b / p) * Real.exp (-p * (x - b / p) ^ 2) = gZ 0 p b x
    rw [gZ, pow_zero, one_mul, ← Real.exp_add]; congr 1; field_simp; /-> ⊢ b ^ 2 + -(p * x - b) ^ 2 = p * x * (-(p * x) + b * 2) -/ ring
  --> ih : ∀ m < k + 1, HasDerivAt (fun x => Mi p b x m) (gZ m p b x) x
  --> ⊢ HasDerivAt (fun x => (b * Mi p b x k + ↑k / 2 * Mi p b x (k - 1) - gZ k p b x / 2) / p) (gZ (k + 1) p b x) x
  · exact (((((ih k (by omega)).const_mul _).fun_add ((ih (k-1) (by omega)).const_mul _)).fun_sub ((gZ_der k p b x).div_const 2)).div_const p).congr_deriv (by field_simp; /-> ⊢ b * gZ k p b x * 2 + ↑k * gZ (k - 1) p b x - (↑k * gZ (k - 1) p b x - 2 * p * gZ (k + 1) p b x + b * gZ k p b x * 2) = 2 * p * gZ (k + 1) p b x -/ ring)
def Hh : ℂ →L[ℝ] ℝ := Complex.reCLM + Complex.imCLM
lemma Hh_eq (z : ℂ) : Hh z = z.re + z.im := rfl
lemma Hh_mul (r : ℝ) (z : ℂ) : Hh (r * z) = r * Hh z := by simp [Hh_eq, mul_add]
lemma Hh_I (j : ℕ) : Hh (Complex.I^j) = (-1)^(j/2) := by
  induction j using Nat.twoStepInduction with
  --> ⊢ Hh (Complex.I ^ 0) = (-1) ^ (0 / 2)
  | zero => simp [Hh_eq]
  --> ⊢ Hh (Complex.I ^ 1) = (-1) ^ (1 / 2)
  | one => simp [Hh_eq]
  --> h : Hh (Complex.I ^ j) = (-1) ^ (j / 2);  a✝ : Hh (Complex.I ^ (j + 1)) = (-1) ^ ((j + 1) / 2)
  --> ⊢ Hh (Complex.I ^ (j + 2)) = (-1) ^ ((j + 2) / 2)
  | more j h _ => simp [pow_add, h]
lemma ov_ind {a c : Fin 3 → ℝ} (h : ∀ k, a k < c k) (m k) {p : ℝ} (hp : 0 < p) (b) : ov (ind a c) (fun x => Hh (prim m k p b x)) =
    (∑ j ∈ range (m.natAbs+1), (if m < 0 then -1 else 1)^j * (-1)^(j/2) * (m.natAbs.choose j : ℝ) *
      ((Mi p 0 (c 0) (m.natAbs-j) - Mi p 0 (a 0) (m.natAbs-j)) * (Mi p 0 (c 1) j - Mi p 0 (a 1) j))) * (Mi p b (c 2+2.309) k - Mi p b (a 2+2.309) k) := by
  generalize hs : (if m < 0 then -1 else 1 : ℝ) = s
  --> s : ℝ;  hs : (if m < 0 then -1 else 1) = s
  --> ⊢ … = (∑ j ∈ range (m.natAbs + 1), s ^ j * (-1) ^ (j / 2) * ↑(m.natAbs.choose j) * …) * …
  let f : ℕ → Fin 3 → ℝ → ℝ := fun j => ![gZ (m.natAbs-j) p 0, gZ j p 0, fun z => gZ k p b (z+2.309)]
  have cg : ∀ k p b, Continuous (gZ k p b) := fun _ _ _ => by unfold gZ; /-> ⊢ Continuous fun z => z ^ x✝² * Real.exp (-x✝¹ * z ^ 2 + 2 * x✝ * z) -/ fun_prop
  have e : ∀ x, Hh (prim m k p b x) = ∑ j ∈ range (m.natAbs+1), s^j * (-1)^(j/2) * (m.natAbs.choose j : ℝ) * ∏ k, f j k (x k) := fun x => by
    --> x : Space  ⊢ Hh (prim m k p b x) = ∑ j ∈ range (m.natAbs + 1), … * ∏ k, f j k (x.ofLp k)
    have : Wc x^m.toNat * conj (Wc x)^(-m).toNat = (s * x 1 * Complex.I + x 0)^m.natAbs := by
      subst hs; split_ifs with h
      --> h : m < 0  ⊢ … = (↑(-1) * ↑(x.ofLp 1) * Complex.I + ↑(x.ofLp 0)) ^ m.natAbs
      · rw [show m.toNat = 0 by omega, show (-m).toNat = m.natAbs by omega]; /-> ⊢ Wc x ^ 0 * (starRingEnd ℂ) (Wc x) ^ m.natAbs = (↑(-1) * ↑(x.ofLp 1) * Complex.I + ↑(x.ofLp 0)) ^ m.natAbs -/ simp [Wc, add_comm]
      --> h : ¬m < 0
      --> ⊢ Wc x ^ m.toNat * (starRingEnd ℂ) (Wc x) ^ (-m).toNat = (↑1 * ↑(x.ofLp 1) * Complex.I + ↑(x.ofLp 0)) ^ m.natAbs
      · rw [show (-m).toNat = 0 by omega, show m.toNat = m.natAbs by omega]; /-> ⊢ Wc x ^ m.natAbs * (starRingEnd ℂ) (Wc x) ^ 0 = (↑1 * ↑(x.ofLp 1) * Complex.I + ↑(x.ofLp 0)) ^ m.natAbs -/ simp [Wc, add_comm]
    rw [prim, GG, gT, this, add_pow, sum_mul, sum_mul, map_sum, Wc_norm, mul_add, Real.exp_add]
    --> ⊢ ∑ x_1 ∈ range (m.natAbs + 1), Hh ((↑s * ↑(x.ofLp 1) * Complex.I) ^ x_1 * ↑(x.ofLp 0) ^ (m.natAbs - x_1) * ↑(m.natAbs.choose x_1) * ↑(Real.exp (-p * x.ofLp 0 ^ 2) * Real.exp (-p * x.ofLp 1 ^ 2)) * ↑(gZ k p b (zt x))) = …
    refine sum_congr rfl fun j _ => ?_
    --> j : ℕ;  x✝ : j ∈ range (m.natAbs + 1)
    --> ⊢ Hh ((↑s * ↑(x.ofLp 1) * Complex.I) ^ j * ↑(x.ofLp 0) ^ (m.natAbs - j) * ↑(m.natAbs.choose j) * … * ↑(gZ k p b (zt x))) = …
    trans Hh ((s^j * (m.natAbs.choose j : ℝ) * ∏ k, f j k (x k) : ℝ) * Complex.I^j)
    --> ⊢ … = Hh (↑(s ^ j * ↑(m.natAbs.choose j) * ∏ k, f j k (x.ofLp k)) * Complex.I ^ j)
    · congr 1; simp [Fin.prod_univ_three, f, gZ, zt]; ring
    --> ⊢ Hh (↑(s ^ j * ↑(m.natAbs.choose j) * ∏ k, f j k (x.ofLp k)) * Complex.I ^ j) = …
    · rw [Hh_mul, Hh_I]; /-> ⊢ … * (-1) ^ (j / 2) = … -/ ring
  simp only [ov, e, mul_sum, mul_left_comm (ind a c _)]
  --> ⊢ ∫ (x : Space), ∑ x_1 ∈ range (m.natAbs + 1), s ^ x_1 * (-1) ^ (x_1 / 2) * ↑(m.natAbs.choose x_1) * (ind a c x * ∏ x_2, f x_1 x_2 (x.ofLp x_2)) = …
  rw [integral_finset_sum, sum_mul]
  --> ⊢ ∑ i ∈ range (m.natAbs + 1), ∫ (a_1 : Space), s ^ i * (-1) ^ (i / 2) * ↑(m.natAbs.choose i) * (ind a c a_1 * ∏ x, f i x (a_1.ofLp x)) = ∑ i ∈ range (m.natAbs + 1), s ^ i * (-1) ^ (i / 2) * ↑(m.natAbs.choose i) * ((Mi p 0 (c 0) (m.natAbs - i) - Mi p 0 (a 0) (m.natAbs - i)) * (Mi p 0 (c 1) i - Mi p 0 (a 1) i)) * …
  · refine sum_congr rfl fun j _ => ?_
    --> j : ℕ;  x✝ : j ∈ range (m.natAbs + 1)
    --> ⊢ ∫ (a_1 : Space), s ^ j * (-1) ^ (j / 2) * ↑(m.natAbs.choose j) * (ind a c a_1 * ∏ x, f j x (a_1.ofLp x)) = s ^ j * (-1) ^ (j / 2) * ↑(m.natAbs.choose j) * ((Mi p 0 (c 0) (m.natAbs - j) - Mi p 0 (a 0) (m.natAbs - j)) * (Mi p 0 (c 1) j - Mi p 0 (a 1) j)) * …
    rw [integral_const_mul, ← ov, ind_prod h, Fin.prod_univ_three]
    --> ⊢ … * (((∫ (t : ℝ) in a 0..c 0, f j 0 t) * ∫ (t : ℝ) in a 1..c 1, f j 1 t) * ∫ (t : ℝ) in a 2..c 2, f j 2 t) = …
    simp [f, ftc (Mi_der hp _ _) (cg _ _ _), mul_assoc]
  --> ⊢ ∀ i ∈ range (m.natAbs + 1), Integrable (fun x => s ^ i * (-1) ^ (i / 2) * ↑(m.natAbs.choose i) * (ind a c x * ∏ x_1, f i x_1 (x.ofLp x_1))) volume
  · refine fun j _ => Integrable.const_mul ?_ _
    --> j : ℕ;  x✝ : j ∈ range (m.natAbs + 1)
    --> ⊢ Integrable (fun x => ind a c x * ∏ x_1, f j x_1 (x.ofLp x_1)) volume
    simp only [ind, ← prod_mul_distrib]
    --> ⊢ Integrable (fun x => ∏ x_1, (Set.Ico (a x_1) (c x_1)).indicator 1 (x.ofLp x_1) * f j x_1 (x.ofLp x_1)) volume
    refine (PiLp.volume_preserving_ofLp (Fin 3)).integrable_comp_of_integrable (Integrable.fintype_prod (f := fun k t => (Set.Ico (a k) (c k)).indicator 1 t * f j k t) fun k => ?_)
    --> e : ∀ (x : Space), Hh (prim m k✝ p b x) = …;  k : Fin 3
    --> ⊢ Integrable (fun t => (Set.Ico (a k) (c k)).indicator 1 t * f j k t) volume
    have : Continuous (f j k) := by fin_cases k <;> simp [f] <;> fun_prop
    refine (((this.integrableOn_Icc (a := a k) (b := c k)).mono_set Set.Ico_subset_Icc_self).integrable_indicator measurableSet_Ico).congr (ae_of_all _ fun t => ?_)
    --> t : ℝ
    --> ⊢ (Set.Ico (a k) (c k)).indicator (f j k) t = (fun t => (Set.Ico (a k) (c k)).indicator 1 t * f j k t) t
    simp [Set.indicator_apply]
end
end

/-! ## Lin -/
section
noncomputable section
open Finset

def dot (n : ℕ) (x y : ℕ → ℝ) : ℝ := ∑ i ∈ range n, x i * y i
def mv (n : ℕ) (A : ℕ → ℕ → ℝ) (x : ℕ → ℝ) (i : ℕ) : ℝ := ∑ j ∈ range n, A i j * x j
def bf (n : ℕ) (A : ℕ → ℕ → ℝ) (x y : ℕ → ℝ) : ℝ := ∑ i ∈ range n, ∑ j ∈ range n, x i * A i j * y j
def Psd (n : ℕ) (A : ℕ → ℕ → ℝ) : Prop := ∀ x, 0 ≤ bf n A x x
def il (n : ℕ) (Y K : ℕ → ℕ → ℝ) (i j : ℕ) : ℝ := ∑ k ∈ range n, Y k i * ((if k = j then 2 else 0) - ∑ l ∈ range n, K k l * Y l j)

lemma bf_dot (n A x y) : bf n A x y = dot n x (mv n A y) := by simp only [bf, dot, mv, mul_sum, mul_assoc]
lemma mv_mul (n k) (A B : ℕ → ℕ → ℝ) (x) : mv n (fun i j => ∑ l ∈ range k, A i l * B l j) x = mv k A (mv n B x) := by
  ext i; simp only [mv, sum_mul, mul_sum, mul_assoc]; exact sum_comm
lemma bf_tmul (n k) (A B : ℕ → ℕ → ℝ) (x y) : bf n (fun i j => ∑ l ∈ range k, A l i * B l j) x y = dot k (mv n A x) (mv n B y) := by
  rw [bf_dot, mv_mul]; generalize mv n B y = z
  --> z : ℕ → ℝ  ⊢ dot n x (mv k (fun i l => A l i) z) = dot k (mv n A x) z
  simp only [dot, mv, sum_mul, mul_sum]; rw [sum_comm]; /-> ⊢ ∑ y ∈ range k, ∑ x_1 ∈ range n, x x_1 * (A y x_1 * z y) = ∑ i ∈ range k, ∑ i_1 ∈ range n, A i i_1 * x i_1 * z i -/ exact sum_congr rfl fun _ _ => sum_congr rfl fun _ _ => by ring
lemma bf_add (n) (A B : ℕ → ℕ → ℝ) (x y) : bf n (fun i j => A i j + B i j) x y = bf n A x y + bf n B x y := by
  simp only [bf, mul_add, add_mul, sum_add_distrib]
lemma bf_sub (n) (A B : ℕ → ℕ → ℝ) (x y) : bf n (fun i j => A i j - B i j) x y = bf n A x y - bf n B x y := by
  simp only [bf, mul_sub, sub_mul, sum_sub_distrib]
lemma bf_mul (n) (c : ℝ) (A : ℕ → ℕ → ℝ) (x y) : bf n (fun i j => c * A i j) x y = c * bf n A x y := by
  simp only [bf, mul_sum]; exact sum_congr rfl fun _ _ => sum_congr rfl fun _ _ => by ring
lemma bf_sum {ι : Type} (s : Finset ι) (n) (A : ι → ℕ → ℕ → ℝ) (x y) : bf n (fun i j => ∑ k ∈ s, A k i j) x y = ∑ k ∈ s, bf n (A k) x y := by
  simp only [bf, mul_sum, sum_mul]; rw [sum_comm (s := s)]; /-> ⊢ ∑ x_1 ∈ range n, ∑ x_2 ∈ range n, ∑ i ∈ s, x x_1 * A i x_1 x_2 * y x_2 = ∑ y_1 ∈ range n, ∑ x_1 ∈ s, ∑ j ∈ range n, x y_1 * A x_1 y_1 j * y j -/ exact sum_congr rfl fun _ _ => sum_comm
lemma bf_diag (n) (D x y : ℕ → ℝ) : bf n (fun i j => if i = j then D i else 0) x y = ∑ i ∈ range n, x i * D i * y i :=
  sum_congr rfl fun i hi => by simp only [mul_ite, ite_mul, mul_zero, zero_mul, sum_ite_eq, hi, if_true]
lemma bf_one (n x y) : bf n (fun i j => if i = j then 1 else 0) x y = dot n x y := by simp only [bf_diag, mul_one, dot]
lemma bf_il (n Y K x) : bf n (il n Y K) x x = 2 * dot n (mv n Y x) x - bf n K (mv n Y x) (mv n Y x) := by
  unfold il; rw [bf_tmul, ← bf_dot, bf_sub, bf_diag, bf_dot, mv_mul, ← bf_dot, dot, mul_sum]
  --> ⊢ ∑ i ∈ range n, mv n Y x i * 2 * x i - bf n K (mv n Y x) (mv n Y x) = ∑ i ∈ range n, 2 * (mv n Y x i * x i) - bf n K (mv n Y x) (mv n Y x)
  congr 1; /-> ⊢ ∑ i ∈ range n, mv n Y x i * 2 * x i = ∑ i ∈ range n, 2 * (mv n Y x i * x i) -/ exact sum_congr rfl fun _ _ => by ring
lemma bf_congr {n A B x y x' y'} (h : ∀ i < n, ∀ j < n, A i j = B i j) (hx : ∀ i < n, x i = x' i) (hy : ∀ i < n, y i = y' i) : bf n A x y = bf n B x' y' :=
  sum_congr rfl fun i hi => sum_congr rfl fun j hj => by rw [mem_range] at hi hj; rw [h i hi j hj, hx i hi, hy j hj]
lemma Psd.two {n} {A B C : ℕ → ℕ → ℝ} (h : Psd (n+n) fun i j => if i < n then (if j < n then A i j else B i (j-n)) else (if j < n then B (i-n) j else C (i-n) (j-n))) (x y) :
    0 ≤ bf n A x x + bf n B x y + (bf n B y x + bf n C y y) := by
  refine (h fun i => if i < n then x i else y (i-n)).trans_eq ?_
  --> ⊢ (bf (n + n) (fun i j => if i < n then if j < n then A i j else B i (j - n) else if j < n then B (i - n) j else C (i - n) (j - n)) (fun i => if i < n then x i else y (i - n)) fun i => if i < n then x i else y (i - n)) = …
  rw [bf, sum_range_add]; simp only [sum_range_add, sum_add_distrib]
  congr 1 <;> congr 1 <;> exact sum_congr rfl fun i hi => sum_congr rfl fun j hj => by simp [mem_range.1 hi, mem_range.1 hj]

lemma lin_solve {ι : Type} (s : Finset ι) (A : ι → ι → ℝ) (h : ∀ c : ι → ℝ, (∀ i ∈ s, ∑ j ∈ s, c j * A i j = 0) → ∀ i ∈ s, c i = 0) (b : ι → ℝ) :
    ∃ c : ι → ℝ, ∀ i ∈ s, ∑ j ∈ s, c j * A i j = b i := by
  classical
  let M := (Matrix.of fun i j : s => A i j).mulVecLin
  let ex := fun (c : s → ℝ) i => if h : i ∈ s then c ⟨i, h⟩ else 0
  have e : ∀ c i (hi : i ∈ s), ∑ j ∈ s, ex c j * A i j = M c ⟨i, hi⟩ := fun c i hi => by
    --> c : ↥s → ℝ;  i : ι;  hi : i ∈ s  ⊢ ∑ j ∈ s, ex c j * A i j = M c ⟨i, hi⟩
    rw [← sum_coe_sort]; /-> ⊢ ∑ i_1, ex c ↑i_1 * A i ↑i_1 = M c ⟨i, hi⟩ -/ exact sum_congr rfl fun j _ => by simp [ex, mul_comm]
  have : Function.Injective M := (injective_iff_map_eq_zero M).2 fun c hc => funext fun i => by
    --> c : ↥s → ℝ;  hc : M c = 0;  i : ↥s  ⊢ c i = 0 i
    simpa [ex] using h (ex c) (fun i hi => by rw [e c i hi, hc]; rfl) i i.2
  obtain ⟨c, hc⟩ := LinearMap.surjective_of_injective this fun i => b i
  --> c : ↥s → ℝ;  hc : M c = fun i => b ↑i
  exact ⟨ex c, fun i hi => by rw [e c i hi, hc]⟩

lemma gram_schmidt {N n : ℕ} {S X V : ℕ → ℕ → ℝ} (hS : ∀ i j, S i j = S j i)
    (hV : ∀ i j, V i j = (if j < N then X i j else bf N S (X i) (X (j-N))) - ∑ k ∈ range i, V k (N+i) / V k (N+k) * V k j)
    (h0 : ∀ i < n, 0 < V i (N+i)) {i j} (hi : i < n) (hj : j < n) :
    bf N S (fun a => V i a / √(V i (N+i))) (fun a => V j a / √(V j (N+j))) = if i = j then 1 else 0 := by
  have sy : ∀ x y, bf N S x y = bf N S y x := fun x y => by
    --> x y : ℕ → ℝ  ⊢ bf N S x y = bf N S y x
    rw [bf, sum_comm]; /-> ⊢ ∑ y_1 ∈ range N, ∑ x_1 ∈ range N, x x_1 * S x_1 y_1 * y y_1 = bf N S y x -/ exact sum_congr rfl fun _ _ => sum_congr rfl fun _ _ => by rw [hS]; /-> x✝² : x✝³ ∈ range N;  x✝ : x✝¹ ∈ range N  ⊢ x x✝¹ * S x✝³ x✝¹ * y x✝³ = y x✝³ * S x✝³ x✝¹ * x x✝¹ -/ ring
  have ex : ∀ i y, bf N S (V i) y = bf N S (X i) y - ∑ k ∈ range i, V k (N+i) / V k (N+k) * bf N S (V k) y := fun i y => by
    --> hi : i✝ < n;  y : ℕ → ℝ
    --> ⊢ bf N S (V i) y = bf N S (X i) y - ∑ k ∈ range i, V k (N + i) / V k (N + k) * bf N S (V k) y
    simp only [bf_dot, dot, mul_sum]; rw [sum_comm, ← sum_sub_distrib]
    --> ⊢ ∑ i_1 ∈ range N, V i i_1 * mv N S y i_1 = ∑ x ∈ range N, (X i x * mv N S y x - ∑ x_1 ∈ range i, V x_1 (N + i) / V x_1 (N + x_1) * (V x_1 x * mv N S y x))
    exact sum_congr rfl fun a ha => by rw [hV i a, if_pos (mem_range.1 ha)]; /-> a : ℕ;  ha : a ∈ range N  ⊢ (X i a - ∑ k ∈ range i, V k (N + i) / V k (N + k) * V k a) * mv N S y a = X i a * mv N S y a - ∑ x ∈ range i, V x (N + i) / V x (N + x) * (V x a * mv N S y a) -/ simp only [sub_mul, sum_mul, mul_assoc]
  have c1 : ∀ i j, bf N S (V i) (X j) = V i (N+j) := fun i j => by
    --> hi : i✝ < n;  hj : j✝ < n  ⊢ bf N S (V i) (X j) = V i (N + j)
    induction i using Nat.strong_induction_on with | _ i ih =>
    --> ih : ∀ m < i, bf N S (V m) (X j) = V m (N + j)
    rw [ex, hV i (N+j), if_neg (by omega), Nat.add_sub_cancel_left]; congr 1
    --> ⊢ ∑ k ∈ range i, V k (N + i) / V k (N + k) * bf N S (V k) (X j) = ∑ k ∈ range i, V k (N + i) / V k (N + k) * V k (N + j)
    exact sum_congr rfl fun k hk => by rw [ih k (mem_range.1 hk)]
  have c2 : ∀ i < n, (∀ k < i, bf N S (V i) (V k) = 0) ∧ bf N S (V i) (V i) = V i (N+i) := fun i => by
    --> hi : i✝ < n  ⊢ i < n → (∀ k < i, bf N S (V i) (V k) = 0) ∧ bf N S (V i) (V i) = V i (N + i)
    induction i using Nat.strong_induction_on with | _ i ih =>
    --> ih : ∀ m < i, m < n → (∀ k < m, bf N S (V m) (V k) = 0) ∧ bf N S (V m) (V m) = V m (N + m)
    intro hi
    --> hi : i < n
    have : ∀ k < i, bf N S (V i) (V k) = 0 := fun k hk => by
      --> k : ℕ;  hk : k < i  ⊢ bf N S (V i) (V k) = 0
      rw [ex, sy, c1, sum_eq_single_of_mem k (mem_range.2 hk), (ih k hk (by omega)).2, div_mul_cancel₀ _ (h0 k (by omega)).ne', sub_self]
      --> ⊢ ∀ b ∈ range i, b ≠ k → V b (N + i) / V b (N + b) * bf N S (V b) (V k) = 0
      intro l hl ne; rw [mem_range] at hl
      --> l : ℕ;  hl : l < i;  ne : l ≠ k  ⊢ V l (N + i) / V l (N + l) * bf N S (V l) (V k) = 0
      rcases ne.lt_or_gt with h | h
      --> h : l < k
      · rw [sy, (ih k hk (by omega)).1 l h, mul_zero]
      --> h : k < l
      · rw [(ih l hl (by omega)).1 k h, mul_zero]
    refine ⟨this, ?_⟩
    --> ⊢ bf N S (V i) (V i) = V i (N + i)
    rw [ex, sy, c1, sum_eq_zero fun k hk => by rw [sy, this k (mem_range.1 hk), mul_zero], sub_zero]
  have : ∀ (x y : ℕ → ℝ) (c d : ℝ), bf N S (fun a => x a / c) (fun a => y a / d) = bf N S x y / (c*d) := fun x y c d => by
    --> x y : ℕ → ℝ;  c d : ℝ  ⊢ (bf N S (fun a => x a / c) fun a => y a / d) = bf N S x y / (c * d)
    simp only [bf, sum_div]; /-> ⊢ ∑ x_1 ∈ range N, ∑ x_2 ∈ range N, x x_1 / c * S x_1 x_2 * (y x_2 / d) = ∑ x_1 ∈ range N, ∑ i ∈ range N, x x_1 * S x_1 i * y i / (c * d) -/ exact sum_congr rfl fun _ _ => sum_congr rfl fun _ _ => by ring
  rw [this]
  --> ⊢ bf N S (V i) (V j) / (√(V i (N + i)) * √(V j (N + j))) = if i = j then 1 else 0
  rcases lt_trichotomy i j with h | rfl | h
  --> h : i < j
  · rw [sy, (c2 j hj).1 i h, if_neg h.ne, zero_div]
  --> hj : i < n  ⊢ bf N S (V i) (V i) / (√(V i (N + i)) * √(V i (N + i))) = if i = i then 1 else 0
  · rw [(c2 i hi).2, Real.mul_self_sqrt (h0 i hi).le, div_self (h0 i hi).ne', if_pos rfl]
  --> h : j < i
  · rw [(c2 i hi).1 j h, if_neg h.ne', zero_div]
end
end

/-! ## OneB -/
section
noncomputable section
open MeasureTheory Finset ComplexConjugate
open scoped ContDiff

lemma Bil.comb {P Q : (Space → ℝ) → Prop} {A B} (hA : Bil P A) (hB : Bil Q B) (h : ∀ f, P f → Q f) (a b : ℝ) : Bil P fun f g => a * A f g + b * B f g where
  cl := hA.cl
  l s f c g hf hg := by
    --> ⊢ a * A (fun x => ∑ i ∈ s, c i * f i x) g + b * B (fun x => ∑ i ∈ s, c i * f i x) g = ∑ i ∈ s, c i * (a * A (f i) g + b * B (f i) g)
    rw [hA.l s f c g hf hg, hB.l s f c g (fun i hi => h _ (hf i hi)) (h _ hg)]
    --> ⊢ a * ∑ i ∈ s, c i * A (f i) g + b * ∑ i ∈ s, c i * B (f i) g = ∑ i ∈ s, c i * (a * A (f i) g + b * B (f i) g)
    simp only [mul_sum, ← sum_add_distrib]; /-> ⊢ ∑ x ∈ s, (a * (c x * A (f x) g) + b * (c x * B (f x) g)) = ∑ i ∈ s, c i * (a * A (f i) g + b * B (f i) g) -/ exact sum_congr rfl fun _ _ => by ring
  r s f c g hf hg := by
    --> ⊢ ((a * A g fun x => ∑ i ∈ s, c i * f i x) + b * B g fun x => ∑ i ∈ s, c i * f i x) = ∑ i ∈ s, c i * (a * A g (f i) + b * B g (f i))
    rw [hA.r s f c g hf hg, hB.r s f c g (fun i hi => h _ (hf i hi)) (h _ hg)]
    --> ⊢ a * ∑ i ∈ s, c i * A g (f i) + b * ∑ i ∈ s, c i * B g (f i) = ∑ i ∈ s, c i * (a * A g (f i) + b * B g (f i))
    simp only [mul_sum, ← sum_add_distrib]; /-> ⊢ ∑ x ∈ s, (a * (c x * A g (f x)) + b * (c x * B g (f x))) = ∑ i ∈ s, c i * (a * A g (f i) + b * B g (f i)) -/ exact sum_congr rfl fun _ _ => by ring
lemma bil_af (κ) : Bil Sm (af κ) := by
  have := bil_gf.comb bil_ov (fun _ h => h.dom) 1 κ
  --> this : Bil Sm fun f g => 1 * gf f g + κ * ov f g
  simp only [one_mul] at this; /-> this : Bil Sm fun f g => gf f g + κ * ov f g -/ exact this
lemma Bil.r2 {P : (Space → ℝ) → Prop} {B} (h : Bil P B) {f g u} (hf : P f) (hg : P g) (hu : P u) (c : ℝ) : B u (fun x => f x + c * g x) = B u f + c * B u g := by
  simpa using h.r univ ![f,g] ![1,c] u (by simp [hf, hg]) hu
lemma af_comm (κ f g) : af κ f g = af κ g f := by rw [af, af, gf_comm, ov_comm]
lemma af_pyth {κ f g} (hf : Sm f) (hg : Sm g) (h : af κ g f = 0) : af κ (fun x => f x + 1 * g x) (fun x => f x + 1 * g x) = af κ f f + af κ g g := by
  rw [(bil_af κ).r2 hf hg (hf.add (hg.cmul 1)), af_comm _ _ f, af_comm _ _ g, (bil_af κ).r2 hf hg hf, (bil_af κ).r2 hf hg hg, af_comm _ f g, h]; /-> ⊢ af κ f f + 1 * 0 + 1 * (0 + 1 * af κ g g) = af κ f f + af κ g g -/ ring

structure RB where
  L : ℕ
  n : ℕ → ℕ
  g : ℕ → ℕ → Space → ℝ
  sm : ∀ m i, Sm (g m i)

namespace RB
variable (b : RB)
def ix : Finset (Σ _ : ℕ, ℕ) := (range b.L).sigma fun m => range (b.n m)
def cmb (c : ℕ → ℕ → ℝ) : Space → ℝ := fun x => ∑ z ∈ b.ix, c z.1 z.2 * b.g z.1 z.2 x
def Mat (B : (Space → ℝ) → (Space → ℝ) → ℝ) (M : ℕ → ℕ → ℕ → ℝ) : Prop :=
  ∀ c d, B (b.cmb c) (b.cmb d) = ∑ m ∈ range b.L, bf (b.n m) (M m) (c m) (d m)
lemma cmb_sm (c) : Sm (b.cmb c) := Sm.sum _ fun _ _ => (b.sm _ _).cmul _
lemma mat {P B} {M : ℕ → ℕ → ℕ → ℝ} (hB : Bil P B) (hP : ∀ f, Sm f → P f)
    (h : ∀ m < b.L, ∀ m' < b.L, ∀ i < b.n m, ∀ j < b.n m', B (b.g m i) (b.g m' j) = if m = m' then M m i j else 0) : b.Mat B M := fun c d => by
  --> ⊢ B (b.cmb c) (b.cmb d) = ∑ m ∈ range b.L, bf (b.n m) (M m) (c m) (d m)
  rw [show b.cmb c = fun x => ∑ z ∈ b.ix, c z.1 z.2 * b.g z.1 z.2 x from rfl, hB.l _ _ _ _ (fun _ _ => hP _ (b.sm _ _)) (hP _ (b.cmb_sm d)), ix, sum_sigma]
  --> ⊢ ∑ a ∈ range b.L, ∑ s ∈ range (b.n a), c ⟨a, s⟩.fst ⟨a, s⟩.snd * B (b.g ⟨a, s⟩.fst ⟨a, s⟩.snd) (b.cmb d) = …
  refine sum_congr rfl fun m hm => sum_congr rfl fun i hi => ?_
  --> m : ℕ;  hm : m ∈ range b.L;  i : ℕ;  hi : i ∈ range (b.n m)
  --> ⊢ c ⟨m, i⟩.fst ⟨m, i⟩.snd * B (b.g ⟨m, i⟩.fst ⟨m, i⟩.snd) (b.cmb d) = ∑ j ∈ range (b.n m), c m i * M m i j * d m j
  unfold cmb; rw [hB.r _ _ _ _ (fun _ _ => hP _ (b.sm _ _)) (hP _ (b.sm _ _)), ix, sum_sigma, sum_eq_single_of_mem m hm, mul_sum]
  --> ⊢ ∑ i_1 ∈ range (b.n m), c ⟨m, i⟩.fst ⟨m, i⟩.snd * (d ⟨m, i_1⟩.fst ⟨m, i_1⟩.snd * B (b.g ⟨m, i⟩.fst ⟨m, i⟩.snd) (b.g ⟨m, i_1⟩.fst ⟨m, i_1⟩.snd)) = …
  · exact sum_congr rfl fun j hj => by rw [mem_range] at *; rw [h m hm m hm i hi j hj, if_pos rfl]; /-> hm : m < b.L;  hi : i < b.n m;  j : ℕ;  hj : j < b.n m  ⊢ c ⟨m, i⟩.fst ⟨m, i⟩.snd * (d ⟨m, j⟩.fst ⟨m, j⟩.snd * M m i j) = c m i * M m i j * d m j -/ ring
  --> ⊢ ∀ b_1 ∈ range b.L, b_1 ≠ m → ∑ s ∈ range (b.n b_1), d ⟨b_1, s⟩.fst ⟨b_1, s⟩.snd * B (b.g ⟨m, i⟩.fst ⟨m, i⟩.snd) (b.g ⟨b_1, s⟩.fst ⟨b_1, s⟩.snd) = 0
  · exact fun m' hm' ne => sum_eq_zero fun j hj => by rw [mem_range] at *; /-> hm : m < b.L;  hi : i < b.n m;  m' : ℕ;  hm' : m' < b.L;  ne : m' ≠ m;  j : ℕ;  hj : j < b.n m'  ⊢ d ⟨m', j⟩.fst ⟨m', j⟩.snd * B (b.g ⟨m, i⟩.fst ⟨m, i⟩.snd) (b.g ⟨m', j⟩.fst ⟨m', j⟩.snd) = 0 -/ rw [h m hm m' hm' i hi j hj, if_neg ne.symm, mul_zero]
lemma ov_cmb (c) {u} (hu : Dom u) : ov (b.cmb c) u = ∑ m ∈ range b.L, dot (b.n m) (c m) fun i => ov (b.g m i) u := by
  unfold cmb; rw [bil_ov.l _ _ _ _ (fun _ _ => (b.sm _ _).dom) hu, ix, sum_sigma]; /-> ⊢ ∑ a ∈ range b.L, ∑ s ∈ range (b.n a), c ⟨a, s⟩.fst ⟨a, s⟩.snd * ov (b.g ⟨a, s⟩.fst ⟨a, s⟩.snd) u = … -/ rfl
def On : Prop := ∀ m < b.L, ∀ m' < b.L, ∀ i < b.n m, ∀ j < b.n m', ov (b.g m i) (b.g m' j) = if m = m' then (if i = j then 1 else 0) else 0
def Perp (κ : ℝ) (χ : Space → ℝ) : Prop := Sm χ ∧ ∀ c, af κ (b.cmb c) χ = 0
variable {b} {κ : ℝ}
lemma On.ov (h : b.On) (c d) : ov (b.cmb c) (b.cmb d) = ∑ m ∈ range b.L, dot (b.n m) (c m) (d m) := by
  rw [b.mat (M := fun _ i j => if i = j then 1 else 0) bil_ov (fun _ h => h.dom) h]; /-> ⊢ ∑ m ∈ range b.L, bf (b.n m) ((fun x i j => if i = j then 1 else 0) m) (c m) (d m) = … -/ simp only [bf_one]
lemma On.coef (h : b.On) (c) {m i} (hm : m < b.L) (hi : i < b.n m) : _root_.ov (b.g m i) (b.cmb c) = c m i := by
  unfold cmb; rw [bil_ov.r _ _ _ _ (fun _ _ => (b.sm _ _).dom) (b.sm _ _).dom, sum_eq_single_of_mem ⟨m,i⟩ (by simp [ix, hm, hi])]
  --> ⊢ c ⟨m, i⟩.fst ⟨m, i⟩.snd * _root_.ov (b.g m i) (b.g ⟨m, i⟩.fst ⟨m, i⟩.snd) = c m i
  · simp [h m hm m hm i hi i hi]
  --> ⊢ ∀ b_1 ∈ b.ix, b_1 ≠ ⟨m, i⟩ → c b_1.fst b_1.snd * _root_.ov (b.g m i) (b.g b_1.fst b_1.snd) = 0
  · rintro ⟨m', j⟩ hz ne; simp only [ix, mem_sigma, mem_range] at hz
    --> m' j : ℕ;  ne : ⟨m', j⟩ ≠ ⟨m, i⟩;  hz : m' < b.L ∧ j < b.n m'
    --> ⊢ c ⟨m', j⟩.fst ⟨m', j⟩.snd * _root_.ov (b.g m i) (b.g ⟨m', j⟩.fst ⟨m', j⟩.snd) = 0
    rw [h m hm m' hz.1 i hi j hz.2]; split_ifs with h1 h2
    --> h1 : m = m';  h2 : i = j  ⊢ c ⟨m', j⟩.fst ⟨m', j⟩.snd * 1 = 0
    · subst h1 h2; /-> ne : ⟨m, i⟩ ≠ ⟨m, i⟩;  hz : m < b.L ∧ i < b.n m  ⊢ c ⟨m, i⟩.fst ⟨m, i⟩.snd * 1 = 0 -/ exact (ne rfl).elim
    --> h1 : m = m';  h2 : ¬i = j  ⊢ c ⟨m', j⟩.fst ⟨m', j⟩.snd * 0 = 0
    all_goals simp
lemma On.proj (h : b.On) (hκ : 0 < κ) {u} (hu : Sm u) : ∃ c χ, b.Perp κ χ ∧ u = fun x => χ x + 1 * b.cmb c x := by
  have Z : ∀ χ, Sm χ → (∀ z ∈ b.ix, af κ (b.g z.1 z.2) χ = 0) → b.Perp κ χ := fun χ hχ H => ⟨hχ, fun c => by
    --> χ : Space → ℝ;  hχ : Sm χ;  H : ∀ z ∈ b.ix, af κ (b.g z.fst z.snd) χ = 0;  c : ℕ → ℕ → ℝ
    --> ⊢ af κ (b.cmb c) χ = 0
    unfold cmb; rw [(bil_af κ).l _ _ _ _ (fun _ _ => b.sm _ _) hχ]; /-> ⊢ ∑ i ∈ b.ix, c i.fst i.snd * af κ (b.g i.fst i.snd) χ = 0 -/ exact sum_eq_zero fun z hz => by rw [H z hz, mul_zero]⟩
  have R : ∀ (c : (Σ _ : ℕ, ℕ) → ℝ) m i, af κ (b.g m i) (b.cmb fun m i => c ⟨m,i⟩) = ∑ z ∈ b.ix, c z * af κ (b.g m i) (b.g z.1 z.2) := fun c m i =>
    (bil_af κ).r _ _ _ _ (fun _ _ => b.sm _ _) (b.sm _ _)
  --> R : ∀ (c : (_ : ℕ) × ℕ → ℝ) (m i : ℕ), af κ (b.g m i) (b.cmb fun m i => c ⟨m, i⟩) = ∑ z ∈ b.ix, c z * af κ (b.g m i) (b.g z.fst z.snd)
  obtain ⟨c, hc⟩ := lin_solve b.ix (fun z w => af κ (b.g z.1 z.2) (b.g w.1 w.2)) (fun c hc => by
    --> c : (_ : ℕ) × ℕ → ℝ;  hc : ∀ i ∈ b.ix, ∑ j ∈ b.ix, c j * af κ (b.g i.fst i.snd) (b.g j.fst j.snd) = 0
    --> ⊢ ∀ i ∈ b.ix, c i = 0
    have h1 := (Z _ (b.cmb_sm fun m i => c ⟨m,i⟩) fun z hz => by rw [R]; exact hc z hz).2 fun m i => c ⟨m,i⟩
    --> h1 : af κ (b.cmb fun m i => c ⟨m, i⟩) (b.cmb fun m i => c ⟨m, i⟩) = 0
    have h2 : _root_.ov (b.cmb fun m i => c ⟨m,i⟩) (b.cmb fun m i => c ⟨m,i⟩) = ∑ z ∈ b.ix, c z * c z := by rw [h.ov, ix, sum_sigma]; /-> ⊢ (∑ m ∈ range b.L, dot (b.n m) (fun i => c ⟨m, i⟩) fun i => c ⟨m, i⟩) = ∑ a ∈ range b.L, ∑ s ∈ range (b.n a), c ⟨a, s⟩ * c ⟨a, s⟩ -/ rfl
    rw [af, h2] at h1
    --> h1 : gf (b.cmb fun m i => c ⟨m, i⟩) (b.cmb fun m i => c ⟨m, i⟩) + κ * ∑ z ∈ b.ix, c z * c z = 0
    have h3 := gf_nonneg (b.cmb fun m i => c ⟨m,i⟩)
    --> h3 : 0 ≤ gf (b.cmb fun m i => c ⟨m, i⟩) (b.cmb fun m i => c ⟨m, i⟩)
    exact (sum_mul_self_eq_zero_iff _ _).1 (le_antisymm (by nlinarith) (sum_nonneg fun _ _ => mul_self_nonneg _))) fun z => af κ (b.g z.1 z.2) u
  --> c : (_ : ℕ) × ℕ → ℝ
  --> hc : ∀ i ∈ b.ix, ∑ j ∈ b.ix, c j * af κ (b.g i.fst i.snd) (b.g j.fst j.snd) = af κ (b.g i.fst i.snd) u
  refine ⟨fun m i => c ⟨m,i⟩, fun x => u x + (-1) * b.cmb (fun m i => c ⟨m,i⟩) x, Z _ (hu.add ((b.cmb_sm _).cmul _)) fun z hz => ?_, by ext; /-> x✝ : Space  ⊢ u x✝ = (fun x => u x + -1 * b.cmb (fun m i => c ⟨m, i⟩) x) x✝ + 1 * b.cmb (fun m i => c ⟨m, i⟩) x✝ -/ ring⟩
  --> z : (_ : ℕ) × ℕ;  hz : z ∈ b.ix
  --> ⊢ (af κ (b.g z.fst z.snd) fun x => u x + -1 * b.cmb (fun m i => c ⟨m, i⟩) x) = 0
  rw [(bil_af κ).r2 hu (b.cmb_sm _) (b.sm _ _), R, hc z hz]; /-> ⊢ af κ (b.g z.fst z.snd) u + -1 * af κ (b.g z.fst z.snd) u = 0 -/ ring

variable {Gh : (Space → ℝ) → (Space → ℝ) → ℝ} {A G : ℕ → ℕ → ℕ → ℝ}
lemma Perp.dual {χ g} (hχ : b.Perp κ χ) (hg : Dom g) (hd : ∀ u, Sm u → 2 * ov g u ≤ af κ u u + Gh g g) (hA : b.Mat (af κ) A) (Ai : ℕ → ℕ → ℕ → ℝ)
    (y : ℕ → ℕ → ℝ) (hy : ∀ c, ov (b.cmb c) g = ∑ m ∈ range b.L, dot (b.n m) (c m) (y m)) :
    2 * ov g χ - Gh g g + ∑ m ∈ range b.L, bf (b.n m) (il (b.n m) (Ai m) (A m)) (y m) (y m) ≤ af κ χ χ := by
  have s := b.cmb_sm fun m => mv (b.n m) (Ai m) (y m)
  --> s : Sm (b.cmb fun m => mv (b.n m) (Ai m) (y m))
  have := hd _ (hχ.1.add (s.cmul 1))
  --> this : (2 * ov g fun x => χ x + 1 * b.cmb (fun m => mv (b.n m) (Ai m) (y m)) x) ≤ (af κ (fun x => χ x + 1 * b.cmb (fun m => mv (b.n m) (Ai m) (y m)) x) fun x => χ x + 1 * b.cmb (fun m => mv (b.n m) (Ai m) (y m)) x) + Gh g g
  rw [af_pyth hχ.1 s (hχ.2 _), bil_ov.r2 hχ.1.dom s.dom hg, ov_comm g (b.cmb _), hy, hA] at this
  --> this : 2 * (ov g χ + 1 * ∑ m ∈ range b.L, dot (b.n m) (mv (b.n m) (Ai m) (y m)) (y m)) ≤ af κ χ χ + ∑ m ∈ range b.L, bf (b.n m) (A m) (mv (b.n m) (Ai m) (y m)) (mv (b.n m) (Ai m) (y m)) + Gh g g
  simp only [bf_il, sum_sub_distrib, ← mul_sum]; /-> ⊢ 2 * ov g χ - Gh g g + (2 * ∑ i ∈ range b.L, dot (b.n i) (mv (b.n i) (Ai i) (y i)) (y i) - ∑ x ∈ range b.L, bf (b.n x) (A x) (mv (b.n x) (Ai x) (y x)) (mv (b.n x) (Ai x) (y x))) ≤ af κ χ χ -/ linarith

lemma Perp.boxes {χ} (hχ : b.Perp κ χ) (hG : Bil Dom Gh) (hd : ∀ g, Dom g → ∀ u, Sm u → 2 * ov g u ≤ af κ u u + Gh g g) (hA : b.Mat (af κ) A) (Ai : ℕ → ℕ → ℕ → ℝ)
    {N : ℕ} {f : ℕ → Space → ℝ} (hf : ∀ i, Dom (f i)) {D : ℕ → ℝ} {GB : ℕ → ℕ → ℝ} {S : ℕ → ℕ → ℕ → ℝ} (hD : ∀ i < N, 0 < D i)
    (hGB : ∀ i < N, ∀ j < N, Gh (f i) (f j) = GB i j) (hS : ∀ m i, ∀ j < N, ov (f j) (b.g m i) = S m i j)
    (h : Psd N fun i j => (if i = j then D i else 0) - GB i j + ∑ m ∈ range b.L, ∑ k ∈ range (b.n m), S m k i * ∑ l ∈ range (b.n m), il (b.n m) (Ai m) (A m) k l * S m l j) :
    ∑ i ∈ range N, ov (f i) χ^2 / D i ≤ af κ χ χ := by
  let y := fun i => ov (f i) χ / D i
  have dg := hG.cl (range N) f y fun i _ => hf i
  --> dg : Dom fun x => ∑ i ∈ range N, y i * f i x
  have h1 := hχ.dual dg (hd _ dg) hA Ai (fun m => mv N (S m) y) fun c => by
    --> c : ℕ → ℕ → ℝ
    --> ⊢ (ov (b.cmb c) fun x => ∑ i ∈ range N, y i * f i x) = ∑ m ∈ range b.L, dot (b.n m) (c m) (mv N (S m) y)
    rw [b.ov_cmb c dg]; refine sum_congr rfl fun m _ => ?_; congr 1; ext i
    --> m : ℕ;  x✝ : m ∈ range b.L;  i : ℕ
    --> ⊢ (ov (b.g m i) fun x => ∑ i ∈ range N, y i * f i x) = mv N (S m) y i
    rw [bil_ov.r _ _ _ _ (fun i _ => hf i) (b.sm _ _).dom]
    --> ⊢ ∑ i_1 ∈ range N, y i_1 * ov (b.g m i) (f i_1) = mv N (S m) y i
    exact sum_congr rfl fun j hj => by rw [ov_comm, hS m i j (mem_range.1 hj), mul_comm]
  --> h1 : (2 * ov (fun x => ∑ i ∈ range N, y i * f i x) χ - Gh (fun x => ∑ i ∈ range N, y i * f i x) fun x => ∑ i ∈ range N, y i * f i x) + ∑ m ∈ range b.L, bf (b.n m) (il (b.n m) (Ai m) (A m)) (mv N (S m) y) (mv N (S m) y) ≤ af κ χ χ
  have h2 := h y
  --> h2 : 0 ≤ bf N (fun i j => (if i = j then D i else 0) - GB i j + ∑ m ∈ range b.L, ∑ k ∈ range (b.n m), S m k i * ∑ l ∈ range (b.n m), il (b.n m) (Ai m) (A m) k l * S m l j) y y
  rw [bf_add, bf_sub, bf_diag, bf_sum] at h2; simp only [bf_tmul, mv_mul] at h2; simp only [← bf_dot] at h2
  --> h2 : 0 ≤ ∑ i ∈ range N, y i * D i * y i - bf N GB y y + ∑ x ∈ range b.L, bf (b.n x) (il (b.n x) (Ai x) (A x)) (mv N (S x) y) (mv N (S x) y)
  have e1 : Gh (fun x => ∑ i ∈ range N, y i * f i x) (fun x => ∑ i ∈ range N, y i * f i x) = bf N GB y y := by
    rw [hG.l _ _ _ _ (fun i _ => hf i) dg]; refine sum_congr rfl fun i hi => ?_
    --> i : ℕ;  hi : i ∈ range N
    --> ⊢ (y i * Gh (f i) fun x => ∑ i ∈ range N, y i * f i x) = ∑ j ∈ range N, y i * GB i j * y j
    rw [hG.r _ _ _ _ (fun i _ => hf i) (hf i), mul_sum]
    --> ⊢ ∑ i_1 ∈ range N, y i * (y i_1 * Gh (f i) (f i_1)) = ∑ j ∈ range N, y i * GB i j * y j
    exact sum_congr rfl fun j hj => by rw [hGB i (mem_range.1 hi) j (mem_range.1 hj)]; /-> j : ℕ;  hj : j ∈ range N  ⊢ y i * (y j * GB i j) = y i * GB i j * y j -/ ring
  have e2 : ∑ i ∈ range N, y i * ov (f i) χ = ∑ i ∈ range N, ov (f i) χ^2 / D i := sum_congr rfl fun i _ => by simp only [y]; /-> i : ℕ;  x✝ : i ∈ range N  ⊢ ov (f i) χ / D i * ov (f i) χ = ov (f i) χ ^ 2 / D i -/ ring
  have e3 : ∑ i ∈ range N, y i * D i * y i = ∑ i ∈ range N, ov (f i) χ^2 / D i := sum_congr rfl fun i hi => by
    --> i : ℕ;  hi : i ∈ range N  ⊢ y i * D i * y i = ov (f i) χ ^ 2 / D i
    have := hD i (mem_range.1 hi); simp only [y]; /-> this : 0 < D i  ⊢ ov (f i) χ / D i * D i * (ov (f i) χ / D i) = ov (f i) χ ^ 2 / D i -/ field_simp
  rw [e1, bil_ov.l _ _ _ _ (fun i _ => hf i) hχ.1.dom, e2] at h1; /-> h1 : 2 * ∑ i ∈ range N, ov (f i) χ ^ 2 / D i - bf N GB y y + … ≤ af κ χ χ -/ linarith

lemma On.site (h : b.On) {U R χ : Space → ℝ} {UM RM} {l : ℝ} (hχ : Dom χ) (hU : Bdd U) (hR : Bdd R) (mU : b.Mat (pf U) UM) (mR : b.Mat (pf R) RM)
    (H : ∀ᵐ x, 0 < R x ∧ 1 ≤ l * U x * R x) (c) (F : ℕ → ℕ → ℕ → ℝ) {d} (hd : d = fun m i => _root_.ov (b.g m i) χ) :
    pf U (fun x => χ x + 1 * b.cmb c x) (fun x => χ x + 1 * b.cmb c x) + ∑ m ∈ range b.L,
      (bf (b.n m) (il (b.n m) (F m) (RM m)) (fun i => d m i - 1/l * c m i) (fun i => d m i - 1/l * c m i) - (1+1/l) * bf (b.n m) (UM m) (c m) (c m)) ≤ (1+l) * pf U χ χ := by
  let y := fun m => mv (b.n m) (F m) fun i => d m i - 1/l * c m i
  have d1 := (b.cmb_sm c).dom; have d2 := (b.cmb_sm y).dom
  --> d1 : Dom (b.cmb c);  d2 : Dom (b.cmb y)
  have I : ∀ {U f g : Space → ℝ}, Bdd U → Dom f → Dom g → Integrable fun x => U x * (f x * g x) := fun a b c => Dom.int (by first | exact Dom.bmul a (b.mul c) | exact (b.mul c).bmul a)
  have d3 := hχ.add (d1.cmul 1)
  --> d3 : Dom fun x => χ x + 1 * b.cmb c x
  have k : pf U (fun x => χ x + 1 * b.cmb c x) (fun x => χ x + 1 * b.cmb c x) + 2 * (_root_.ov (b.cmb y) χ - 1/l * _root_.ov (b.cmb y) (b.cmb c)) ≤
      pf R (b.cmb y) (b.cmb y) + ((1+1/l) * pf U (b.cmb c) (b.cmb c) + (1+l) * pf U χ χ) := by
    have i1 := (d2.mul hχ).int; have i2 := (d2.mul d1).int.const_mul (1/l)
    --> i1 : Integrable (fun x => b.cmb y x * χ x) volume
    --> i2 : Integrable (fun x => 1 / l * (b.cmb y x * b.cmb c x)) volume
    have i3 := (I hU d1 d1).const_mul (1+1/l); have i4 := (I hU hχ hχ).const_mul (1+l)
    --> i3 : Integrable (fun x => (1 + 1 / l) * (U x * (b.cmb c x * b.cmb c x))) volume
    --> i4 : Integrable (fun x => (1 + l) * (U x * (χ x * χ x))) volume
    unfold pf _root_.ov; simp only [← integral_const_mul]
    --> ⊢ (∫ (x : Space), U x * ((χ x + 1 * b.cmb c x) * (χ x + 1 * b.cmb c x))) + 2 * ((∫ (x : Space), b.cmb y x * χ x) - ∫ (a : Space), 1 / l * (b.cmb y a * b.cmb c a)) ≤ (∫ (x : Space), R x * (b.cmb y x * b.cmb y x)) + ((∫ (a : Space), (1 + 1 / l) * (U a * (b.cmb c a * b.cmb c a))) + ∫ (a : Space), (1 + l) * (U a * (χ a * χ a)))
    rw [← integral_sub i1 i2, ← integral_const_mul, ← integral_add i3 i4, ← integral_add (I hU d3 d3) (by exact (i1.sub i2).const_mul 2), ← integral_add (I hR d2 d2) (by exact i3.add i4)]
    --> ⊢ ∫ (a : Space), U a * ((χ a + 1 * b.cmb c a) * (χ a + 1 * b.cmb c a)) + 2 * (b.cmb y a * χ a - 1 / l * (b.cmb y a * b.cmb c a)) ∂volume ≤ ∫ (a : Space), R a * (b.cmb y a * b.cmb y a) + (… + (1 + l) * (U a * (χ a * χ a))) ∂volume
    refine integral_mono_ae ((I hU d3 d3).add ((i1.sub i2).const_mul 2)) ((I hR d2 d2).add (i3.add i4)) (H.mono fun x ⟨r0, r1⟩ => ?_)
    --> x : Space;  x✝ : 0 < R x ∧ 1 ≤ l * U x * R x;  r0 : 0 < R x;  r1 : 1 ≤ l * U x * R x
    --> ⊢ (fun a => …) x ≤ (fun a => …) x
    have l0 : l ≠ 0 := by rintro rfl; /-> H : ∀ᵐ (x : Space), 0 < R x ∧ 1 ≤ 0 * U x * R x;  i2 : Integrable (fun x => 1 / 0 * (b.cmb y x * b.cmb c x)) volume;  i3 : Integrable (fun x => (1 + 1 / 0) * (U x * (b.cmb c x * b.cmb c x))) volume;  i4 : Integrable (fun x => (1 + 0) * (U x * (χ x * χ x))) volume;  x✝ : 0 < R x ∧ 1 ≤ 0 * U x * R x;  r1 : 1 ≤ 0 * U x * R x  ⊢ False -/ norm_num at r1
    have : ∀ f w : ℝ, 2*(f*w) ≤ R x * (f*f) + l * U x * w^2 := fun f w => le_of_mul_le_mul_left (by nlinarith [sq_nonneg (R x*f-w), mul_le_mul_of_nonneg_right r1 (sq_nonneg w)]) r0
    have := this (b.cmb y x) (χ x - 1/l * b.cmb c x)
    --> this : 2 * (b.cmb y x * (χ x - 1 / l * b.cmb c x)) ≤ R x * (b.cmb y x * b.cmb y x) + l * U x * (χ x - 1 / l * b.cmb c x) ^ 2
    have e : l * U x * (χ x - 1/l * b.cmb c x)^2 = U x * (l * χ x^2 - 2 * χ x * b.cmb c x + 1/l * b.cmb c x^2) := by field_simp; /-> ⊢ U x * (l * χ x - b.cmb c x) ^ 2 = U x * (l * χ x * (l * χ x - b.cmb c x * 2) + b.cmb c x ^ 2) -/ ring
    dsimp only; /-> ⊢ U x * ((χ x + 1 * b.cmb c x) * (χ x + 1 * b.cmb c x)) + 2 * (b.cmb y x * χ x - 1 / l * (b.cmb y x * b.cmb c x)) ≤ R x * (b.cmb y x * b.cmb y x) + ((1 + 1 / l) * (U x * (b.cmb c x * b.cmb c x)) + (1 + l) * (U x * (χ x * χ x))) -/ linarith
  rw [mU, mR, h.ov, b.ov_cmb _ hχ] at k
  --> k : … + 2 * ((∑ m ∈ range b.L, dot (b.n m) (y m) fun i => _root_.ov (b.g m i) χ) - 1 / l * ∑ m ∈ range b.L, dot (b.n m) (y m) (c m)) ≤ ∑ m ∈ range b.L, bf (b.n m) (RM m) (y m) (y m) + ((1 + 1 / l) * ∑ m ∈ range b.L, bf (b.n m) (UM m) (c m) (c m) + (1 + l) * pf U χ χ)
  have : ∀ n x (u v : ℕ → ℝ), dot n x (fun i => u i - 1/l * v i) = dot n x u - 1/l * dot n x v := fun n x u v => by
    --> n : ℕ;  x u v : ℕ → ℝ  ⊢ (dot n x fun i => u i - 1 / l * v i) = dot n x u - 1 / l * dot n x v
    simp only [dot, mul_sum, ← sum_sub_distrib]; /-> ⊢ ∑ x_1 ∈ range n, x x_1 * (u x_1 - 1 / l * v x_1) = ∑ x_1 ∈ range n, (x x_1 * u x_1 - 1 / l * (x x_1 * v x_1)) -/ exact sum_congr rfl fun _ _ => by ring
  simp only [bf_il, this, sum_sub_distrib, ← mul_sum]; subst hd; simp only [y] at k ⊢; linarith

theorem On.main (h : b.On) (hκ : 0 < κ) (hd : ∀ g, Dom g → ∀ u, Sm u → 2 * _root_.ov g u ≤ af κ u u + Gh g g) (hA : b.Mat (af κ) A) (hG : b.Mat Gh G)
    (Ai Y : ℕ → ℕ → ℕ → ℝ) {ns : ℕ} {U R : ℕ → Space → ℝ} {l : ℕ → ℝ} {UM RM : ℕ → ℕ → ℕ → ℕ → ℝ} (F : ℕ → ℕ → ℕ → ℕ → ℝ)
    (hs : ∀ s < ns, Bdd (U s) ∧ Bdd (R s) ∧ b.Mat (pf (U s)) (UM s) ∧ b.Mat (pf (R s)) (RM s) ∧ ∀ᵐ x, 0 < R s x ∧ 1 ≤ l s * U s x * R s x)
    {e : ℝ} (he : e ≤ 1) (ap : ∀ χ, b.Perp κ χ → pf (fun x => ∑ s ∈ range ns, (1 + l s) * U s x) χ χ ≤ e * af κ χ χ)
    {θ : ℝ} (hθ : 0 ≤ θ) {O MA MB MC : ℕ → ℕ → ℕ → ℝ}
    (eA : ∀ m, MA m = fun i j => θ * (A m i j + ∑ s ∈ range ns, ((1/l s)^2 * il (b.n m) (F s m) (RM s m) i j - (1+1/l s) * UM s m i j)) - O m i j)
    (eB : ∀ m, MB m = fun i j => θ * (∑ s ∈ range ns, (-(1/l s)) * il (b.n m) (F s m) (RM s m) i j) - O m i j)
    (eC : ∀ m, MC m = fun i j => θ * ((1-e) * il (b.n m) (Y m) (fun i j => G m i j - il (b.n m) (Ai m) (A m) i j) i j + ∑ s ∈ range ns, il (b.n m) (F s m) (RM s m) i j) - O m i j)
    (hp : ∀ m < b.L, Psd (b.n m + b.n m) fun i j => if i < b.n m then (if j < b.n m then MA m i j else MB m i (j-b.n m)) else (if j < b.n m then MB m (i-b.n m) j else MC m (i-b.n m) (j-b.n m)))
    {u} (hu : Sm u) : ∑ m ∈ range b.L, bf (b.n m) (O m) (fun i => _root_.ov (b.g m i) u) (fun i => _root_.ov (b.g m i) u) ≤ θ * (af κ u u - ∑ s ∈ range ns, pf (U s) u u) := by
  obtain ⟨c, χ, hχ, rfl⟩ := h.proj hκ hu
  --> c : ℕ → ℕ → ℝ;  χ : Space → ℝ;  hχ : b.Perp κ χ;  hu : Sm fun x => χ x + 1 * b.cmb c x
  --> ⊢ (∑ m ∈ range b.L, bf (b.n m) (O m) (fun i => _root_.ov (b.g m i) fun x => χ x + 1 * b.cmb c x) fun i => _root_.ov (b.g m i) fun x => χ x + 1 * b.cmb c x) ≤ θ * ((af κ (fun x => χ x + 1 * b.cmb c x) fun x => χ x + 1 * b.cmb c x) - ∑ s ∈ range ns, pf (U s) (fun x => χ x + 1 * b.cmb c x) fun x => χ x + 1 * b.cmb c x)
  obtain ⟨d, ed⟩ : ∃ d, d = fun m i => _root_.ov (b.g m i) χ := ⟨_, rfl⟩
  have h1 := ap χ hχ
  --> h1 : pf (fun x => ∑ s ∈ range ns, (1 + l s) * U s x) χ χ ≤ e * af κ χ χ
  rw [pf_sum _ (fun s h => (hs s (mem_range.1 h)).1) _ hχ.1.dom hχ.1.dom] at h1
  --> h1 : ∑ i ∈ range ns, (1 + l i) * pf (U i) χ χ ≤ e * af κ χ χ
  have h2 := sum_le_sum (s := range ns) fun s m => let ⟨a1, a2, a3, a4, a5⟩ := hs s (mem_range.1 m); h.site (U := U s) (UM := UM s) (RM := RM s) (l := l s) hχ.1.dom a1 a2 a3 a4 a5 c (F s) ed
  --> h2 : ∑ i ∈ range ns, ((pf (U i) (fun x => χ x + 1 * b.cmb c x) fun x => χ x + 1 * b.cmb c x) + ∑ m ∈ range b.L, ((bf (b.n m) (il (b.n m) (F i m) (RM i m)) (fun i_1 => d m i_1 - 1 / l i * c m i_1) fun i_1 => d m i_1 - 1 / l i * c m i_1) - (1 + 1 / l i) * bf (b.n m) (UM i m) (c m) (c m))) ≤ ∑ i ∈ range ns, (1 + l i) * pf (U i) χ χ
  rw [sum_add_distrib, sum_comm] at h2
  --> h2 : (∑ x ∈ range ns, pf (U x) (fun x => χ x + 1 * b.cmb c x) fun x => χ x + 1 * b.cmb c x) + ∑ y ∈ range b.L, ∑ x ∈ range ns, ((bf (b.n y) (il (b.n y) (F x y) (RM x y)) (fun i => d y i - 1 / l x * c y i) fun i => d y i - 1 / l x * c y i) - (1 + 1 / l x) * bf (b.n y) (UM x y) (c y) (c y)) ≤ …
  have h3 : ∑ m ∈ range b.L, bf (b.n m) (il (b.n m) (Y m) (fun i j => G m i j - il (b.n m) (Ai m) (A m) i j)) (d m) (d m) ≤ af κ χ χ := by
    have dg := (b.cmb_sm fun m => mv (b.n m) (Y m) (d m)).dom
    --> dg : Dom (b.cmb fun m => mv (b.n m) (Y m) (d m))
    have := hχ.dual dg (hd _ dg) hA Ai _ fun c => h.ov c _
    --> this : 2 * _root_.ov (b.cmb fun m => mv (b.n m) (Y m) (d m)) χ - Gh (b.cmb fun m => mv (b.n m) (Y m) (d m)) (b.cmb fun m => mv (b.n m) (Y m) (d m)) + ∑ m ∈ range b.L, bf (b.n m) (il (b.n m) (Ai m) (A m)) (mv (b.n m) (Y m) (d m)) (mv (b.n m) (Y m) (d m)) ≤ af κ χ χ
    rw [hG, b.ov_cmb _ hχ.1.dom] at this
    --> this : (2 * ∑ m ∈ range b.L, dot (b.n m) (mv (b.n m) (Y m) (d m)) fun i => _root_.ov (b.g m i) χ) - ∑ m ∈ range b.L, bf (b.n m) (G m) (mv (b.n m) (Y m) (d m)) (mv (b.n m) (Y m) (d m)) + … ≤ af κ χ χ
    simp only [bf_il _ (Y _), bf_sub, sum_sub_distrib, ← mul_sum]; subst ed; /-> h2 : … + ∑ y ∈ range b.L, ∑ x ∈ range ns, ((bf (b.n y) (il (b.n y) (F x y) (RM x y)) (fun i => (fun m i => _root_.ov (b.g m i) χ) y i - 1 / l x * c y i) fun i => (fun m i => _root_.ov (b.g m i) χ) y i - 1 / l x * c y i) - …) ≤ …;  dg : Dom (b.cmb fun m => mv (b.n m) (Y m) ((fun m i => _root_.ov (b.g m i) χ) m))  ⊢ (long) -/ linarith
  have h4 := mul_le_mul_of_nonneg_left h3 (sub_nonneg.2 he)
  --> h4 : (1 - e) * ∑ m ∈ range b.L, bf (b.n m) (il (b.n m) (Y m) fun i j => G m i j - il (b.n m) (Ai m) (A m) i j) (d m) (d m) ≤ (1 - e) * af κ χ χ
  rw [af_pyth hχ.1 (b.cmb_sm c) (hχ.2 c), hA]
  --> ⊢ … ≤ θ * (af κ χ χ + ∑ m ∈ range b.L, bf (b.n m) (A m) (c m) (c m) - …)
  refine le_trans ?_ (mul_le_mul_of_nonneg_left (b := ∑ m ∈ range b.L, (bf (b.n m) (A m) (c m) (c m) + (1-e) * bf (b.n m) (il (b.n m) (Y m) (fun i j => G m i j - il (b.n m) (Ai m) (A m) i j)) (d m) (d m) +
    ∑ s ∈ range ns, (bf (b.n m) (il (b.n m) (F s m) (RM s m)) (fun i => d m i - 1/l s * c m i) (fun i => d m i - 1/l s * c m i) - (1+1/l s) * bf (b.n m) (UM s m) (c m) (c m)))) (by
    --> ⊢ ∑ m ∈ range b.L, (bf (b.n m) (A m) (c m) (c m) + (1 - e) * bf (b.n m) (il (b.n m) (Y m) fun i j => G m i j - il (b.n m) (Ai m) (A m) i j) (d m) (d m) + ∑ s ∈ range ns, ((bf (b.n m) (il (b.n m) (F s m) (RM s m)) (fun i => d m i - 1 / l s * c m i) fun i => d m i - 1 / l s * c m i) - (1 + 1 / l s) * bf (b.n m) (UM s m) (c m) (c m))) ≤ … - …
    rw [sum_add_distrib, sum_add_distrib, ← mul_sum]; linarith) hθ)
  --> ⊢ … ≤ θ * ∑ m ∈ range b.L, (bf (b.n m) (A m) (c m) (c m) + (1 - e) * bf (b.n m) (il (b.n m) (Y m) fun i j => G m i j - il (b.n m) (Ai m) (A m) i j) (d m) (d m) + ∑ s ∈ range ns, ((bf (b.n m) (il (b.n m) (F s m) (RM s m)) (fun i => d m i - 1 / l s * c m i) fun i => d m i - 1 / l s * c m i) - (1 + 1 / l s) * bf (b.n m) (UM s m) (c m) (c m)))
  rw [mul_sum]; refine sum_le_sum fun m hm => ?_
  --> m : ℕ;  hm : m ∈ range b.L  ⊢ (bf (b.n m) (O m) … …) ≤ θ * …
  have e1 : ∀ i < b.n m, _root_.ov (b.g m i) (fun x => χ x + 1 * b.cmb c x) = d m i - (-1) * c m i := fun i hi => by
    --> i : ℕ;  hi : i < b.n m  ⊢ (_root_.ov (b.g m i) fun x => χ x + 1 * b.cmb c x) = d m i - -1 * c m i
    rw [bil_ov.r2 hχ.1.dom (b.cmb_sm c).dom (b.sm _ _).dom, h.coef c (mem_range.1 hm) hi, ed]; /-> ⊢ _root_.ov (b.g m i) χ + 1 * c m i = (fun m i => _root_.ov (b.g m i) χ) m i - -1 * c m i -/ ring
  have e2 : ∀ M (t : ℝ), bf (b.n m) M (fun i => d m i - t * c m i) (fun i => d m i - t * c m i) = bf (b.n m) M (d m) (d m) + (-t) * bf (b.n m) M (c m) (d m) + (-t) * bf (b.n m) M (d m) (c m) + t^2 * bf (b.n m) M (c m) (c m) := fun M t => by
    --> M : ℕ → ℕ → ℝ;  t : ℝ
    --> ⊢ (bf (b.n m) M (fun i => d m i - t * c m i) fun i => d m i - t * c m i) = bf (b.n m) M (d m) (d m) + -t * bf (b.n m) M (c m) (d m) + -t * bf (b.n m) M (d m) (c m) + t ^ 2 * bf (b.n m) M (c m) (c m)
    simp only [bf, mul_sum, ← sum_add_distrib]; /-> ⊢ ∑ x ∈ range (b.n m), ∑ x_1 ∈ range (b.n m), (d m x - t * c m x) * M x x_1 * (d m x_1 - t * c m x_1) = ∑ x ∈ range (b.n m), ∑ x_1 ∈ range (b.n m), (d m x * M x x_1 * d m x_1 + -t * (c m x * M x x_1 * d m x_1) + -t * (d m x * M x x_1 * c m x_1) + t ^ 2 * (c m x * M x x_1 * c m x_1)) -/ exact sum_congr rfl fun _ _ => sum_congr rfl fun _ _ => by ring
  rw [bf_congr (B := O m) (fun _ _ _ _ => rfl) e1 e1]
  --> ⊢ (bf (b.n m) (O m) (fun i => d m i - -1 * c m i) fun i => d m i - -1 * c m i) ≤ …
  have := (hp m (mem_range.1 hm)).two (c m) (d m)
  --> this : 0 ≤ bf (b.n m) (MA m) (c m) (c m) + bf (b.n m) (MB m) (c m) (d m) + (bf (b.n m) (MB m) (d m) (c m) + bf (b.n m) (MC m) (d m) (d m))
  rw [eA, eB, eC] at this
  simp only [bf_sub, bf_mul, bf_add, bf_sum, e2] at this ⊢
  simp only [sum_add_distrib, sum_sub_distrib] at this ⊢; linarith
end RB
end
end

/-! ## Bas -/
section
noncomputable section
open MeasureTheory Finset ComplexConjugate
open scoped ContDiff

def pt (z : ℝ) : Space := !₂[0, 0, z]
lemma pt_norm (x : Space) (z) : ‖x - pt z‖^2 = x 0^2 + x 1^2 + (x 2 - z)^2 := by
  rw [sp_norm]; simp [pt]
lemma ag_eq (a c z x) : ag a c (z+2.309) x = Real.exp (-a*(x 0^2 + x 1^2) - c*(x 2 - z)^2) := by
  unfold ag zt; congr 1; /-> ⊢ -a * (x.ofLp 0 ^ 2 + x.ofLp 1 ^ 2) - c * (x.ofLp 2 + 2.309 - (z + 2.309)) ^ 2 = -a * (x.ofLp 0 ^ 2 + x.ofLp 1 ^ 2) - c * (x.ofLp 2 - z) ^ 2 -/ ring
lemma ag_iso (a z x) : ag a a (z+2.309) x = Real.exp (-a*‖x - pt z‖^2) := by
  rw [ag_eq, pt_norm]; congr 1; /-> ⊢ -a * (x.ofLp 0 ^ 2 + x.ofLp 1 ^ 2) - a * (x.ofLp 2 - z) ^ 2 = -a * (x.ofLp 0 ^ 2 + x.ofLp 1 ^ 2 + (x.ofLp 2 - z) ^ 2) -/ ring
def gU (n : ℕ) (c a β : ℕ → ℝ) (z : ℝ) (x : Space) : ℝ := ∑ j ∈ range n, c j * ag (a j) (β j) (z+2.309) x
lemma gU_iso (n c a z x) : gU n c a a z x = gs n c a ‖x - pt z‖ := by simp only [gU, gs, ag_iso]
lemma Bdd.sum' {ι : Type} (s : Finset ι) {U : ι → Space → ℝ} (c : ι → ℝ) (h : ∀ i ∈ s, Bdd (U i)) :
    Bdd fun x => ∑ i ∈ s, c i * U i x := by
  refine ⟨Finset.measurable_sum _ fun i hi => (h i hi).1.const_mul _, ?_⟩
  --> ⊢ ∃ C, ∀ (x : Space), ‖(fun x => ∑ i ∈ s, c i * U i x) x‖ ≤ C
  choose! C hC using fun i hi => (h i hi).2
  --> C : ι → ℝ;  hC : ∀ i ∈ s, ∀ (x : Space), ‖U i x‖ ≤ C i
  refine ⟨∑ i ∈ s, ‖c i‖ * C i, fun x => norm_sum_le_of_le _ fun i hi => ?_⟩
  --> x : Space;  i : ι;  hi : i ∈ s  ⊢ ‖c i * U i x‖ ≤ ‖c i‖ * C i
  rw [norm_mul]; gcongr; /-> ⊢ ‖U i x‖ ≤ C i -/ exact hC i hi x
lemma gU_bdd {n a β} (h : ∀ j < n, 0 ≤ a j ∧ 0 ≤ β j) (c z) : Bdd (gU n c a β z) :=
  Bdd.sum' _ _ fun j hj => ag_bdd (h j (mem_range.1 hj)).1 (h j (mem_range.1 hj)).2 _

def Cx (B : (Space → ℝ) → (Space → ℝ) → ℝ) (F : (Space → ℂ) → (Space → ℂ) → ℂ) : Prop :=
  ∀ f g, Sm f → Sm g → (B f g : ℂ) = F (fun x => f x) (fun x => g x)
lemma ov_cx (f g : Space → ℝ) : ((ov f g : ℝ) : ℂ) = ov (fun x => (f x : ℂ)) (fun x => g x) := by
  unfold ov; rw [← integral_complex_ofReal]; /-> ⊢ ∫ (x : Space), ↑(f x * g x) = ∫ (x : Space), (fun x => ↑(f x)) x * (fun x => ↑(g x)) x -/ simp
lemma cx_ov : Cx ov ov := fun f g _ _ => ov_cx f g
lemma cx_pf (U : Space → ℝ) : Cx (pf U) (pf fun x => (U x : ℂ)) := fun f g _ _ => by
  --> ⊢ ↑(pf U f g) = pf (fun x => ↑(U x)) (fun x => ↑(f x)) fun x => ↑(g x)
  unfold pf; rw [← integral_complex_ofReal]; /-> ⊢ ∫ (x : Space), ↑(U x * (f x * g x)) = ∫ (x : Space), (fun x => ↑(U x)) x * ((fun x => ↑(f x)) x * (fun x => ↑(g x)) x) -/ simp
lemma cx_kf (K : Space → Space → ℝ) : Cx (kf K) (kf fun x y => (K x y : ℂ)) := fun f g _ _ => by
  --> ⊢ ↑(kf K f g) = kf (fun x y => ↑(K x y)) (fun x => ↑(f x)) fun x => ↑(g x)
  unfold kf; rw [← integral_complex_ofReal]; /-> ⊢ ∫ (x : Space × Space), ↑(K x.1 x.2 * (f x.1 * g x.2)) = ∫ (z : Space × Space), (fun x y => ↑(K x y)) z.1 z.2 * ((fun x => ↑(f x)) z.1 * (fun x => ↑(g x)) z.2) -/ simp
lemma cx_gf : Cx gf gf := fun f g hf hg => by
  --> ⊢ ↑(gf f g) = gf (fun x => ↑(f x)) fun x => ↑(g x)
  have a := Dv_clm hf Complex.ofRealCLM
  --> a : ∀ (k : Fin 3), (Dv k fun x => Complex.ofRealCLM (f x)) = fun x => Complex.ofRealCLM (Dv k f x)
  have b := Dv_clm hg Complex.ofRealCLM
  --> b : ∀ (k : Fin 3), (Dv k fun x => Complex.ofRealCLM (g x)) = fun x => Complex.ofRealCLM (Dv k g x)
  simp only [Complex.ofRealCLM_apply] at a b
  --> a : ∀ (k : Fin 3), (Dv k fun x => ↑(f x)) = fun x => ↑(Dv k f x)
  --> b : ∀ (k : Fin 3), (Dv k fun x => ↑(g x)) = fun x => ↑(Dv k g x)
  simp only [gf, Complex.ofReal_sum, ov_cx, a, b]

structure CB where
  mm : ℕ
  N : ℕ → ℕ
  n : ℕ → ℕ
  sh : ℕ → ℕ → ℕ
  k : ℕ → ℕ → ℕ
  P : ℕ → ℝ
  B : ℕ → ℝ
  C : ℕ → ℕ → ℕ → ℝ
  pos : ∀ s, 0 < P s

namespace CB
variable (b : CB)
def pr (m : ℤ) (a : ℕ) : Space → ℂ := prim m (b.k m.natAbs a) (b.P (b.sh m.natAbs a)) (b.B (b.sh m.natAbs a))
def e (m : ℤ) (i : ℕ) : Space → ℂ := fun x => ∑ a ∈ range (b.N m.natAbs), (b.C m.natAbs i a : ℂ) * b.pr m a x
def h (m : ℤ) (i : ℕ) : Space → ℝ := fun x => Hh (b.e m i x)
def tr (M : ℕ → ℕ → ℕ → ℝ) (m i j : ℕ) : ℝ :=
  ∑ a ∈ range (b.N m), b.C m i a * ∑ c ∈ range (b.N m), b.C m j c * M m a c
lemma pr_sm (m a) : Sm (b.pr m a) := prim_sm _ _ (b.pos _) _
lemma e_sm (m i) : Sm (b.e m i) := (bil_gf (𝕜 := ℂ)).cl _ _ _ fun a _ => b.pr_sm m a
lemma h_sm (m i) : Sm (b.h m i) := (b.e_sm m i).clm Hh
lemma e_conj (m i x) : conj (b.e m i x) = b.e (-m) i x := by
  simp [e, pr, prim_conj]
def M (F : (Space → ℂ) → (Space → ℂ) → ℂ) (M : ℕ → ℕ → ℕ → ℝ) : Prop :=
  ∀ m m' i j, F (b.e m i) (b.e m' j) = ((if m + m' = 0 then M m.natAbs i j else 0 : ℝ) : ℂ)
def H (F : (Space → ℝ) → (Space → ℝ) → ℝ) (M : ℕ → ℕ → ℕ → ℝ) : Prop :=
  ∀ m m' i j, F (b.h m i) (b.h m' j) = if m = m' then M m.natAbs i j else 0
lemma mkM {P F} (hF : Bil P F) (hP : ∀ f, Sm f → P f) {A : ℕ → ℕ → ℕ → ℝ}
    (h : ∀ m m' : ℤ, ∀ a < b.N m.natAbs, ∀ c < b.N m'.natAbs,
      F (b.pr m a) (b.pr m' c) = ((if m + m' = 0 then A m.natAbs a c else 0 : ℝ) : ℂ)) : b.M F (b.tr A) := by
  intro m m' i j
  --> m m' : ℤ;  i j : ℕ  ⊢ F (b.e m i) (b.e m' j) = ↑(if m + m' = 0 then b.tr A m.natAbs i j else 0)
  unfold e
  --> ⊢ (F (fun x => ∑ a ∈ range (b.N m.natAbs), ↑(b.C m.natAbs i a) * b.pr m a x) fun x => ∑ a ∈ range (b.N m'.natAbs), ↑(b.C m'.natAbs j a) * b.pr m' a x) = …
  rw [hF.lr _ _ _ _ _ _ (fun a _ => hP _ (b.pr_sm m a)) (fun a _ => hP _ (b.pr_sm m' a)),
    sum_congr rfl fun a ha => by rw [sum_congr rfl fun c hc => by rw [h m m' a (mem_range.1 ha) c (mem_range.1 hc)]]]
  --> ⊢ ∑ a ∈ range (b.N m.natAbs), ↑(b.C m.natAbs i a) * ∑ c ∈ range (b.N m'.natAbs), ↑(b.C m'.natAbs j c) * ↑(if m + m' = 0 then A m.natAbs a c else 0) = …
  split_ifs with k
  --> k : m + m' = 0
  --> ⊢ ∑ x ∈ range (b.N m.natAbs), ↑(b.C m.natAbs i x) * ∑ x_1 ∈ range (b.N m'.natAbs), ↑(b.C m'.natAbs j x_1) * ↑(A m.natAbs x x_1) = ↑(b.tr A m.natAbs i j)
  · rw [show m'.natAbs = m.natAbs by omega]; /-> ⊢ ∑ x ∈ range (b.N m.natAbs), ↑(b.C m.natAbs i x) * ∑ x_1 ∈ range (b.N m.natAbs), ↑(b.C m.natAbs j x_1) * ↑(A m.natAbs x x_1) = ↑(b.tr A m.natAbs i j) -/ simp [tr]
  --> k : ¬m + m' = 0
  --> ⊢ ∑ x ∈ range (b.N m.natAbs), ↑(b.C m.natAbs i x) * ∑ x ∈ range (b.N m'.natAbs), ↑(b.C m'.natAbs j x) * ↑0 = ↑0
  · simp
lemma mkH {P F B A} (hF : Bil P F) (hP : ∀ f, Sm f → P f) (c : Cx B F) (k : b.M F A) : b.H B A := by
  intro m m' i j
  --> m m' : ℤ;  i j : ℕ  ⊢ B (b.h m i) (b.h m' j) = if m = m' then A m.natAbs i j else 0
  have q (m i) : (fun x => (b.h m i x : ℂ)) = fun x => ∑ s : Fin 2, ![(1-Complex.I)/2, (1+Complex.I)/2] s * b.e (![m,-m] s) i x := by
    ext x; simp only [Fin.sum_univ_two, Matrix.cons_val_zero, Matrix.cons_val_one, ← e_conj, h, Hh_eq]
    --> x : Space
    --> ⊢ ↑((b.e m i x).re + (b.e m i x).im) = (1 - Complex.I) / 2 * b.e m i x + (1 + Complex.I) / 2 * (starRingEnd ℂ) (b.e m i x)
    apply Complex.ext <;> simp <;> ring
  apply Complex.ofReal_injective
  --> ⊢ ↑(B (b.h m i) (b.h m' j)) = ↑(if m = m' then A m.natAbs i j else 0)
  rw [c _ _ (b.h_sm _ _) (b.h_sm _ _), q, q, hF.lr _ _ _ _ _ _ (fun a _ => hP _ (b.e_sm _ _)) (fun a _ => hP _ (b.e_sm _ _))]
  --> ⊢ ∑ i_1, ![(1 - Complex.I) / 2, (1 + Complex.I) / 2] i_1 * ∑ j_1, ![(1 - Complex.I) / 2, (1 + Complex.I) / 2] j_1 * F (b.e (![m, -m] i_1) i) (b.e (![m', -m'] j_1) j) = …
  simp only [Fin.sum_univ_two, Matrix.cons_val_zero, Matrix.cons_val_one, k _ _ _ _, Int.natAbs_neg,
    show -m + -m' = 0 ↔ m + m' = 0 by omega, show -m + m' = 0 ↔ m = m' by omega, show m + -m' = 0 ↔ m = m' by omega]
  --> ⊢ (1 - Complex.I) / 2 * ((1 - Complex.I) / 2 * ↑(if m + m' = 0 then A m.natAbs i j else 0) + (1 + Complex.I) / 2 * …) + (1 + Complex.I) / 2 * ((1 - Complex.I) / 2 * ↑(if m = m' then A m.natAbs i j else 0) + (1 + Complex.I) / 2 * ↑(if m + m' = 0 then A m.natAbs i j else 0)) = ↑(if m = m' then A m.natAbs i j else 0)
  have z (x y : ℂ) : (1-Complex.I)/2*((1-Complex.I)/2*x + (1+Complex.I)/2*y) + (1+Complex.I)/2*((1-Complex.I)/2*y + (1+Complex.I)/2*x) = y := by
    linear_combination (x - y)/2 * Complex.I_sq
  exact z _ _
def Sp (m a c : ℕ) : ℝ := Ti m (b.P (b.sh m a) + b.P (b.sh m c)) *
  Zi (b.k m a + b.k m c) (b.P (b.sh m a) + b.P (b.sh m c)) (b.B (b.sh m a) + b.B (b.sh m c))
def Kp (m a c : ℕ) : ℝ := Kin m (b.k m a) (b.k m c) (b.P (b.sh m a)) (b.B (b.sh m a)) (b.P (b.sh m c)) (b.B (b.sh m c))
def pot (m a c : ℕ) (x y z : ℝ) : ℝ := Ti m (b.P (b.sh m a) + b.P (b.sh m c) + x) * (Real.exp (-y*z*z) *
  Zi (b.k m a + b.k m c) (b.P (b.sh m a) + b.P (b.sh m c) + y) (b.B (b.sh m a) + b.B (b.sh m c) + y*z))
lemma M_ov : b.M ov (b.tr b.Sp) := b.mkM bil_ov (fun _ h => h.dom) fun m m' a _ c _ => by
  --> ⊢ ov (b.pr m a) (b.pr m' c) = ↑(if m + m' = 0 then b.Sp m.natAbs a c else 0)
  rw [pr, pr, ov_prim _ _ _ _ (b.pos _) (b.pos _)]
  --> ⊢ ↑(if m + m' = 0 then Ti m.natAbs (b.P (b.sh m.natAbs a) + b.P (b.sh m'.natAbs c)) * Zi (b.k m.natAbs a + b.k m'.natAbs c) (b.P (b.sh m.natAbs a) + b.P (b.sh m'.natAbs c)) (b.B (b.sh m.natAbs a) + b.B (b.sh m'.natAbs c)) else 0) = …
  split_ifs with k
  --> k : m + m' = 0  ⊢ ↑(… * …) = ↑(b.Sp m.natAbs a c)
  · rw [show m'.natAbs = m.natAbs by omega]; /-> ⊢ ↑(Ti m.natAbs (b.P (b.sh m.natAbs a) + b.P (b.sh m.natAbs c)) * Zi (b.k m.natAbs a + b.k m.natAbs c) (b.P (b.sh m.natAbs a) + b.P (b.sh m.natAbs c)) (b.B (b.sh m.natAbs a) + b.B (b.sh m.natAbs c))) = ↑(b.Sp m.natAbs a c) -/ rfl
  --> k : ¬m + m' = 0  ⊢ ↑0 = ↑0
  · rfl
lemma M_gf : b.M gf (b.tr b.Kp) := b.mkM bil_gf (fun _ h => h) fun m m' a _ c _ => by
  --> ⊢ gf (b.pr m a) (b.pr m' c) = ↑(if m + m' = 0 then b.Kp m.natAbs a c else 0)
  rw [pr, pr, gf_prim _ _ _ _ (b.pos _) (b.pos _)]
  --> ⊢ ↑(if m + m' = 0 then Kin m.natAbs (b.k m.natAbs a) (b.k m'.natAbs c) (b.P (b.sh m.natAbs a)) (b.B (b.sh m.natAbs a)) (b.P (b.sh m'.natAbs c)) (b.B (b.sh m'.natAbs c)) else 0) = …
  split_ifs with k
  --> k : m + m' = 0
  --> ⊢ ↑(Kin m.natAbs (b.k m.natAbs a) (b.k m'.natAbs c) (b.P (b.sh m.natAbs a)) (b.B (b.sh m.natAbs a)) (b.P (b.sh m'.natAbs c)) (b.B (b.sh m'.natAbs c))) = ↑(b.Kp m.natAbs a c)
  · rw [show m'.natAbs = m.natAbs by omega]; /-> ⊢ ↑(Kin m.natAbs (b.k m.natAbs a) (b.k m.natAbs c) (b.P (b.sh m.natAbs a)) (b.B (b.sh m.natAbs a)) (b.P (b.sh m.natAbs c)) (b.B (b.sh m.natAbs c))) = ↑(b.Kp m.natAbs a c) -/ rfl
  --> k : ¬m + m' = 0  ⊢ ↑0 = ↑0
  · rfl
lemma M_pf {n w α β z} {A : ℕ → ℕ → ℕ → ℝ} (h : ∀ j < n, 0 ≤ α j ∧ 0 ≤ β j)
    (hA : ∀ m, ∀ a < b.N m, ∀ c < b.N m, A m a c = ∑ j ∈ range n, w j * b.pot m a c (α j) (β j) (z+2.309)) :
    b.M (pf fun x => (gU n w α β z x : ℂ)) (b.tr A) :=
  b.mkM (bil_pf (gU_bdd h w z).ofReal) (fun _ h => h.dom) fun m m' a ha c hc => by
  --> ⊢ pf (fun x => ↑(gU n w α β z x)) (b.pr m a) (b.pr m' c) = ↑(if m + m' = 0 then A m.natAbs a c else 0)
  simp only [gU, Complex.ofReal_sum, Complex.ofReal_mul]
  --> ⊢ pf (fun x => ∑ x_1 ∈ range n, ↑(w x_1) * ↑(ag (α x_1) (β x_1) (z + 2.309) x)) (b.pr m a) (b.pr m' c) = …
  rw [pf_sum _ (fun j hj => (ag_bdd (h j (mem_range.1 hj)).1 (h j (mem_range.1 hj)).2 _).ofReal) _ (b.pr_sm _ _).dom (b.pr_sm _ _).dom,
    sum_congr rfl fun j hj => by rw [pr, pr, pf_prim _ _ _ _ (b.pos _) (b.pos _) (h j (mem_range.1 hj)).1]]
  --> ⊢ ∑ j ∈ range n, ↑(w j) * ↑(if m + m' = 0 then Ti m.natAbs (b.P (b.sh m.natAbs a) + b.P (b.sh m'.natAbs c) + α j) * (Real.exp (-β j * (z + 2.309) * (z + 2.309)) * Zi (b.k m.natAbs a + b.k m'.natAbs c) (b.P (b.sh m.natAbs a) + b.P (b.sh m'.natAbs c) + β j) (b.B (b.sh m.natAbs a) + b.B (b.sh m'.natAbs c) + β j * (z + 2.309))) else 0) = …
  split_ifs with k
  --> k : m + m' = 0
  --> ⊢ ∑ x ∈ range n, ↑(w x) * ↑(Ti m.natAbs (… + α x) * (Real.exp (-β x * (z + 2.309) * (z + 2.309)) * Zi (b.k m.natAbs a + b.k m'.natAbs c) (… + β x) (… + β x * (z + 2.309)))) = ↑(A m.natAbs a c)
  · rw [show m'.natAbs = m.natAbs by omega] at hc ⊢
    --> hc : c < b.N m.natAbs
    --> ⊢ ∑ x ∈ range n, ↑(w x) * ↑(Ti m.natAbs (b.P (b.sh m.natAbs a) + b.P (b.sh m.natAbs c) + α x) * (… * Zi (b.k m.natAbs a + b.k m.natAbs c) (b.P (b.sh m.natAbs a) + b.P (b.sh m.natAbs c) + β x) (b.B (b.sh m.natAbs a) + b.B (b.sh m.natAbs c) + β x * (z + 2.309)))) = ↑(A m.natAbs a c)
    simp only [hA _ a ha c hc, pot, Complex.ofReal_sum, Complex.ofReal_mul]
  --> k : ¬m + m' = 0  ⊢ ∑ x ∈ range n, ↑(w x) * ↑0 = ↑0
  · simp
lemma M_kf {n w α} {A : ℕ → ℕ → ℕ → ℝ} (h : ∀ j < n, 0 ≤ α j)
    (hA : ∀ m, ∀ a < b.N m, ∀ c < b.N m, A m a c = ∑ j ∈ range n, w j * (T2 m 0 0 (b.P (b.sh m a)) (b.P (b.sh m c)) (α j) *
      Z2 (b.k m a) (b.k m c) (b.P (b.sh m a)) (b.B (b.sh m a)) (b.P (b.sh m c)) (b.B (b.sh m c)) (α j))) :
    b.M (kf fun x y => (gs n w α ‖x-y‖ : ℂ)) (b.tr A) :=
  b.mkM (bil_kf (ker_gs h).ofReal) (fun _ h => h.dom) fun m m' a ha c hc => by
  --> ⊢ kf (fun x y => ↑(gs n w α ‖x - y‖)) (b.pr m a) (b.pr m' c) = ↑(if m + m' = 0 then A m.natAbs a c else 0)
  simp only [gs, Complex.ofReal_sum, Complex.ofReal_mul]
  --> ⊢ kf (fun x y => ∑ x_1 ∈ range n, ↑(w x_1) * ↑(Real.exp (-α x_1 * ‖x - y‖ ^ 2))) (b.pr m a) (b.pr m' c) = …
  rw [kf_sum _ (fun j hj => (ker_exp (h j (mem_range.1 hj))).ofReal) _ (b.pr_sm _ _).dom (b.pr_sm _ _).dom,
    sum_congr rfl fun j hj => by rw [pr, pr, prim_dp, prim_dp, kf_dp _ _ _ _ _ _ (b.pos _) (b.pos _) (h j (mem_range.1 hj))]]
  --> ⊢ ∑ j ∈ range n, ↑(w j) * ↑(if m + m' = 0 then T2 m.natAbs 0 0 (b.P (b.sh m.natAbs a)) (b.P (b.sh m'.natAbs c)) (α j) * Z2 (b.k m.natAbs a) (b.k m'.natAbs c) (b.P (b.sh m.natAbs a)) (b.B (b.sh m.natAbs a)) (b.P (b.sh m'.natAbs c)) (b.B (b.sh m'.natAbs c)) (α j) else 0) = …
  split_ifs with k
  --> k : m + m' = 0
  --> ⊢ ∑ x ∈ range n, ↑(w x) * ↑(T2 m.natAbs 0 0 (b.P (b.sh m.natAbs a)) (b.P (b.sh m'.natAbs c)) (α x) * Z2 (b.k m.natAbs a) (b.k m'.natAbs c) (b.P (b.sh m.natAbs a)) (b.B (b.sh m.natAbs a)) (b.P (b.sh m'.natAbs c)) (b.B (b.sh m'.natAbs c)) (α x)) = ↑(A m.natAbs a c)
  · rw [show m'.natAbs = m.natAbs by omega] at hc ⊢
    --> hc : c < b.N m.natAbs
    --> ⊢ ∑ x ∈ range n, ↑(w x) * ↑(T2 m.natAbs 0 0 (b.P (b.sh m.natAbs a)) (b.P (b.sh m.natAbs c)) (α x) * Z2 (b.k m.natAbs a) (b.k m.natAbs c) (b.P (b.sh m.natAbs a)) (b.B (b.sh m.natAbs a)) (b.P (b.sh m.natAbs c)) (b.B (b.sh m.natAbs c)) (α x)) = ↑(A m.natAbs a c)
    simp only [hA _ a ha c hc, Complex.ofReal_sum, Complex.ofReal_mul]
  --> k : ¬m + m' = 0  ⊢ ∑ x ∈ range n, ↑(w x) * ↑0 = ↑0
  · simp
def On : Prop := ∀ m < b.mm+1, ∀ i < b.n m, ∀ j < b.n m, b.tr b.Sp m i j = if i = j then 1 else 0
lemma tr_bf (A m i j) : b.tr A m i j = bf (b.N m) (A m) (b.C m i) (b.C m j) := by
  simp only [tr, bf, mul_sum]; /-> ⊢ ∑ x ∈ range (b.N m), ∑ i_1 ∈ range (b.N m), b.C m i x * (b.C m j i_1 * A m x i_1) = ∑ i_1 ∈ range (b.N m), ∑ j_1 ∈ range (b.N m), b.C m i i_1 * A m i_1 j_1 * b.C m j j_1 -/ exact sum_congr rfl fun _ _ => sum_congr rfl fun _ _ => by ring
lemma mkOn {X V : ℕ → ℕ → ℕ → ℝ}
    (hV : ∀ m i j, V m i j = (if j < b.N m then X m i j else ∑ a ∈ range (b.N m), X m i a * ∑ c ∈ range (b.N m), b.Sp m a c * X m (j - b.N m) c)
      - ∑ k ∈ range i, V m k (b.N m+i) / V m k (b.N m+k) * V m k j)
    (h0 : ∀ m < b.mm+1, ∀ i < b.n m, 0 < V m i (b.N m+i))
    (hC : ∀ m i, b.C m i = fun a => V m i a / √(V m i (b.N m+i))) : b.On := fun m hm i hi j hj => by
  --> ⊢ b.tr b.Sp m i j = if i = j then 1 else 0
  rw [tr_bf, hC, hC]
  --> ⊢ (bf (b.N m) (b.Sp m) (fun a => V m i a / √(V m i (b.N m + i))) fun a => V m j a / √(V m j (b.N m + j))) = if i = j then 1 else 0
  refine gram_schmidt (X := X m) (fun i j => by simp only [Sp, add_comm]) (fun i j => ?_) (h0 m hm) hi hj
  --> hi : i✝ < b.n m;  hj : j✝ < b.n m
  --> ⊢ V m i j = (if j < b.N m then X m i j else bf (b.N m) (b.Sp m) (X m i) (X m (j - b.N m))) - ∑ k ∈ range i, V m k (b.N m + i) / V m k (b.N m + k) * V m k j
  rw [hV]; /-> ⊢ (if j < b.N m then X m i j else ∑ a ∈ range (b.N m), X m i a * ∑ c ∈ range (b.N m), b.Sp m a c * X m (j - b.N m) c) - … = (if j < b.N m then X m i j else bf (b.N m) (b.Sp m) (X m i) (X m (j - b.N m))) - ∑ k ∈ range i, V m k (b.N m + i) / V m k (b.N m + k) * V m k j -/ simp only [bf, mul_sum, mul_assoc]
def am (u : ℕ) : ℕ := (u - b.mm) + (b.mm - u)
lemma am_eq (u : ℕ) : ((u:ℤ) - b.mm).natAbs = b.am u := by unfold am; /-> ⊢ (↑u - ↑b.mm).natAbs = u - b.mm + (b.mm - u) -/ omega
def rb : RB := ⟨2*b.mm+1, fun u => b.n (b.am u), fun u => b.h (u - b.mm), fun _ _ => b.h_sm _ _⟩
variable {b}
lemma H.rb {B A} (h : b.H B A) (u v i j) : B (b.rb.g u i) (b.rb.g v j) = if u = v then A (b.am u) i j else 0 := by
  simp only [CB.rb, h _ _ _ _, am_eq, sub_left_inj, Nat.cast_inj]
lemma H.mat {P B A} (h : b.H B A) (hB : Bil P B) (hP : ∀ f, Sm f → P f) : b.rb.Mat B (fun u => A (b.am u)) :=
  RB.mat _ hB hP fun u _ v _ i _ j _ => h.rb u v i j
lemma On.rb (h : b.On) : b.rb.On := fun u hu v _ i hi j hj => by
  --> ⊢ ov (b.rb.g u i) (b.rb.g v j) = if u = v then if i = j then 1 else 0 else 0
  rw [(b.mkH bil_ov (fun _ h => h.dom) cx_ov b.M_ov).rb]
  --> ⊢ (if u = v then b.tr b.Sp (b.am u) i j else 0) = if u = v then if i = j then 1 else 0 else 0
  by_cases k : u = v
  --> k : u = v
  · subst k; simp only [if_true]
    --> hj : j < b.rb.n u  ⊢ b.tr b.Sp (b.am u) i j = if i = j then 1 else 0
    exact h _ (by simp only [CB.rb] at hu; unfold am; omega) i hi j hj
  --> k : ¬u = v
  · simp [k]
end CB

lemma ov_ind_ind (a b c d) : ov (ind a b) (ind c d) = ∏ k, max (min (b k) (d k) - max (a k) (c k)) 0 := by
  have : ∀ x, ind a b x * ind c d x = ∏ k, (Set.Ico (max (a k) (c k)) (min (b k) (d k))).indicator (1 : ℝ → ℝ) (x k) := fun x => by
    --> x : Space
    --> ⊢ ind a b x * ind c d x = ∏ k, (Set.Ico (max (a k) (c k)) (min (b k) (d k))).indicator 1 (x.ofLp k)
    simp only [ind, ← prod_mul_distrib, ← Set.Ico_inter_Ico, Set.inter_indicator_one, Pi.mul_apply]
  simp only [ov, this]
  --> ⊢ ∫ (x : Space), ∏ x_1, (Set.Ico (max (a x_1) (c x_1)) (min (b x_1) (d x_1))).indicator 1 (x.ofLp x_1) = …
  rw [sp_prod]
  --> ⊢ ∏ k, ∫ (t : ℝ), (Set.Ico (max (a k) (c k)) (min (b k) (d k))).indicator 1 t = …
  simp [integral_indicator_one]
lemma ex_cell {n : ℕ} {X : ℕ → ℝ} (h : ∀ i < n, ∀ j < i, X j ≤ X i) (x : ℝ) : ∃ c < n+1, ∀ j < n, X j ≤ x ↔ j < c := by
  induction n with
  --> h : ∀ i < 0, ∀ j < i, X j ≤ X i  ⊢ ∃ c < 0 + 1, ∀ j < 0, X j ≤ x ↔ j < c
  | zero => exact ⟨0, by simp, by simp⟩
  | succ n ih =>
    --> ih : (∀ i < n, ∀ j < i, X j ≤ X i) → ∃ c < n + 1, ∀ j < n, X j ≤ x ↔ j < c
    --> h : ∀ i < n + 1, ∀ j < i, X j ≤ X i  ⊢ ∃ c < n + 1 + 1, ∀ j < n + 1, X j ≤ x ↔ j < c
    by_cases k : X n ≤ x
    --> k : X n ≤ x
    · refine ⟨n+1, by omega, fun j hj => iff_of_true ?_ hj⟩
      --> j : ℕ;  hj : j < n + 1  ⊢ X j ≤ x
      rcases Nat.lt_succ_iff_lt_or_eq.1 hj with l | rfl
      --> l : j < n
      exacts [(h n (by omega) j l).trans k, k]
    --> k : ¬X n ≤ x
    · obtain ⟨c, hc, H⟩ := ih fun i hi => h i (by omega)
      --> c : ℕ;  hc : c < n + 1;  H : ∀ j < n, X j ≤ x ↔ j < c
      refine ⟨c, by omega, fun j hj => ?_⟩
      --> j : ℕ;  hj : j < n + 1
      rcases Nat.lt_succ_iff_lt_or_eq.1 hj with l | rfl
      --> l : j < n
      exacts [H j l, iff_of_false k (by omega)]
lemma ag_mix {a β s : ℝ} (h : 0 ≤ β) (h1 : β ≤ a) (s0 : 0 ≤ s) (s1 : s ≤ 1) (t d x) :
    Real.exp (-a*‖x - pt (t+s*d)‖^2) ≤ Real.exp (β*d^2/4) * ((1-s) * ag a β (t+2.309) x + s * ag a β (t+d+2.309) x) := by
  rw [ag_eq, ag_eq, pt_norm]
  --> ⊢ Real.exp (-a * (x.ofLp 0 ^ 2 + x.ofLp 1 ^ 2 + (x.ofLp 2 - (t + s * d)) ^ 2)) ≤ Real.exp (β * d ^ 2 / 4) * ((1 - s) * Real.exp (-a * (x.ofLp 0 ^ 2 + x.ofLp 1 ^ 2) - β * (x.ofLp 2 - t) ^ 2) + s * Real.exp (-a * (x.ofLp 0 ^ 2 + x.ofLp 1 ^ 2) - β * (x.ofLp 2 - (t + d)) ^ 2))
  refine le_trans ?_ (mul_le_mul_of_nonneg_left (convexOn_exp.2 trivial trivial (sub_nonneg.2 s1) s0 (by ring)) (Real.exp_pos _).le)
  --> ⊢ … ≤ Real.exp (β * d ^ 2 / 4) * Real.exp ((1 - s) • … + s • …)
  rw [← Real.exp_add, Real.exp_le_exp]; simp only [smul_eq_mul]
  --> ⊢ -a * … ≤ β * d ^ 2 / 4 + ((1 - s) * … + s * …)
  nlinarith [mul_nonneg (sub_nonneg.2 h1) (sq_nonneg (x 2 - (t+s*d))), mul_nonneg h (sq_nonneg (d*(s-1/2)))]
end
end

/-! ## CAR -/
section
noncomputable section
open Finset

structure CAR (V : Type) [AddCommGroup V] [Module ℝ V] (L : ℕ) where
  ip : ℕ → V →ₗ[ℝ] V →ₗ[ℝ] ℝ
  a : ℕ → Fin 2 → V →ₗ[ℝ] V
  c : ℕ → Fin 2 → V →ₗ[ℝ] V
  sym : ∀ n F G, ip n F G = ip n G F
  pos : ∀ n F, 0 ≤ ip n F F
  adj : ∀ n p s F G, ip (n+1) (c p s F) G = ip n F (a p s G)
  aa : ∀ p s q t F, a p s (a q t F) = -a q t (a p s F)
  cc : ∀ p s q t F, c p s (c q t F) = -c q t (c p s F)
  ac : ∀ p, p < L → ∀ s q t F, a p s (c q t F) = ((if p = q then 1 else 0) * (if s = t then 1 else 0) : ℝ) • F - c q t (a p s F)
  bes : ∀ M ≤ L, ∀ n F, ∑ p ∈ range M, ∑ s, ip n (a p s F) (a p s F) ≤ (n+1) * ip (n+1) F F

def dl (p q : ℕ) : ℝ := if p = q then 1 else 0
lemma dl_comm (p q) : dl p q = dl q p := by simp [dl, eq_comm]
def PD {ι : Type} (S : Finset ι) (K : ι → ι → ℝ) : Prop := ∀ x : ι → ℝ, 0 ≤ ∑ i ∈ S, ∑ j ∈ S, x i * x j * K i j
abbrev sq2 (a b : ℕ) : Finset (ℕ × ℕ) := range a ×ˢ range b
lemma mem2 {a b} {I : ℕ × ℕ} : I ∈ sq2 a b ↔ I.1 < a ∧ I.2 < b := by simp

namespace CAR
variable {V : Type} [AddCommGroup V] [Module ℝ V] {L : ℕ} (C : CAR V L) (Ψ : V)
lemma adj' (n p s F G) : C.ip (n+1) F (C.c p s G) = C.ip n (C.a p s F) G := by rw [C.sym, C.adj, C.sym]
lemma ac' {p} (h : p < L) (s q t F) : C.a p s (C.c q t F) = (dl p q * (if s = t then 1 else 0) : ℝ) • F - C.c q t (C.a p s F) := C.ac p h s q t F
lemma ip_sum {ι κ : Type} (n) (S : Finset ι) (T : Finset κ) (x : ι → ℝ) (y : κ → ℝ) (v : ι → V) (w : κ → V) :
    C.ip n (∑ i ∈ S, x i • v i) (∑ j ∈ T, y j • w j) = ∑ i ∈ S, ∑ j ∈ T, x i * y j * C.ip n (v i) (w j) := by
  rw [map_sum (C.ip n), LinearMap.sum_apply]
  --> ⊢ ∑ d ∈ S, ((C.ip n) (x d • v d)) (∑ j ∈ T, y j • w j) = ∑ i ∈ S, ∑ j ∈ T, x i * y j * ((C.ip n) (v i)) (w j)
  refine sum_congr rfl fun i _ => ?_
  --> i : ι;  x✝ : i ∈ S
  --> ⊢ ((C.ip n) (x i • v i)) (∑ j ∈ T, y j • w j) = ∑ j ∈ T, x i * y j * ((C.ip n) (v i)) (w j)
  rw [map_sum]; refine sum_congr rfl fun j _ => ?_
  --> j : κ;  x✝ : j ∈ T  ⊢ ((C.ip n) (x i • v i)) (y j • w j) = x i * y j * ((C.ip n) (v i)) (w j)
  simp; /-> ⊢ y j * (x i * ((C.ip n) (v i)) (w j)) = x i * y j * ((C.ip n) (v i)) (w j) -/ ring
lemma ip_sum2 {ι κ : Type} (n) (S : Finset ι) (T : Finset κ) (x : ι → ℝ) (y : κ → ℝ) (v : Fin 2 → ι → V) (w : Fin 2 → κ → V) :
    ∑ s, C.ip n (∑ i ∈ S, x i • v s i) (∑ j ∈ T, y j • w s j) = ∑ i ∈ S, ∑ j ∈ T, x i * y j * ∑ s, C.ip n (v s i) (w s j) := by
  simp only [ip_sum, Fin.sum_univ_two, mul_add, sum_add_distrib]
lemma gram {ι κ : Type} [Fintype κ] (n) (v : κ → ι → V) {S : Finset ι} {K} (h : ∀ i ∈ S, ∀ j ∈ S, K i j = ∑ s, C.ip n (v s i) (v s j)) : PD S K := by
  intro x
  --> x : ι → ℝ  ⊢ 0 ≤ ∑ i ∈ S, ∑ j ∈ S, x i * x j * K i j
  refine le_of_le_of_eq (sum_nonneg (s := univ) fun s _ => C.pos n (∑ i ∈ S, x i • v s i)) ?_
  --> ⊢ ∑ i, ((C.ip n) (∑ i_1 ∈ S, x i_1 • v i i_1)) (∑ i_1 ∈ S, x i_1 • v i i_1) = ∑ i ∈ S, ∑ j ∈ S, x i * x j * K i j
  simp only [ip_sum]
  --> ⊢ ∑ x_1, ∑ i ∈ S, ∑ j ∈ S, x i * x j * ((C.ip n) (v x_1 i)) (v x_1 j) = ∑ i ∈ S, ∑ j ∈ S, x i * x j * K i j
  rw [sum_comm]; refine sum_congr rfl fun i hi => ?_
  --> i : ι;  hi : i ∈ S
  --> ⊢ ∑ x_1, ∑ j ∈ S, x i * x j * ((C.ip n) (v x_1 i)) (v x_1 j) = ∑ j ∈ S, x i * x j * K i j
  rw [sum_comm]; refine sum_congr rfl fun j hj => ?_
  --> j : ι;  hj : j ∈ S  ⊢ ∑ x_1, x i * x j * ((C.ip n) (v x_1 i)) (v x_1 j) = x i * x j * K i j
  rw [h i hi j hj, mul_sum]
def g1 (p q : ℕ) : ℝ := ∑ s, C.ip 13 (C.a p s Ψ) (C.a q s Ψ)
def g2 (p q r s : ℕ) : ℝ := ∑ σ, ∑ τ, C.ip 12 (C.a q τ (C.a p σ Ψ)) (C.a s τ (C.a r σ Ψ))
lemma g1_sym (p q) : C.g1 Ψ p q = C.g1 Ψ q p := sum_congr rfl fun _ _ => C.sym _ _ _
lemma g2_sym (p q r s) : C.g2 Ψ p q r s = C.g2 Ψ r s p q := sum_congr rfl fun _ _ => sum_congr rfl fun _ _ => C.sym _ _ _
lemma g2_swap (p q r s) : C.g2 Ψ p q r s = C.g2 Ψ q p s r := by
  unfold g2; rw [sum_comm]; refine sum_congr rfl fun _ _ => sum_congr rfl fun _ _ => ?_
  --> x✝³ : Fin 2;  x✝² : x✝³ ∈ univ;  x✝¹ : Fin 2;  x✝ : x✝¹ ∈ univ
  --> ⊢ ((C.ip 12) ((C.a q x✝³) ((C.a p x✝¹) Ψ))) ((C.a s x✝³) ((C.a r x✝¹) Ψ)) = ((C.ip 12) ((C.a p x✝¹) ((C.a q x✝³) Ψ))) ((C.a r x✝¹) ((C.a s x✝³) Ψ))
  rw [C.aa q, C.aa s]; /-> ⊢ ((C.ip 12) (-(C.a p x✝¹) ((C.a q x✝³) Ψ))) (-(C.a r x✝¹) ((C.a s x✝³) Ψ)) = … -/ simp
def gS (I J : ℕ × ℕ) : ℝ := dl I.1 J.1 * C.g1 Ψ I.2 J.2 + C.g2 Ψ I.2 J.1 I.1 J.2
def gT (I J : ℕ × ℕ) : ℝ := 3 * (dl I.1 J.1 * C.g1 Ψ I.2 J.2) - 2 * C.g2 Ψ I.2 J.1 J.2 I.1 - C.g2 Ψ I.2 J.1 I.1 J.2
def ph (I : ℕ × ℕ) (s t : Fin 2) : V := C.c I.1 s (C.a I.2 t Ψ)
lemma ph_ph {I : ℕ × ℕ} (h : I.1 < L) (J s t s' t') : C.ip 14 (C.ph Ψ I s t) (C.ph Ψ J s' t') =
    dl I.1 J.1 * (if s = s' then 1 else 0) * C.ip 13 (C.a I.2 t Ψ) (C.a J.2 t' Ψ) - C.ip 12 (C.a J.1 s' (C.a I.2 t Ψ)) (C.a I.1 s (C.a J.2 t' Ψ)) := by
  rw [ph, ph, C.adj 13, C.ac' h, map_sub, map_smul, C.adj' 12]; /-> ⊢ … • … - … = (dl I.1 J.1 * if s = s' then 1 else 0) * ((C.ip 13) ((C.a I.2 t) Ψ)) ((C.a J.2 t') Ψ) - ((C.ip 12) ((C.a J.1 s') ((C.a I.2 t) Ψ))) ((C.a I.1 s) ((C.a J.2 t') Ψ)) -/ rfl
lemma gS_eq {I : ℕ × ℕ} (h : I.1 < L) (J) : C.gS Ψ I J = C.ip 14 (C.ph Ψ I 0 0 + C.ph Ψ I 1 1) (C.ph Ψ J 0 0 + C.ph Ψ J 1 1) := by
  simp [gS, g1, g2, C.ph_ph Ψ h, C.aa I.1 _ J.2]; ring
lemma gT_eq {I : ℕ × ℕ} (h : I.1 < L) (J) : C.gT Ψ I J = C.ip 14 (C.ph Ψ I 0 0 - C.ph Ψ I 1 1) (C.ph Ψ J 0 0 - C.ph Ψ J 1 1)
    + 2 * C.ip 14 (C.ph Ψ I 0 1) (C.ph Ψ J 0 1) + 2 * C.ip 14 (C.ph Ψ I 1 0) (C.ph Ψ J 1 0) := by
  simp [gT, g1, g2, C.ph_ph Ψ h, C.aa I.1 _ J.2]; ring
lemma pdP {ι : Type} (S : Finset ι) (p q : ι → ℕ) (σ : ι → ℝ) : PD S fun i j =>
    C.g2 Ψ (p i) (q i) (p j) (q j) + σ j * C.g2 Ψ (p i) (q i) (q j) (p j) + σ i * (C.g2 Ψ (q i) (p i) (p j) (q j) + σ j * C.g2 Ψ (q i) (p i) (q j) (p j)) :=
  C.gram 12 (fun (s : Fin 2 × Fin 2) i => C.a (q i) s.2 (C.a (p i) s.1 Ψ) + σ i • C.a (p i) s.2 (C.a (q i) s.1 Ψ)) fun i _ j _ => by
    --> ⊢ C.g2 Ψ (p i) (q i) (p j) (q j) + σ j * C.g2 Ψ (p i) (q i) (q j) (p j) + σ i * (C.g2 Ψ (q i) (p i) (p j) (q j) + σ j * C.g2 Ψ (q i) (p i) (q j) (p j)) = ∑ s, ((C.ip 12) ((C.a (q i) s.2) ((C.a (p i) s.1) Ψ) + σ i • (C.a (p i) s.2) ((C.a (q i) s.1) Ψ))) ((C.a (q j) s.2) ((C.a (p j) s.1) Ψ) + σ j • (C.a (p j) s.2) ((C.a (q j) s.1) Ψ))
    simp [g2, Fintype.sum_prod_type]; ring
variable {M : ℕ}
lemma pdT (hM : M ≤ L) : PD (sq2 M M) (C.gT Ψ) :=
  C.gram 14 (fun (s : Fin 5) I => ![C.ph Ψ I 0 0 - C.ph Ψ I 1 1, C.ph Ψ I 0 1, C.ph Ψ I 0 1, C.ph Ψ I 1 0, C.ph Ψ I 1 0] s) fun I hI J _ => by
    --> ⊢ C.gT Ψ I J = ∑ s, ((C.ip 14) (![C.ph Ψ I 0 0 - C.ph Ψ I 1 1, C.ph Ψ I 0 1, C.ph Ψ I 0 1, C.ph Ψ I 1 0, C.ph Ψ I 1 0] s)) (![C.ph Ψ J 0 0 - C.ph Ψ J 1 1, C.ph Ψ J 0 1, C.ph Ψ J 0 1, C.ph Ψ J 1 0, C.ph Ψ J 1 0] s)
    rw [C.gT_eq Ψ ((mem2.1 hI).1.trans_le hM), Fin.sum_univ_five]; simp only [Matrix.cons_val]; /-> ⊢ ((C.ip 14) (C.ph Ψ I 0 0 - C.ph Ψ I 1 1)) (C.ph Ψ J 0 0 - C.ph Ψ J 1 1) + 2 * ((C.ip 14) (C.ph Ψ I 0 1)) (C.ph Ψ J 0 1) + 2 * ((C.ip 14) (C.ph Ψ I 1 0)) (C.ph Ψ J 1 0) = ((C.ip 14) (C.ph Ψ I 0 0 - C.ph Ψ I 1 1)) (C.ph Ψ J 0 0 - C.ph Ψ J 1 1) + ((C.ip 14) (C.ph Ψ I 0 1)) (C.ph Ψ J 0 1) + ((C.ip 14) (C.ph Ψ I 0 1)) (C.ph Ψ J 0 1) + ((C.ip 14) (C.ph Ψ I 1 0)) (C.ph Ψ J 1 0) + ((C.ip 14) (C.ph Ψ I 1 0)) (C.ph Ψ J 1 0) -/ ring
lemma pdS (hM : M ≤ L) (h1 : C.ip 14 Ψ Ψ = 1) (y : ℝ) (x : ℕ × ℕ → ℝ) :
    0 ≤ y * y + 2 * ∑ I ∈ sq2 M M, y * x I * C.g1 Ψ I.1 I.2 + ∑ I ∈ sq2 M M, ∑ J ∈ sq2 M M, x I * x J * C.gS Ψ I J := by
  have := C.pos 14 (y • Ψ + ∑ I ∈ sq2 M M, x I • (C.ph Ψ I 0 0 + C.ph Ψ I 1 1))
  --> this : 0 ≤ ((C.ip 14) (y • Ψ + ∑ I ∈ sq2 M M, x I • (C.ph Ψ I 0 0 + C.ph Ψ I 1 1))) (y • Ψ + ∑ I ∈ sq2 M M, x I • (C.ph Ψ I 0 0 + C.ph Ψ I 1 1))
  rw [map_add, map_add, LinearMap.add_apply, LinearMap.add_apply, ip_sum, C.sym 14 (∑ _ ∈ _, _), map_sum] at this
  --> this : 0 ≤ ((C.ip 14) (y • Ψ)) (y • Ψ) + ∑ x_1 ∈ sq2 M M, ((C.ip 14) (y • Ψ)) (x x_1 • (C.ph Ψ x_1 0 0 + C.ph Ψ x_1 1 1)) + (∑ x_1 ∈ sq2 M M, ((C.ip 14) (y • Ψ)) (x x_1 • (C.ph Ψ x_1 0 0 + C.ph Ψ x_1 1 1)) + ∑ i ∈ sq2 M M, ∑ j ∈ sq2 M M, x i * x j * ((C.ip 14) (C.ph Ψ i 0 0 + C.ph Ψ i 1 1)) (C.ph Ψ j 0 0 + C.ph Ψ j 1 1))
  have a : ∑ I ∈ sq2 M M, y * x I * C.g1 Ψ I.1 I.2 = ∑ I ∈ sq2 M M, C.ip 14 (y • Ψ) (x I • (C.ph Ψ I 0 0 + C.ph Ψ I 1 1)) :=
    sum_congr rfl fun I _ => by simp [g1, ph, C.adj' 13]; /-> I : ℕ × ℕ;  x✝ : I ∈ sq2 M M  ⊢ y * x I * (((C.ip 13) ((C.a I.1 0) Ψ)) ((C.a I.2 0) Ψ) + ((C.ip 13) ((C.a I.1 1) Ψ)) ((C.a I.2 1) Ψ)) = y * (x I * ((C.ip 13) ((C.a I.1 0) Ψ)) ((C.a I.2 0) Ψ) + x I * ((C.ip 13) ((C.a I.1 1) Ψ)) ((C.a I.2 1) Ψ)) -/ ring
  have b : C.ip 14 (y • Ψ) (y • Ψ) = y * y := by simp [h1]
  rw [a, sum_congr rfl fun I hI => sum_congr rfl fun J _ => congrArg (x I * x J * ·) (C.gS_eq Ψ ((mem2.1 hI).1.trans_le hM) J)]
  --> ⊢ 0 ≤ y * y + 2 * ∑ I ∈ sq2 M M, ((C.ip 14) (y • Ψ)) (x I • (C.ph Ψ I 0 0 + C.ph Ψ I 1 1)) + ∑ I ∈ sq2 M M, ∑ J ∈ sq2 M M, x I * x J * ((C.ip 14) (C.ph Ψ I 0 0 + C.ph Ψ I 1 1)) (C.ph Ψ J 0 0 + C.ph Ψ J 1 1)
  linarith
lemma c_c {p} (h : p < L) (n s q t F G) : C.ip (n+2) (C.c p s F) (C.c q t G) =
    dl p q * (if s = t then 1 else 0) * C.ip (n+1) F G - C.ip n (C.a q t F) (C.a p s G) := by
  rw [C.adj, C.ac' h, map_sub, map_smul, C.adj']; /-> ⊢ (dl p q * if s = t then 1 else 0) • ((C.ip (n + 1)) F) G - … = (dl p q * if s = t then 1 else 0) * ((C.ip (n + 1)) F) G - ((C.ip n) ((C.a q t) F)) ((C.a p s) G) -/ rfl
def gQ (I J : ℕ × ℕ) : ℝ := C.g2 Ψ J.1 J.2 I.1 I.2 + 4 * (dl I.1 J.1 * dl I.2 J.2) - 2 * (dl I.1 J.2 * dl I.2 J.1)
  - 2 * (dl I.1 J.1 * C.g1 Ψ J.2 I.2) - 2 * (dl I.2 J.2 * C.g1 Ψ J.1 I.1) + dl I.1 J.2 * C.g1 Ψ J.1 I.2 + dl I.2 J.1 * C.g1 Ψ J.2 I.1
lemma pdQ (hM : M ≤ L) (h1 : C.ip 14 Ψ Ψ = 1) : PD (sq2 M M) (C.gQ Ψ) :=
  C.gram 16 (fun (s : Fin 2 × Fin 2) I => C.c I.1 s.1 (C.c I.2 s.2 Ψ)) fun I hI J hJ => by
    --> ⊢ C.gQ Ψ I J = ∑ s, ((C.ip 16) ((C.c I.1 s.1) ((C.c I.2 s.2) Ψ))) ((C.c J.1 s.1) ((C.c J.2 s.2) Ψ))
    have a := (mem2.1 hI).1.trans_le hM
    --> a : I.1 < L
    have b := (mem2.1 hI).2.trans_le hM
    --> b : I.2 < L
    simp only [C.adj 15, C.adj 14, C.ac' a, C.ac' b, map_sub, map_smul]
    simp [gQ, g1, g2, Fintype.sum_prod_type, C.adj' 13, C.adj' 12, h1]; ring
lemma pdH (h1 : C.ip 14 Ψ Ψ = 1) {ι : Type} (S : Finset ι) (p : ι → ℕ) (h : ∀ i ∈ S, p i < L) : PD S fun i j => 2 * dl (p i) (p j) - C.g1 Ψ (p j) (p i) :=
  C.gram 15 (fun s i => C.c (p i) s Ψ) fun i hi j _ => by simp [g1, C.c_c (h i hi) 13, h1]
lemma pd1 {ι : Type} (S : Finset ι) (p : ι → ℕ) : PD S fun i j => C.g1 Ψ (p i) (p j) :=
  C.gram 13 (fun s i => C.a (p i) s Ψ) fun i hi j _ => rfl
lemma gramB (hM : M ≤ L) (n : ℕ) (v : Fin 2 → ℕ → V) {K} (h : ∀ i < M, ∀ j < M, K i j =
    (n+1) * ∑ s, C.ip (n+1) (v s i) (v s j) - ∑ q ∈ range M, ∑ s, ∑ t, C.ip n (C.a q t (v s i)) (C.a q t (v s j))) : PD (range M) K := by
  intro x
  --> x : ℕ → ℝ  ⊢ 0 ≤ ∑ i ∈ range M, ∑ j ∈ range M, x i * x j * K i j
  have := sum_nonneg (s := univ) fun s _ => sub_nonneg.2 (C.bes M hM n (∑ i ∈ range M, x i • v s i))
  --> this : 0 ≤ ∑ i, ((↑n + 1) * ((C.ip (n + 1)) (∑ i_1 ∈ range M, x i_1 • v i i_1)) (∑ i_1 ∈ range M, x i_1 • v i i_1) - ∑ p ∈ range M, ∑ s, ((C.ip n) ((C.a p s) (∑ i_1 ∈ range M, x i_1 • v i i_1))) ((C.a p s) (∑ i_1 ∈ range M, x i_1 • v i i_1)))
  refine this.trans_eq ?_
  --> ⊢ ∑ i, ((↑n + 1) * ((C.ip (n + 1)) (∑ i_1 ∈ range M, x i_1 • v i i_1)) (∑ i_1 ∈ range M, x i_1 • v i i_1) - ∑ p ∈ range M, ∑ s, ((C.ip n) ((C.a p s) (∑ i_1 ∈ range M, x i_1 • v i i_1))) ((C.a p s) (∑ i_1 ∈ range M, x i_1 • v i i_1))) = …
  simp only [map_sum (C.a _ _), map_smul, ip_sum]
  --> ⊢ ∑ x_1, ((↑n + 1) * ∑ i ∈ range M, ∑ j ∈ range M, x i * x j * ((C.ip (n + 1)) (v x_1 i)) (v x_1 j) - ∑ x_2 ∈ range M, ∑ x_3, ∑ i ∈ range M, ∑ j ∈ range M, x i * x j * ((C.ip n) ((C.a x_2 x_3) (v x_1 i))) ((C.a x_2 x_3) (v x_1 j))) = …
  simp only [Fin.sum_univ_two, ← sum_add_distrib] at h ⊢
  --> h : ∀ i < M, ∀ j < M, K i j = (↑n + 1) * (((C.ip (n + 1)) (v 0 i)) (v 0 j) + ((C.ip (n + 1)) (v 1 i)) (v 1 j)) - ∑ x ∈ range M, (((C.ip n) ((C.a x 0) (v 0 i))) ((C.a x 0) (v 0 j)) + ((C.ip n) ((C.a x 1) (v 0 i))) ((C.a x 1) (v 0 j)) + (((C.ip n) ((C.a x 0) (v 1 i))) ((C.a x 0) (v 1 j)) + ((C.ip n) ((C.a x 1) (v 1 i))) ((C.a x 1) (v 1 j))))
  --> ⊢ (long)
  rw [sub_add_sub_comm, ← mul_add, ← sum_add_distrib, ← sum_add_distrib]
  simp only [← sum_add_distrib]
  nth_rw 2 [sum_comm]; rw [mul_sum, ← sum_sub_distrib]; refine sum_congr rfl fun i hi => ?_
  --> i : ℕ;  hi : i ∈ range M  ⊢ (long)
  rw [sum_comm, mul_sum, ← sum_sub_distrib]; refine sum_congr rfl fun j hj => ?_
  --> j : ℕ;  hj : j ∈ range M  ⊢ (long)
  rw [h i (mem_range.1 hi) j (mem_range.1 hj)]; simp only [← mul_add, ← mul_sum]; ring
def gY (M p r : ℕ) : ℝ := 13 * C.g1 Ψ p r - ∑ q ∈ range M, C.g2 Ψ p q r q
def nO (M : ℕ) : ℝ := 14 - ∑ q ∈ range M, C.g1 Ψ q q
lemma pdY (hM : M ≤ L) : PD (range M) (C.gY Ψ M) := C.gramB hM 12 (fun s p => C.a p s Ψ) fun i _ j _ => by
  --> ⊢ C.gY Ψ M i j = (↑12 + 1) * ∑ s, ((C.ip (12 + 1)) ((C.a i s) Ψ)) ((C.a j s) Ψ) - ∑ q ∈ range M, ∑ s, ∑ t, ((C.ip 12) ((C.a q t) ((C.a i s) Ψ))) ((C.a q t) ((C.a j s) Ψ))
  norm_num only [gY, g1, g2]
lemma pdZ (hM : M ≤ L) (h1 : C.ip 14 Ψ Ψ = 1) : PD (range M) fun p r => 2 * dl p r * C.nO Ψ M - C.gY Ψ M r p :=
  C.gramB hM 14 (fun s p => C.c p s Ψ) fun p hp r hr => by
    --> ⊢ 2 * dl p r * C.nO Ψ M - C.gY Ψ M r p = (↑14 + 1) * ∑ s, ((C.ip (14 + 1)) ((C.c p s) Ψ)) ((C.c r s) Ψ) - ∑ q ∈ range M, ∑ s, ∑ t, ((C.ip 14) ((C.a q t) ((C.c p s) Ψ))) ((C.a q t) ((C.c r s) Ψ))
    have a := hp.trans_le hM
    --> a : p < L
    have e : ∀ q ∈ range M, ∑ s, ∑ t, C.ip 14 (C.a q t (C.c p s Ψ)) (C.a q t (C.c r s Ψ)) =
        dl q p * (2 * dl q r - C.g1 Ψ r q) - dl q r * C.g1 Ψ q p + 2 * dl p r * C.g1 Ψ q q - C.g2 Ψ r q p q := fun q hq => by
      --> q : ℕ;  hq : q ∈ range M
      --> ⊢ … = dl q p * (2 * dl q r - C.g1 Ψ r q) - dl q r * C.g1 Ψ q p + 2 * dl p r * C.g1 Ψ q q - C.g2 Ψ r q p q
      rw [C.g2_swap]
      --> ⊢ … = … - C.g2 Ψ q r q p
      simp only [C.ac' ((mem_range.1 hq).trans_le hM), map_sub, map_smul, LinearMap.sub_apply, LinearMap.smul_apply, C.c_c a 12]
      --> ⊢ ∑ x, ∑ x_1, ((dl q r * if x_1 = x then 1 else 0) • ((dl q p * if x_1 = x then 1 else 0) • ((C.ip 14) Ψ) Ψ - ((C.ip 14) ((C.c p x) ((C.a q x_1) Ψ))) Ψ) - ((dl q p * if x_1 = x then 1 else 0) • ((C.ip 14) Ψ) ((C.c r x) ((C.a q x_1) Ψ)) - ((dl p r * if True then 1 else 0) * ((C.ip (12 + 1)) ((C.a q x_1) Ψ)) ((C.a q x_1) Ψ) - ((C.ip 12) ((C.a r x) ((C.a q x_1) Ψ))) ((C.a p x) ((C.a q x_1) Ψ))))) = …
      simp [g1, g2, C.adj 13, C.adj' 13, h1]; ring
    rw [sum_congr rfl e, sum_sub_distrib, sum_add_distrib, sum_sub_distrib, ← mul_sum]
    --> ⊢ … = … - (∑ x ∈ range M, dl x p * (2 * dl x r - C.g1 Ψ r x) - ∑ x ∈ range M, dl x r * C.g1 Ψ x p + 2 * dl p r * ∑ i ∈ range M, C.g1 Ψ i i - ∑ x ∈ range M, C.g2 Ψ r x p x)
    have d (f : ℕ → ℝ) {p} (hp : p < M) : ∑ q ∈ range M, dl q p * f q = f p := by simp [dl, hp]
    rw [d _ hp, d _ hr, nO, gY]
    --> ⊢ 2 * dl p r * (14 - ∑ q ∈ range M, C.g1 Ψ q q) - (13 * C.g1 Ψ r p - ∑ q ∈ range M, C.g2 Ψ r q p q) = … - (2 * dl p r - C.g1 Ψ r p - C.g1 Ψ r p + … - ∑ x ∈ range M, C.g2 Ψ r x p x)
    generalize ∑ q ∈ range M, C.g1 Ψ q q = T
    --> T : ℝ  ⊢ 2 * dl p r * (14 - T) - … = … - (… + 2 * dl p r * T - ∑ x ∈ range M, C.g2 Ψ r x p x)
    simp [g1, C.c_c a 13, h1]; ring

def nn (I : ℕ × Fin 2) : V →ₗ[ℝ] V := C.c I.1 I.2 ∘ₗ C.a I.1 I.2
lemma a_a (p s F) : C.a p s (C.a p s F) = 0 := by
  have := C.aa p s p s F
  --> this : (C.a p s) ((C.a p s) F) = -(C.a p s) ((C.a p s) F)
  linear_combination (norm := module) (1/2:ℝ) • this
lemma integ (S : Finset (ℕ × Fin 2)) (h : ∀ I ∈ S, I.1 < L) (k : ℤ) (F : V) :
    0 ≤ C.ip 14 ((k:ℝ) • F - (∑ I ∈ S, C.nn I) F) ((k-1:ℝ) • F - (∑ I ∈ S, C.nn I) F) := by
  induction S using Finset.induction generalizing k F with
  | empty =>
    --> h : ∀ I ∈ ∅, I.1 < L
    --> ⊢ 0 ≤ ((C.ip 14) (↑k • F - (∑ I ∈ ∅, C.nn I) F)) ((↑k - 1) • F - (∑ I ∈ ∅, C.nn I) F)
    have : (0:ℝ) ≤ (k-1) * k := by exact_mod_cast (by rcases le_or_gt k 0 with h | h <;> nlinarith : 0 ≤ (k-1) * k)
    simp; /-> ⊢ 0 ≤ (↑k - 1) * (↑k * ((C.ip 14) F) F) -/ nlinarith [C.pos 14 F]
  | insert I S hI ih =>
    --> I : ℕ × Fin 2;  hI : I ∉ S
    --> ih : (∀ I ∈ S, I.1 < L) → ∀ (k : ℤ) (F : V), 0 ≤ ((C.ip 14) (↑k • F - (∑ I ∈ S, C.nn I) F)) ((↑k - 1) • F - (∑ I ∈ S, C.nn I) F)
    --> h : ∀ I_1 ∈ insert I S, I_1.1 < L
    --> ⊢ 0 ≤ ((C.ip 14) (↑k • F - (∑ I ∈ insert I S, C.nn I) F)) ((↑k - 1) • F - (∑ I ∈ insert I S, C.nn I) F)
    have hS := fun J hJ => h J (mem_insert_of_mem hJ)
    --> hS : ∀ J ∈ S, J.1 < L
    have hI' := h I (mem_insert_self _ _)
    --> hI' : I.1 < L
    have id (G) : C.nn I (C.nn I G) = C.nn I G := by simp [nn, C.ac' hI', dl, a_a]
    have cm (G) : (∑ J ∈ S, C.nn J) (C.nn I G) = C.nn I ((∑ J ∈ S, C.nn J) G) := by
      simp only [LinearMap.sum_apply, map_sum]; refine sum_congr rfl fun J hJ => ?_
      --> J : ℕ × Fin 2;  hJ : J ∈ S  ⊢ (C.nn J) ((C.nn I) G) = (C.nn I) ((C.nn J) G)
      have z {I J : ℕ × Fin 2} (h : I ≠ J) : dl I.1 J.1 * (if I.2 = J.2 then 1 else 0) = 0 := by
        unfold dl; split_ifs with a b <;> simp; /-> a : I.1 = J.1;  b : I.2 = J.2  ⊢ False -/ exact h (Prod.ext a b)
      have n : I ≠ J := fun e => hI (e ▸ hJ)
      simp only [nn, LinearMap.comp_apply, C.ac' hI', C.ac' (hS J hJ), z n, z n.symm]
      --> ⊢ (C.c J.1 J.2) (0 • (C.a I.1 I.2) G - (C.c I.1 I.2) ((C.a J.1 J.2) ((C.a I.1 I.2) G))) = (C.c I.1 I.2) (0 • (C.a J.1 J.2) G - (C.c J.1 J.2) ((C.a I.1 I.2) ((C.a J.1 J.2) G)))
      simp [C.aa J.1 _ I.1, C.cc J.1 _ I.1]
    have sa (G H) : C.ip 14 (C.nn I G) H = C.ip 14 G (C.nn I H) := by simp [nn, C.adj 13, C.adj' 13]
    have a := ih hS (k-1) (C.nn I F)
    --> a : 0 ≤ ((C.ip 14) (↑(k - 1) • (C.nn I) F - (∑ I ∈ S, C.nn I) ((C.nn I) F))) ((↑(k - 1) - 1) • (C.nn I) F - (∑ I ∈ S, C.nn I) ((C.nn I) F))
    have b := ih hS k (F - C.nn I F)
    --> b : 0 ≤ ((C.ip 14) (↑k • (F - (C.nn I) F) - (∑ I ∈ S, C.nn I) (F - (C.nn I) F))) ((↑k - 1) • (F - (C.nn I) F) - (∑ I ∈ S, C.nn I) (F - (C.nn I) F))
    rw [sum_insert hI]
    --> ⊢ 0 ≤ ((C.ip 14) (↑k • F - (C.nn I + ∑ x ∈ S, C.nn x) F)) ((↑k - 1) • F - (C.nn I + ∑ x ∈ S, C.nn x) F)
    generalize ∑ J ∈ S, C.nn J = N at a b cm ⊢
    --> N : V →ₗ[ℝ] V
    --> a : 0 ≤ ((C.ip 14) (↑(k - 1) • (C.nn I) F - N ((C.nn I) F))) ((↑(k - 1) - 1) • (C.nn I) F - N ((C.nn I) F))
    --> b : 0 ≤ ((C.ip 14) (↑k • (F - (C.nn I) F) - N (F - (C.nn I) F))) ((↑k - 1) • (F - (C.nn I) F) - N (F - (C.nn I) F))
    --> cm : ∀ (G : V), N ((C.nn I) G) = (C.nn I) (N G)
    --> ⊢ 0 ≤ ((C.ip 14) (↑k • F - (C.nn I + N) F)) ((↑k - 1) • F - (C.nn I + N) F)
    simp only [map_sub, map_add, map_smul, LinearMap.sub_apply, LinearMap.add_apply, LinearMap.smul_apply, cm, sa, id, smul_eq_mul] at a b ⊢
    --> a : 0 ≤ (↑(k - 1) - 1) * (↑(k - 1) * ((C.ip 14) F) ((C.nn I) F) - ((C.ip 14) (N F)) ((C.nn I) F)) - (↑(k - 1) * ((C.ip 14) F) ((C.nn I) (N F)) - ((C.ip 14) (N F)) ((C.nn I) (N F)))
    --> ⊢ 0 ≤ (↑k - 1) * (↑k * ((C.ip 14) F) F - (((C.ip 14) F) ((C.nn I) F) + ((C.ip 14) (N F)) F)) - (↑k * ((C.ip 14) F) ((C.nn I) F) - (((C.ip 14) F) ((C.nn I) F) + ((C.ip 14) (N F)) ((C.nn I) F)) + (↑k * ((C.ip 14) F) (N F) - (((C.ip 14) F) ((C.nn I) (N F)) + ((C.ip 14) (N F)) (N F))))
    push_cast at a; /-> a : 0 ≤ (↑k - 1 - 1) * ((↑k - 1) * ((C.ip 14) F) ((C.nn I) F) - ((C.ip 14) (N F)) ((C.nn I) F)) - ((↑k - 1) * ((C.ip 14) F) ((C.nn I) (N F)) - ((C.ip 14) (N F)) ((C.nn I) (N F))) -/ linarith
lemma pdN (hM : M ≤ L) (h1 : C.ip 14 Ψ Ψ = 1) : ∑ p ∈ range M, C.gY Ψ M p p ≤ 13 * C.nO Ψ M := by
  have := C.integ (range M ×ˢ univ) (fun I hI => (mem_range.1 (mem_product.1 hI).1).trans_le hM) 14 Ψ
  --> this : 0 ≤ ((C.ip 14) (↑14 • Ψ - (∑ I ∈ range M ×ˢ univ, C.nn I) Ψ)) ((↑14 - 1) • Ψ - (∑ I ∈ range M ×ˢ univ, C.nn I) Ψ)
  have e : (∑ I ∈ range M ×ˢ univ, C.nn I) Ψ = ∑ p ∈ range M, (1:ℝ) • (C.ph Ψ (p,p) 0 0 + C.ph Ψ (p,p) 1 1) := by
    simp [sum_product, nn, ph]
  generalize (∑ I ∈ range M ×ˢ univ, C.nn I) Ψ = G at this e
  --> G : V;  this : 0 ≤ ((C.ip 14) (↑14 • Ψ - G)) ((↑14 - 1) • Ψ - G)
  --> e : G = ∑ p ∈ range M, 1 • (C.ph Ψ (p, p) 0 0 + C.ph Ψ (p, p) 1 1)
  have a : C.ip 14 Ψ G = ∑ p ∈ range M, C.g1 Ψ p p := by simp [e, g1, ph, C.adj' 13]
  have b : C.ip 14 G G = ∑ p ∈ range M, (C.g1 Ψ p p + ∑ q ∈ range M, C.g2 Ψ p q p q) := by
    rw [e, ip_sum]; refine sum_congr rfl fun p hp => ?_
    --> p : ℕ;  hp : p ∈ range M
    --> ⊢ ∑ j ∈ range M, 1 * 1 * ((C.ip 14) (C.ph Ψ (p, p) 0 0 + C.ph Ψ (p, p) 1 1)) (C.ph Ψ (j, j) 0 0 + C.ph Ψ (j, j) 1 1) = C.g1 Ψ p p + ∑ q ∈ range M, C.g2 Ψ p q p q
    simp only [← C.gS_eq Ψ (I := (p,p)) ((mem_range.1 hp).trans_le hM)]
    --> ⊢ ∑ x ∈ range M, 1 * 1 * C.gS Ψ (p, p) (x, x) = C.g1 Ψ p p + ∑ q ∈ range M, C.g2 Ψ p q p q
    simp [gS, sum_add_distrib, dl, mem_range.1 hp]
  simp [C.sym 14 G Ψ, a, b, h1, sum_add_distrib] at this
  --> this : (14 - 1) * ∑ p ∈ range M, C.g1 Ψ p p ≤ 14 * (14 - 1 - ∑ p ∈ range M, C.g1 Ψ p p) + (∑ p ∈ range M, C.g1 Ψ p p + ∑ x ∈ range M, ∑ q ∈ range M, C.g2 Ψ x q x q)
  simp only [gY, nO, sum_sub_distrib, ← mul_sum]; /-> ⊢ 13 * ∑ i ∈ range M, C.g1 Ψ i i - ∑ x ∈ range M, ∑ q ∈ range M, C.g2 Ψ x q x q ≤ 13 * (14 - ∑ i ∈ range M, C.g1 Ψ i i) -/ linarith

lemma ip_le (n F G) {e : ℝ} (he : 0 < e) : C.ip n (F+G) (F+G) ≤ (1+e) * C.ip n F F + (1+1/e) * C.ip n G G := by
  have := div_nonneg (C.pos n (e • F - G)) he.le
  --> this : 0 ≤ ((C.ip n) (e • F - G)) (e • F - G) / e
  refine sub_nonneg.1 (this.trans_eq ?_)
  --> ⊢ ((C.ip n) (e • F - G)) (e • F - G) / e = … - ((C.ip n) (F + G)) (F + G)
  simp; field_simp; /-> ⊢ e * (e * ((C.ip n) F) F - ((C.ip n) F) G) - (e * ((C.ip n) G) F - ((C.ip n) G) G) = e * ((C.ip n) F) F * (1 + e) + ((C.ip n) G) G * (e + 1) - e * (((C.ip n) F) F + ((C.ip n) F) G + (((C.ip n) G) F + ((C.ip n) G) G)) -/ ring
lemma ip_card (n k) (v : ℕ → V) : C.ip n (∑ i ∈ range k, v i) (∑ i ∈ range k, v i) ≤ k * ∑ i ∈ range k, C.ip n (v i) (v i) := by
  have := sum_nonneg (s := range k) fun i _ => sum_nonneg (s := range k) fun j _ => C.pos n (v i - v j)
  --> this : 0 ≤ ∑ i ∈ range k, ∑ i_1 ∈ range k, ((C.ip n) (v i - v i_1)) (v i - v i_1)
  simp [← mul_sum] at this ⊢
  --> this : ∑ x ∈ range k, ∑ x_1 ∈ range k, ((C.ip n) (v x_1)) (v x) ≤ ↑k * ∑ x ∈ range k, ((C.ip n) (v x)) (v x) - ∑ x ∈ range k, ∑ x_1 ∈ range k, ((C.ip n) (v x)) (v x_1) + ↑k * ∑ x ∈ range k, ((C.ip n) (v x)) (v x)
  --> ⊢ ∑ x ∈ range k, ∑ c ∈ range k, ((C.ip n) (v c)) (v x) ≤ ↑k * ∑ i ∈ range k, ((C.ip n) (v i)) (v i)
  linarith [sum_comm (s := range k) (t := range k) (f := fun i j => C.ip n (v i) (v j))]
def px (o N : ℕ) (x : ℕ × ℕ → ℝ) (s t : Fin 2) : V := ∑ I ∈ sq2 o N, x I • C.ph Ψ I s t
def ax (o N : ℕ) (x : ℕ × ℕ → ℝ) (t : Fin 2) : ℝ := ∑ l ∈ range o, C.ip 13 (∑ b ∈ range N, x (l,b) • C.a b t Ψ) (∑ b ∈ range N, x (l,b) • C.a b t Ψ)
lemma px_le {o} (ho : o ≤ L) (N x s t) : C.ip 14 (C.px Ψ o N x s t) (C.px Ψ o N x s t) ≤ o * C.ax Ψ o N x t := by
  rw [px, sum_product]
  --> ⊢ ((C.ip 14) (∑ x_1 ∈ range o, ∑ y ∈ range N, x (x_1, y) • C.ph Ψ (x_1, y) s t)) (∑ x_1 ∈ range o, ∑ y ∈ range N, x (x_1, y) • C.ph Ψ (x_1, y) s t) ≤ ↑o * C.ax Ψ o N x t
  refine (C.ip_card _ _ _).trans (mul_le_mul_of_nonneg_left (sum_le_sum fun l hl => ?_) o.cast_nonneg)
  --> l : ℕ;  hl : l ∈ range o
  --> ⊢ ((C.ip 14) (∑ y ∈ range N, x (l, y) • C.ph Ψ (l, y) s t)) (∑ y ∈ range N, x (l, y) • C.ph Ψ (l, y) s t) ≤ ((C.ip 13) (∑ b ∈ range N, x (l, b) • (C.a b t) Ψ)) (∑ b ∈ range N, x (l, b) • (C.a b t) Ψ)
  simp only [ph, ← map_smul (C.c l s), ← map_sum (C.c l s)]
  --> ⊢ ((C.ip 14) ((C.c l s) (∑ x_1 ∈ range N, x (l, x_1) • (C.a x_1 t) Ψ))) ((C.c l s) (∑ x_1 ∈ range N, x (l, x_1) • (C.a x_1 t) Ψ)) ≤ …
  rw [C.c_c ((mem_range.1 hl).trans_le ho) 12, dl, if_pos rfl, if_pos rfl]
  --> ⊢ 1 * 1 * ((C.ip (12 + 1)) …) … - ((C.ip 12) ((C.a l s) (∑ x_1 ∈ range N, x (l, x_1) • (C.a x_1 t) Ψ))) ((C.a l s) (∑ x_1 ∈ range N, x (l, x_1) • (C.a x_1 t) Ψ)) ≤ …
  linarith [C.pos 12 (C.a l s (∑ b ∈ range N, x (l,b) • C.a b t Ψ))]
def qq (o N : ℕ) (K : ℕ × ℕ → ℕ × ℕ → ℝ) (x : ℕ × ℕ → ℝ) : ℝ := ∑ I ∈ sq2 o N, ∑ J ∈ sq2 o N, x I * x J * K I J
def q1 (N : ℕ) (x y : ℕ → ℝ) : ℝ := ∑ b ∈ range N, ∑ c ∈ range N, x b * y c * C.g1 Ψ b c
lemma qS_eq {o} (ho : o ≤ L) (N x) : qq o N (C.gS Ψ) x = C.ip 14 (C.px Ψ o N x 0 0 + C.px Ψ o N x 1 1) (C.px Ψ o N x 0 0 + C.px Ψ o N x 1 1) := by
  simp only [px, ← sum_add_distrib, ← smul_add, ip_sum]
  --> ⊢ qq o N (C.gS Ψ) x = ∑ i ∈ sq2 o N, ∑ j ∈ sq2 o N, x i * x j * ((C.ip 14) (C.ph Ψ i 0 0 + C.ph Ψ i 1 1)) (C.ph Ψ j 0 0 + C.ph Ψ j 1 1)
  exact sum_congr rfl fun I hI => sum_congr rfl fun J _ => by rw [C.gS_eq Ψ ((mem2.1 hI).1.trans_le ho)]
lemma qT_eq {o} (ho : o ≤ L) (N x) : qq o N (C.gT Ψ) x = C.ip 14 (C.px Ψ o N x 0 0 - C.px Ψ o N x 1 1) (C.px Ψ o N x 0 0 - C.px Ψ o N x 1 1)
    + 2 * C.ip 14 (C.px Ψ o N x 0 1) (C.px Ψ o N x 0 1) + 2 * C.ip 14 (C.px Ψ o N x 1 0) (C.px Ψ o N x 1 0) := by
  simp only [px, ← sum_add_distrib, ← sum_sub_distrib, ← smul_sub, ip_sum, mul_sum]
  --> ⊢ qq o N (C.gT Ψ) x = ∑ x_1 ∈ sq2 o N, ∑ x_2 ∈ sq2 o N, (x x_1 * x x_2 * ((C.ip 14) (C.ph Ψ x_1 0 0 - C.ph Ψ x_1 1 1)) (C.ph Ψ x_2 0 0 - C.ph Ψ x_2 1 1) + 2 * (x x_1 * x x_2 * ((C.ip 14) (C.ph Ψ x_1 0 1)) (C.ph Ψ x_2 0 1)) + 2 * (x x_1 * x x_2 * ((C.ip 14) (C.ph Ψ x_1 1 0)) (C.ph Ψ x_2 1 0)))
  exact sum_congr rfl fun I hI => sum_congr rfl fun J _ => by rw [C.gT_eq Ψ ((mem2.1 hI).1.trans_le ho)]; ring
lemma ax_eq (o N x) : ∑ l ∈ range o, C.q1 Ψ N (fun b => x (l,b)) (fun b => x (l,b)) = C.ax Ψ o N x 0 + C.ax Ψ o N x 1 := by
  simp only [ax, ip_sum, q1, g1, Fin.sum_univ_two, mul_add, sum_add_distrib]
lemma _root_.sum_cut {A : Type} [AddCommMonoid A] {M N} (h : M ≤ N) (f : ℕ → A) : ∑ b ∈ range N, (if b < M then f b else 0) = ∑ b ∈ range M, f b := by
  rw [← sum_filter]; congr 1; ext; simp; omega
lemma px_split {N} (h : M ≤ N) (o x s t) : C.px Ψ o N x s t = C.px Ψ o M x s t + C.px Ψ o N (fun I => if I.2 < M then 0 else x I) s t := by
  simp only [px, sum_product, ← sum_cut h, ← sum_add_distrib]
  --> ⊢ ∑ x_1 ∈ range o, ∑ y ∈ range N, x (x_1, y) • C.ph Ψ (x_1, y) s t = ∑ x_1 ∈ range o, ∑ x_2 ∈ range N, ((if x_2 < M then x (x_1, x_2) • C.ph Ψ (x_1, x_2) s t else 0) + (if x_2 < M then 0 else x (x_1, x_2)) • C.ph Ψ (x_1, x_2) s t)
  exact sum_congr rfl fun l _ => sum_congr rfl fun b _ => by split_ifs <;> simp
lemma q_split {o N} (ho : o ≤ L) (h : M ≤ N) {e : ℝ} (he : 0 < e) (x) :
    let Q := ∑ l ∈ range o, C.q1 Ψ N (fun b => if b < M then 0 else x (l,b)) (fun b => if b < M then 0 else x (l,b))
    qq o N (C.gS Ψ) x ≤ (1+e) * qq o M (C.gS Ψ) x + (1+1/e) * (2 * o * Q) ∧ qq o N (C.gT Ψ) x ≤ (1+e) * qq o M (C.gT Ψ) x + (1+1/e) * (4 * o * Q) := by
  intro Q
  --> Q : ℝ
  --> ⊢ qq o N (C.gS Ψ) x ≤ (1 + e) * qq o M (C.gS Ψ) x + (1 + 1 / e) * (2 * ↑o * Q) ∧ qq o N (C.gT Ψ) x ≤ (1 + e) * qq o M (C.gT Ψ) x + (1 + 1 / e) * (4 * ↑o * Q)
  have q : Q = _ := C.ax_eq Ψ o N (fun I => if I.2 < M then 0 else x I)
  --> q : Q = C.ax Ψ o N (fun I => if I.2 < M then 0 else x I) 0 + C.ax Ψ o N (fun I => if I.2 < M then 0 else x I) 1
  have b := C.px_le Ψ ho N (fun I => if I.2 < M then 0 else x I)
  --> b : ∀ (s t : Fin 2), ((C.ip 14) (C.px Ψ o N (fun I => if I.2 < M then 0 else x I) s t)) (C.px Ψ o N (fun I => if I.2 < M then 0 else x I) s t) ≤ ↑o * C.ax Ψ o N (fun I => if I.2 < M then 0 else x I) t
  simp only [C.qS_eq Ψ ho, C.qT_eq Ψ ho, C.px_split Ψ h o x, q]
  generalize C.px Ψ o N (fun I => if I.2 < M then 0 else x I) = w at b ⊢
  --> w : Fin 2 → Fin 2 → V
  --> b : ∀ (s t : Fin 2), ((C.ip 14) (w s t)) (w s t) ≤ ↑o * C.ax Ψ o N (fun I => if I.2 < M then 0 else x I) t
  --> ⊢ (long)
  generalize C.ax Ψ o N (fun I => if I.2 < M then 0 else x I) = A at b ⊢
  --> A : Fin 2 → ℝ;  b : ∀ (s t : Fin 2), ((C.ip 14) (w s t)) (w s t) ≤ ↑o * A t  ⊢ (long)
  generalize C.px Ψ o M x = v
  --> v : Fin 2 → Fin 2 → V  ⊢ (long)
  have p : 0 ≤ 1+1/e := by positivity
  constructor
  --> ⊢ ((C.ip 14) (v 0 0 + w 0 0 + (v 1 1 + w 1 1))) (v 0 0 + w 0 0 + (v 1 1 + w 1 1)) ≤ (1 + e) * ((C.ip 14) (v 0 0 + v 1 1)) (v 0 0 + v 1 1) + (1 + 1 / e) * (2 * ↑o * (A 0 + A 1))
  · rw [add_add_add_comm]
    --> ⊢ ((C.ip 14) (v 0 0 + v 1 1 + (w 0 0 + w 1 1))) (v 0 0 + v 1 1 + (w 0 0 + w 1 1)) ≤ …
    have : C.ip 14 (w 0 0 + w 1 1) (w 0 0 + w 1 1) ≤ 2 * o * (A 0 + A 1) := by linarith [C.ip_le 14 (w 0 0) (w 1 1) one_pos, b 0 0, b 1 1]
    linarith [C.ip_le 14 (v 0 0 + v 1 1) (w 0 0 + w 1 1) he, mul_le_mul_of_nonneg_left this p]
  --> ⊢ ((C.ip 14) (v 0 0 + w 0 0 - (v 1 1 + w 1 1))) (v 0 0 + w 0 0 - (v 1 1 + w 1 1)) + 2 * ((C.ip 14) (v 0 1 + w 0 1)) (v 0 1 + w 0 1) + 2 * ((C.ip 14) (v 1 0 + w 1 0)) (v 1 0 + w 1 0) ≤ (1 + e) * (((C.ip 14) (v 0 0 - v 1 1)) (v 0 0 - v 1 1) + 2 * ((C.ip 14) (v 0 1)) (v 0 1) + 2 * ((C.ip 14) (v 1 0)) (v 1 0)) + (1 + 1 / e) * (4 * ↑o * (A 0 + A 1))
  · rw [add_sub_add_comm]
    --> ⊢ ((C.ip 14) (v 0 0 - v 1 1 + (w 0 0 - w 1 1))) (v 0 0 - v 1 1 + (w 0 0 - w 1 1)) + … + … ≤ …
    have n := C.ip_le 14 (w 0 0) (-w 1 1) one_pos
    --> n : ((C.ip 14) (w 0 0 + -w 1 1)) (w 0 0 + -w 1 1) ≤ (1 + 1) * ((C.ip 14) (w 0 0)) (w 0 0) + (1 + 1 / 1) * ((C.ip 14) (-w 1 1)) (-w 1 1)
    simp only [← sub_eq_add_neg, map_neg, LinearMap.neg_apply, neg_neg] at n
    --> n : ((C.ip 14) (w 0 0 - w 1 1)) (w 0 0 - w 1 1) ≤ … + (1 + 1 / 1) * ((C.ip 14) (w 1 1)) (w 1 1)
    have : C.ip 14 (w 0 0 - w 1 1) (w 0 0 - w 1 1) + 2 * C.ip 14 (w 0 1) (w 0 1) + 2 * C.ip 14 (w 1 0) (w 1 0) ≤ 4 * o * (A 0 + A 1) := by
      linarith [b 0 0, b 1 1, b 0 1, b 1 0]
    linarith [C.ip_le 14 (v 0 0 - v 1 1) (w 0 0 - w 1 1) he, C.ip_le 14 (v 0 1) (w 0 1) he, C.ip_le 14 (v 1 0) (w 1 0) he, mul_le_mul_of_nonneg_left this p]

def A3 (s : Fin 2) (k : ℕ) (I : ℕ × ℕ) : V := ∑ t, C.c I.2 t (C.a I.1 t (C.a k s Ψ))
def B3 (s : Fin 2) (k : ℕ) (I : ℕ × ℕ) : V := ∑ t, C.c k s (C.c I.1 t (C.a I.2 t Ψ))
lemma t2k {k l b} (hk : k < L) (hl : l < L) (hb : b < L) (k' l' b') :
    ∑ s, C.ip 13 (C.A3 Ψ s k (l,b)) (C.A3 Ψ s k' (l',b')) + ∑ s, C.ip 15 (C.B3 Ψ s k' (l',b')) (C.B3 Ψ s k (l,b)) =
    dl b b' * C.g2 Ψ k l k' l' - 2 * (dl k k' * (dl l l' * C.g1 Ψ b b')) + dl l k' * (dl k l' * C.g1 Ψ b b')
    + 2 * (dl k k' * C.gS Ψ (l,b) (l',b')) - dl k l' * C.gS Ψ (l,b) (k',b') - dl l k' * C.gS Ψ (k,b) (l',b')
    + (1/2) * (dl l l' * C.gS Ψ (k,b) (k',b')) + (1/2) * (dl l l' * C.gT Ψ (k,b) (k',b'))
    + (∑ s, ∑ t, ∑ u, C.ip 11 (C.a b t (C.a l' u (C.a k' s Ψ))) (C.a b' u (C.a l t (C.a k s Ψ)))
      - ∑ s, ∑ t, ∑ u, C.ip 11 (C.a b' u (C.a l t (C.a k s Ψ))) (C.a b t (C.a l' u (C.a k' s Ψ)))) := by
  simp only [C.sym 15 (C.B3 Ψ _ k' _) (C.B3 Ψ _ k _)]
  --> ⊢ … + ∑ x, ((C.ip 15) (C.B3 Ψ x k (l, b))) (C.B3 Ψ x k' (l', b')) = …
  simp only [A3, B3, map_sum, LinearMap.sum_apply]
  --> ⊢ ∑ x, ∑ x_1, ∑ d, ((C.ip 13) ((C.c b d) ((C.a l d) ((C.a k x) Ψ)))) ((C.c b' x_1) ((C.a l' x_1) ((C.a k' x) Ψ))) + ∑ x, ∑ x_1, ∑ d, ((C.ip 15) ((C.c k x) ((C.c l d) ((C.a b d) Ψ)))) ((C.c k' x) ((C.c l' x_1) ((C.a b' x_1) Ψ))) = …
  simp only [C.c_c hb 11, C.adj 14, C.adj 13, C.ac' hk, C.ac' hl, map_sub, map_smul]
  simp only [C.adj' 12, C.adj' 11, gS, gT, g1, g2]
  simp [C.aa k' _ b, C.aa l' _ b, C.aa k _ b', C.aa l _ b']; ring
lemma t2 {o N} (ho : o ≤ L) (hN : N ≤ L) (u : ℕ → ℝ) (z : ℕ → ℕ → ℕ → ℝ) :
    0 ≤ C.q1 Ψ N u u + 2 * ∑ a ∈ range N, ∑ k ∈ range o, ∑ l ∈ range o, ∑ b ∈ range N, u a * z k l b * C.g2 Ψ a b k l
    + ∑ I ∈ sq2 o o, ∑ b ∈ range N, ∑ J ∈ sq2 o o, z I.1 I.2 b * z J.1 J.2 b * C.g2 Ψ I.1 I.2 J.1 J.2
    - ∑ k ∈ range o, ∑ l ∈ range o, C.q1 Ψ N (z k l) (fun b => 2 * z k l b - z l k b)
    + (∑ j ∈ range o, qq o N (C.gS Ψ) (fun I => 2 * z j I.1 I.2 - z I.1 j I.2) + ∑ j ∈ range o, qq o N (C.gT Ψ) (fun I => z I.1 j I.2)) / 2 := by
  let S := range o ×ˢ sq2 o N
  let Z (K : ℕ × ℕ × ℕ) := z K.1 K.2.1 K.2.2
  let U s := ∑ a ∈ range N, u a • C.a a s Ψ
  let A s := ∑ K ∈ S, Z K • C.A3 Ψ s K.1 K.2
  let B s := ∑ K ∈ S, Z K • C.B3 Ψ s K.1 K.2
  have p : 0 ≤ ∑ s, C.ip 13 (U s) (U s) + 2 * ∑ s, C.ip 13 (U s) (A s) + (∑ s, C.ip 13 (A s) (A s) + ∑ s, C.ip 15 (B s) (B s)) := by
    simp only [mul_sum, ← sum_add_distrib]; refine sum_nonneg fun s _ => ?_
    --> s : Fin 2;  x✝ : s ∈ univ
    --> ⊢ 0 ≤ ((C.ip 13) (U s)) (U s) + 2 * ((C.ip 13) (U s)) (A s) + (((C.ip 13) (A s)) (A s) + ((C.ip 15) (B s)) (B s))
    have := C.pos 13 (U s + A s)
    --> this : 0 ≤ ((C.ip 13) (U s + A s)) (U s + A s)
    simp only [map_add, LinearMap.add_apply] at this; /-> this : 0 ≤ ((C.ip 13) (U s)) (U s) + ((C.ip 13) (A s)) (U s) + (((C.ip 13) (U s)) (A s) + ((C.ip 13) (A s)) (A s)) -/ linarith [C.sym 13 (U s) (A s), C.pos 15 (B s)]
  have e1 : ∑ s, C.ip 13 (U s) (U s) = C.q1 Ψ N u u := C.ip_sum2 ..
  have e2 : ∑ s, C.ip 13 (U s) (A s) = ∑ a ∈ range N, ∑ k ∈ range o, ∑ l ∈ range o, ∑ b ∈ range N, u a * z k l b * C.g2 Ψ a b k l := by
    rw [C.ip_sum2]; /-> ⊢ ∑ i ∈ range N, ∑ j ∈ S, u i * Z j * ∑ s, ((C.ip 13) ((C.a i s) Ψ)) (C.A3 Ψ s j.1 j.2) = … -/ simp only [S, Z, sum_product, A3, map_sum, C.adj' 12, g2]
  let T (f : ℕ → ℕ → ℕ → ℕ → ℕ → ℕ → ℝ) := ∑ K ∈ S, ∑ J ∈ S, Z K * Z J * f K.1 K.2.1 K.2.2 J.1 J.2.1 J.2.2
  have e3 : ∑ s, C.ip 13 (A s) (A s) + ∑ s, C.ip 15 (B s) (B s) = T (fun k l b k' l' b' => dl b b' * C.g2 Ψ k l k' l')
      - 2 * T (fun k l b k' l' b' => dl k k' * (dl l l' * C.g1 Ψ b b')) + T (fun k l b k' l' b' => dl l k' * (dl k l' * C.g1 Ψ b b'))
      + 2 * T (fun k l b k' l' b' => dl k k' * C.gS Ψ (l,b) (l',b')) - T (fun k l b k' l' b' => dl k l' * C.gS Ψ (l,b) (k',b'))
      - T (fun k l b k' l' b' => dl l k' * C.gS Ψ (k,b) (l',b')) + (1/2) * T (fun k l b k' l' b' => dl l l' * C.gS Ψ (k,b) (k',b'))
      + (1/2) * T (fun k l b k' l' b' => dl l l' * C.gT Ψ (k,b) (k',b')) := by
    rw [C.ip_sum2, C.ip_sum2]; simp only [T, mul_sum S, ← sum_add_distrib (s := S), ← sum_sub_distrib (s := S)]
    refine sum_congr rfl fun ⟨k,l,b⟩ hK => sum_congr rfl fun ⟨k',l',b'⟩ _ => ?_
    --> x✝² : ℕ × ℕ × ℕ;  k l b : ℕ;  hK : (k, l, b) ∈ S;  x✝¹ : ℕ × ℕ × ℕ;  k' l' b' : ℕ
    --> x✝ : (k', l', b') ∈ S  ⊢ (long)
    simp only [S, mem_product, mem_range] at hK
    --> hK : k < o ∧ l < o ∧ b < N  ⊢ (long)
    have := C.t2k Ψ (hK.1.trans_le ho) (hK.2.1.trans_le ho) (hK.2.2.trans_le hN) k' l' b'
    simp only [C.sym 15 (C.B3 Ψ _ k' _) (C.B3 Ψ _ k _), C.sym 11 (C.a b _ _) (C.a b' _ _)] at this
    dsimp only; linear_combination Z (k,l,b) * Z (k',l',b') * this
  let W (K : ℕ × ℕ → ℕ × ℕ → ℝ) (x y : ℕ → ℕ → ℕ → ℝ) := ∑ j ∈ range o, ∑ I ∈ sq2 o N, ∑ J ∈ sq2 o N, x j I.1 I.2 * y j J.1 J.2 * K I J
  let z' (k l b) := z l k b
  have f1 (K) : T (fun k l b k' l' b' => dl k k' * K (l,b) (l',b')) = W K z z := by
    simp +contextual [T, W, S, Z, sum_product, dl, -mem_range]
  have f2 (K) : T (fun k l b k' l' b' => dl k l' * K (l,b) (k',b')) = W K z z' := by
    simp +contextual [T, W, S, Z, z', sum_product, dl, -mem_range]
  have f3 (K) : T (fun k l b k' l' b' => dl l k' * K (k,b) (l',b')) = W K z' z := by
    simp +contextual [T, W, S, Z, z', sum_product, dl, -mem_range]; /-> ⊢ ∑ x ∈ range o, ∑ x_1 ∈ range o, ∑ x_2 ∈ range N, ∑ x_3 ∈ range o, ∑ x_4 ∈ range N, z x x_1 x_2 * z x_1 x_3 x_4 * K (x, x_2) (x_3, x_4) = ∑ x ∈ range o, ∑ x_1 ∈ range o, ∑ x_2 ∈ range N, ∑ x_3 ∈ range o, ∑ x_4 ∈ range N, z x_1 x x_2 * z x x_3 x_4 * K (x_1, x_2) (x_3, x_4) -/ exact sum_comm
  have f4 (K) : T (fun k l b k' l' b' => dl l l' * K (k,b) (k',b')) = W K z' z' := by
    simp +contextual [T, W, S, Z, z', sum_product, dl, -mem_range]; /-> ⊢ ∑ x ∈ range o, ∑ x_1 ∈ range o, ∑ x_2 ∈ range N, ∑ x_3 ∈ range o, ∑ x_4 ∈ range N, z x x_1 x_2 * z x_3 x_1 x_4 * K (x, x_2) (x_3, x_4) = ∑ x ∈ range o, ∑ x_1 ∈ range o, ∑ x_2 ∈ range N, ∑ x_3 ∈ range o, ∑ x_4 ∈ range N, z x_1 x x_2 * z x_3 x x_4 * K (x_1, x_2) (x_3, x_4) -/ exact sum_comm
  have f5 : T (fun k l b k' l' b' => dl b b' * C.g2 Ψ k l k' l') = ∑ I ∈ sq2 o o, ∑ b ∈ range N, ∑ J ∈ sq2 o o, z I.1 I.2 b * z J.1 J.2 b * C.g2 Ψ I.1 I.2 J.1 J.2 := by
    simp +contextual [T, S, Z, sum_product, dl, -mem_range]
  have f6 : 2 * T (fun k l b k' l' b' => dl k k' * (dl l l' * C.g1 Ψ b b')) - T (fun k l b k' l' b' => dl l k' * (dl k l' * C.g1 Ψ b b')) =
      ∑ k ∈ range o, ∑ l ∈ range o, C.q1 Ψ N (z k l) (fun b => 2 * z k l b - z l k b) := by
    simp +contextual [T, S, Z, sum_product, dl, -mem_range]
    --> ⊢ 2 * ∑ x ∈ range o, ∑ x_1 ∈ range o, ∑ x_2 ∈ range N, ∑ x_3 ∈ range N, z x x_1 x_2 * z x x_1 x_3 * C.g1 Ψ x_2 x_3 - ∑ x ∈ range o, ∑ x_1 ∈ range o, ∑ x_2 ∈ range N, ∑ x_3 ∈ range N, z x x_1 x_2 * z x_1 x x_3 * C.g1 Ψ x_2 x_3 = …
    simp only [q1, mul_sum, ← sum_sub_distrib]
    --> ⊢ ∑ x ∈ range o, ∑ x_1 ∈ range o, ∑ x_2 ∈ range N, ∑ x_3 ∈ range N, (2 * (z x x_1 x_2 * z x x_1 x_3 * C.g1 Ψ x_2 x_3) - …) = ∑ x ∈ range o, ∑ l ∈ range o, ∑ x_1 ∈ range N, ∑ x_2 ∈ range N, z x l x_1 * (2 * z x l x_2 - z l x x_2) * C.g1 Ψ x_1 x_2
    iterate 4 refine sum_congr rfl fun _ _ => ?_
    --> x✝⁶ : x✝⁷ ∈ range o;  x✝⁴ : x✝⁵ ∈ range o;  x✝² : x✝³ ∈ range N;  x✝ : x✝¹ ∈ range N
    --> ⊢ 2 * (z x✝⁷ x✝⁵ x✝³ * z x✝⁷ x✝⁵ x✝¹ * C.g1 Ψ x✝³ x✝¹) - z x✝⁷ x✝⁵ x✝³ * z x✝⁵ x✝⁷ x✝¹ * C.g1 Ψ x✝³ x✝¹ = z x✝⁷ x✝⁵ x✝³ * (2 * z x✝⁷ x✝⁵ x✝¹ - z x✝⁵ x✝⁷ x✝¹) * C.g1 Ψ x✝³ x✝¹
    ring
  have f7 : ∑ j ∈ range o, qq o N (C.gS Ψ) (fun I => 2 * z j I.1 I.2 - z I.1 j I.2) = 4 * W (C.gS Ψ) z z - 2 * W (C.gS Ψ) z z' - 2 * W (C.gS Ψ) z' z + W (C.gS Ψ) z' z' := by
    simp only [qq, W, z', mul_sum, ← sum_sub_distrib, ← sum_add_distrib]
    --> ⊢ ∑ j ∈ range o, ∑ x ∈ sq2 o N, ∑ x_1 ∈ sq2 o N, (2 * z j x.1 x.2 - z x.1 j x.2) * (2 * z j x_1.1 x_1.2 - z x_1.1 j x_1.2) * C.gS Ψ x x_1 = ∑ x ∈ range o, ∑ x_1 ∈ sq2 o N, ∑ x_2 ∈ sq2 o N, (4 * (z x x_1.1 x_1.2 * z x x_2.1 x_2.2 * C.gS Ψ x_1 x_2) - 2 * (z x x_1.1 x_1.2 * z x_2.1 x x_2.2 * C.gS Ψ x_1 x_2) - 2 * (z x_1.1 x x_1.2 * z x x_2.1 x_2.2 * C.gS Ψ x_1 x_2) + z x_1.1 x x_1.2 * z x_2.1 x x_2.2 * C.gS Ψ x_1 x_2)
    iterate 3 refine sum_congr rfl fun _ _ => ?_
    --> x✝⁴ : x✝⁵ ∈ range o;  x✝³ : ℕ × ℕ;  x✝² : x✝³ ∈ sq2 o N;  x✝¹ : ℕ × ℕ;  x✝ : x✝¹ ∈ sq2 o N
    --> ⊢ (2 * z x✝⁵ x✝³.1 x✝³.2 - z x✝³.1 x✝⁵ x✝³.2) * (2 * z x✝⁵ x✝¹.1 x✝¹.2 - z x✝¹.1 x✝⁵ x✝¹.2) * C.gS Ψ x✝³ x✝¹ = 4 * (z x✝⁵ x✝³.1 x✝³.2 * z x✝⁵ x✝¹.1 x✝¹.2 * C.gS Ψ x✝³ x✝¹) - 2 * (z x✝⁵ x✝³.1 x✝³.2 * z x✝¹.1 x✝⁵ x✝¹.2 * C.gS Ψ x✝³ x✝¹) - 2 * (z x✝³.1 x✝⁵ x✝³.2 * z x✝⁵ x✝¹.1 x✝¹.2 * C.gS Ψ x✝³ x✝¹) + z x✝³.1 x✝⁵ x✝³.2 * z x✝¹.1 x✝⁵ x✝¹.2 * C.gS Ψ x✝³ x✝¹
    ring
  have f8 : ∑ j ∈ range o, qq o N (C.gT Ψ) (fun I => z I.1 j I.2) = W (C.gT Ψ) z' z' := rfl
  rw [f1 (C.gS Ψ), f2 (C.gS Ψ), f3 (C.gS Ψ), f4 (C.gS Ψ), f4 (C.gT Ψ), f5] at e3
  --> e3 : … = ((∑ I ∈ sq2 o o, ∑ b ∈ range N, ∑ J ∈ sq2 o o, z I.1 I.2 b * z J.1 J.2 b * C.g2 Ψ I.1 I.2 J.1 J.2 - …) + …) + 2 * W (C.gS Ψ) z z - W (C.gS Ψ) z z' - W (C.gS Ψ) z' z + 1 / 2 * W (C.gS Ψ) z' z' + 1 / 2 * W (C.gT Ψ) z' z'
  linarith

def pin (u : ℕ → ℕ) : CAR (ZMod 256 → V) L where
  ip n := ∑ j, (C.ip n).compl₁₂ (LinearMap.proj j) (LinearMap.proj j)
  a p s := LinearMap.pi fun j => C.a p s ∘ₗ LinearMap.proj (j - u p)
  c p s := LinearMap.pi fun j => C.c p s ∘ₗ LinearMap.proj (j + u p)
  sym n F G := by simp [C.sym n (F _) (G _)]
  pos n F := by simpa using sum_nonneg fun j _ => C.pos n (F j)
  adj n p s F G := by simp; /-> ⊢ ∑ c, ((C.ip (n + 1)) ((C.c p s) (F (c + ↑(u p))))) (G c) = ∑ c, ((C.ip n) (F c)) ((C.a p s) (G (c - ↑(u p)))) -/ exact Fintype.sum_equiv (Equiv.addRight (u p : ZMod 256)) _ _ fun j => by simp [C.adj]
  aa p s q t F := by ext j; /-> j : ZMod 256  ⊢ (LinearMap.pi fun j => C.a p s ∘ₗ LinearMap.proj (j - ↑(u p))) ((LinearMap.pi fun j => C.a q t ∘ₗ LinearMap.proj (j - ↑(u q))) F) j = (-(LinearMap.pi fun j => C.a q t ∘ₗ LinearMap.proj (j - ↑(u q))) ((LinearMap.pi fun j => C.a p s ∘ₗ LinearMap.proj (j - ↑(u p))) F)) j -/ simp [C.aa p s q, sub_right_comm]
  cc p s q t F := by ext j; /-> j : ZMod 256  ⊢ (LinearMap.pi fun j => C.c p s ∘ₗ LinearMap.proj (j + ↑(u p))) ((LinearMap.pi fun j => C.c q t ∘ₗ LinearMap.proj (j + ↑(u q))) F) j = (-(LinearMap.pi fun j => C.c q t ∘ₗ LinearMap.proj (j + ↑(u q))) ((LinearMap.pi fun j => C.c p s ∘ₗ LinearMap.proj (j + ↑(u p))) F)) j -/ simp [C.cc p s q, add_right_comm]
  ac p hp s q t F := by
    --> ⊢ (LinearMap.pi fun j => C.a p s ∘ₗ LinearMap.proj (j - ↑(u p))) ((LinearMap.pi fun j => C.c q t ∘ₗ LinearMap.proj (j + ↑(u q))) F) = ((if p = q then 1 else 0) * if s = t then 1 else 0) • F - (LinearMap.pi fun j => C.c q t ∘ₗ LinearMap.proj (j + ↑(u q))) ((LinearMap.pi fun j => C.a p s ∘ₗ LinearMap.proj (j - ↑(u p))) F)
    ext j; by_cases h : p = q
    --> j : ZMod 256;  h : p = q
    --> ⊢ (LinearMap.pi fun j => C.a p s ∘ₗ LinearMap.proj (j - ↑(u p))) ((LinearMap.pi fun j => C.c q t ∘ₗ LinearMap.proj (j + ↑(u q))) F) j = (((if p = q then 1 else 0) * if s = t then 1 else 0) • F - (LinearMap.pi fun j => C.c q t ∘ₗ LinearMap.proj (j + ↑(u q))) ((LinearMap.pi fun j => C.a p s ∘ₗ LinearMap.proj (j - ↑(u p))) F)) j
    · subst h; /-> ⊢ … ((LinearMap.pi fun j => C.c p t ∘ₗ LinearMap.proj (j + ↑(u p))) F) j = (((if p = p then 1 else 0) * if s = t then 1 else 0) • F - (LinearMap.pi fun j => C.c p t ∘ₗ LinearMap.proj (j + ↑(u p))) …) j -/ simp [C.ac p hp, -ite_smul]
    --> j : ZMod 256;  h : ¬p = q
    --> ⊢ (LinearMap.pi fun j => C.a p s ∘ₗ LinearMap.proj (j - ↑(u p))) ((LinearMap.pi fun j => C.c q t ∘ₗ LinearMap.proj (j + ↑(u q))) F) j = (((if p = q then 1 else 0) * if s = t then 1 else 0) • F - (LinearMap.pi fun j => C.c q t ∘ₗ LinearMap.proj (j + ↑(u q))) ((LinearMap.pi fun j => C.a p s ∘ₗ LinearMap.proj (j - ↑(u p))) F)) j
    · simp [C.ac p hp, h, sub_add_eq_add_sub]
  bes M hM n F := by
    --> ⊢ ∑ p ∈ range M, ∑ s, ((∑ j, (C.ip n).compl₁₂ (LinearMap.proj j) (LinearMap.proj j)) ((LinearMap.pi fun j => C.a p s ∘ₗ LinearMap.proj (j - ↑(u p))) F)) ((LinearMap.pi fun j => C.a p s ∘ₗ LinearMap.proj (j - ↑(u p))) F) ≤ (↑n + 1) * ((∑ j, (C.ip (n + 1)).compl₁₂ (LinearMap.proj j) (LinearMap.proj j)) F) F
    simp only [LinearMap.sum_apply, LinearMap.compl₁₂_apply, LinearMap.proj_apply, LinearMap.pi_apply, LinearMap.comp_apply, mul_sum]
    --> ⊢ ∑ x ∈ range M, ∑ s, ∑ d, ((C.ip n) ((C.a x s) (F (d - ↑(u x))))) ((C.a x s) (F (d - ↑(u x)))) ≤ ∑ i, (↑n + 1) * ((C.ip (n + 1)) (F i)) (F i)
    refine le_of_eq_of_le ?_ (sum_le_sum fun j _ => C.bes M hM n (F j))
    --> ⊢ … = ∑ i, ∑ p ∈ range M, ∑ s, ((C.ip n) ((C.a p s) (F i))) ((C.a p s) (F i))
    symm; rw [sum_comm]; refine sum_congr rfl fun p _ => ?_
    --> p : ℕ;  x✝ : p ∈ range M
    --> ⊢ ∑ x, ∑ s, ((C.ip n) ((C.a p s) (F x))) ((C.a p s) (F x)) = ∑ s, ∑ d, ((C.ip n) ((C.a p s) (F (d - ↑(u p))))) ((C.a p s) (F (d - ↑(u p))))
    rw [sum_comm]; refine sum_congr rfl fun s _ => ?_
    --> s : Fin 2;  x✝ : s ∈ univ
    --> ⊢ ∑ x, ((C.ip n) ((C.a p s) (F x))) ((C.a p s) (F x)) = ∑ d, ((C.ip n) ((C.a p s) (F (d - ↑(u p))))) ((C.a p s) (F (d - ↑(u p))))
    exact Fintype.sum_equiv (Equiv.addRight (u p : ZMod 256)) _ _ fun j => by simp
lemma pin_a (u p s) (j : ℕ) (F : V) : (C.pin u).a p s (Pi.single (j : ZMod 256) F) = Pi.single ((j + u p : ℕ) : ZMod 256) (C.a p s F) := by
  ext i; /-> i : ZMod 256  ⊢ ((C.pin u).a p s) (Pi.single (↑j) F) i = Pi.single (↑(j + u p)) ((C.a p s) F) i -/ simp [pin, Pi.single_apply, sub_eq_iff_eq_add, apply_ite (C.a p s)]
lemma pin_ip (u n) {i j : ℕ} (hi : i < 256) (hj : j < 256) (F G : V) :
    (C.pin u).ip n (Pi.single (i : ZMod 256) F) (Pi.single (j : ZMod 256) G) = if i = j then C.ip n F G else 0 := by
  simp only [pin, LinearMap.sum_apply, LinearMap.compl₁₂_apply, LinearMap.proj_apply]
  --> ⊢ ∑ d, ((C.ip n) (Pi.single (↑i) F d)) (Pi.single (↑j) G d) = if i = j then ((C.ip n) F) G else 0
  rw [sum_eq_single (i : ZMod 256) (by simp +contextual) (by simp)]
  --> ⊢ ((C.ip n) (Pi.single (↑i) F ↑i)) (Pi.single (↑j) G ↑i) = if i = j then ((C.ip n) F) G else 0
  simp [Pi.single_apply, ZMod.natCast_eq_natCast_iff', Nat.mod_eq_of_lt hi, Nat.mod_eq_of_lt hj, apply_ite (C.ip n F)]
lemma pinch (u : ℕ → ℕ) (hu : ∀ p < L, u p < 128) : ∃ (D : CAR (ZMod 256 → V) L) (Φ : ZMod 256 → V), D.ip 14 Φ Φ = C.ip 14 Ψ Ψ ∧
    (∀ p < L, ∀ q < L, D.g1 Φ p q = if u p = u q then C.g1 Ψ p q else 0) ∧
    ∀ p < L, ∀ q < L, ∀ r < L, ∀ s < L, D.g2 Φ p q r s = if u p + u q = u r + u s then C.g2 Ψ p q r s else 0 := by
  refine ⟨C.pin u, Pi.single ((0:ℕ) : ZMod 256) Ψ, C.pin_ip u 14 (by omega) (by omega) _ _, fun p hp q hq => ?_, fun p hp q hq r hr s hs => ?_⟩
  --> p : ℕ;  hp : p < L;  q : ℕ;  hq : q < L
  --> ⊢ (C.pin u).g1 (Pi.single (↑0) Ψ) p q = if u p = u q then C.g1 Ψ p q else 0
  · have := hu p hp; have := hu q hq
    --> this✝ : u p < 128;  this : u q < 128
    simp (disch := omega) only [g1, pin_a, C.pin_ip]; /-> ⊢ (∑ x, if 0 + u p = 0 + u q then ((C.ip 13) ((C.a p x) Ψ)) ((C.a q x) Ψ) else 0) = if u p = u q then ∑ s, ((C.ip 13) ((C.a p s) Ψ)) ((C.a q s) Ψ) else 0 -/ simp
  --> p : ℕ;  hp : p < L;  q : ℕ;  hq : q < L;  r : ℕ;  hr : r < L;  s : ℕ;  hs : s < L
  --> ⊢ (C.pin u).g2 (Pi.single (↑0) Ψ) p q r s = if u p + u q = u r + u s then C.g2 Ψ p q r s else 0
  · have := hu p hp; have := hu q hq; have := hu r hr; have := hu s hs
    --> this✝² : u p < 128;  this✝¹ : u q < 128;  this✝ : u r < 128;  this : u s < 128
    simp (disch := omega) only [g2, pin_a, C.pin_ip]; /-> ⊢ (∑ x, ∑ x_1, if 0 + u p + u q = 0 + u r + u s then ((C.ip 12) ((C.a q x_1) ((C.a p x) Ψ))) ((C.a s x_1) ((C.a r x) Ψ)) else 0) = if u p + u q = u r + u s then ∑ σ, ∑ τ, ((C.ip 12) ((C.a q τ) ((C.a p σ) Ψ))) ((C.a s τ) ((C.a r σ) Ψ)) else 0 -/ simp
end CAR
end
end

/-! ## Fock -/
section
noncomputable section
open MeasureTheory Finset ComplexConjugate
open scoped ContDiff

section HIs
variable {α β : Type} [MeasureSpace α] [MeasureSpace β] {𝕜 : Type} [RCLike 𝕜]
structure HI (f : α → 𝕜) (v : 𝕜) : Prop where
  int : Integrable f
  eq : ∫ x, f x = v
variable {f g : α → 𝕜} {v w : 𝕜}
lemma HI.of (h : Integrable f) : HI f (∫ x, f x) := ⟨h, rfl⟩
lemma HI.congr (h : HI f v) (e : ∀ x, f x = g x) (e' : v = w) : HI g w := by rwa [← funext e, ← e']
lemma HI.add (h : HI f v) (k : HI g w) : HI (fun x => f x + g x) (v + w) := ⟨h.1.add k.1, by rw [integral_add h.1 k.1, h.2, k.2]⟩
lemma HI.sub (h : HI f v) (k : HI g w) : HI (fun x => f x - g x) (v - w) := ⟨h.1.sub k.1, by rw [integral_sub h.1 k.1, h.2, k.2]⟩
lemma HI.cmul (h : HI f v) (c : 𝕜) : HI (fun x => c * f x) (c * v) := ⟨h.1.const_mul c, by rw [integral_const_mul, h.2]⟩
lemma HI.mulc (h : HI f v) (c : 𝕜) : HI (fun x => f x * c) (v * c) := ⟨h.1.mul_const c, by rw [integral_mul_const, h.2]⟩
lemma HI.zero : HI (fun _ : α => (0:𝕜)) 0 := ⟨integrable_zero _ _ _, by simp⟩
lemma HI.sum {ι : Type} (s : Finset ι) {f : ι → α → 𝕜} {v : ι → 𝕜} (h : ∀ i ∈ s, HI (f i) (v i)) : HI (fun x => ∑ i ∈ s, f i x) (∑ i ∈ s, v i) := …  -- left out, as it's much like another proof
lemma HI.re {f : α → ℂ} {v} (h : HI f v) : HI (fun x => (f x).re) v.re := ⟨h.1.re, by rw [← h.2]; exact integral_re h.1⟩
lemma HI.le {f g : α → ℝ} {v w} (h : HI f v) (k : HI g w) (e : ∀ᵐ x, f x ≤ g x) : v ≤ w := by
  rw [← h.2, ← k.2]; /-> ⊢ ∫ (x : α), f x ≤ ∫ (x : α), g x -/ exact integral_mono_ae h.1 k.1 e
lemma HI.uniq (h : HI f v) (k : HI g w) (e : ∀ x, f x = g x) : v = w := by rw [← h.2, ← k.2, funext e]
lemma HI.comp (h : HI f v) {T : β → α} (hT : MeasurePreserving T) : HI (fun x => f (T x)) v :=
  ⟨hT.integrable_comp_of_integrable h.1, by
    --> ⊢ ∫ (x : β), f (T x) = v
    rw [← h.2, ← integral_map hT.aemeasurable (by rw [hT.map_eq]; exact h.1.1), hT.map_eq]⟩
variable [SigmaFinite (volume : Measure α)] [SigmaFinite (volume : Measure β)]
lemma HI.left {f : α × β → 𝕜} (h : HI f v) : HI (fun x => ∫ y, f (x,y)) v := ⟨h.1.integral_prod_left, (integral_prod f h.1).symm.trans h.2⟩
lemma HI.right {f : α × β → 𝕜} (h : HI f v) : HI (fun y => ∫ x, f (x,y)) v := ⟨h.1.integral_prod_right, (integral_prod_symm f h.1).symm.trans h.2⟩
lemma HI.fub {D : β → 𝕜} {G : α × β → 𝕜} (hf : Integrable f) (hD : Integrable D) (m : Measurable G) {C} (b : ∀ z, ‖G z‖ ≤ C) :
    HI (fun y => f y * ∫ x, D x * G (y,x)) (∫ x, D x * ∫ y, f y * G (y,x)) := by
  have := HI.of (α := α × β) ((hf.mul_prod hD).mul_bdd m.aestronglyMeasurable (ae_of_all _ b))
  --> this : HI (fun x => f x.1 * D x.2 * G x) (∫ (x : α × β), f x.1 * D x.2 * G x)
  refine this.left.congr (fun y => by simp only [mul_assoc, integral_const_mul]) ?_
  --> ⊢ ∫ (x : α × β), f x.1 * D x.2 * G x = ∫ (x : β), D x * ∫ (y : α), f y * G (y, x)
  rw [← this.right.2]; congr 1; ext x; rw [← integral_const_mul]; congr 1; ext y; /-> x : β;  y : α  ⊢ f (y, x).1 * D (y, x).2 * G (y, x) = D x * (f y * G (y, x)) -/ ring
end HIs

abbrev Cf (n : ℕ) := Fin n → Space
abbrev Sg (n : ℕ) := Fin n → Fin 2
section DNs
variable {n : ℕ} {𝕜 : Type} [RCLike 𝕜]
def cs {α : Type} (a : α) (x : Fin n → α) : Fin (n+1) → α := Fin.cons a x
@[simp] lemma cs0 {α : Type} (a : α) (x : Fin n → α) : cs a x 0 = a := rfl
@[simp] lemma css {α : Type} (a : α) (x : Fin n → α) (i : Fin n) : cs a x i.succ = x i := rfl
lemma ex_cs {α : Type} (x : Fin (n+1) → α) : ∃ a y, x = cs a y := ⟨_, _, (Fin.cons_self_tail x).symm⟩
@[fun_prop] lemma cs_meas {β : Type} [MeasurableSpace β] {f : β → Space} {g : β → Cf n} (hf : Measurable f) (hg : Measurable g) :
    Measurable fun z => cs (f z) (g z) := measurable_pi_iff.2 (Fin.cases hf fun i => measurable_pi_iff.1 hg i)
lemma cs_mp (n) : MeasurePreserving fun z : Space × Cf n => cs z.1 z.2 := by
  convert (volume_preserving_piFinSuccAbove (fun _ : Fin (n+1) => Space) 0).symm using 1
  --> ⊢ (fun z => cs z.1 z.2) = ⇑(MeasurableEquiv.piFinSuccAbove (fun x => Space) 0).symm
  ext1 z; /-> z : Space × Cf n  ⊢ cs z.1 z.2 = (MeasurableEquiv.piFinSuccAbove (fun x => Space) 0).symm z -/ simp [cs, Fin.consEquiv]
lemma sum_cs {M : Type} [AddCommMonoid M] (f : Sg (n+1) → M) : ∑ σ, f σ = ∑ s, ∑ σ, f (cs s σ) := by
  rw [← (Fin.consEquiv fun _ => Fin 2).sum_comp, Fintype.sum_prod_type]; /-> ⊢ ∑ x, ∑ y, f ((Fin.consEquiv fun x => Fin 2) (x, y)) = ∑ s, ∑ σ, f (cs s σ) -/ rfl
lemma cs_swap {α : Type} (a : α) (x : Fin n → α) (i j : Fin n) : cs a x ∘ Equiv.swap i.succ j.succ = cs a (x ∘ Equiv.swap i j) := by
  ext k; refine Fin.cases ?_ (fun k => ?_) k
  · simp [Equiv.swap_apply_of_ne_of_ne (Fin.succ_ne_zero i).symm (Fin.succ_ne_zero j).symm]
  · simp [(Fin.succ_injective n).swap_apply]
lemma cs_01 {α : Type} (a b : α) (x : Fin n → α) : cs a (cs b x) ∘ Equiv.swap 0 (Fin.succ 0) = cs b (cs a x) := by
  ext k; refine Fin.cases ?_ (Fin.cases ?_ fun k => ?_) k
  --> k : Fin (n + 1 + 1)  ⊢ (cs a (cs b x) ∘ ⇑(Equiv.swap 0 (Fin.succ 0))) 0 = cs b (cs a x) 0
  · rw [Function.comp, Equiv.swap_apply_left]; /-> ⊢ cs a (cs b x) (Fin.succ 0) = cs b (cs a x) 0 -/ rfl
  --> k : Fin (n + 1 + 1)
  --> ⊢ (cs a (cs b x) ∘ ⇑(Equiv.swap 0 (Fin.succ 0))) (Fin.succ 0) = cs b (cs a x) (Fin.succ 0)
  · rw [Function.comp, Equiv.swap_apply_right]; /-> ⊢ cs a (cs b x) 0 = cs b (cs a x) (Fin.succ 0) -/ rfl
  --> k✝ : Fin (n + 1 + 1);  k : Fin n
  --> ⊢ (cs a (cs b x) ∘ ⇑(Equiv.swap 0 (Fin.succ 0))) k.succ.succ = cs b (cs a x) k.succ.succ
  · rw [Function.comp, Equiv.swap_apply_of_ne_of_ne (Fin.succ_ne_zero _) ((Fin.succ_injective _).ne (Fin.succ_ne_zero _))]; /-> ⊢ cs a (cs b x) k.succ.succ = cs b (cs a x) k.succ.succ -/ rfl
def wN (x : Cf n) : ℝ := ∏ i, wt (x i)
lemma wN_pos (x : Cf n) : 0 < wN x := prod_pos fun _ _ => wt_pos _
lemma wN_le (x : Cf n) : wN x ≤ 1 := prod_le_one (fun _ _ => (wt_pos _).le) fun _ _ => wt_le _
lemma wN_cs (y) (x : Cf n) : wN (cs y x) = wt y * wN x := Fin.prod_univ_succ _
def DN (f : Cf n → 𝕜) : Prop := Measurable f ∧ ∃ C, ∀ x, ‖f x‖ ≤ C * wN x
variable {f g : Cf n → 𝕜}
lemma DN.int (h : DN f) : Integrable f := by
  obtain ⟨m, C, h⟩ := h
  --> m : Measurable f;  C : ℝ;  h : ∀ (x : Cf n), ‖f x‖ ≤ C * wN x
  exact ((Integrable.fintype_prod (ι := Fin n) fun _ => wt_int).const_mul C).mono' m.aestronglyMeasurable (ae_of_all _ h)
lemma DN.bd (h : DN f) : ∃ C, ∀ x, ‖f x‖ ≤ C := by
  obtain ⟨m, C, h⟩ := h
  --> m : Measurable f;  C : ℝ;  h : ∀ (x : Cf n), ‖f x‖ ≤ C * wN x
  exact ⟨|C|, fun x => (h x).trans (by nlinarith [wN_pos x, wN_le x, le_abs_self C, abs_nonneg C])⟩
lemma DN.zero : DN fun _ : Cf n => (0:𝕜) := ⟨measurable_const, 0, by simp⟩
lemma DN.add (h : DN f) (k : DN g) : DN fun x => f x + g x := by
  obtain ⟨m, C, h⟩ := h; obtain ⟨n, D, k⟩ := k
  --> f g : Cf n✝ → 𝕜;  m : Measurable f;  C : ℝ;  h : ∀ (x : Cf n✝), ‖f x‖ ≤ C * wN x;  n : Measurable g
  --> D : ℝ;  k : ∀ (x : Cf n✝), ‖g x‖ ≤ D * wN x
  exact ⟨m.add n, C + D, fun x => (norm_add_le_of_le (h x) (k x)).trans (by linarith)⟩
lemma DN.bmul (k : DN g) (m : Measurable f) (h : ∃ C, ∀ x, ‖f x‖ ≤ C) : DN fun x => f x * g x := by
  obtain ⟨C, h⟩ := h; obtain ⟨n, D, k⟩ := k
  --> f g : Cf n✝ → 𝕜;  C : ℝ;  h : ∀ (x : Cf n✝), ‖f x‖ ≤ C;  n : Measurable g;  D : ℝ
  --> k : ∀ (x : Cf n✝), ‖g x‖ ≤ D * wN x
  exact ⟨m.mul n, C * D, fun x => (norm_mul_le_of_le (h x) (k x)).trans (by linarith)⟩
lemma DN.mul (h : DN f) (k : DN g) : DN fun x => f x * g x := k.bmul h.1 h.bd
lemma DN.cmul (h : DN f) (c : 𝕜) : DN fun x => c * f x := h.bmul measurable_const ⟨_, fun _ => le_rfl⟩
lemma DN.sum {ι : Type} (s : Finset ι) {f : ι → Cf n → 𝕜} (h : ∀ i, DN (f i)) : DN fun x => ∑ i ∈ s, f i x := by
  classical
  induction s using Finset.induction with
  --> ⊢ DN fun x => ∑ i ∈ ∅, f i x
  | empty => simpa using DN.zero
  --> a : ι;  ha : a ∉ s;  ih : DN fun x => ∑ i ∈ s, f i x  ⊢ DN fun x => ∑ i ∈ insert a s, f i x
  | insert a s ha ih => simp only [sum_insert ha]; /-> ⊢ DN fun x => f a x + ∑ i ∈ s, f i x -/ exact (h a).add ih
lemma DN.mono {𝕂 : Type} [RCLike 𝕂] {g : Cf n → 𝕂} (h : DN f) (m : Measurable g) (k : ∀ x, ‖g x‖ ≤ ‖f x‖) : DN g := by
  obtain ⟨_, C, h⟩ := h; /-> left✝ : Measurable f;  C : ℝ;  h : ∀ (x : Cf n), ‖f x‖ ≤ C * wN x -/ exact ⟨m, C, fun x => (k x).trans (h x)⟩
lemma DN.cj {f : Cf n → ℂ} (h : DN f) : DN fun x => conj (f x) := h.mono (Complex.continuous_conj.measurable.comp h.1) (by simp)
lemma DN.sl {f : Cf (n+1) → 𝕜} (h : DN f) (y) : DN fun x => f (cs y x) := by
  obtain ⟨m, C, h⟩ := h; /-> m : Measurable f;  C : ℝ;  h : ∀ (x : Cf (n + 1)), ‖f x‖ ≤ C * wN x -/ exact ⟨by fun_prop, C * wt y, fun x => (h _).trans (by rw [wN_cs]; /-> x : Cf n  ⊢ C * (wt y * wN x) ≤ C * wt y * wN x -/ linarith)⟩
lemma DN.sr {f : Cf (n+1) → 𝕜} (h : DN f) (x) : Dom fun y => f (cs y x) := by
  obtain ⟨m, C, h⟩ := h; exact ⟨by fun_prop, C * wN x, fun y => (h _).trans (by rw [wN_cs]; /-> m : Measurable f;  C : ℝ;  h : ∀ (x : Cf (n + 1)), ‖f x‖ ≤ C * wN x;  y : Space  ⊢ C * (wt y * wN x) ≤ C * wN x * wt y -/ linarith)⟩
lemma DN.ten {e : Space → 𝕜} (he : Dom e) (h : DN f) (i : Fin (n+1)) : DN fun x : Cf (n+1) => e (x i) * f (x ∘ i.succAbove) := by
  obtain ⟨m, C, h⟩ := h; obtain ⟨m', D, k⟩ := he
  --> m : Measurable f;  C : ℝ;  h : ∀ (x : Cf n), ‖f x‖ ≤ C * wN x;  m' : Measurable e;  D : ℝ
  --> k : ∀ (x : Space), ‖e x‖ ≤ D * wt x
  refine ⟨(m'.comp (measurable_pi_apply i)).mul (m.comp (measurable_pi_iff.2 fun _ => measurable_pi_apply _)), D * C, fun x => (norm_mul_le_of_le (k _) (h _)).trans_eq ?_⟩
  --> x : Cf (n + 1)  ⊢ D * wt (x i) * (C * wN (x ∘ i.succAbove)) = D * C * wN x
  rw [wN, wN, Fin.prod_univ_succAbove _ i]; simp only [Function.comp]; /-> ⊢ D * wt (x i) * (C * ∏ x_1, wt (x (i.succAbove x_1))) = D * C * (wt (x i) * ∏ x_1, wt (x (i.succAbove x_1))) -/ ring
lemma DN.an {f : Cf (n+1) → 𝕜} (h : DN f) {e : Space → 𝕜} (he : Dom e) : DN fun x => ∫ y, e y * f (cs y x) := by
  obtain ⟨m, C, h⟩ := h; obtain ⟨m', D, k⟩ := he.bdd
  --> m : Measurable f;  C : ℝ;  h : ∀ (x : Cf (n + 1)), ‖f x‖ ≤ C * wN x;  m' : Measurable e;  D : ℝ
  --> k : ∀ (x : Space), ‖e x‖ ≤ D
  refine ⟨(StronglyMeasurable.integral_prod_left' (f := fun z : Space × Cf n => e z.1 * f (cs z.1 z.2)) (Measurable.stronglyMeasurable (by fun_prop))).measurable,
    D * C * ∫ y, wt y, fun x => ?_⟩
  --> x : Cf n  ⊢ ‖(fun x => ∫ (y : Space), e y * f (cs y x)) x‖ ≤ (D * C * ∫ (y : Space), wt y) * wN x
  refine (norm_integral_le_of_norm_le (wt_int.const_mul (D * C * wN x)) (ae_of_all _ fun y => ?_)).trans (by rw [integral_const_mul]; /-> ⊢ D * C * wN x * ∫ (a : Space), wt a ≤ (D * C * ∫ (y : Space), wt y) * wN x -/ linarith)
  --> y : Space  ⊢ ‖e y * f (cs y x)‖ ≤ D * C * wN x * wt y
  exact (norm_mul_le_of_le (k _) (h _)).trans (by rw [wN_cs]; /-> ⊢ D * (C * (wt y * wN x)) ≤ D * C * wN x * wt y -/ linarith)
def AS (f : Sg n → Cf n → 𝕜) : Prop := ∀ i j, i ≠ j → ∀ σ x, f (σ ∘ Equiv.swap i j) (x ∘ Equiv.swap i j) = - f σ x
lemma AS.sl {f : Sg (n+1) → Cf (n+1) → 𝕜} (h : AS f) (s y) : AS fun σ x => f (cs s σ) (cs y x) := fun i j ne σ x => by
  --> ⊢ (fun σ x => f (cs s σ) (cs y x)) (σ ∘ ⇑(Equiv.swap i j)) (x ∘ ⇑(Equiv.swap i j)) = -(fun σ x => f (cs s σ) (cs y x)) σ x
  simp only [← cs_swap]; /-> ⊢ f (cs s σ ∘ ⇑(Equiv.swap i.succ j.succ)) (cs y x ∘ ⇑(Equiv.swap i.succ j.succ)) = -f (cs s σ) (cs y x) -/ exact h _ _ (by simpa) _ _
lemma AS.s01 {f : Sg (n+2) → Cf (n+2) → 𝕜} (h : AS f) (s y t z σ x) : f (cs s (cs t σ)) (cs y (cs z x)) = - f (cs t (cs s σ)) (cs z (cs y x)) := by
  rw [← h 0 (Fin.succ 0) (Fin.succ_ne_zero _).symm, cs_01, cs_01]
lemma AS.mk {f : Sg (n+2) → Cf (n+2) → 𝕜} (h : ∀ s y, AS fun σ x => f (cs s σ) (cs y x))
    (k : ∀ s y t z σ x, f (cs s (cs t σ)) (cs y (cs z x)) = - f (cs t (cs s σ)) (cs z (cs y x))) : AS f := by
  let P (π : Equiv.Perm (Fin (n+2))) := ∀ σ x, f (σ ∘ π) (x ∘ π) = - f σ x
  have a (i j : Fin (n+1)) (ne : i ≠ j) : P (Equiv.swap i.succ j.succ) := fun σ x => by
    --> i j : Fin (n + 1);  ne : i ≠ j;  σ : Fin (n + 2) → Fin 2;  x : Fin (n + 2) → Space
    --> ⊢ f (σ ∘ ⇑(Equiv.swap i.succ j.succ)) (x ∘ ⇑(Equiv.swap i.succ j.succ)) = -f σ x
    obtain ⟨s, σ, rfl⟩ := ex_cs σ; obtain ⟨y, x, rfl⟩ := ex_cs x
    --> s : Fin 2;  σ : Fin (n + 1) → Fin 2;  y : Space;  x : Fin (n + 1) → Space
    --> ⊢ f (cs s σ ∘ ⇑(Equiv.swap i.succ j.succ)) (cs y x ∘ ⇑(Equiv.swap i.succ j.succ)) = -f (cs s σ) (cs y x)
    rw [cs_swap, cs_swap]; /-> ⊢ f (cs s (σ ∘ ⇑(Equiv.swap i j))) (cs y (x ∘ ⇑(Equiv.swap i j))) = -f (cs s σ) (cs y x) -/ exact h _ _ _ _ ne _ _
  have b : P (Equiv.swap 0 (Fin.succ 0)) := fun σ x => by
    --> σ : Fin (n + 2) → Fin 2;  x : Fin (n + 2) → Space
    --> ⊢ f (σ ∘ ⇑(Equiv.swap 0 (Fin.succ 0))) (x ∘ ⇑(Equiv.swap 0 (Fin.succ 0))) = -f σ x
    obtain ⟨s, σ, rfl⟩ := ex_cs σ; obtain ⟨y, x, rfl⟩ := ex_cs x
    --> s : Fin 2;  σ : Fin (n + 1) → Fin 2;  y : Space;  x : Fin (n + 1) → Space
    --> ⊢ f (cs s σ ∘ ⇑(Equiv.swap 0 (Fin.succ 0))) (cs y x ∘ ⇑(Equiv.swap 0 (Fin.succ 0))) = -f (cs s σ) (cs y x)
    obtain ⟨t, σ, rfl⟩ := ex_cs σ; obtain ⟨z, x, rfl⟩ := ex_cs x
    --> t : Fin 2;  σ : Fin n → Fin 2;  z : Space;  x : Fin n → Space
    --> ⊢ f (cs s (cs t σ) ∘ ⇑(Equiv.swap 0 (Fin.succ 0))) (cs y (cs z x) ∘ ⇑(Equiv.swap 0 (Fin.succ 0))) = -f (cs s (cs t σ)) (cs y (cs z x))
    rw [cs_01, cs_01, k]
  have c (j : Fin (n+1)) : P (Equiv.swap j.succ 0) := by
    by_cases e : 0 = j
    --> e : 0 = j
    · rw [← e, Equiv.swap_comm]; /-> ⊢ P (Equiv.swap 0 (Fin.succ 0)) -/ exact b
    --> e : ¬0 = j
    rw [← Equiv.swap_mul_swap_mul_swap (Fin.succ_ne_zero 0).symm (Fin.succ_ne_zero j).symm]
    --> ⊢ P (Equiv.swap (Fin.succ 0) j.succ * Equiv.swap 0 (Fin.succ 0) * Equiv.swap (Fin.succ 0) j.succ)
    intro σ x; simp only [Equiv.Perm.coe_mul, ← Function.comp_assoc]; /-> σ : Fin (n + 2) → Fin 2;  x : Fin (n + 2) → Space  ⊢ f (((σ ∘ ⇑(Equiv.swap (Fin.succ 0) j.succ)) ∘ ⇑(Equiv.swap 0 (Fin.succ 0))) ∘ ⇑(Equiv.swap (Fin.succ 0) j.succ)) (((x ∘ ⇑(Equiv.swap (Fin.succ 0) j.succ)) ∘ ⇑(Equiv.swap 0 (Fin.succ 0))) ∘ ⇑(Equiv.swap (Fin.succ 0) j.succ)) = -f σ x -/ rw [a _ _ e, b, a _ _ e, neg_neg]
  refine Fin.cases (Fin.cases (by simp) fun j _ => ?_) fun i => Fin.cases (fun _ => c i) fun j ne => a i j (by simpa using ne)
  --> j : Fin (n + 1);  x✝ : 0 ≠ j.succ
  --> ⊢ ∀ (σ : Fin (n + 2) → Fin 2) (x : Fin (n + 2) → Space), f (σ ∘ ⇑(Equiv.swap 0 j.succ)) (x ∘ ⇑(Equiv.swap 0 j.succ)) = -f σ x
  rw [Equiv.swap_comm]; /-> ⊢ ∀ (σ : Fin (n + 2) → Fin 2) (x : Fin (n + 2) → Space), f (σ ∘ ⇑(Equiv.swap j.succ 0)) (x ∘ ⇑(Equiv.swap j.succ 0)) = -f σ x -/ exact c j
end DNs

abbrev Fk := (n : ℕ) → Sg n → Cf n → ℂ
def FV : Submodule ℂ Fk where
  carrier := {F | ∀ n, (∀ σ, DN (F n σ)) ∧ AS (F n)}
  zero_mem' n := ⟨fun _ => DN.zero, by simp [AS]⟩
  add_mem' h k n := ⟨fun σ => ((h n).1 σ).add ((k n).1 σ), fun i j ne σ x => by simp [(h n).2 i j ne, (k n).2 i j ne, add_comm]⟩
  smul_mem' c F h n := ⟨fun σ => ((h n).1 σ).cmul c, fun i j ne σ x => by simp [(h n).2 i j ne]⟩
namespace Fo
lemma dn (F : FV) {n} (σ) : DN (F.1 n σ) := (F.2 n).1 σ
lemma asy (F : FV) (n) : AS (F.1 n) := (F.2 n).2
def sl (s : Fin 2) (y : Space) : FV →ₗ[ℂ] FV where
  toFun F := ⟨fun n σ x => F.1 (n+1) (cs s σ) (cs y x), fun n => ⟨fun σ => (dn F _).sl y, (asy F _).sl s y⟩⟩
  map_add' _ _ := rfl
  map_smul' _ _ := rfl
lemma sl_ap (s y F n σ x) : (sl s y F).1 n σ x = F.1 (n+1) (cs s σ) (cs y x) := rfl
lemma sl_sl (s y t z F) : sl s y (sl t z F) = - sl t z (sl s y F) := by
  ext n σ x; /-> n : ℕ;  σ : Sg n;  x : Cf n  ⊢ ↑((sl s y) ((sl t z) F)) n σ x = ↑(-(sl t z) ((sl s y) F)) n σ x -/ exact (asy F _).s01 ..
def cr0 (e : Space → ℂ) (s : Fin 2) (F : Fk) : Fk
  | 0, _, _ => 0
  | n+1, σ, x => ∑ i : Fin (n+1), (-1)^i.val * (if σ i = s then 1 else 0) * (e (x i) * F n (σ ∘ i.succAbove) (x ∘ i.succAbove))
lemma cr0_cs (e s) (F : FV) (n t y σ x) : cr0 e s F.1 (n+1) (cs t σ) (cs y x) = (if t = s then 1 else 0) * e y * F.1 n σ x - cr0 e s (sl t y F).1 n σ x := by
  rw [cr0, Fin.sum_univ_succ, sub_eq_add_neg]; congr 1
  --> ⊢ ((-1) ^ ↑0 * if cs t σ 0 = s then 1 else 0) * (e (cs y x 0) * ↑F n (cs t σ ∘ Fin.succAbove 0) (cs y x ∘ Fin.succAbove 0)) = …
  · simp [Function.comp_def]; /-> ⊢ (if t = s then 1 else 0) * (e y * ↑F n (fun x => σ x) fun x_1 => x x_1) = if t = s then e y * ↑F n σ x else 0 -/ by_cases h : t = s <;> simp [h]
  --> ⊢ ∑ i, ((-1) ^ ↑i.succ * if cs t σ i.succ = s then 1 else 0) * (e (cs y x i.succ) * ↑F n (cs t σ ∘ i.succ.succAbove) (cs y x ∘ i.succ.succAbove)) = -cr0 e s (↑((sl t y) F)) n σ x
  cases n with
  --> σ : Fin 0 → Fin 2;  x : Fin 0 → Space
  --> ⊢ ∑ i, … * (e (cs y x i.succ) * ↑F 0 (cs t σ ∘ i.succ.succAbove) (cs y x ∘ i.succ.succAbove)) = -cr0 e s (↑((sl t y) F)) 0 σ x
  | zero => simp [cr0]
  | succ n =>
    --> σ : Fin (n + 1) → Fin 2;  x : Fin (n + 1) → Space
    --> ⊢ ∑ i, … * (e (cs y x i.succ) * ↑F (n + 1) (cs t σ ∘ i.succ.succAbove) (cs y x ∘ i.succ.succAbove)) = -cr0 e s (↑((sl t y) F)) (n + 1) σ x
    rw [cr0, ← sum_neg_distrib]; refine sum_congr rfl fun i _ => ?_
    --> i : Fin (n + 1);  x✝ : i ∈ univ
    --> ⊢ … = -(((-1) ^ ↑i * if σ i = s then 1 else 0) * (e (x i) * ↑((sl t y) F) n (σ ∘ i.succAbove) (x ∘ i.succAbove)))
    have h {α : Type} (a : α) (x : Fin (n+1) → α) : cs a x ∘ i.succ.succAbove = cs a (x ∘ i.succAbove) := by
      ext k; /-> k : Fin (n + 1)  ⊢ (cs a x ∘ i.succ.succAbove) k = cs a (x ∘ i.succAbove) k -/ refine Fin.cases ?_ (fun k => ?_) k <;> simp
    simp only [h, css, sl_ap, Fin.val_succ]; /-> ⊢ ((-1) ^ (↑i + 1) * if σ i = s then 1 else 0) * (e (x i) * ↑F (n + 1) (cs t (σ ∘ i.succAbove)) (cs y (x ∘ i.succAbove))) = -(… * (e (x i) * ↑F (n + 1) (cs t (σ ∘ i.succAbove)) (cs y (x ∘ i.succAbove)))) -/ by_cases h : σ i = s <;> simp [h, pow_succ]
lemma cr0_mem {e} (he : Dom e) (s) (F : FV) : cr0 e s F.1 ∈ FV := by
  refine fun n => ⟨fun σ => ?_, ?_⟩
  --> n : ℕ;  σ : Sg n  ⊢ DN (cr0 e s (↑F) n σ)
  · cases n with
    --> σ : Sg 0  ⊢ DN (cr0 e s (↑F) 0 σ)
    | zero => exact DN.zero
    --> σ : Sg (n + 1)  ⊢ DN (cr0 e s (↑F) (n + 1) σ)
    | succ n => exact DN.sum _ fun i => (DN.ten he (dn F _) i).cmul _
  --> n : ℕ  ⊢ AS (cr0 e s (↑F) n)
  induction n generalizing F with
  --> ⊢ AS (cr0 e s (↑F) 0)
  | zero => exact fun i => i.elim0
  | succ n ih =>
    --> ih : ∀ (F : ↥FV), AS (cr0 e s (↑F) n)  ⊢ AS (cr0 e s (↑F) (n + 1))
    cases n with
    --> ih : ∀ (F : ↥FV), AS (cr0 e s (↑F) 0)  ⊢ AS (cr0 e s (↑F) (0 + 1))
    | zero => exact fun i j ne => (ne (by omega)).elim
    | succ n =>
      --> ih : ∀ (F : ↥FV), AS (cr0 e s (↑F) (n + 1))  ⊢ AS (cr0 e s (↑F) (n + 1 + 1))
      refine AS.mk (fun t y i j ne σ x => ?_) fun t y u z σ x => ?_
      --> t : Fin 2;  y : Space;  i j : Fin (n + 1);  ne : i ≠ j;  σ : Fin (n + 1) → Fin 2
      --> x : Fin (n + 1) → Space
      --> ⊢ (fun σ x => cr0 e s (↑F) (n + 1 + 1) (cs t σ) (cs y x)) (σ ∘ ⇑(Equiv.swap i j)) (x ∘ ⇑(Equiv.swap i j)) = -(fun σ x => cr0 e s (↑F) (n + 1 + 1) (cs t σ) (cs y x)) σ x
      · simp only [cr0_cs, ih _ i j ne, asy F _ i j ne]; /-> ⊢ (if t = s then 1 else 0) * e y * -↑F (n + 1) σ x - -cr0 e s (↑((sl t y) F)) (n + 1) σ x = -((if t = s then 1 else 0) * e y * ↑F (n + 1) σ x - cr0 e s (↑((sl t y) F)) (n + 1) σ x) -/ ring
      --> t : Fin 2;  y : Space;  u : Fin 2;  z : Space;  σ : Fin n → Fin 2;  x : Fin n → Space
      --> ⊢ cr0 e s (↑F) (n + 1 + 1) (cs t (cs u σ)) (cs y (cs z x)) = -cr0 e s (↑F) (n + 1 + 1) (cs u (cs t σ)) (cs z (cs y x))
      · simp only [cr0_cs, sl_ap, sl_sl u z t y]
        --> ⊢ (if t = s then 1 else 0) * e y * ↑F (n + 1) (cs u σ) (cs z x) - ((if u = s then 1 else 0) * e z * ↑F (n + 1) (cs t σ) (cs y x) - cr0 e s (↑(-(sl t y) ((sl u z) F))) n σ x) = -((if u = s then 1 else 0) * e z * ↑F (n + 1) (cs t σ) (cs y x) - ((if t = s then 1 else 0) * e y * ↑F (n + 1) (cs u σ) (cs z x) - cr0 e s (↑((sl t y) ((sl u z) F))) n σ x))
        have : cr0 e s (-sl t y (sl u z F)).1 n σ x = - cr0 e s (sl t y (sl u z F)).1 n σ x := by
          cases n <;> simp [cr0]
        rw [this]; /-> ⊢ … - (… - -…) = -((if u = s then 1 else 0) * e z * ↑F (n + 1) (cs t σ) (cs y x) - ((if t = s then 1 else 0) * e y * ↑F (n + 1) (cs u σ) (cs z x) - cr0 e s (↑((sl t y) ((sl u z) F))) n σ x)) -/ ring
variable {e f : Space → ℂ} (he : Dom e) (hf : Dom f)
def cr (s : Fin 2) : FV →ₗ[ℂ] FV where
  toFun F := ⟨_, cr0_mem he s F⟩
  map_add' F G := by ext n σ x; /-> n : ℕ;  σ : Sg n;  x : Cf n  ⊢ ↑⟨cr0 e s ↑(F + G), ⋯⟩ n σ x = ↑(⟨cr0 e s ↑F, ⋯⟩ + ⟨cr0 e s ↑G, ⋯⟩) n σ x -/ cases n <;> simp [cr0, mul_add, sum_add_distrib, -mul_ite, -ite_mul]
  map_smul' c F := by
    --> ⊢ ⟨cr0 e s ↑(c • F), ⋯⟩ = (RingHom.id ℂ) c • ⟨cr0 e s ↑F, ⋯⟩
    ext n σ x; cases n <;> simp [cr0, mul_sum, -mul_ite, -ite_mul]
    --> n✝ : ℕ;  σ : Sg (n✝ + 1);  x : Cf (n✝ + 1)
    --> ⊢ ∑ x_1, ((-1) ^ ↑x_1 * if σ x_1 = s then 1 else 0) * (e (x x_1) * (c * ↑F n✝ (σ ∘ x_1.succAbove) (x ∘ x_1.succAbove))) = ∑ i, c * (((-1) ^ ↑i * if σ i = s then 1 else 0) * (e (x i) * ↑F n✝ (σ ∘ i.succAbove) (x ∘ i.succAbove)))
    exact sum_congr rfl fun _ _ => by ring
lemma cr_ap (s F) : (cr he s F).1 = cr0 e s F.1 := rfl
lemma sl_cr (s t y F) : sl t y (cr he s F) = ((if t = s then 1 else 0) * e y) • F - cr he s (sl t y F) := by
  ext n σ x; /-> n : ℕ;  σ : Sg n;  x : Cf n  ⊢ ↑((sl t y) ((cr he s) F)) n σ x = ↑(((if t = s then 1 else 0) * e y) • F - (cr he s) ((sl t y) F)) n σ x -/ exact cr0_cs ..
def an (s : Fin 2) : FV →ₗ[ℂ] FV where
  toFun F := ⟨fun n σ x => ∫ y, conj (e y) * F.1 (n+1) (cs s σ) (cs y x), fun n => ⟨fun σ => (dn F _).an he.cj, fun i j ne σ x => by
    --> ⊢ (fun n σ x => ∫ (y : Space), (starRingEnd ℂ) (e y) * ↑F (n + 1) (cs s σ) (cs y x)) n (σ ∘ ⇑(Equiv.swap i j)) (x ∘ ⇑(Equiv.swap i j)) = -(fun n σ x => ∫ (y : Space), (starRingEnd ℂ) (e y) * ↑F (n + 1) (cs s σ) (cs y x)) n σ x
    rw [← integral_neg]; refine integral_congr_ae (ae_of_all _ fun y => ?_)
    --> y : Space
    --> ⊢ (fun y => (starRingEnd ℂ) (e y) * ↑F (n + 1) (cs s (σ ∘ ⇑(Equiv.swap i j))) (cs y (x ∘ ⇑(Equiv.swap i j)))) y = (fun a => -((starRingEnd ℂ) (e a) * ↑F (n + 1) (cs s σ) (cs a x))) y
    exact (congrArg _ ((asy F _).sl s y i j ne σ x)).trans (mul_neg _ _)⟩⟩
  map_add' F G := by
    --> ⊢ ⟨fun n σ x => ∫ (y : Space), (starRingEnd ℂ) (e y) * ↑(F + G) (n + 1) (cs s σ) (cs y x), ⋯⟩ = ⟨fun n σ x => ∫ (y : Space), (starRingEnd ℂ) (e y) * ↑F (n + 1) (cs s σ) (cs y x), ⋯⟩ + ⟨fun n σ x => ∫ (y : Space), (starRingEnd ℂ) (e y) * ↑G (n + 1) (cs s σ) (cs y x), ⋯⟩
    ext n σ x; simp [mul_add]; /-> n : ℕ;  σ : Sg n;  x : Cf n  ⊢ ∫ (y : Space), … + … = (∫ (y : Space), (starRingEnd ℂ) (e y) * ↑F (n + 1) (cs s σ) (cs y x)) + ∫ (y : Space), (starRingEnd ℂ) (e y) * ↑G (n + 1) (cs s σ) (cs y x) -/ exact integral_add (he.cj.mul ((dn F _).sr x)).int (he.cj.mul ((dn G _).sr x)).int
  map_smul' c F := by ext n σ x; /-> n : ℕ;  σ : Sg n;  x : Cf n  ⊢ ↑⟨fun n σ x => ∫ (y : Space), (starRingEnd ℂ) (e y) * ↑(c • F) (n + 1) (cs s σ) (cs y x), ⋯⟩ n σ x = ↑((RingHom.id ℂ) c • ⟨fun n σ x => ∫ (y : Space), (starRingEnd ℂ) (e y) * ↑F (n + 1) (cs s σ) (cs y x), ⋯⟩) n σ x -/ simp [mul_left_comm _ c, integral_const_mul]
lemma an_ap (s F n σ x) : (an he s F).1 n σ x = ∫ y, conj (e y) * F.1 (n+1) (cs s σ) (cs y x) := rfl
lemma an_hi (s F n σ x) : HI (fun y => conj (e y) * (sl s y F).1 n σ x) ((an he s F).1 n σ x) := .of (he.cj.mul ((dn F _).sr x)).int
lemma sl_an (s t y F) : sl t y (an he s F) = - an he s (sl t y F) := by
  rw [← map_neg]; ext n σ x; simp only [sl_ap, an_ap]; congr 1; ext z; rw [(asy F _).s01]; /-> n : ℕ;  σ : Sg n;  x : Cf n;  z : Space  ⊢ (starRingEnd ℂ) (e z) * -↑F (n + 2) (cs t (cs s σ)) (cs y (cs z x)) = (starRingEnd ℂ) (e z) * ↑(-(sl t y) F) (n + 1) (cs s σ) (cs z x) -/ rfl
lemma an2 (s t F n σ x) : (an hf t (an he s F)).1 n σ x = ∫ z : Space × Space, conj (e z.1) * conj (f z.2) * F.1 (n+2) (cs s (cs t σ)) (cs z.1 (cs z.2 x)) := by
  obtain ⟨C, b⟩ := (dn F (cs s (cs t σ))).bd
  --> C : ℝ;  b : ∀ (x : Cf (n + 1 + 1)), ‖↑F (n + 1 + 1) (cs s (cs t σ)) x‖ ≤ C
  have m := (dn F (cs s (cs t σ))).1
  --> m : Measurable (↑F (n + 1 + 1) (cs s (cs t σ)))
  have := HI.of (α := Space × Space) ((he.cj.int.mul_prod hf.cj.int).mul_bdd (g := fun z => F.1 (n+2) (cs s (cs t σ)) (cs z.1 (cs z.2 x)))
    (m.comp (by fun_prop)).aestronglyMeasurable (ae_of_all _ fun _ => b _))
  --> this : HI (fun x_1 => (starRingEnd ℂ) (e x_1.1) * (starRingEnd ℂ) (f x_1.2) * ↑F (n + 2) (cs s (cs t σ)) (cs x_1.1 (cs x_1.2 x))) (∫ (x_1 : Space × Space), (starRingEnd ℂ) (e x_1.1) * (starRingEnd ℂ) (f x_1.2) * ↑F (n + 2) (cs s (cs t σ)) (cs x_1.1 (cs x_1.2 x)))
  rw [← this.right.2]; simp only [an_ap, ← integral_const_mul]; congr 1; ext y; congr 1; ext z; /-> y z : Space  ⊢ (starRingEnd ℂ) (f y) * ((starRingEnd ℂ) (e z) * ↑F (n + 1 + 1) (cs s (cs t σ)) (cs z (cs y x))) = (starRingEnd ℂ) (e z) * (starRingEnd ℂ) (f y) * ↑F (n + 2) (cs s (cs t σ)) (cs z (cs y x)) -/ ring
lemma an_an (s t F) : an he s (an hf t F) = - an hf t (an he s F) := by
  ext n σ x; change _ = - (an hf t (an he s F)).1 n σ x
  --> n : ℕ;  σ : Sg n;  x : Cf n  ⊢ ↑((an he s) ((an hf t) F)) n σ x = -↑((an hf t) ((an he s) F)) n σ x
  rw [an2, an2, ← integral_neg, Measure.volume_eq_prod, ← integral_prod_swap]; congr 1; ext z
  --> z : Space × Space
  --> ⊢ (starRingEnd ℂ) (f z.swap.1) * (starRingEnd ℂ) (e z.swap.2) * ↑F (n + 2) (cs t (cs s σ)) (cs z.swap.1 (cs z.swap.2 x)) = -((starRingEnd ℂ) (e z.1) * (starRingEnd ℂ) (f z.2) * ↑F (n + 2) (cs s (cs t σ)) (cs z.1 (cs z.2 x)))
  rw [(asy F _).s01]; simp only [Prod.swap]; /-> ⊢ (starRingEnd ℂ) (f z.2) * (starRingEnd ℂ) (e z.1) * -… = -((starRingEnd ℂ) (e z.1) * (starRingEnd ℂ) (f z.2) * ↑F (n + 2) (cs s (cs t σ)) (cs z.1 (cs z.2 x))) -/ ring
lemma cr_cr (s t F) : cr he s (cr hf t F) = - cr hf t (cr he s F) := by
  rw [eq_neg_iff_add_eq_zero]; ext n σ x
  --> n : ℕ;  σ : Sg n;  x : Cf n  ⊢ ↑((cr he s) ((cr hf t) F) + (cr hf t) ((cr he s) F)) n σ x = ↑0 n σ x
  induction n generalizing F with
  --> σ : Sg 0;  x : Cf 0  ⊢ ↑((cr he s) ((cr hf t) F) + (cr hf t) ((cr he s) F)) 0 σ x = ↑0 0 σ x
  | zero => simp [cr_ap, cr0]
  | succ n ih =>
    --> ih : ∀ (F : ↥FV) (σ : Sg n) (x : Cf n), ↑((cr he s) ((cr hf t) F) + (cr hf t) ((cr he s) F)) n σ x = ↑0 n σ x
    --> σ : Sg (n + 1);  x : Cf (n + 1)
    --> ⊢ ↑((cr he s) ((cr hf t) F) + (cr hf t) ((cr he s) F)) (n + 1) σ x = ↑0 (n + 1) σ x
    obtain ⟨u, σ, rfl⟩ := ex_cs σ; obtain ⟨y, x, rfl⟩ := ex_cs x
    --> u : Fin 2;  σ : Fin n → Fin 2;  y : Space;  x : Fin n → Space
    --> ⊢ ↑((cr he s) ((cr hf t) F) + (cr hf t) ((cr he s) F)) (n + 1) (cs u σ) (cs y x) = ↑0 (n + 1) (cs u σ) (cs y x)
    refine Eq.trans ?_ (ih (sl u y F) σ x)
    --> ⊢ … = ↑((cr he s) ((cr hf t) ((sl u y) F)) + (cr hf t) ((cr he s) ((sl u y) F))) n σ x
    rw [← sl_ap]; congr 1; simp only [map_add, sl_cr, map_sub, map_smul]; /-> ⊢ ↑(((if u = s then 1 else 0) * e y) • (cr hf t) F - (((if u = t then 1 else 0) * f y) • (cr he s) F - (cr he s) ((cr hf t) ((sl u y) F))) + (((if u = t then 1 else 0) * f y) • (cr he s) F - (((if u = s then 1 else 0) * e y) • (cr hf t) F - (cr hf t) ((cr he s) ((sl u y) F))))) n σ x = … -/ abel
lemma an_cr (s t F) : an he s (cr hf t F) = ((if s = t then 1 else 0) * ∫ y, conj (e y) * f y) • F - cr hf t (an he s F) := by
  ext n σ x
  --> n : ℕ;  σ : Sg n;  x : Cf n
  --> ⊢ ↑((an he s) ((cr hf t) F)) n σ x = ↑(… - (cr hf t) ((an he s) F)) n σ x
  have a : HI (fun y => conj (e y) * (cr hf t (sl s y F)).1 n σ x) ((cr hf t (an he s F)).1 n σ x) := by
    cases n with
    --> σ : Sg 0;  x : Cf 0
    --> ⊢ HI (fun y => (starRingEnd ℂ) (e y) * ↑((cr hf t) ((sl s y) F)) 0 σ x) (↑((cr hf t) ((an he s) F)) 0 σ x)
    | zero => simpa [cr_ap, cr0] using HI.zero
    | succ n =>
      --> σ : Sg (n + 1);  x : Cf (n + 1)
      --> ⊢ HI (fun y => (starRingEnd ℂ) (e y) * ↑((cr hf t) ((sl s y) F)) (n + 1) σ x) (↑((cr hf t) ((an he s) F)) (n + 1) σ x)
      refine (HI.sum univ fun (i : Fin (n+1)) _ => ((an_hi he s F n (σ ∘ i.succAbove) (x ∘ i.succAbove)).cmul (f (x i))).cmul ((-1)^i.val * (if σ i = t then 1 else 0))).congr (fun y => ?_) rfl
      --> y : Space
      --> ⊢ ∑ i, ((-1) ^ ↑i * if σ i = t then 1 else 0) * (f (x i) * ((starRingEnd ℂ) (e y) * ↑((sl s y) F) n (σ ∘ i.succAbove) (x ∘ i.succAbove))) = …
      rw [cr_ap, cr0, mul_sum]; /-> ⊢ … = ∑ i, (starRingEnd ℂ) (e y) * (((-1) ^ ↑i * if σ i = t then 1 else 0) * (f (x i) * ↑((sl s y) F) n (σ ∘ i.succAbove) (x ∘ i.succAbove))) -/ exact sum_congr rfl fun _ _ => by ring
  refine (an_hi he ..).uniq ((((HI.of (he.cj.mul hf).int).cmul (if s = t then 1 else 0)).mulc (F.1 n σ x)).sub a) fun y => ?_
  --> y : Space
  --> ⊢ (starRingEnd ℂ) (e y) * ↑((sl s y) ((cr hf t) F)) n σ x = (if s = t then 1 else 0) * ((starRingEnd ℂ) (e y) * f y) * ↑F n σ x - (starRingEnd ℂ) (e y) * ↑((cr hf t) ((sl s y) F)) n σ x
  rw [sl_ap, cr_ap, cr0_cs, cr_ap]; /-> ⊢ (starRingEnd ℂ) (e y) * ((if s = t then 1 else 0) * f y * ↑F n σ x - cr0 f t (↑((sl s y) F)) n σ x) = … - (starRingEnd ℂ) (e y) * cr0 f t (↑((sl s y) F)) n σ x -/ ring

def ic0 (n : ℕ) (F G : FV) : ℂ := (n.factorial : ℂ)⁻¹ * ∑ σ, ∫ x, conj (F.1 n σ x) * G.1 n σ x
lemma ic0_c (n F G) : conj (ic0 n F G) = ic0 n G F := by simp [ic0, ← integral_conj, mul_comm (conj _)]
lemma ic0_a (n F G H) : ic0 n F (G + H) = ic0 n F G + ic0 n F H := by
  simp [ic0, mul_add, integral_add ((dn F _).cj.mul (dn G _)).int ((dn F _).cj.mul (dn H _)).int, sum_add_distrib]
lemma ic0_s (n) (c : ℂ) (F G) : ic0 n F (c • G) = c * ic0 n F G := by
  simp [ic0, mul_left_comm _ c, integral_const_mul, ← mul_sum]
def ic (n : ℕ) : FV →ₗ⋆[ℂ] FV →ₗ[ℂ] ℂ := LinearMap.mk₂'ₛₗ _ _ (ic0 n) (fun F G H => by rw [← ic0_c, ic0_a, map_add, ic0_c, ic0_c])
  (fun c F G => by rw [← ic0_c, ic0_s, map_mul, ic0_c]; rfl) (ic0_a n) (ic0_s n)
lemma ic_ap (n F G) : ic n F G = (n.factorial : ℂ)⁻¹ * ∑ σ, ∫ x, conj (F.1 n σ x) * G.1 n σ x := rfl
lemma ic_sym (n F G) : (ic n F G).re = (ic n G F).re := by rw [← Complex.conj_re]; /-> ⊢ ((starRingEnd ℂ) (((ic n) F) G)).re = (((ic n) G) F).re -/ exact congrArg _ (ic0_c n F G)
lemma ic_self (n F) : (ic n F F).re = (n.factorial : ℝ)⁻¹ * ∑ σ, ∫ x, ‖F.1 n σ x‖^2 := by
  rw [← Complex.ofReal_re (_ * _)]; congr 1; /-> ⊢ ((ic n) F) F = ↑((↑n.factorial)⁻¹ * ∑ σ, ∫ (x : Cf n), ‖↑F n σ x‖ ^ 2) -/ simp [ic_ap, Complex.conj_mul', ← integral_complex_ofReal]
lemma ic_pos (n F) : 0 ≤ (ic n F F).re := by rw [ic_self]; /-> ⊢ 0 ≤ (↑n.factorial)⁻¹ * ∑ σ, ∫ (x : Cf n), ‖↑F n σ x‖ ^ 2 -/ positivity
lemma ic_sl (n F G) : HI (fun y => ∑ s, ic n (sl s y F) (sl s y G)) ((n+1) * ic (n+1) F G) := by
  refine (HI.sum univ fun s _ => (HI.sum univ fun σ _ => ((HI.of ((dn F (cs s σ)).cj.mul (dn G (cs s σ))).int).comp (cs_mp n)).left).cmul (n.factorial : ℂ)⁻¹).congr (fun _ => rfl) ?_
  --> ⊢ ∑ i, (↑n.factorial)⁻¹ * ∑ i_1, ∫ (x : Cf (n + 1)), (starRingEnd ℂ) (↑F (n + 1) (cs i i_1) x) * ↑G (n + 1) (cs i i_1) x = (↑n + 1) * ((ic (n + 1)) F) G
  rw [ic_ap, sum_cs, ← mul_sum, ← mul_assoc, Nat.factorial_succ]; congr 1
  --> ⊢ (↑n.factorial)⁻¹ = (↑n + 1) * (↑((n + 1) * n.factorial))⁻¹
  have : (n:ℂ) + 1 ≠ 0 := Nat.cast_add_one_ne_zero n
  push_cast; /-> ⊢ (↑n.factorial)⁻¹ = (↑n + 1) * ((↑n + 1) * ↑n.factorial)⁻¹ -/ field_simp
lemma ic_an (n s F G) : HI (fun y => conj (e y) * ic n F (sl s y G)) (ic n F (an he s G)) := by
  refine ((HI.sum univ fun σ _ => HI.fub (G := fun z : Space × Cf n => G.1 (n+1) (cs s σ) (cs z.1 z.2)) he.cj.int (dn F σ).cj.int ((dn G _).1.comp (by fun_prop))
    fun z => (dn G (cs s σ)).bd.choose_spec _).cmul (n.factorial : ℂ)⁻¹).congr (fun y => ?_) rfl
  --> y : Space
  --> ⊢ (↑n.factorial)⁻¹ * ∑ i, (starRingEnd ℂ) (e y) * ∫ (x : Cf n), (starRingEnd ℂ) (↑F n i x) * ↑G (n + 1) (cs s i) (cs (y, x).1 (y, x).2) = …
  rw [← mul_sum, mul_left_comm]; /-> ⊢ (starRingEnd ℂ) (e y) * ((↑n.factorial)⁻¹ * ∑ i, …) = … -/ rfl
lemma ic_an2 (n s t F G) : HI (fun z : Space × Space => conj (e z.1 * f z.2) * ic n F (sl t z.2 (sl s z.1 G))) (ic n F (an hf t (an he s G))) := by
  refine ((HI.sum univ fun σ _ => HI.fub (G := fun z : (Space × Space) × Cf n => G.1 (n+2) (cs s (cs t σ)) (cs z.1.1 (cs z.1.2 z.2))) (he.cj.int.mul_prod hf.cj.int) (dn F σ).cj.int ((dn G _).1.comp (by fun_prop))
    fun z => (dn G (cs s (cs t σ))).bd.choose_spec _).cmul (n.factorial : ℂ)⁻¹).congr (fun y => ?_) (by simp only [ic_ap, an2])
  --> y : Space × Space
  --> ⊢ (↑n.factorial)⁻¹ * ∑ i, (starRingEnd ℂ) (e y.1) * (starRingEnd ℂ) (f y.2) * ∫ (x : Cf n), (starRingEnd ℂ) (↑F n i x) * ↑G (n + 2) (cs s (cs t i)) (cs (y, x).1.1 (cs (y, x).1.2 (y, x).2)) = (starRingEnd ℂ) (e y.1 * f y.2) * ((ic n) F) ((sl t y.2) ((sl s y.1) G))
  rw [← mul_sum, mul_left_comm, map_mul]; /-> ⊢ … * ((↑n.factorial)⁻¹ * ∑ i, …) = (starRingEnd ℂ) (e y.1) * (starRingEnd ℂ) (f y.2) * … -/ rfl
lemma ic_adj (n s F G) : ic (n+1) (cr he s F) G = ic n F (an he s G) := by
  have key (n F G) (h : HI (fun y => ∑ t, ic n (cr he s (sl t y F)) (sl t y G)) (-n * ic n F (an he s G))) : ic (n+1) (cr he s F) G = ic n F (an he s G) := by
    have := (ic_sl n (cr he s F) G).uniq ((ic_an he n s F G).sub h) fun y => by
      --> y : Space
      --> ⊢ ∑ s_1, ((ic n) ((sl s_1 y) ((cr he s) F))) ((sl s_1 y) G) = (starRingEnd ℂ) (e y) * ((ic n) F) ((sl s y) G) - ∑ t, ((ic n) ((cr he s) ((sl t y) F))) ((sl t y) G)
      simp only [sl_cr, map_sub, LinearMap.map_smulₛₗ, LinearMap.sub_apply, LinearMap.smul_apply, sum_sub_distrib]
      --> ⊢ ∑ x, (starRingEnd ℂ) ((if x = s then 1 else 0) * e y) • ((ic n) F) ((sl x y) G) - ∑ x, ((ic n) ((cr he s) ((sl x y) F))) ((sl x y) G) = …
      congr 1; /-> ⊢ ∑ x, (starRingEnd ℂ) ((if x = s then 1 else 0) * e y) • ((ic n) F) ((sl x y) G) = (starRingEnd ℂ) (e y) * ((ic n) F) ((sl s y) G) -/ fin_cases s <;> simp
    --> this : (↑n + 1) * ((ic (n + 1)) ((cr he s) F)) G = ((ic n) F) ((an he s) G) - -↑n * ((ic n) F) ((an he s) G)
    exact mul_left_cancel₀ (Nat.cast_add_one_ne_zero n) (by rw [this]; /-> ⊢ ((ic n) F) ((an he s) G) - -↑n * ((ic n) F) ((an he s) G) = (↑n + 1) * ((ic n) F) ((an he s) G) -/ ring)
  induction n generalizing F G with
  --> ⊢ ((ic (0 + 1)) ((cr he s) F)) G = ((ic 0) F) ((an he s) G)
  | zero => exact key _ _ _ (by simpa [ic_ap, cr_ap, cr0] using HI.zero)
  --> ih : ∀ (F G : ↥FV), ((ic (n + 1)) ((cr he s) F)) G = ((ic n) F) ((an he s) G)
  --> ⊢ ((ic (n + 1 + 1)) ((cr he s) F)) G = ((ic (n + 1)) F) ((an he s) G)
  | succ n ih => exact key _ _ _ (((ic_sl n F (an he s G)).cmul (-1)).congr (fun y => by simp only [ih, sl_an, map_neg, sum_neg_distrib]; ring) (by push_cast; /-> ⊢ -1 * ((↑n + 1) * ((ic (n + 1)) F) ((an he s) G)) = -(↑n + 1) * ((ic (n + 1)) F) ((an he s) G) -/ ring))

variable {α ι : Type} [MeasureSpace α]
lemma hi_gram (n) (S : Finset ι) (D : ι → FV) (g : ι → α → ℂ) (R : α → ℝ) (M : ι → ι → ℂ) (h : ∀ i ∈ S, ∀ j ∈ S, HI (fun z => R z * (conj (g i z) * g j z)) (M i j)) :
    HI (fun z => R z * (ic n (∑ i ∈ S, g i z • D i) (∑ i ∈ S, g i z • D i)).re) (∑ i ∈ S, ∑ j ∈ S, M i j * ic n (D i) (D j)).re := by
  refine (HI.sum S fun i hi => HI.sum S fun j hj => (h i hi j hj).mulc (ic n (D i) (D j))).re.congr (fun z => ?_) rfl
  --> z : α
  --> ⊢ (∑ i ∈ S, ∑ i_1 ∈ S, ↑(R z) * ((starRingEnd ℂ) (g i z) * g i_1 z) * ((ic n) (D i)) (D i_1)).re = …
  rw [← Complex.re_ofReal_mul, map_sum (ic n), LinearMap.sum_apply, mul_sum]; congr 1; refine sum_congr rfl fun i _ => ?_
  --> i : ι;  x✝ : i ∈ S  ⊢ … = ↑(R z) * ((ic n) (g i z • D i)) (∑ i ∈ S, g i z • D i)
  rw [map_sum, mul_sum]; refine sum_congr rfl fun j _ => ?_
  --> j : ι;  x✝ : j ∈ S
  --> ⊢ ↑(R z) * ((starRingEnd ℂ) (g i z) * g j z) * ((ic n) (D i)) (D j) = ↑(R z) * ((ic n) (g i z • D i)) (g j z • D j)
  simp; /-> ⊢ … = ↑(R z) * (g j z * ((starRingEnd ℂ) (g i z) * ((ic n) (D i)) (D j))) -/ ring
lemma baz (n) (S : Finset ι) (D A : ι → FV) (Φ : α → FV) (g : ι → α → ℂ) (K R : α → ℝ) (M : ι → ι → ℝ) {B : ℝ}
    (h : ∀ i ∈ S, ∀ j ∈ S, HI (fun z => R z * (conj (g i z) * g j z)) (M i j : ℂ)) (hA : ∀ i ∈ S, HI (fun z => conj (g i z) * ic n (D i) (Φ z)) (ic n (D i) (A i)))
    (hK : ∀ᵐ z, 0 < R z ∧ 1 ≤ K z * R z) (hB : HI (fun z => K z * (ic n (Φ z) (Φ z)).re) B) :
    2 * ∑ i ∈ S, (ic n (D i) (A i)).re - ∑ i ∈ S, ∑ j ∈ S, M i j * (ic n (D i) (D j)).re ≤ B := by
  refine le_of_eq_of_le (by simp) ((((HI.sum S hA).re.cmul 2).sub (hi_gram n S D g R _ h)).le hB (hK.mono fun z ⟨a, b⟩ => ?_))
  --> z : α;  x✝ : 0 < R z ∧ 1 ≤ K z * R z;  a : 0 < R z;  b : 1 ≤ K z * R z
  --> ⊢ 2 * (∑ i ∈ S, (starRingEnd ℂ) (g i z) * ((ic n) (D i)) (Φ z)).re - R z * (((ic n) (∑ i ∈ S, g i z • D i)) (∑ i ∈ S, g i z • D i)).re ≤ K z * (((ic n) (Φ z)) (Φ z)).re
  have e : ∑ i ∈ S, conj (g i z) * ic n (D i) (Φ z) = ic n (∑ i ∈ S, g i z • D i) (Φ z) := by simp
  rw [e]; generalize ∑ i ∈ S, g i z • D i = F
  --> F : ↥FV  ⊢ 2 * (((ic n) F) (Φ z)).re - R z * (((ic n) F) F).re ≤ K z * (((ic n) (Φ z)) (Φ z)).re
  have := ic_pos n (Φ z - (R z : ℂ) • F)
  --> this : 0 ≤ (((ic n) (Φ z - ↑(R z) • F)) (Φ z - ↑(R z) • F)).re
  simp only [map_sub, LinearMap.map_smulₛₗ, LinearMap.sub_apply, LinearMap.smul_apply, Complex.conj_ofReal, smul_eq_mul, RingHom.id_apply, Complex.sub_re, Complex.re_ofReal_mul, ic_sym n (Φ z) F] at this
  --> this : 0 ≤ (((ic n) (Φ z)) (Φ z)).re - R z * (((ic n) F) (Φ z)).re - R z * ((((ic n) F) (Φ z)).re - R z * (((ic n) F) F).re)
  refine le_of_mul_le_mul_left ?_ a
  --> ⊢ R z * (2 * (((ic n) F) (Φ z)).re - R z * (((ic n) F) F).re) ≤ R z * (K z * (((ic n) (Φ z)) (Φ z)).re)
  nlinarith [mul_le_mul_of_nonneg_right b (ic_pos n (Φ z))]
lemma rsm (r : ℝ) (F : FV) : r • F = (r : ℂ) • F := by ext; /-> x✝² : ℕ;  x✝¹ : Sg x✝²;  x✝ : Cf x✝²  ⊢ ↑(r • F) x✝² x✝¹ x✝ = ↑(↑r • F) x✝² x✝¹ x✝ -/ simp
lemma den1 (n s) (F : FV) (U : Space → ℝ) (h : ∀ σ, Integrable fun x => U (x 0) * ‖F.1 (n+1) σ x‖^2) :
    HI (fun y => U y * (ic n (sl s y F) (sl s y F)).re) ((n.factorial : ℝ)⁻¹ * ∑ σ, ∫ x, U (x 0) * ‖F.1 (n+1) (cs s σ) x‖^2) :=
  ((HI.sum univ fun σ _ => ((HI.of (h (cs s σ))).comp (cs_mp n)).left).cmul _).congr (fun y => by
    --> ⊢ (↑n.factorial)⁻¹ * ∑ i, ∫ (y_1 : Cf n), U (cs (y, y_1).1 (y, y_1).2 0) * ‖↑F (n + 1) (cs s i) (cs (y, y_1).1 (y, y_1).2)‖ ^ 2 = U y * (((ic n) ((sl s y) F)) ((sl s y) F)).re
    simp only [cs0, integral_const_mul, ic_self, sl_ap, ← mul_sum]; ring) rfl
end Fo

structure ON (L : ℕ) where
  e : ℕ → Space → ℂ
  sm : ∀ p, Sm (e p)
  on : ∀ p < L, ∀ q, ∫ y, conj (e p y) * e q y = if p = q then 1 else 0
open Fo in
def ON.car {L} (E : ON L) : CAR FV L where
  ip n := LinearMap.mk₂ ℝ (fun F G => (ic n F G).re) (fun _ _ _ => by simp) (fun _ _ _ => by rw [rsm, LinearMap.map_smulₛₗ]; simp) (fun _ _ _ => by simp) (fun _ _ _ => by rw [rsm, map_smul]; /-> ⊢ (↑x✝² • ((ic n) x✝¹) x✝).re = x✝² • (((ic n) x✝¹) x✝).re -/ simp)
  a p s := (an (E.sm p).dom s).restrictScalars ℝ
  c p s := (cr (E.sm p).dom s).restrictScalars ℝ
  sym := ic_sym
  pos := ic_pos
  adj n p s F G := congrArg Complex.re (ic_adj (E.sm p).dom n s F G)
  aa p s q t F := an_an (E.sm p).dom (E.sm q).dom s t F
  cc p s q t F := cr_cr (E.sm p).dom (E.sm q).dom s t F
  ac p hp s q t F := by
    --> ⊢ (↑ℝ (an ⋯ s)) ((↑ℝ (cr ⋯ t)) F) = ((if p = q then 1 else 0) * if s = t then 1 else 0) • F - (↑ℝ (cr ⋯ t)) ((↑ℝ (an ⋯ s)) F)
    refine (an_cr (E.sm p).dom (E.sm q).dom s t F).trans ?_
    --> ⊢ ((if s = t then 1 else 0) * ∫ (y : Space), (starRingEnd ℂ) (E.e p y) * E.e q y) • F - (cr ⋯ t) ((an ⋯ s) F) = …
    rw [rsm, E.on p hp]; congr 2; /-> ⊢ ((if s = t then 1 else 0) * if p = q then 1 else 0) = ↑((if p = q then 1 else 0) * if s = t then 1 else 0) -/ split_ifs <;> simp
  bes M hM n F := by
    --> ⊢ ∑ p ∈ range M, ∑ s, ((LinearMap.mk₂ ℝ (fun F G => (((ic n) F) G).re) ⋯ ⋯ ⋯ ⋯) ((↑ℝ (an ⋯ s)) F)) ((↑ℝ (an ⋯ s)) F) ≤ (↑n + 1) * ((LinearMap.mk₂ ℝ (fun F G => (((ic (n + 1)) F) G).re) ⋯ ⋯ ⋯ ⋯) F) F
    have d (s) := den1 n s F (fun _ => 1) fun σ => by simpa [pow_two] using ((dn F σ).mul (dn F σ)).int.norm
    --> d : ∀ (s : Fin 2), HI (fun y => 1 * (((ic n) ((sl s y) F)) ((sl s y) F)).re) ((↑n.factorial)⁻¹ * ∑ σ, ∫ (x : Cf (n + 1)), 1 * ‖↑F (n + 1) (cs s σ) x‖ ^ 2)
    have a := (HI.sum univ fun s _ => d s).uniq (ic_sl n F F).re fun y => by simp
    --> a : ∑ i, (↑n.factorial)⁻¹ * ∑ σ, ∫ (x : Cf (n + 1)), 1 * ‖↑F (n + 1) (cs i σ) x‖ ^ 2 = ((↑n + 1) * ((ic (n + 1)) F) F).re
    rw [sum_comm]; refine (sum_le_sum fun s _ => ?_).trans_eq (a.trans (by simp))
    --> s : Fin 2;  x✝ : s ∈ univ
    --> ⊢ ∑ x ∈ range M, … ≤ (↑n.factorial)⁻¹ * ∑ σ, ∫ (x : Cf (n + 1)), 1 * ‖↑F (n + 1) (cs s σ) x‖ ^ 2
    refine le_of_eq_of_le ?_ (baz n (range M) (fun p => an (E.sm p).dom s F) (fun p => an (E.sm p).dom s F) _ E.e _ (fun _ => 1) dl
      (fun i hi j _ => (HI.of ((E.sm i).dom.cj.mul (E.sm j).dom).int).congr (by simp) (by rw [E.on i ((mem_range.1 hi).trans_le hM), dl]; /-> i : ℕ;  hi : i ∈ range M;  j : ℕ;  x✝ : j ∈ range M  ⊢ (if i = j then 1 else 0) = ↑(if i = j then 1 else 0) -/ split_ifs <;> simp))
      (fun i _ => ic_an ..) (by simp) (d s))
    --> ⊢ … = 2 * ∑ i ∈ range M, (((ic n) ((an ⋯ s) F)) ((an ⋯ s) F)).re - ∑ i ∈ range M, ∑ j ∈ range M, dl i j * (((ic n) ((an ⋯ s) F)) ((an ⋯ s) F)).re
    simp +contextual [dl, -mem_range]; /-> ⊢ ∑ x ∈ range M, … = 2 * ∑ x ∈ range M, … - ∑ x ∈ range M, (((ic n) ((an ⋯ s) F)) ((an ⋯ s) F)).re -/ ring
end
end

/-! ## Gd -/
section
noncomputable section
open MeasureTheory Finset ComplexConjugate
open scoped ContDiff

section Gds
variable {n : ℕ} {𝕜 : Type} [RCLike 𝕜]
structure Gd (f : Cf n → 𝕜) : Prop where
  cd : ContDiff ℝ ∞ f
  dn : DN f
  dd : ∀ v, DN fun x => fderiv ℝ f x v
def DD (i : Fin n) (k : Fin 3) (f : Cf n → 𝕜) (x : Cf n) : 𝕜 := fderiv ℝ f x (Pi.single i (EuclideanSpace.single k 1))
def tau (i : Fin n) (f : Cf n → 𝕜) (x : Cf n) : ℝ := ∑ k, ‖DD i k f x‖^2
variable {f g : Cf n → 𝕜}
lemma Gd.der (h : Gd f) (x) : HasFDerivAt f (fderiv ℝ f x) x := (h.cd.differentiable (by simp) x).hasFDerivAt
lemma DN.congr (h : DN f) (e : ∀ x, g x = f x) : DN g := by rwa [funext e]
lemma DN.of_cs (c : Continuous f) (h : HasCompactSupport f) : DN f := by
  have w : Continuous (wN (n := n)) := continuous_finset_prod _ fun i _ => wt_cont.comp (continuous_apply i)
  obtain ⟨C, hC⟩ := (h.norm.mul_right (f' := fun x => (wN x)⁻¹)).exists_bound_of_continuous (c.norm.mul (w.inv₀ fun x => (wN_pos x).ne'))
  --> C : ℝ;  hC : ∀ (x : Cf n), ‖((fun x => ‖f x‖) * fun x => (wN x)⁻¹) x‖ ≤ C
  exact ⟨c.measurable, C, fun x => (div_le_iff₀ (wN_pos x)).1 ((le_abs_self _).trans (hC x))⟩
lemma DN.nsq (h : DN f) : Integrable fun x => ‖f x‖^2 := by simpa [pow_two] using (h.mul h).int.norm
lemma DN.perm (h : DN f) (π : Equiv.Perm (Fin n)) : DN fun x : Cf n => f (x ∘ π) := by
  obtain ⟨m, C, h⟩ := h
  --> m : Measurable f;  C : ℝ;  h : ∀ (x : Cf n), ‖f x‖ ≤ C * wN x
  exact ⟨m.comp (measurable_pi_iff.2 fun _ => measurable_pi_apply _), C, fun x => (h _).trans_eq (congrArg _ (Equiv.prod_comp π fun i => wt (x i)))⟩
lemma Gd.of_cs (c : ContDiff ℝ ∞ f) (h : HasCompactSupport f) : Gd f :=
  ⟨c, .of_cs c.continuous h, fun v => .of_cs ((c.continuous_fderiv (by simp)).clm_apply continuous_const) (h.fderiv_apply ℝ v)⟩
lemma Gd.zero : Gd fun _ : Cf n => (0:𝕜) := ⟨contDiff_const, .zero, fun v => by simpa using DN.zero⟩
lemma Gd.add (h : Gd f) (k : Gd g) : Gd fun x => f x + g x :=
  ⟨h.cd.add k.cd, h.dn.add k.dn, fun v => ((h.dd v).add (k.dd v)).congr fun x => congr($(((h.der x).add (k.der x)).fderiv) v)⟩
lemma Gd.dcmul (h : Gd f) (c : 𝕜) (x v) : fderiv ℝ (fun x => c * f x) x v = c * fderiv ℝ f x v := congr($(((h.der x).const_mul c).fderiv) v)
lemma Gd.cmul (h : Gd f) (c : 𝕜) : Gd fun x => c * f x :=
  ⟨contDiff_const.mul h.cd, h.dn.cmul c, fun v => ((h.dd v).cmul c).congr fun x => h.dcmul ..⟩
lemma Gd.sum {ι : Type} (s : Finset ι) {f : ι → Cf n → 𝕜} (h : ∀ i, Gd (f i)) : Gd fun x => ∑ i ∈ s, f i x := by
  classical
  induction s using Finset.induction with
  --> ⊢ Gd fun x => ∑ i ∈ ∅, f i x
  | empty => simpa using Gd.zero
  --> a : ι;  ha : a ∉ s;  ih : Gd fun x => ∑ i ∈ s, f i x  ⊢ Gd fun x => ∑ i ∈ insert a s, f i x
  | insert a s ha ih => simp only [sum_insert ha]; /-> ⊢ Gd fun x => f a x + ∑ i ∈ s, f i x -/ exact (h a).add ih
lemma Gd.dclm (h : Gd f) (L : 𝕜 →L[ℝ] ℝ) (x v) : fderiv ℝ (fun x => L (f x)) x v = L (fderiv ℝ f x v) := congr($((L.hasFDerivAt.comp x (h.der x)).fderiv) v)
lemma Gd.clm (h : Gd f) (L : 𝕜 →L[ℝ] ℝ) (b : ∀ z, ‖L z‖ ≤ ‖z‖) : Gd fun x => L (f x) :=
  ⟨L.contDiff.comp h.cd, h.dn.mono (L.measurable.comp h.dn.1) fun _ => b _, fun v => ((h.dd v).mono (L.measurable.comp (h.dd v).1) fun _ => b _).congr fun x => h.dclm ..⟩
lemma Gd.re (h : Gd f) : Gd fun x => RCLike.reCLM (f x) := h.clm _ RCLike.norm_re_le_norm
lemma Gd.im (h : Gd f) : Gd fun x => RCLike.imCLM (f x) := h.clm _ RCLike.norm_im_le_norm
lemma nsq_ri (z : 𝕜) : ‖z‖^2 = ‖RCLike.reCLM z‖^2 + ‖RCLike.imCLM z‖^2 := by rw [RCLike.norm_sq_eq_def]; simp; /-> ⊢ RCLike.re z * RCLike.re z + RCLike.im z * RCLike.im z = RCLike.re z ^ 2 + RCLike.im z ^ 2 -/ ring
lemma Gd.tau_ri (h : Gd f) (i x) : tau i f x = tau i (fun x => RCLike.reCLM (f x)) x + tau i (fun x => RCLike.imCLM (f x)) x := by
  simp only [tau, DD, h.dclm, ← sum_add_distrib, ← nsq_ri]
def cmL {m : ℕ} (π : Fin n → Fin m) : Cf m →L[ℝ] Cf n := .pi fun i => .proj (π i)
lemma Gd.dperm (h : Gd f) {m} (π : Fin n → Fin m) (x : Cf m) : HasFDerivAt (fun x : Cf m => f (x ∘ π)) ((fderiv ℝ f (x ∘ π)).comp (cmL π)) x :=
  (h.der (cmL π x)).comp x (cmL π).hasFDerivAt
lemma Gd.perm (h : Gd f) (π : Equiv.Perm (Fin n)) : Gd fun x : Cf n => f (x ∘ π) :=
  ⟨h.cd.comp (cmL π).contDiff, h.dn.perm π, fun v => ((h.dd (v ∘ π)).perm π).congr fun x => congr($((h.dperm π x).fderiv) v)⟩
lemma Gd.tau_perm (h : Gd f) (c : 𝕜) (π : Equiv.Perm (Fin n)) (i x) : tau (π i) (fun x => c * f (x ∘ π)) x = ‖c‖^2 * tau i f (x ∘ π) := by
  have e (w : Space) : cmL π (Pi.single (π i) w) = Pi.single i w := by ext1 j; /-> j : Fin n  ⊢ (cmL ⇑π) (Pi.single (π i) w) j = Pi.single i w j -/ simp [cmL, Pi.single_apply]
  simp [tau, DD, (h.perm π).dcmul, (h.dperm π x).fderiv, e, mul_sum, mul_pow]
lemma Gd.ten {e : Space → 𝕜} (he : Sm e) (h : Gd f) (i : Fin (n+1)) : Gd fun x : Cf (n+1) => e (x i) * f (x ∘ i.succAbove) := by
  refine ⟨(he.cd.comp (contDiff_apply ℝ Space i)).mul (h.cd.comp (cmL i.succAbove).contDiff), h.dn.ten he.dom i, fun v => ?_⟩
  --> v : Cf (n + 1)  ⊢ DN fun x => (fderiv ℝ (fun x => e (x i) * f (x ∘ i.succAbove)) x) v
  have d (w : Space) : Dom fun y => fderiv ℝ e y w := by
    convert Dom.sum univ fun k _ => (he.dd k).cmul (w k : 𝕜) using 2 with y
    --> y : Space  ⊢ (fderiv ℝ e y) w = ∑ i, ↑(w.ofLp i) * Dv i e y
    conv_lhs => rw [← (EuclideanSpace.basisFun (Fin 3) ℝ).sum_repr w]
    --> ⊢ (fderiv ℝ e y) (∑ i, ((EuclideanSpace.basisFun (Fin 3) ℝ).repr w).ofLp i • (EuclideanSpace.basisFun (Fin 3) ℝ) i) = ∑ i, ↑(w.ofLp i) * Dv i e y
    simp [Dv, RCLike.real_smul_eq_coe_mul]
  refine (((h.dd (v ∘ i.succAbove)).ten he.dom i).add (h.dn.ten (d (v i)) i)).congr fun x => ?_
  --> x : Cf (n + 1)
  --> ⊢ … = e (x i) * (fderiv ℝ f (x ∘ i.succAbove)) (v ∘ i.succAbove) + (fderiv ℝ e (x i)) (v i) * f (x ∘ i.succAbove)
  have a : HasFDerivAt (fun x : Cf (n+1) => e (x i)) _ x := (he.diff (x i)).hasFDerivAt.comp x (hasFDerivAt_apply (𝕜 := ℝ) i x)
  --> a : HasFDerivAt (fun x => e (x i)) (fderiv ℝ e (x i) ∘SL ContinuousLinearMap.proj i) x
  rw [mul_comm (fderiv ℝ e _ _)]
  --> ⊢ … = … + f (x ∘ i.succAbove) * (fderiv ℝ e (x i)) (v i)
  exact congr($((a.mul (h.dperm i.succAbove x)).fderiv) v)
lemma cs_eq (y) (x : Cf n) : cs y x = ContinuousLinearMap.single ℝ (fun _ : Fin (n+1) => Space) 0 y + cs 0 x := by
  ext1 i; /-> i : Fin (n + 1)  ⊢ cs y x i = ((ContinuousLinearMap.single ℝ (fun x => Space) 0) y + cs 0 x) i -/ refine Fin.cases ?_ (fun i => ?_) i <;> simp
lemma Gd.dsl {f : Cf (n+1) → 𝕜} (h : Gd f) (k x) : Dv k (fun y => f (cs y x)) = fun y => DD 0 k f (cs y x) := by
  ext y
  --> y : Space  ⊢ Dv k (fun y => f (cs y x)) y = DD 0 k f (cs y x)
  have a : HasFDerivAt (fun y => cs y x) (ContinuousLinearMap.single ℝ (fun _ : Fin (n+1) => Space) 0) y := by
    rw [funext (cs_eq · x)]; /-> ⊢ HasFDerivAt (fun x_1 => … x_1 + cs 0 x) (ContinuousLinearMap.single ℝ (fun x => Space) 0) y -/ exact (ContinuousLinearMap.hasFDerivAt _).add_const _
  --> a : HasFDerivAt (fun y => cs y x) (ContinuousLinearMap.single ℝ (fun x => Space) 0) y
  exact congr($(((h.der _).comp y a).fderiv) _)
lemma Gd.sm {f : Cf (n+1) → 𝕜} (h : Gd f) (x) : Sm fun y => f (cs y x) :=
  ⟨h.cd.comp (by rw [funext (cs_eq · x)]; exact (ContinuousLinearMap.contDiff _).add contDiff_const), h.dn.sr x, fun k => by rw [h.dsl]; /-> ⊢ Dom fun y => DD 0 k f (cs y x) -/ exact (h.dd _).sr x⟩
lemma Gd.tint (h : Gd f) (i) : HI (tau i f) (∫ x, tau i f x) := .of (integrable_finset_sum _ fun _ _ => (h.dd _).nsq)
lemma Gd.gfi {f : Cf (n+1) → ℝ} (h : Gd f) : HI (fun x => gf (fun y => f (cs y x)) (fun y => f (cs y x))) (∫ x, tau 0 f x) := by
  refine ((h.tint 0).comp (cs_mp n)).right.congr (fun x => ?_) rfl
  --> x : Cf n
  --> ⊢ ∫ (x_1 : Space), tau 0 f (cs (x_1, x).1 (x_1, x).2) = gf (fun y => f (cs y x)) fun y => f (cs y x)
  refine Eq.trans ?_ (HI.sum univ fun k _ => HI.of (((h.sm x).dd k).mul ((h.sm x).dd k)).int).2
  --> ⊢ … = ∫ (x_1 : Space), ∑ i, Dv i (fun y => f (cs y x)) x_1 * Dv i (fun y => f (cs y x)) x_1
  simp [tau, h.dsl, pow_two]
lemma tl_mp (n) : MeasurePreserving fun x : Cf (n+1) => (x 0, Fin.tail x) := by
  convert volume_preserving_piFinSuccAbove (fun _ : Fin (n+1) => Space) 0 using 1
  all_goals rfl
lemma ae_ne {β : Type} [MeasureSpace β] [SigmaFinite (volume : Measure β)] {c : β → Space} (hc : Measurable c) : ∀ᵐ z : Space × β, 0 < ‖z.1 - c z.2‖ := by
  simp only [ae_iff, norm_pos_iff, not_not, sub_eq_zero]
  --> ⊢ volume {a | a.1 = c a.2} = 0
  rw [Measure.volume_eq_prod, Measure.prod_apply_symm (measurableSet_eq_fun measurable_fst (by fun_prop))]; /-> ⊢ ∫⁻ (y : β), volume ((fun x => (x, y)) ⁻¹' {x | x.1 = c x.2}) = 0 -/ simp
lemma Gd.hardy0 {f : Cf (n+1) → ℝ} (h : Gd f) {c : Cf n → Space} (hc : Measurable c) :
    ∃ v, HI (fun x : Cf (n+1) => ‖f x‖^2/‖x 0 - c (Fin.tail x)‖^2) v ∧ v ≤ 4 * ∫ x, tau 0 f x := by
  have mf := h.dn.1
  --> mf : Measurable f
  have m : Measurable fun z : Space × Cf n => f (cs z.1 z.2)^2/‖z.1 - c z.2‖^2 := by fun_prop
  have H x := hardy (h.sm x) (c x)
  --> H : ∀ (x : Fin n → Space), Integrable (fun x_1 => f (cs x_1 x) ^ 2 / ‖x_1 - c x‖ ^ 2) volume ∧ ∫ (x_1 : Space), f (cs x_1 x) ^ 2 / ‖x_1 - c x‖ ^ 2 ≤ 4 * gf (fun y => f (cs y x)) fun y => f (cs y x)
  have i := HI.of (α := Space × Cf n) <| (integrable_prod_iff' m.aestronglyMeasurable).2 ⟨ae_of_all _ fun x => (H x).1, (h.gfi.cmul 4).1.mono' m.norm.stronglyMeasurable.integral_prod_left'.aestronglyMeasurable (ae_of_all _ fun x => by
    --> x : Fin n → Space
    --> ⊢ ‖∫ (x_1 : Space), ‖f (cs (x_1, x).1 (x_1, x).2) ^ 2 / ‖(x_1, x).1 - c (x_1, x).2‖ ^ 2‖ ∂volume‖ ≤ 4 * gf (fun y => f (cs y x)) fun y => f (cs y x)
    rw [Real.norm_of_nonneg (by positivity)]; /-> ⊢ ∫ (x_1 : Space), ‖f (cs (x_1, x).1 (x_1, x).2) ^ 2 / ‖(x_1, x).1 - c (x_1, x).2‖ ^ 2‖ ∂volume ≤ 4 * gf (fun y => f (cs y x)) fun y => f (cs y x) -/ simpa using (H x).2)⟩
  --> i : HI (fun z => f (cs z.1 z.2) ^ 2 / ‖z.1 - c z.2‖ ^ 2) (∫ (x : Space × Cf n), f (cs x.1 x.2) ^ 2 / ‖x.1 - c x.2‖ ^ 2)
  exact ⟨_, (i.comp (tl_mp n)).congr (by simp [cs]) rfl, i.right.le (h.gfi.cmul 4) (ae_of_all _ fun x => (H x).2)⟩
lemma Gd.hardy (f : Cf (n+1) → 𝕜) (h : Gd f) {c : Cf n → Space} (hc : Measurable c) :
    ∃ v, HI (fun x : Cf (n+1) => ‖f x‖^2/‖x 0 - c (Fin.tail x)‖^2) v ∧ v ≤ 4 * ∫ x, tau 0 f x := by
  obtain ⟨v, a, b⟩ := h.re.hardy0 hc; obtain ⟨w, c, d⟩ := h.im.hardy0 hc
  --> hc : Measurable c✝;  v : ℝ
  --> a : HI (fun x => ‖RCLike.reCLM (f x)‖ ^ 2 / ‖x 0 - c✝ (Fin.tail x)‖ ^ 2) v
  --> b : v ≤ 4 * ∫ (x : Cf (n + 1)), tau 0 (fun x => RCLike.reCLM (f x)) x;  w : ℝ
  --> c : HI (fun x => ‖RCLike.imCLM (f x)‖ ^ 2 / ‖x 0 - c✝ (Fin.tail x)‖ ^ 2) w
  --> d : w ≤ 4 * ∫ (x : Cf (n + 1)), tau 0 (fun x => RCLike.imCLM (f x)) x
  --> ⊢ ∃ v, HI (fun x => ‖f x‖ ^ 2 / ‖x 0 - c✝ (Fin.tail x)‖ ^ 2) v ∧ v ≤ 4 * ∫ (x : Cf (n + 1)), tau 0 f x
  have := (h.tint 0).uniq ((h.re.tint 0).add (h.im.tint 0)) (h.tau_ri 0)
  --> this : ∫ (x : Cf (n + 1)), tau 0 f x = (∫ (x : Cf (n + 1)), tau 0 (fun x => RCLike.reCLM (f x)) x) + ∫ (x : Cf (n + 1)), tau 0 (fun x => RCLike.imCLM (f x)) x
  exact ⟨_, (a.add c).congr (fun x => by rw [nsq_ri (f x), add_div]) rfl, by linarith⟩
lemma pm_mp (π : Equiv.Perm (Fin n)) : MeasurePreserving fun x : Cf n => x ∘ π :=
  (volume_measurePreserving_piCongrLeft (fun _ : Fin n => Space) π).symm

def Adm (U : Cf n → ℝ) : Prop := ∀ f : Cf n → ℝ, Gd f → Integrable fun x => U x * ‖f x‖^2
variable {U W : Cf n → ℝ}
lemma Adm.hi (h : Adm U) (k : Gd f) : HI (fun x => U x * ‖f x‖^2) (∫ x, U x * ‖f x‖^2) :=
  .of (((h _ k.re).add (h _ k.im)).congr (ae_of_all _ fun x => by simp only [Pi.add_apply, ← mul_add, ← nsq_ri]))
lemma Adm.add (h : Adm U) (k : Adm W) : Adm fun x => U x + W x := fun f hf => by simp only [add_mul]; /-> ⊢ Integrable (fun x => U x * ‖f x‖ ^ 2 + W x * ‖f x‖ ^ 2) volume -/ exact (h f hf).add (k f hf)
lemma Adm.sub (h : Adm U) (k : Adm W) : Adm fun x => U x - W x := fun f hf => by simp only [sub_mul]; /-> ⊢ Integrable (fun x => U x * ‖f x‖ ^ 2 - W x * ‖f x‖ ^ 2) volume -/ exact (h f hf).sub (k f hf)
lemma Adm.neg (h : Adm U) : Adm fun x => -U x := fun f hf => by simp only [neg_mul]; /-> ⊢ Integrable (fun x => -(U x * ‖f x‖ ^ 2)) volume -/ exact (h f hf).neg
lemma Adm.cmul (h : Adm U) (c) : Adm fun x => c * U x := fun f hf => by simp only [mul_assoc]; /-> ⊢ Integrable (fun x => c * (U x * ‖f x‖ ^ 2)) volume -/ exact (h f hf).const_mul c
lemma Adm.sum {ι : Type} (s : Finset ι) {U : ι → Cf n → ℝ} (h : ∀ i ∈ s, Adm (U i)) : Adm fun x => ∑ i ∈ s, U i x := fun f hf => by
  --> ⊢ Integrable (fun x => (fun x => ∑ i ∈ s, U i x) x * ‖f x‖ ^ 2) volume
  simp only [sum_mul]; /-> ⊢ Integrable (fun x => ∑ i ∈ s, U i x * ‖f x‖ ^ 2) volume -/ exact integrable_finset_sum _ fun i hi => h i hi f hf
lemma Adm.bdd (m : Measurable U) (C) (h : ∀ x, ‖U x‖ ≤ C) : Adm U := fun f hf => hf.dn.nsq.bdd_mul m.aestronglyMeasurable (ae_of_all _ h)
lemma Adm.const (c : ℝ) : Adm fun _ : Cf n => c := .bdd measurable_const _ fun _ => le_rfl
lemma Bdd.adm {U : Space → ℝ} (h : Bdd U) : Adm fun x : Cf (n+1) => U (x 0) := .bdd (h.1.comp (measurable_pi_apply _)) _ fun _ => h.2.choose_spec _
lemma Ker.adm {K : Space → Space → ℝ} (h : Ker K) : Adm fun x : Cf (n+2) => K (x 0) (x 1) :=
  .bdd (h.1.comp (f := fun x : Cf (n+2) => (x 0, x 1)) (by fun_prop)) _ fun _ => h.2.choose_spec _ _
lemma Adm.perm (h : Adm U) (π : Equiv.Perm (Fin n)) : Adm fun x : Cf n => U (x ∘ π) := fun f hf =>
  (((h.hi (hf.perm π.symm)).comp (pm_mp π)).congr (by simp [Function.comp_assoc]) rfl).1
lemma Adm.coul {c : Cf n → Space} (hc : Measurable c) : Adm fun x : Cf (n+1) => 1/‖x 0 - c (Fin.tail x)‖ := fun f hf => by
  --> ⊢ Integrable (fun x => (fun x => 1 / ‖x 0 - c (Fin.tail x)‖) x * ‖f x‖ ^ 2) volume
  obtain ⟨v, a, -⟩ := hf.hardy0 hc
  --> v : ℝ;  a : HI (fun x => ‖f x‖ ^ 2 / ‖x 0 - c (Fin.tail x)‖ ^ 2) v
  have mf := hf.dn.1
  --> mf : Measurable f
  have mt : Measurable fun x : Cf (n+1) => Fin.tail x := (tl_mp n).measurable.snd
  refine (a.1.add hf.dn.nsq).mono' (Measurable.aestronglyMeasurable (by fun_prop)) (ae_of_all _ fun x => ?_)
  --> x : Cf (n + 1)  ⊢ ‖…‖ ≤ ((fun x => ‖f x‖ ^ 2 / ‖x 0 - c (Fin.tail x)‖ ^ 2) + fun x => ‖f x‖ ^ 2) x
  rw [Real.norm_of_nonneg (by positivity)]; simp only [Pi.add_apply, div_eq_mul_inv, ← inv_pow]
  --> ⊢ 1 * ‖x 0 - c (Fin.tail x)‖⁻¹ * ‖f x‖ ^ 2 ≤ ‖f x‖ ^ 2 * ‖x 0 - c (Fin.tail x)‖⁻¹ ^ 2 + ‖f x‖ ^ 2
  generalize ‖x 0 - _‖⁻¹ = r
  --> r : ℝ  ⊢ 1 * r * ‖f x‖ ^ 2 ≤ ‖f x‖ ^ 2 * r ^ 2 + ‖f x‖ ^ 2
  nlinarith [sq_nonneg (‖f x‖ * (r - 1/2)), sq_nonneg ‖f x‖]
lemma adm_nuc (C : Space) : Adm fun x : Cf 14 => 1/‖x 0 - C‖ := Adm.coul (c := fun _ => C) measurable_const
lemma adm_ee : Adm fun x : Cf 14 => 1/‖x 0 - x 1‖ := Adm.coul (c := fun x : Cf 13 => x 0) (measurable_pi_apply _)

def ed (V : Cf n → ℝ) (f : Cf n → 𝕜) (x : Cf n) : ℝ := (∑ i, tau i f x) * (1/2) + V x * ‖f x‖^2
lemma Gd.edi (h : Gd f) (hU : Adm U) : HI (ed U f) (∫ x, ed U f x) := .of (((HI.sum univ fun i _ => h.tint i).mulc _).add (hU.hi h)).1
lemma Gd.ed_perm (h : Gd f) (hU : ∀ (π : Equiv.Perm (Fin n)) x, U (x ∘ π) = U x) (c : 𝕜) (π : Equiv.Perm (Fin n)) :
    ∫ x, ed U (fun x => c * f (x ∘ π)) x = ‖c‖^2 * ∫ x, ed U f x := by
  rw [← (volume_measurePreserving_piCongrLeft (fun _ : Fin n => Space) π).symm.integral_comp' (ed U f), ← integral_const_mul]
  --> ⊢ … = ∫ (a : Fin n → Space), ‖c‖ ^ 2 * ed U f ((MeasurableEquiv.piCongrLeft (fun x => Space) π).symm a)
  congr 1; ext x; change _ = _ * ed U f (x ∘ π)
  --> x : Cf n  ⊢ ed U (fun x => c * f (x ∘ ⇑π)) x = ‖c‖ ^ 2 * ed U f (x ∘ ⇑π)
  rw [ed, ed, ← Equiv.sum_comp π]; simp only [h.tau_perm, hU, ← mul_sum, norm_mul]; /-> ⊢ (‖c‖ ^ 2 * ∑ i, tau i f (x ∘ ⇑π)) * (1 / 2) + U x * (‖c‖ * ‖f (x ∘ ⇑π)‖) ^ 2 = ‖c‖ ^ 2 * ((∑ i, tau i f (x ∘ ⇑π)) * (1 / 2) + U x * ‖f (x ∘ ⇑π)‖ ^ 2) -/ ring
lemma Gd.n_perm (h : Gd f) (c : 𝕜) (π : Equiv.Perm (Fin n)) : ∫ x : Cf n, ‖c * f (x ∘ π)‖^2 = ‖c‖^2 * ∫ x, ‖f x‖^2 := by
  simpa [mul_pow] using (((HI.of h.dn.nsq).comp (pm_mp π)).cmul (‖c‖^2)).2
lemma AS.perm {Φ : Sg n → Cf n → 𝕜} (h : AS Φ) (π : Equiv.Perm (Fin n)) : ∃ c : 𝕜, ‖c‖ = 1 ∧ ∀ σ, Φ σ = fun x => c * Φ (σ ∘ π) (x ∘ π) := by
  induction π using Equiv.Perm.swap_induction_on' with
  --> ⊢ ∃ c, ‖c‖ = 1 ∧ ∀ (σ : Sg n), Φ σ = fun x => c * Φ (σ ∘ ⇑1) (x ∘ ⇑1)
  | one => exact ⟨1, by simp, by simp⟩
  | mul_swap π i j ne ih =>
    --> i j : Fin n;  ne : i ≠ j;  ih : ∃ c, ‖c‖ = 1 ∧ ∀ (σ : Sg n), Φ σ = fun x => c * Φ (σ ∘ ⇑π) (x ∘ ⇑π)
    --> ⊢ ∃ c, ‖c‖ = 1 ∧ ∀ (σ : Sg n), Φ σ = fun x => c * Φ (σ ∘ ⇑(π * Equiv.swap i j)) (x ∘ ⇑(π * Equiv.swap i j))
    obtain ⟨c, a, b⟩ := ih
    --> c : 𝕜;  a : ‖c‖ = 1;  b : ∀ (σ : Sg n), Φ σ = fun x => c * Φ (σ ∘ ⇑π) (x ∘ ⇑π)
    exact ⟨-c, by simpa, fun σ => (b σ).trans (by simp only [Equiv.Perm.coe_mul, ← Function.comp_assoc, h i j ne, neg_mul_neg])⟩
lemma sum_pm (π : Equiv.Perm (Fin n)) (f : Sg n → ℝ) : ∑ σ : Sg n, f (σ ∘ π) = ∑ σ, f σ := Equiv.sum_comp (π.symm.arrowCongr (.refl _)) f
lemma sum_lt2 (K : Fin n → Fin n → ℝ) (h : ∀ i j, K i j = K j i) : ∑ i, ∑ j ∈ Iio i, K i j = (∑ i, ∑ j, K i j - ∑ i, K i i)/2 := …  -- left out, as it's proved elsewhere
def pot (v : Space → ℝ) (K : Space → Space → ℝ) (e : ℝ) (x : Cf 14) : ℝ := ∑ i, v (x i) + ∑ i, ∑ j ∈ Iio i, K (x i) (x j) + e
lemma pot_sym (v K e) (h : ∀ x y, K x y = K y x) (π : Equiv.Perm (Fin 14)) (x) : pot v K e (x ∘ π) = pot v K e x := by
  rw [pot, pot, sum_lt2 _ fun _ _ => h _ _, sum_lt2 _ fun _ _ => h _ _]
  --> ⊢ ∑ i, v ((x ∘ ⇑π) i) + (∑ i, ∑ j, K ((x ∘ ⇑π) i) ((x ∘ ⇑π) j) - ∑ i, K ((x ∘ ⇑π) i) ((x ∘ ⇑π) i)) / 2 + e = ∑ i, v (x i) + (∑ i, ∑ j, K (x i) (x j) - ∑ i, K (x i) (x i)) / 2 + e
  simp only [Function.comp, Equiv.sum_comp π (fun i => v (x i)), Equiv.sum_comp π (fun i => K (x i) (x i)), fun y => Equiv.sum_comp π (fun i => K y (x i)), Equiv.sum_comp π (fun i => ∑ j, K (x i) (x j))]
lemma ex_pm {i j : Fin 14} (h : j ∈ Iio i) : ∃ π : Equiv.Perm (Fin 14), π 0 = i ∧ π 1 = j := by
  refine ⟨Equiv.swap 0 i * Equiv.swap 1 (Equiv.swap 0 i j), ?_⟩
  --> ⊢ (Equiv.swap 0 i * Equiv.swap 1 ((Equiv.swap 0 i) j)) 0 = i ∧ (Equiv.swap 0 i * Equiv.swap 1 ((Equiv.swap 0 i) j)) 1 = j
  rw [mem_Iio] at h; revert i j; /-> ⊢ ∀ {i j : Fin 14}, j < i → … -/ decide
variable {v : Space → ℝ} {K : Space → Space → ℝ} (hv : Adm fun x : Cf 14 => v (x 0)) (hK : Adm fun x : Cf 14 => K (x 0) (x 1)) (e : ℝ)
include hv hK
lemma pot_adm : Adm (pot v K e) := by
  refine .add (.add (.sum _ fun i _ => ?_) (.sum _ fun i _ => .sum _ fun j hj => ?_)) (.const e)
  --> i : Fin 14;  x✝ : i ∈ univ  ⊢ Adm fun x => v (x i)
  · simpa using hv.perm (Equiv.swap 0 i)
  --> i : Fin 14;  x✝ : i ∈ univ;  j : Fin 14;  hj : j ∈ Iio i  ⊢ Adm fun x => K (x i) (x j)
  · obtain ⟨π, rfl, rfl⟩ := ex_pm hj; /-> π : Equiv.Perm (Fin 14);  x✝ : π 0 ∈ univ;  hj : π 1 ∈ Iio (π 0)  ⊢ Adm fun x => K (x (π 0)) (x (π 1)) -/ exact hK.perm π
lemma decomp {Φ : Sg 14 → Cf 14 → 𝕜} (g : ∀ σ, Gd (Φ σ)) (h : AS Φ) : ∑ σ, ∫ x, ed (pot v K e) (Φ σ) x =
    7 * (∑ σ, ∫ x, tau 0 (Φ σ) x) + 14 * (∑ σ, ∫ x, v (x 0) * ‖Φ σ x‖^2) + 91 * (∑ σ, ∫ x, K (x 0) (x 1) * ‖Φ σ x‖^2) + e * ∑ σ, ∫ x, ‖Φ σ x‖^2 := by
  have p {U : Cf 14 → ℝ} (hU : Adm U) (π : Equiv.Perm (Fin 14)) : HI (fun x : Cf 14 => U (x ∘ π) * ∑ σ, ‖Φ σ x‖^2) (∑ σ, ∫ x, U x * ‖Φ σ x‖^2) := by
    obtain ⟨c, a, b⟩ := h.perm π
    --> c : 𝕜;  a : ‖c‖ = 1;  b : ∀ (σ : Sg 14), Φ σ = fun x => c * Φ (σ ∘ ⇑π) (x ∘ ⇑π)
    refine ((HI.sum univ fun σ _ => hU.hi (g σ)).comp (pm_mp π)).congr (fun x => ?_) rfl
    --> x : Cf 14  ⊢ ∑ i, U (x ∘ ⇑π) * ‖Φ i (x ∘ ⇑π)‖ ^ 2 = U (x ∘ ⇑π) * ∑ σ, ‖Φ σ x‖ ^ 2
    rw [← sum_pm π, mul_sum]; /-> ⊢ ∑ σ, U (x ∘ ⇑π) * ‖Φ (σ ∘ ⇑π) (x ∘ ⇑π)‖ ^ 2 = ∑ i, U (x ∘ ⇑π) * ‖Φ i x‖ ^ 2 -/ exact sum_congr rfl fun σ _ => by rw [b σ, norm_mul, a, one_mul]
  have t (i) : HI (fun x => ∑ σ, tau i (Φ σ) x) (∑ σ, ∫ x, tau 0 (Φ σ) x) := by
    obtain ⟨π, rfl⟩ : ∃ π : Equiv.Perm (Fin 14), π 0 = i := ⟨.swap 0 i, by simp⟩
    --> ⊢ HI (fun x => ∑ σ, tau (π 0) (Φ σ) x) (∑ σ, ∫ (x : Cf 14), tau 0 (Φ σ) x)
    obtain ⟨c, a, b⟩ := h.perm π
    --> c : 𝕜;  a : ‖c‖ = 1;  b : ∀ (σ : Sg 14), Φ σ = fun x => c * Φ (σ ∘ ⇑π) (x ∘ ⇑π)
    refine ((HI.sum univ fun σ _ => (g σ).tint 0).comp (pm_mp π)).congr (fun x => ?_) rfl
    --> x : Cf 14  ⊢ ∑ i, tau 0 (Φ i) (x ∘ ⇑π) = ∑ σ, tau (π 0) (Φ σ) x
    rw [← sum_pm π]; /-> ⊢ ∑ σ, tau 0 (Φ (σ ∘ ⇑π)) (x ∘ ⇑π) = ∑ σ, tau (π 0) (Φ σ) x -/ exact sum_congr rfl fun σ _ => by rw [b σ, (g _).tau_perm, a]; /-> σ : Sg 14;  x✝ : σ ∈ univ  ⊢ tau 0 (Φ (σ ∘ ⇑π)) (x ∘ ⇑π) = 1 ^ 2 * tau 0 (Φ (σ ∘ ⇑π)) (x ∘ ⇑π) -/ ring
  have a (i) : HI (fun x : Cf 14 => v (x i) * ∑ σ, ‖Φ σ x‖^2) (∑ σ, ∫ x, v (x 0) * ‖Φ σ x‖^2) := by simpa using p hv (.swap 0 i)
  have b (i j) (hj : j ∈ Iio i) : HI (fun x : Cf 14 => K (x i) (x j) * ∑ σ, ‖Φ σ x‖^2) (∑ σ, ∫ x, K (x 0) (x 1) * ‖Φ σ x‖^2) := by
    obtain ⟨π, rfl, rfl⟩ := ex_pm hj; /-> π : Equiv.Perm (Fin 14);  hj : π 1 ∈ Iio (π 0)  ⊢ HI (fun x => K (x (π 0)) (x (π 1)) * ∑ σ, ‖Φ σ x‖ ^ 2) (∑ σ, ∫ (x : Cf 14), K (x 0) (x 1) * ‖Φ σ x‖ ^ 2) -/ exact p hK π
  refine ((HI.sum univ fun σ _ => (g σ).edi (pot_adm hv hK e)).uniq (((((HI.sum univ fun i _ => t i).mulc (1/2)).add (HI.sum univ fun i _ => a i)).add
    (HI.sum univ fun i _ => HI.sum _ (b i))).add ((HI.sum univ fun σ _ => HI.of (g σ).dn.nsq).cmul e)) fun x => ?_).trans ?_
  --> x : Cf 14
  --> ⊢ ∑ i, ed (pot v K e) (Φ i) x = (∑ i, ∑ σ, tau i (Φ σ) x) * (1 / 2) + ∑ i, v (x i) * ∑ σ, ‖Φ σ x‖ ^ 2 + ∑ i, ∑ i_1 < i, K (x i) (x i_1) * ∑ σ, ‖Φ σ x‖ ^ 2 + e * ∑ i, ‖Φ i x‖ ^ 2
  · simp only [ed, pot, sum_add_distrib, ← sum_mul, ← mul_sum]; rw [sum_comm]; /-> ⊢ (∑ y, ∑ x_1, tau y (Φ x_1) x) * (1 / 2) + (∑ i, v (x i) + ∑ i, ∑ j < i, K (x i) (x j) + e) * ∑ i, ‖Φ i x‖ ^ 2 = (∑ i, ∑ σ, tau i (Φ σ) x) * (1 / 2) + (∑ i, v (x i)) * ∑ i, ‖Φ i x‖ ^ 2 + (∑ i, ∑ i_1 < i, K (x i) (x i_1)) * ∑ i, ‖Φ i x‖ ^ 2 + e * ∑ i, ‖Φ i x‖ ^ 2 -/ ring
  --> ⊢ (((∑ i, ∑ σ, ∫ (x : Cf 14), tau 0 (Φ σ) x) * (1 / 2) + ∑ i, …) + ∑ i, ∑ i < i, …) + e * ∑ i, ∫ (x : Cf 14), ‖Φ i x‖ ^ 2 = (((7 * ∑ σ, ∫ (x : Cf 14), tau 0 (Φ σ) x) + 14 * ∑ σ, ∫ (x : Cf 14), v (x 0) * ‖Φ σ x‖ ^ 2) + 91 * ∑ σ, ∫ (x : Cf 14), K (x 0) (x 1) * ‖Φ σ x‖ ^ 2) + e * ∑ σ, ∫ (x : Cf 14), ‖Φ σ x‖ ^ 2
  · have c (r : ℝ) : ∑ i : Fin 14, ∑ j ∈ Iio i, r = 91 * r := by simp [Fin.sum_univ_succ]; ring
    have d (r : ℝ) : ∑ i : Fin 14, r = 14 * r := by simp
    rw [c, d, d]; /-> ⊢ (((14 * ∑ σ, ∫ (x : Cf 14), tau 0 (Φ σ) x) * (1 / 2) + …) + …) + e * ∑ i, ∫ (x : Cf 14), ‖Φ i x‖ ^ 2 = (((7 * ∑ σ, ∫ (x : Cf 14), tau 0 (Φ σ) x) + 14 * ∑ σ, ∫ (x : Cf 14), v (x 0) * ‖Φ σ x‖ ^ 2) + 91 * ∑ σ, ∫ (x : Cf 14), K (x 0) (x 1) * ‖Φ σ x‖ ^ 2) + e * ∑ σ, ∫ (x : Cf 14), ‖Φ σ x‖ ^ 2 -/ ring
end Gds

lemma ex_AS {n} (σ0 : Sg n) (ψ : Cf n → ℝ) (hP : ∀ i j, i ≠ j → σ0 i = σ0 j → ∀ x, ψ (x ∘ Equiv.swap i j) = -ψ x) {r : ℝ} (hr : 0 ≤ r) :
    ∃ (c : Sg n → ℝ) (π : Sg n → Equiv.Perm (Fin n)), AS (fun σ x => c σ * ψ (x ∘ π σ)) ∧ ∑ σ, c σ^2 = r := by
  obtain ⟨sg, s1, sm, sw, s0⟩ : ∃ sg : Equiv.Perm (Fin n) → ℝ, sg 1 = 1 ∧ (∀ a b, sg (a * b) = sg a * sg b) ∧ (∀ i j, i ≠ j → sg (.swap i j) = -1) ∧ ∀ a, sg a ≠ 0 :=
    ⟨fun π => (π.sign : ℤ), by simp, by simp, by simp +contextual, by simp⟩
  have k (m) : ∀ π : Equiv.Perm (Fin n), π.support.card < m → (∀ i, σ0 (π i) = σ0 i) → ∀ x, sg π * ψ (x ∘ π) = ψ x := by
    induction m with
    --> ⊢ ∀ (π : Equiv.Perm (Fin n)), #π.support < 0 → …
    | zero => simp
    | succ m ih =>
      --> ih : ∀ (π : Equiv.Perm (Fin n)), #π.support < m → (∀ (i : Fin n), σ0 (π i) = σ0 i) → ∀ (x : Fin n → Space), sg π * ψ (x ∘ ⇑π) = ψ x
      --> ⊢ ∀ (π : Equiv.Perm (Fin n)), #π.support < m + 1 → …
      intro π hm h x
      --> π : Equiv.Perm (Fin n);  hm : #π.support < m + 1;  h : ∀ (i : Fin n), σ0 (π i) = σ0 i
      --> x : Fin n → Space
      by_cases e : π = 1
      --> e : π = 1
      · simp [e, s1]
      --> e : ¬π = 1
      obtain ⟨i, hi⟩ : ∃ i, π i ≠ i := by simpa [Equiv.ext_iff] using e
      have := ih (.swap i (π i) * π) (by have := π.card_support_swap_mul hi; omega) (fun j => by
        --> j : Fin n  ⊢ σ0 ((Equiv.swap i (π i) * π) j) = σ0 j
        rw [Equiv.Perm.mul_apply, Equiv.apply_swap_eq_self (h i).symm, h]) (x ∘ Equiv.swap i (π i))
      --> this : sg (Equiv.swap i (π i) * π) * ψ ((x ∘ ⇑(Equiv.swap i (π i))) ∘ ⇑(Equiv.swap i (π i) * π)) = ψ (x ∘ ⇑(Equiv.swap i (π i)))
      rw [hP _ _ hi.symm (h i).symm, sm, sw _ _ hi.symm] at this
      --> this : -1 * sg π * ψ ((x ∘ ⇑(Equiv.swap i (π i))) ∘ ⇑(Equiv.swap i (π i) * π)) = -ψ x
      simpa [Function.comp_def] using this
  have ex (σ : Sg n) : ∃ (c : ℝ) (π : Equiv.Perm (Fin n)), (c = 0 ↔ ∀ ρ : Equiv.Perm (Fin n), σ ∘ ρ ≠ σ0) ∧ ∀ ρ : Equiv.Perm (Fin n), σ ∘ ρ = σ0 → ∀ x : Cf n, c * ψ (x ∘ π) = sg ρ * ψ (x ∘ ρ) := by
    by_cases h : ∀ ρ : Equiv.Perm (Fin n), σ ∘ ρ ≠ σ0
    --> h : ∀ (ρ : Equiv.Perm (Fin n)), σ ∘ ⇑ρ ≠ σ0
    · exact ⟨0, 1, by simp [h], by simp [h]⟩
    --> h : ¬∀ (ρ : Equiv.Perm (Fin n)), σ ∘ ⇑ρ ≠ σ0
    obtain ⟨π, hπ⟩ := not_forall_not.1 h
    --> π : Equiv.Perm (Fin n);  hπ : σ ∘ ⇑π = σ0
    refine ⟨sg π, π, iff_of_false (s0 π) h, fun ρ hρ x => ?_⟩
    --> ρ : Equiv.Perm (Fin n);  hρ : σ ∘ ⇑ρ = σ0;  x : Cf n  ⊢ sg π * ψ (x ∘ ⇑π) = sg ρ * ψ (x ∘ ⇑ρ)
    obtain ⟨ρ, rfl⟩ := mul_left_surjective π ρ
    --> hρ : σ ∘ ⇑((fun x => π * x) ρ) = σ0
    --> ⊢ sg π * ψ (x ∘ ⇑π) = sg ((fun x => π * x) ρ) * ψ (x ∘ ⇑((fun x => π * x) ρ))
    rw [← k _ ρ (Nat.lt_succ_self _) (fun i => (congrFun hπ _).symm.trans (congrFun hρ i)), sm, mul_assoc]; /-> ⊢ sg π * (sg ρ * ψ ((x ∘ ⇑π) ∘ ⇑ρ)) = sg π * (sg ρ * ψ (x ∘ ⇑((fun x => π * x) ρ))) -/ rfl
  choose c π z e using ex
  --> c : Sg n → ℝ;  π : Sg n → Equiv.Perm (Fin n)
  --> z : ∀ (σ : Sg n), c σ = 0 ↔ ∀ (ρ : Equiv.Perm (Fin n)), σ ∘ ⇑ρ ≠ σ0
  --> e : ∀ (σ : Sg n) (ρ : Equiv.Perm (Fin n)), σ ∘ ⇑ρ = σ0 → ∀ (x : Cf n), c σ * ψ (x ∘ ⇑(π σ)) = sg ρ * ψ (x ∘ ⇑ρ)
  have p : 0 < ∑ σ, c σ^2 := sum_pos' (fun _ _ => sq_nonneg _) ⟨σ0, mem_univ _, sq_pos_iff.2 fun h => (z _).1 h 1 rfl⟩
  refine ⟨fun σ => √(r/∑ σ, c σ^2) * c σ, π, fun i j ne σ x => ?_, by simp only [mul_pow, ← mul_sum]; rw [Real.sq_sqrt (by positivity)]; /-> ⊢ (r / ∑ σ, c σ ^ 2) * ∑ i, c i ^ 2 = r -/ field_simp⟩
  --> i j : Fin n;  ne : i ≠ j;  σ : Fin n → Fin 2;  x : Fin n → Space
  --> ⊢ (fun σ x => (fun σ => √(r / ∑ σ, c σ ^ 2) * c σ) σ * ψ (x ∘ ⇑(π σ))) (σ ∘ ⇑(Equiv.swap i j)) (x ∘ ⇑(Equiv.swap i j)) = -(fun σ x => (fun σ => √(r / ∑ σ, c σ ^ 2) * c σ) σ * ψ (x ∘ ⇑(π σ))) σ x
  simp only [mul_assoc]
  --> ⊢ √(r / ∑ σ, c σ ^ 2) * (c (σ ∘ ⇑(Equiv.swap i j)) * ψ ((x ∘ ⇑(Equiv.swap i j)) ∘ ⇑(π (σ ∘ ⇑(Equiv.swap i j))))) = -(√(r / ∑ σ, c σ ^ 2) * (c σ * ψ (x ∘ ⇑(π σ))))
  by_cases h : ∀ ρ : Equiv.Perm (Fin n), σ ∘ ρ ≠ σ0
  --> h : ∀ (ρ : Equiv.Perm (Fin n)), σ ∘ ⇑ρ ≠ σ0
  · rw [(z σ).2 h, (z (σ ∘ Equiv.swap i j)).2 fun ρ => by exact h (Equiv.swap i j * ρ)]; /-> ⊢ √(r / ∑ σ, c σ ^ 2) * (0 * …) = -(√(r / ∑ σ, c σ ^ 2) * (0 * ψ (x ∘ ⇑(π σ)))) -/ simp
  --> h : ¬∀ (ρ : Equiv.Perm (Fin n)), σ ∘ ⇑ρ ≠ σ0
  obtain ⟨ρ, hρ⟩ := not_forall_not.1 h
  --> ρ : Equiv.Perm (Fin n);  hρ : σ ∘ ⇑ρ = σ0
  obtain ⟨ρ, rfl⟩ := mul_left_surjective (Equiv.swap i j) ρ
  --> hρ : σ ∘ ⇑((fun x => Equiv.swap i j * x) ρ) = σ0
  rw [e σ _ hρ, e (σ ∘ Equiv.swap i j) ρ hρ, sm, sw _ _ ne]; /-> ⊢ √(r / ∑ σ, c σ ^ 2) * (sg ρ * ψ ((x ∘ ⇑(Equiv.swap i j)) ∘ ⇑ρ)) = -(√(r / ∑ σ, c σ ^ 2) * (-1 * sg ρ * ψ (x ∘ ⇑((fun x => Equiv.swap i j * x) ρ)))) -/ simp [Function.comp_assoc]
def sig0 : Sg 14 := fun i => if i.val < 7 then 0 else 1
lemma sig0_eq : ∀ i j, sig0 i = sig0 j ↔ (i.val < 7 ↔ j.val < 7) := by decide
lemma ex_sig0 (σ : Sg 14) (h : ∑ i, (σ i).val = 7) : ∃ π : Equiv.Perm (Fin 14), σ ∘ π = sig0 := by
  obtain ⟨π, m⟩ : ∃ π : Equiv.Perm (Fin 14), Monotone (σ ∘ π) := ⟨_, Tuple.monotone_sort σ⟩
  rw [← Equiv.sum_comp π] at h
  --> h : ∑ i, ↑(σ (π i)) = 7
  refine ⟨π, funext fun i => ?_⟩
  --> i : Fin 14  ⊢ (σ ∘ ⇑π) i = sig0 i
  have m' {a b} (h : a ≤ b) : (σ (π a)).val ≤ (σ (π b)).val := m h
  have a : ∑ j, (if i ≤ j then (σ (π i)).val else 0) ≤ 7 := h ▸ sum_le_sum fun j _ => by split_ifs with c; /-> j : Fin 14;  x✝ : j ∈ univ;  c : i ≤ j  ⊢ ↑(σ (π i)) ≤ ↑(σ (π j)) -/ exacts [m' c, by omega]
  have b : 7 ≤ ∑ j, (if j ≤ i then (σ (π i)).val else 1) := h ▸ sum_le_sum fun j _ => by split_ifs with c; /-> j : Fin 14;  x✝ : j ∈ univ;  c : j ≤ i  ⊢ ↑(σ (π j)) ≤ ↑(σ (π i)) -/ exacts [m' c, by omega]
  have k : ∀ (i : Fin 14) (s : Fin 2), ∑ j, (if i ≤ j then s.val else 0) ≤ 7 → 7 ≤ ∑ j, (if j ≤ i then s.val else 1) → s = sig0 i := by decide
  exact k i _ a b

def Cv (F : ℝ → Cf 14 → ℝ) : Prop := ∃ v : ℝ → ℝ, Continuous v ∧ ∀ ε, HI (F ε) (v ε)
lemma Cv.add {F G} (h : Cv F) (k : Cv G) : Cv fun ε x => F ε x + G ε x := by
  obtain ⟨v, a, b⟩ := h; obtain ⟨w, c, d⟩ := k; /-> v : ℝ → ℝ;  a : Continuous v;  b : ∀ (ε : ℝ), HI (F ε) (v ε);  w : ℝ → ℝ;  c : Continuous w;  d : ∀ (ε : ℝ), HI (G ε) (w ε) -/ exact ⟨_, a.add c, fun ε => (b ε).add (d ε)⟩
lemma Cv.eps {F} (h : Cv F) : Cv fun ε x => ε * F ε x := by
  obtain ⟨v, a, b⟩ := h; /-> v : ℝ → ℝ;  a : Continuous v;  b : ∀ (ε : ℝ), HI (F ε) (v ε) -/ exact ⟨_, continuous_id.mul a, fun ε => (b ε).cmul ε⟩
lemma Cv.sum {ι : Type} [Fintype ι] {F : ι → _} (h : ∀ i, Cv (F i)) : Cv fun ε x => ∑ i, F i ε x := by
  choose v a b using h; /-> v : ι → ℝ → ℝ;  a : ∀ (i : ι), Continuous (v i);  b : ∀ (i : ι) (ε : ℝ), HI (F i ε) (v i ε) -/ exact ⟨_, continuous_finset_sum univ fun i _ => a i, fun ε => .sum _ fun i _ => b i ε⟩
lemma Cv.base {b g : Cf 14 → ℝ} (c : Continuous b) (d : DN b) (i : Integrable g) : Cv fun ε x => b (ε • x) * g x := by
  obtain ⟨C, h⟩ := d.bd
  --> C : ℝ;  h : ∀ (x : Cf 14), ‖b x‖ ≤ C
  have k (ε : ℝ) : Integrable fun x => b (ε • x) * g x := i.bdd_mul (Continuous.aestronglyMeasurable (by fun_prop)) (ae_of_all _ fun _ => h _)
  exact ⟨_, continuous_of_dominated (fun ε => (k ε).1) (fun ε => ae_of_all _ fun x => norm_mul_le_of_le (h _) le_rfl) (i.norm.const_mul C) (ae_of_all _ fun x => by fun_prop), fun ε => .of (k ε)⟩
def LB (V : Cf 14 → ℝ) (B : ℝ) : Prop := ∀ ψ : Cf 14 → ℝ, ContDiff ℝ ∞ ψ → HasCompactSupport ψ → Pauli 7 ψ → ∫ x, ψ x^2 = 1 → B ≤ ∫ x, ed V ψ x
lemma LB.cs {V B} (h : LB V B) {f : Cf 14 → ℝ} (c : ContDiff ℝ ∞ f) (s : HasCompactSupport f) (p : Pauli 7 f) : B * ∫ x, ‖f x‖^2 ≤ ∫ x, ed V f x := by
  have g := Gd.of_cs c s
  --> g : Gd f
  obtain z | z := (show 0 ≤ ∫ x, ‖f x‖^2 by positivity).eq_or_lt
  --> z : 0 = ∫ (x : Cf 14), ‖f x‖ ^ 2
  · have : f = 0 := (c.continuous.ae_eq_iff_eq volume continuous_zero).1 (((integral_eq_zero_iff_of_nonneg (fun x => sq_nonneg _) g.dn.nsq).1 z.symm).mono (by simp))
    simp [this, ed, tau, DD]
  --> z : 0 < ∫ (x : Cf 14), ‖f x‖ ^ 2
  obtain ⟨a, ha⟩ : ∃ a : ℝ, a^2 = (∫ x, ‖f x‖^2)⁻¹ := ⟨_, Real.sq_sqrt (by positivity)⟩
  have := h (fun x => a * f x) (g.cmul a).cd s.mul_left (fun i j a b x => by simp [p i j a b]) (by simpa [mul_pow, integral_const_mul, ha] using inv_mul_cancel₀ z.ne')
  --> this : B ≤ ∫ (x : Cf 14), ed V (fun x => a * f x) x
  have e (x) : ed V (fun x => a * f x) x = a^2 * ed V f x := by simp only [ed, tau, DD, g.dcmul, norm_mul, mul_pow, ← mul_sum, Real.norm_eq_abs a, sq_abs]; /-> ⊢ (a ^ 2 * ∑ i, ∑ i_1, ‖(fderiv ℝ f x) (Pi.single i (EuclideanSpace.single i_1 1))‖ ^ 2) * (1 / 2) + V x * (a ^ 2 * ‖f x‖ ^ 2) = a ^ 2 * ((∑ i, ∑ k, ‖(fderiv ℝ f x) (Pi.single i (EuclideanSpace.single k 1))‖ ^ 2) * (1 / 2) + V x * ‖f x‖ ^ 2) -/ ring
  simp only [e, integral_const_mul, ha] at this
  --> this : B ≤ (∫ (x : Cf 14), ‖f x‖ ^ 2)⁻¹ * ∫ (a : Cf 14), ed V f a
  rwa [le_inv_mul_iff₀ z, mul_comm] at this
lemma LB.gd {V B} (h : LB V B) (hV : Adm V) {f : Cf 14 → ℝ} (g : Gd f) (p : Pauli 7 f) : B * ∫ x, ‖f x‖^2 ≤ ∫ x, ed V f x := by
  obtain ⟨χ, c, s, z, sy⟩ : ∃ χ : Cf 14 → ℝ, ContDiff ℝ ∞ χ ∧ HasCompactSupport χ ∧ χ 0 = 1 ∧ ∀ (π : Equiv.Perm (Fin 14)) x, χ (x ∘ π) = χ x := by
    let b : ContDiffBump (0 : Space) := ⟨1, 2, one_pos, one_lt_two⟩
    refine ⟨fun x => ∏ i, b (x i), contDiff_prod fun i _ => b.contDiff.comp (contDiff_apply ℝ Space i), .intro (isCompact_univ_pi fun _ => b.hasCompactSupport) fun x hx => ?_,
      prod_eq_one fun i _ => b.one_of_mem_closedBall (by simp [b]), fun π x => Equiv.prod_comp π fun i => b (x i)⟩
    --> x : Cf 14;  hx : x ∉ Set.univ.pi fun x => tsupport ↑b  ⊢ ∏ i, ↑b (x i) = 0
    obtain ⟨i, hi⟩ := not_forall.1 (mt Set.mem_univ_pi.2 hx)
    --> i : Fin 14;  hi : x i ∉ tsupport ↑b
    exact prod_eq_zero (mem_univ i) (image_eq_zero_of_notMem_tsupport hi)
  have G := Gd.of_cs c s
  --> G : Gd χ
  have dc (i k) : Continuous (DD i k χ) := (c.continuous_fderiv (by simp)).clm_apply continuous_const
  have I {f : Cf 14 → ℝ} (g : Gd f) := (g.edi hV).sub ((HI.of g.dn.nsq).cmul B)
  --> I : ∀ {f : Cf 14 → ℝ}, Gd f → HI (fun x => ed V f x - B * ‖f x‖ ^ 2) ((∫ (x : Cf 14), ed V f x) - B * ∫ (x : Cf 14), ‖f x‖ ^ 2)
  obtain ⟨v, a, b⟩ := (Cv.base (b := fun x => χ x * χ x) (c.continuous.mul c.continuous) (G.dn.mul G.dn) (I g).1).add (Cv.sum fun i => Cv.sum fun k =>
    (Cv.base (b := fun x => χ x * DD i k χ x) (g := fun x => f x * DD i k f x) (c.continuous.mul (dc i k)) (G.dn.mul (G.dd _)) (g.dn.mul (g.dd _)).int).eps.add
    (Cv.base (b := fun x => DD i k χ x * DD i k χ x) ((dc i k).mul (dc i k)) ((G.dd _).mul (G.dd _)) ((g.dn.mul g.dn).cmul (1/2)).int).eps.eps)
  --> v : ℝ → ℝ;  a : Continuous v
  --> b : ∀ (ε : ℝ), HI ((fun ε x => χ (ε • x) * χ (ε • x) * (ed V f x - B * ‖f x‖ ^ 2) + ∑ i, ∑ i_1, (ε * (χ (ε • x) * DD i i_1 χ (ε • x) * (f x * DD i i_1 f x)) + ε * (ε * (DD i i_1 χ (ε • x) * DD i i_1 χ (ε • x) * (1 / 2 * (f x * f x)))))) ε) (v ε)
  have v0 := (b 0).uniq (I g) fun x => by simp [z]
  --> v0 : v 0 = (∫ (x : Cf 14), ed V f x) - B * ∫ (x : Cf 14), ‖f x‖ ^ 2
  rw [← sub_nonneg, ← v0]
  --> ⊢ 0 ≤ v 0
  refine ge_of_tendsto (a.continuousWithinAt (s := {0}ᶜ) (x := 0)).tendsto (eventually_nhdsWithin_of_forall fun ε (hε : ε ≠ 0) => ?_)
  --> ε : ℝ;  hε : ε ≠ 0  ⊢ 0 ≤ v ε
  have c' : ContDiff ℝ ∞ fun x => χ (ε • x) * f x := (c.comp (contDiff_const_smul ε)).mul g.cd
  have s' : HasCompactSupport fun x => χ (ε • x) * f x := (s.comp_smul hε).mul_right
  have d (i k x) : DD i k (fun x => χ (ε • x) * f x) x = χ (ε • x) * DD i k f x + f x * (ε * DD i k χ (ε • x)) := by
    have : HasFDerivAt (fun x => χ (ε • x) * f x) _ x := ((G.der _).comp x ((hasFDerivAt_id x).const_smul ε)).mul (g.der x)
    --> this : HasFDerivAt (fun x => χ (ε • x) * f x) ((χ ∘ (ε • id)) x • fderiv ℝ f x + f x • fderiv ℝ χ ((ε • id) x) ∘SL (ε • ContinuousLinearMap.id ℝ (Cf 14))) x
    simp [DD, this.fderiv]
  rw [(b ε).uniq (I (.of_cs c' s')), sub_nonneg]
  --> ⊢ B * ∫ (x : Cf 14), ‖χ (ε • x) * f x‖ ^ 2 ≤ ∫ (x : Cf 14), ed V (fun x => χ (ε • x) * f x) x
  · exact h.cs c' s' fun i j a b x => by rw [p i j a b, ← sy (.swap i j) (ε • x), mul_neg]; /-> i j : Fin 14;  a : i ≠ j;  b : ↑i < 7 ↔ ↑j < 7;  x : Fin 14 → Space  ⊢ -(χ (ε • x ∘ ⇑(Equiv.swap i j)) * f x) = -(χ ((ε • x) ∘ ⇑(Equiv.swap i j)) * f x) -/ rfl
  --> ⊢ ∀ (x : Cf 14), (fun ε x => χ (ε • x) * χ (ε • x) * (ed V f x - B * ‖f x‖ ^ 2) + ∑ i, ∑ i_1, (ε * (χ (ε • x) * DD i i_1 χ (ε • x) * (f x * DD i i_1 f x)) + ε * (ε * (DD i i_1 χ (ε • x) * DD i i_1 χ (ε • x) * (1 / 2 * (f x * f x)))))) ε x = ed V (fun x => χ (ε • x) * f x) x - B * ‖χ (ε • x) * f x‖ ^ 2
  intro x
  --> x : Cf 14
  simp only [ed, tau, d, Real.norm_eq_abs, sq_abs]
  --> ⊢ χ (ε • x) * χ (ε • x) * ((∑ i, ∑ x_1, DD i x_1 f x ^ 2) * (1 / 2) + V x * f x ^ 2 - B * f x ^ 2) + … = (∑ i, ∑ x_1, (χ (ε • x) * DD i x_1 f x + f x * (ε * DD i x_1 χ (ε • x))) ^ 2) * (1 / 2) + V x * (χ (ε • x) * f x) ^ 2 - B * (χ (ε • x) * f x) ^ 2
  have : (∑ i, ∑ k, (χ (ε • x) * DD i k f x + f x * (ε * DD i k χ (ε • x)))^2) = χ (ε • x)^2 * ∑ i, ∑ k, DD i k f x^2 + 2 * ∑ i, ∑ k, (ε * (χ (ε • x) * DD i k χ (ε • x) * (f x * DD i k f x)) + ε * (ε * (DD i k χ (ε • x) * DD i k χ (ε • x) * (1/2 * (f x * f x))))) := by
    simp only [mul_sum, ← sum_add_distrib]; /-> ⊢ … = ∑ x_1, ∑ x_2, (χ (ε • x) ^ 2 * DD x_1 x_2 f x ^ 2 + 2 * (ε * (χ (ε • x) * DD x_1 x_2 χ (ε • x) * (f x * DD x_1 x_2 f x)) + ε * (ε * (DD x_1 x_2 χ (ε • x) * DD x_1 x_2 χ (ε • x) * (1 / 2 * (f x * f x)))))) -/ exact sum_congr rfl fun _ _ => sum_congr rfl fun _ _ => by ring
  rw [this]; /-> ⊢ … = (χ (ε • x) ^ 2 * ∑ i, ∑ k, DD i k f x ^ 2 + 2 * ∑ i, ∑ k, (ε * (χ (ε • x) * DD i k χ (ε • x) * (f x * DD i k f x)) + ε * (ε * (DD i k χ (ε • x) * DD i k χ (ε • x) * (1 / 2 * (f x * f x)))))) * (1 / 2) + V x * (χ (ε • x) * f x) ^ 2 - B * (χ (ε • x) * f x) ^ 2 -/ ring
lemma LB.all {V B} (h : LB V B) (hV : Adm V) (sy : ∀ (π : Equiv.Perm (Fin 14)) x, V (x ∘ π) = V x) {Φ : Sg 14 → Cf 14 → ℂ} (g : ∀ σ, Gd (Φ σ)) (a : AS Φ)
    (z : ∀ σ : Sg 14, ∑ i, (σ i).val ≠ 7 → Φ σ = 0) (σ) : B * ∫ x, ‖Φ σ x‖^2 ≤ ∫ x, ed V (Φ σ) x := by
  by_cases s : ∑ i, (σ i).val = 7
  swap; /-> s : ¬∑ i, ↑(σ i) = 7 -/ · simp [z σ s, ed, tau, DD]
  --> s : ∑ i, ↑(σ i) = 7
  obtain ⟨π, e⟩ := ex_sig0 σ s
  --> π : Equiv.Perm (Fin 14);  e : σ ∘ ⇑π = sig0
  obtain ⟨c, c1, b⟩ := a.perm π
  --> c : ℂ;  c1 : ‖c‖ = 1;  b : ∀ (σ : Sg 14), Φ σ = fun x => c * Φ (σ ∘ ⇑π) (x ∘ ⇑π)
  have G := g sig0
  --> G : Gd (Φ sig0)
  rw [b σ, e, G.ed_perm sy, G.n_perm, c1]
  --> ⊢ B * (1 ^ 2 * ∫ (x : Cf 14), ‖Φ sig0 x‖ ^ 2) ≤ 1 ^ 2 * ∫ (x : Cf 14), ed V (Φ sig0) x
  have p (L : ℂ →L[ℝ] ℝ) : Pauli 7 fun x => L (Φ sig0 x) := fun i j ne k x => by
    --> L : ℂ →L[ℝ] ℝ;  i j : Fin 14;  ne : i ≠ j;  k : ↑i < 7 ↔ ↑j < 7;  x : Fin 14 → Space
    --> ⊢ (fun x => L (Φ sig0 x)) (x ∘ ⇑(Equiv.swap i j)) = -(fun x => L (Φ sig0 x)) x
    dsimp only; rw [← map_neg, ← a i j ne]; congr 2; /-> ⊢ sig0 = sig0 ∘ ⇑(Equiv.swap i j) -/ exact funext fun l => (Equiv.apply_swap_eq_self ((sig0_eq i j).2 k) l).symm
  have e1 := (G.edi hV).uniq ((G.re.edi hV).add (G.im.edi hV)) fun x => by rw [ed, nsq_ri]; simp only [ed, G.tau_ri, sum_add_distrib]; /-> x : Cf 14  ⊢ (∑ x_1, tau x_1 (fun x => RCLike.reCLM (Φ sig0 x)) x + ∑ x_1, tau x_1 (fun x => RCLike.imCLM (Φ sig0 x)) x) * (1 / 2) + V x * (‖RCLike.reCLM (Φ sig0 x)‖ ^ 2 + ‖RCLike.imCLM (Φ sig0 x)‖ ^ 2) = (∑ x_1, tau x_1 (fun x => RCLike.reCLM (Φ sig0 x)) x) * (1 / 2) + V x * ‖RCLike.reCLM (Φ sig0 x)‖ ^ 2 + ((∑ x_1, tau x_1 (fun x => RCLike.imCLM (Φ sig0 x)) x) * (1 / 2) + V x * ‖RCLike.imCLM (Φ sig0 x)‖ ^ 2) -/ ring
  --> e1 : ∫ (x : Cf 14), ed V (Φ sig0) x = (∫ (x : Cf 14), ed V (fun x => RCLike.reCLM (Φ sig0 x)) x) + ∫ (x : Cf 14), ed V (fun x => RCLike.imCLM (Φ sig0 x)) x
  have e2 := (HI.of G.dn.nsq).uniq ((HI.of G.re.dn.nsq).add (HI.of G.im.dn.nsq)) fun x => nsq_ri _
  --> e2 : ∫ (x : Cf 14), ‖Φ sig0 x‖ ^ 2 = (∫ (x : Cf 14), ‖RCLike.reCLM (Φ sig0 x)‖ ^ 2) + ∫ (x : Cf 14), ‖RCLike.imCLM (Φ sig0 x)‖ ^ 2
  rw [e1, e2]; /-> ⊢ B * (1 ^ 2 * ((∫ (x : Cf 14), ‖RCLike.reCLM (Φ sig0 x)‖ ^ 2) + ∫ (x : Cf 14), ‖RCLike.imCLM (Φ sig0 x)‖ ^ 2)) ≤ 1 ^ 2 * ((∫ (x : Cf 14), ed V (fun x => RCLike.reCLM (Φ sig0 x)) x) + ∫ (x : Cf 14), ed V (fun x => RCLike.imCLM (Φ sig0 x)) x) -/ linarith [h.gd hV G.re (p _), h.gd hV G.im (p _)]
end
end

/-! ## Ener -/
section
noncomputable section
open MeasureTheory Finset ComplexConjugate
open scoped ContDiff

inductive CAR.Gen {V : Type} [AddCommGroup V] [Module ℝ V] {L : ℕ} (C : CAR V L) (Ω : V) : ℤ → V → Prop
  | vac : Gen C Ω 0 Ω
  | zero (k) : Gen C Ω k 0
  | add {k F G} : Gen C Ω k F → Gen C Ω k G → Gen C Ω k (F + G)
  | smul {k F} (r : ℝ) : Gen C Ω k F → Gen C Ω k (r • F)
  | cr {k F p} (s : Fin 2) : p < L → Gen C Ω k F → Gen C Ω (k + s.val) (C.c p s F)

namespace Fo
def emb (n) (Φ : Sg n → Cf n → ℂ) (d : ∀ σ, DN (Φ σ)) (a : AS Φ) : FV := ⟨Function.update (0 : Fk) n Φ, fun m => by
  --> ⊢ (∀ (σ : Sg m), DN (Function.update 0 n Φ m σ)) ∧ AS (Function.update 0 n Φ m)
  by_cases h : m = n
  --> h : m = n
  · subst h; rw [Function.update_self]; /-> Φ : Sg m → Cf m → ℂ;  d : ∀ (σ : Sg m), DN (Φ σ)  ⊢ (∀ (σ : Sg m), DN (Φ σ)) ∧ AS Φ -/ exact ⟨d, a⟩
  --> h : ¬m = n
  · rw [Function.update_of_ne h]; /-> ⊢ (∀ (σ : Sg m), DN (0 m σ)) ∧ AS (0 m) -/ exact FV.zero_mem m⟩
def vac : FV := emb 0 (fun _ _ => 1) (fun _ => ⟨measurable_const, 1, by simp [wN]⟩) fun i => i.elim0
lemma sl_vac (s y) : sl s y vac = 0 := by ext; /-> x✝² : ℕ;  x✝¹ : Sg x✝²;  x✝ : Cf x✝²  ⊢ ↑((sl s y) vac) x✝² x✝¹ x✝ = ↑0 x✝² x✝¹ x✝ -/ simp [sl_ap, vac, emb]
lemma an_vac {e} (he : Dom e) (s) : an he s vac = 0 := by ext; /-> x✝² : ℕ;  x✝¹ : Sg x✝²;  x✝ : Cf x✝²  ⊢ ↑((an he s) vac) x✝² x✝¹ x✝ = ↑0 x✝² x✝¹ x✝ -/ simp [an_ap, vac, emb]
lemma ic_vac : (ic 0 vac vac).re = 1 := by simp [ic_self, vac, emb, Measure.real, volume_pi]
lemma den2 (n s t) (F : FV) (K : Space → Space → ℝ) (h : ∀ σ, Integrable fun x => K (x 0) (x 1) * ‖F.1 (n+2) σ x‖^2) :
    HI (fun z : Space × Space => K z.1 z.2 * (ic n (sl t z.2 (sl s z.1 F)) (sl t z.2 (sl s z.1 F))).re) ((n.factorial : ℝ)⁻¹ * ∑ σ, ∫ x, K (x 0) (x 1) * ‖F.1 (n+2) (cs s (cs t σ)) x‖^2) := by
  have m : MeasurePreserving fun z : (Space × Space) × Cf n => cs z.1.1 (cs z.1.2 z.2) :=
    (cs_mp (n+1)).comp (((MeasurePreserving.id (volume : Measure Space)).prod (cs_mp n)).comp (measurePreserving_prodAssoc volume volume volume))
  have e (y z : Space) (x : Cf n) : cs y (cs z x) 1 = z := rfl
  exact ((HI.sum univ fun σ _ => ((HI.of (h (cs s (cs t σ)))).comp m).left).cmul _).congr (fun y => by
    --> y : Space × Space
    --> ⊢ (↑n.factorial)⁻¹ * ∑ i, ∫ (y_1 : Cf n), K (cs (y, y_1).1.1 (cs (y, y_1).1.2 (y, y_1).2) 0) (cs (y, y_1).1.1 (cs (y, y_1).1.2 (y, y_1).2) 1) * ‖↑F (n + 2) (cs s (cs t i)) (cs (y, y_1).1.1 (cs (y, y_1).1.2 (y, y_1).2))‖ ^ 2 = K y.1 y.2 * (((ic n) ((sl t y.2) ((sl s y.1) F))) ((sl t y.2) ((sl s y.1) F))).re
    simp only [cs0, e, integral_const_mul, ic_self, sl_ap, ← mul_sum]; ring) rfl
end Fo

def Baz (N M : ℕ) (X R : ℕ × ℕ → ℕ × ℕ → ℝ) (g : ℕ → ℕ → ℕ → ℕ → ℝ) : ℝ := 2 * ∑ I ∈ sq2 N N, ∑ J ∈ sq2 M M, X I J * g I.1 I.2 J.1 J.2
  - ∑ I ∈ sq2 N N, ∑ I' ∈ sq2 N N, R I I' * ∑ J' ∈ sq2 M M, X I' J' * ∑ J ∈ sq2 M M, X I J * g J.1 J.2 J'.1 J'.2
namespace ON
open Fo
variable {L : ℕ} (E : ON L)
def cf (p : ℕ) (u : Space → ℝ) : ℂ := ∫ y, conj (E.e p y) * u y
def Two (N : ℕ) (R : Space → Space → ℝ) (A : ℕ × ℕ → ℕ × ℕ → ℝ) : Prop := Ker R ∧ ∀ I ∈ sq2 N N, ∀ J ∈ sq2 N N,
  kf (fun x y => (R x y : ℂ)) (fun x => conj (E.e I.1 x) * E.e J.1 x) (fun x => conj (E.e I.2 x) * E.e J.2 x) = A I J
lemma two_hi {N R A} (h : E.Two N R A) : ∀ I ∈ sq2 N N, ∀ J ∈ sq2 N N,
    HI (fun z : Space × Space => (R z.1 z.2 : ℂ) * (conj (E.e I.1 z.1 * E.e I.2 z.2) * (E.e J.1 z.1 * E.e J.2 z.2))) (A I J : ℂ) := fun I hI J hJ => by
  --> ⊢ HI (fun z => ↑(R z.1 z.2) * ((starRingEnd ℂ) (E.e I.1 z.1 * E.e I.2 z.2) * (E.e J.1 z.1 * E.e J.2 z.2))) ↑(A I J)
  obtain ⟨⟨m, C, b⟩, h⟩ := h
  --> h : ∀ I ∈ sq2 N N, ∀ J ∈ sq2 N N, (kf (fun x y => ↑(R x y)) (fun x => (starRingEnd ℂ) (E.e I.1 x) * E.e J.1 x) fun x => (starRingEnd ℂ) (E.e I.2 x) * E.e J.2 x) = ↑(A I J)
  --> m : Measurable fun z => R z.1 z.2;  C : ℝ;  b : ∀ (x y : Space), ‖R x y‖ ≤ C
  have d (p q) := ((E.sm p).dom.cj.mul (E.sm q).dom).int
  --> d : ∀ (p q : ℕ), Integrable (fun x => (starRingEnd ℂ) (E.e p x) * E.e q x) volume
  exact (HI.of (α := Space × Space) (((d I.1 J.1).mul_prod (d I.2 J.2)).bdd_mul (c := C) m.complex_ofReal.aestronglyMeasurable (ae_of_all _ fun z => by simpa using b _ _))).congr (fun z => by rw [map_mul]; ring) (h I hI J hJ)
lemma ip_eq (n F G) : (ic n F G).re = E.car.ip n F G := rfl
lemma a_eq (p s F) : an (E.sm p).dom s F = E.car.a p s F := rfl
lemma low1 {n} (Ψ : FV) (s σ) {f : Cf (n+1) → ℝ} (g : Gd f) (e : ∀ x, Ψ.1 (n+1) (cs s σ) x = f x) {v : Space → ℝ} (hv : Adm fun x : Cf (n+1) => v (x 0)) {μ : ℝ} {O : ℕ → ℕ → ℝ}
    (h : ∀ u, Sm u → μ * ov u u + ∑ p ∈ range L, ∑ q ∈ range L, O p q * (conj (E.cf p u) * E.cf q u).re ≤ gf u u/2 + pf v u u) :
    μ * (∫ x, ‖f x‖^2) + ∑ p ∈ range L, ∑ q ∈ range L, O p q * (∫ x, conj ((E.car.a p s Ψ).1 n σ x) * (E.car.a q s Ψ).1 n σ x).re ≤ (∫ x, tau 0 f x) * 2⁻¹ + ∫ x, v (x 0) * ‖f x‖^2 := by
  refine ((((HI.of g.dn.nsq).comp (cs_mp n)).right.cmul μ).add (HI.sum _ fun p _ => HI.sum _ fun q _ => (HI.of ((dn _ σ).cj.mul (dn _ σ)).int).re.cmul _)).le
    ((g.gfi.mulc _).add ((hv.hi g).comp (cs_mp n)).right) (ae_of_all _ fun x => ?_)
  --> x : Cf n
  --> ⊢ (μ * ∫ (x_1 : Space), ‖f (cs (x_1, x).1 (x_1, x).2)‖ ^ 2) + ∑ i ∈ range L, ∑ i_1 ∈ range L, O i i_1 * ((starRingEnd ℂ) (↑((E.car.a i s) Ψ) n σ x) * ↑((E.car.a i_1 s) Ψ) n σ x).re ≤ (gf (fun y => f (cs y x)) fun y => f (cs y x)) * 2⁻¹ + ∫ (x_1 : Space), v (cs (x_1, x).1 (x_1, x).2 0) * ‖f (cs (x_1, x).1 (x_1, x).2)‖ ^ 2
  simp only [← a_eq, an_ap, e, Real.norm_eq_abs, pow_two, abs_mul_abs_self]
  --> ⊢ (μ * ∫ (x_1 : Space), f (cs x_1 x) * f (cs x_1 x)) + ∑ x_1 ∈ range L, ∑ x_2 ∈ range L, O x_1 x_2 * ((starRingEnd ℂ) (∫ (y : Space), (starRingEnd ℂ) (E.e x_1 y) * ↑(f (cs y x))) * ∫ (y : Space), (starRingEnd ℂ) (E.e x_2 y) * ↑(f (cs y x))).re ≤ … + ∫ (x_1 : Space), v (cs x_1 x 0) * (f (cs x_1 x) * f (cs x_1 x))
  exact h _ (g.sm x)
theorem lower {v : Space → ℝ} {K R : Space → Space → ℝ} (hv : Adm fun x : Cf 14 => v (x 0)) (hK : Adm fun x : Cf 14 => K (x 0) (x 1)) (sy : ∀ x y, K x y = K y x) (e : ℝ) {μ : ℝ} {O : ℕ → ℕ → ℝ}
    (h : ∀ u, Sm u → μ * ov u u + ∑ p ∈ range L, ∑ q ∈ range L, O p q * (conj (E.cf p u) * E.cf q u).re ≤ gf u u/2 + pf v u u)
    (hKR : ∀ x y, 0 < ‖x - y‖ → 0 < R x y ∧ 1 ≤ K x y * R x y) {N A} (hR : E.Two N R A) (M X) {ψ : Cf 14 → ℝ} (g : Gd ψ) (hP : Pauli 7 ψ) (h1 : ∫ x, ψ x^2 = 1) :
    ∃ Ψ, E.car.ip 14 Ψ Ψ = 1 ∧ 14 * μ + ∑ p ∈ range L, ∑ q ∈ range L, O p q * E.car.g1 Ψ p q + Baz N M X A (E.car.g2 Ψ)/2 + e ≤ ∫ x, ed (pot v K e) ψ x := by
  obtain ⟨Φ, G, a, n1, n2⟩ : ∃ Φ : Sg 14 → Cf 14 → ℝ, (∀ σ, Gd (Φ σ)) ∧ AS Φ ∧ ∑ σ, ∫ x, ‖Φ σ x‖^2 = 87178291200 ∧ ∑ σ, ∫ x, ed (pot v K e) (Φ σ) x = 87178291200 * ∫ x, ed (pot v K e) ψ x := by
    obtain ⟨c, π, a, s⟩ := ex_AS sig0 ψ (fun i j a b => hP i j a ((sig0_eq i j).1 b)) (r := 87178291200) (by norm_num)
    --> c : Sg 14 → ℝ;  π : Sg 14 → Equiv.Perm (Fin 14);  a : AS fun σ x => c σ * ψ (x ∘ ⇑(π σ))
    --> s : ∑ σ, c σ ^ 2 = 87178291200
    refine ⟨_, fun σ => (g.perm (π σ)).cmul (c σ), a, ?_, ?_⟩
    --> ⊢ ∑ σ, ∫ (x : Cf 14), ‖c σ * ψ (x ∘ ⇑(π σ))‖ ^ 2 = 87178291200
    · simp only [g.n_perm]; /-> ⊢ ∑ x, ‖c x‖ ^ 2 * ∫ (x : Cf 14), ‖ψ x‖ ^ 2 = 87178291200 -/ simp only [Real.norm_eq_abs, sq_abs, h1, mul_one, s]
    --> ⊢ ∑ σ, ∫ (x : Cf 14), ed (pot v K e) (fun x => c σ * ψ (x ∘ ⇑(π σ))) x = …
    · simp only [g.ed_perm (pot_sym v K e sy), Real.norm_eq_abs, sq_abs, ← sum_mul, s]
  obtain ⟨Ψ, eΨ⟩ : ∃ Ψ : FV, ∀ σ x, Ψ.1 14 σ x = Φ σ x :=
    ⟨emb 14 (fun σ x => Φ σ x) (fun σ => (G σ).dn.mono (G σ).dn.1.complex_ofReal (by simp)) fun i j ne σ x => by simp [a i j ne], by simp [emb]⟩
  have nn (σ x) : ‖Ψ.1 14 σ x‖ = ‖Φ σ x‖ := by rw [eΨ, Complex.norm_real]
  refine ⟨Ψ, by rw [← ip_eq, ic_self]; simp only [nn, n1]; norm_num [Nat.factorial], ?_⟩
  --> ⊢ 14 * μ + ∑ p ∈ range L, ∑ q ∈ range L, O p q * E.car.g1 Ψ p q + Baz N M X A (E.car.g2 Ψ) / 2 + e ≤ ∫ (x : Cf 14), ed (pot v K e) ψ x
  rw [decomp hv hK e G a] at n2
  --> n2 : (((7 * ∑ σ, ∫ (x : Cf 14), tau 0 (Φ σ) x) + 14 * ∑ σ, ∫ (x : Cf 14), v (x 0) * ‖Φ σ x‖ ^ 2) + 91 * ∑ σ, ∫ (x : Cf 14), K (x 0) (x 1) * ‖Φ σ x‖ ^ 2) + e * ∑ σ, ∫ (x : Cf 14), ‖Φ σ x‖ ^ 2 = …
  have o1 : μ * (∑ σ, ∫ x, ‖Φ σ x‖^2) + 6227020800 * ∑ p ∈ range L, ∑ q ∈ range L, O p q * E.car.g1 Ψ p q ≤ (∑ σ, ∫ x, tau 0 (Φ σ) x) * 2⁻¹ + ∑ σ, ∫ x, v (x 0) * ‖Φ σ x‖^2 := by
    have k (s) := sum_le_sum (s := univ) fun σ _ => E.low1 (n := 13) Ψ s σ (G _) (eΨ _) hv h
    --> k : ∀ (s : Fin 2), ∑ i, ((μ * ∫ (x : Cf (13 + 1)), ‖Φ (cs s i) x‖ ^ 2) + ∑ p ∈ range L, ∑ q ∈ range L, O p q * (∫ (x : Cf 13), (starRingEnd ℂ) (↑((E.car.a p s) Ψ) 13 i x) * ↑((E.car.a q s) Ψ) 13 i x).re) ≤ ∑ i, ((∫ (x : Cf (13 + 1)), tau 0 (Φ (cs s i)) x) * 2⁻¹ + ∫ (x : Cf (13 + 1)), v (x 0) * ‖Φ (cs s i) x‖ ^ 2)
    have r (F G : FV) : ∑ σ, (∫ x, conj (F.1 13 σ x) * G.1 13 σ x).re = 6227020800 * E.car.ip 13 F G := by
      rw [← ip_eq, ← Complex.re_sum, ← Complex.re_ofReal_mul, ic_ap, ← mul_assoc]; /-> ⊢ (∑ i, ∫ (x : Cf 13), (starRingEnd ℂ) (↑F 13 i x) * ↑G 13 i x).re = (↑6227020800 * (↑(Nat.factorial 13))⁻¹ * ∑ σ, ∫ (x : Cf 13), …).re -/ norm_num [Nat.factorial]
    simp only [sum_add_distrib, ← sum_mul, sum_comm (s := (univ : Finset (Sg 13))) (t := range L), ← mul_sum, r, mul_left_comm (O _ _)] at k
    --> k : ∀ (s : Fin 2), (μ * ∑ i, …) + 6227020800 * ∑ i ∈ range L, ∑ i_1 ∈ range L, O i i_1 * ((E.car.ip 13) ((E.car.a i s) Ψ)) ((E.car.a i_1 s) Ψ) ≤ (∑ i, ∫ (x : Cf (13 + 1)), tau 0 (Φ (cs s i)) x) * 2⁻¹ + ∑ x, ∫ (x_1 : Cf (13 + 1)), v (x_1 0) * ‖Φ (cs s x) x_1‖ ^ 2
    simp only [sum_cs (n := 13), CAR.g1, Fin.sum_univ_two, mul_add, sum_add_distrib]
    linarith [k 0, k 1]
  have o2 : Baz N M X A (E.car.g2 Ψ) ≤ ((12:ℕ).factorial : ℝ)⁻¹ * ∑ σ, ∫ x, K (x 0) (x 1) * ‖Φ σ x‖^2 := by
    have k (s t) := baz 12 (sq2 N N) (fun I => ∑ J ∈ sq2 M M, X I J • E.car.a J.2 t (E.car.a J.1 s Ψ)) (fun I => E.car.a I.2 t (E.car.a I.1 s Ψ)) _ (fun I (z : Space × Space) => E.e I.1 z.1 * E.e I.2 z.2) _ _ A (E.two_hi hR)
      (fun I _ => ic_an2 (E.sm _).dom (E.sm _).dom ..) ((ae_ne measurable_id).mono fun z hz => hKR _ _ hz) (den2 12 s t Ψ K fun σ => by simp only [nn]; /-> s t : Fin 2;  σ : Sg (12 + 2)  ⊢ Integrable (fun x => K (x 0) (x 1) * ‖Φ σ x‖ ^ 2) volume -/ exact hK _ (G σ))
    simp only [ic_sym 12 _ (E.car.a _ _ _)] at k
    simp only [E.ip_eq] at k
    simp only [map_sum, map_smul, LinearMap.sum_apply, LinearMap.smul_apply, smul_eq_mul, nn] at k
    simp only [Baz, sum_cs (n := 13), sum_cs (n := 12), CAR.g2, Fin.sum_univ_two, mul_add, sum_add_distrib]
    linarith [k 0 0, k 0 1, k 1 0, k 1 1]
  rw [n1] at o1 n2; rw [show ((12:ℕ).factorial : ℝ) = 479001600 by norm_num [Nat.factorial]] at o2
  --> n2 : … + e * 87178291200 = …;  o1 : μ * 87178291200 + … ≤ …
  --> o2 : Baz N M X A (E.car.g2 Ψ) ≤ 479001600⁻¹ * ∑ σ, ∫ (x : Cf 14), K (x 0) (x 1) * ‖Φ σ x‖ ^ 2
  linarith

def Ex (F : FV) : Prop := ∀ s y, sl s y F = ∑ p ∈ range L, E.e p y • an (E.sm p).dom s F
lemma gen_ex {k F} (h : E.car.Gen vac k F) : E.Ex F := by
  induction h with
  --> ⊢ E.Ex vac
  | vac => intro s y; /-> s : Fin 2;  y : Space  ⊢ (sl s y) vac = ∑ p ∈ range L, E.e p y • (an ⋯ s) vac -/ simp [sl_vac, an_vac]
  --> ⊢ E.Ex 0
  | zero => intro s y; /-> s : Fin 2;  y : Space  ⊢ (sl s y) 0 = ∑ p ∈ range L, E.e p y • (an ⋯ s) 0 -/ simp
  --> a✝¹ : E.car.Gen vac k✝ F✝;  a✝ : E.car.Gen vac k✝ G✝;  a : E.Ex F✝;  b : E.Ex G✝  ⊢ E.Ex (F✝ + G✝)
  | add _ _ a b => intro s y; /-> s : Fin 2;  y : Space  ⊢ (sl s y) (F✝ + G✝) = ∑ p ∈ range L, E.e p y • (an ⋯ s) (F✝ + G✝) -/ simp [a s y, b s y, sum_add_distrib]
  --> r : ℝ;  a✝ : E.car.Gen vac k✝ F✝;  a : E.Ex F✝  ⊢ E.Ex (r • F✝)
  | smul r _ a => intro s y; /-> s : Fin 2;  y : Space  ⊢ (sl s y) (r • F✝) = ∑ p ∈ range L, E.e p y • (an ⋯ s) (r • F✝) -/ simp only [rsm, map_smul, a s y, smul_sum, smul_comm (r:ℂ)]
  | @cr k F q t hq _ a =>
    --> q : ℕ;  t : Fin 2;  hq : q < L;  a : E.Ex F  ⊢ E.Ex ((E.car.c q t) F)
    intro s y
    --> s : Fin 2;  y : Space
    --> ⊢ (sl s y) ((E.car.c q t) F) = ∑ p ∈ range L, E.e p y • (an ⋯ s) ((E.car.c q t) F)
    rw [show E.car.c q t F = cr (E.sm q).dom t F from rfl, sl_cr, a s y]
    --> ⊢ ((if s = t then 1 else 0) * E.e q y) • F - (cr ⋯ t) (∑ p ∈ range L, E.e p y • (an ⋯ s) F) = ∑ p ∈ range L, E.e p y • (an ⋯ s) ((cr ⋯ t) F)
    simp only [an_cr, smul_sub, sum_sub_distrib, map_sum, map_smul]; congr 1
    --> ⊢ … = ∑ x ∈ range L, E.e x y • ((if s = t then 1 else 0) * ∫ (y : Space), (starRingEnd ℂ) (E.e x y) * E.e q y) • F
    rw [sum_congr rfl fun p hp => by rw [E.on p (mem_range.1 hp)]]
    --> ⊢ … = ∑ p ∈ range L, E.e p y • ((if s = t then 1 else 0) * if p = q then 1 else 0) • F
    split_ifs <;> simp [hq]
lemma gen_gd {k F} (h : E.car.Gen vac k F) (n) (σ : Sg n) : Gd (F.1 n σ) ∧ (((∑ i, (σ i).val : ℕ) : ℤ) ≠ k → F.1 n σ = 0) := by
  induction h generalizing n with
  | vac =>
    --> ⊢ Gd (↑vac n σ) ∧ (↑(∑ i, ↑(σ i)) ≠ 0 → ↑vac n σ = 0)
    cases n with
    | zero =>
      --> σ : Sg 0  ⊢ Gd (↑vac 0 σ) ∧ (↑(∑ i, ↑(σ i)) ≠ 0 → ↑vac 0 σ = 0)
      have e : vac.1 0 σ = fun _ => 1 := by simp [vac, emb]
      --> e : ↑vac 0 σ = fun x => 1
      exact ⟨⟨e ▸ contDiff_const, dn _ _, fun v => by simpa [e] using DN.zero⟩, by simp⟩
    --> σ : Sg (n + 1)  ⊢ Gd (↑vac (n + 1) σ) ∧ (↑(∑ i, ↑(σ i)) ≠ 0 → ↑vac (n + 1) σ = 0)
    | succ n => rw [show vac.1 (n+1) σ = 0 by simp [vac, emb]]; /-> ⊢ Gd 0 ∧ (↑(∑ i, ↑(σ i)) ≠ 0 → 0 = 0) -/ exact ⟨.zero, fun _ => rfl⟩
  --> ⊢ Gd (↑0 n σ) ∧ (↑(∑ i, ↑(σ i)) ≠ k✝ → ↑0 n σ = 0)
  | zero => exact ⟨.zero, fun _ => rfl⟩
  --> a✝¹ : E.car.Gen vac k✝ F✝;  a✝ : E.car.Gen vac k✝ G✝
  --> a : ∀ (n : ℕ) (σ : Sg n), Gd (↑F✝ n σ) ∧ (↑(∑ i, ↑(σ i)) ≠ k✝ → ↑F✝ n σ = 0)
  --> b : ∀ (n : ℕ) (σ : Sg n), Gd (↑G✝ n σ) ∧ (↑(∑ i, ↑(σ i)) ≠ k✝ → ↑G✝ n σ = 0)
  --> ⊢ Gd (↑(F✝ + G✝) n σ) ∧ (↑(∑ i, ↑(σ i)) ≠ k✝ → ↑(F✝ + G✝) n σ = 0)
  | add _ _ a b => exact ⟨(a n σ).1.add (b n σ).1, fun h => by simp [(a n σ).2 h, (b n σ).2 h]⟩
  --> r : ℝ;  a✝ : E.car.Gen vac k✝ F✝
  --> a : ∀ (n : ℕ) (σ : Sg n), Gd (↑F✝ n σ) ∧ (↑(∑ i, ↑(σ i)) ≠ k✝ → ↑F✝ n σ = 0)
  --> ⊢ Gd (↑(r • F✝) n σ) ∧ (↑(∑ i, ↑(σ i)) ≠ k✝ → ↑(r • F✝) n σ = 0)
  | smul r _ a => rw [rsm]; /-> ⊢ Gd (↑(↑r • F✝) n σ) ∧ (↑(∑ i, ↑(σ i)) ≠ k✝ → ↑(↑r • F✝) n σ = 0) -/ exact ⟨(a n σ).1.cmul _, fun h => by simp [(a n σ).2 h]⟩
  | @cr k F q t hq _ a =>
    --> q : ℕ;  t : Fin 2;  hq : q < L
    --> a : ∀ (n : ℕ) (σ : Sg n), Gd (↑F n σ) ∧ (↑(∑ i, ↑(σ i)) ≠ k → ↑F n σ = 0)
    --> ⊢ Gd (↑((E.car.c q t) F) n σ) ∧ (↑(∑ i, ↑(σ i)) ≠ k + ↑↑t → ↑((E.car.c q t) F) n σ = 0)
    cases n with
    --> σ : Sg 0  ⊢ Gd (↑((E.car.c q t) F) 0 σ) ∧ (↑(∑ i, ↑(σ i)) ≠ k + ↑↑t → ↑((E.car.c q t) F) 0 σ = 0)
    | zero => exact ⟨.zero, fun _ => rfl⟩
    | succ n =>
      --> σ : Sg (n + 1)
      --> ⊢ Gd (↑((E.car.c q t) F) (n + 1) σ) ∧ (↑(∑ i, ↑(σ i)) ≠ k + ↑↑t → ↑((E.car.c q t) F) (n + 1) σ = 0)
      have e (F : FV) : (E.car.c q t F).1 (n+1) σ = fun x => ∑ i : Fin (n+1), (-1)^i.val * (if σ i = t then 1 else 0) * (E.e q (x i) * F.1 n (σ ∘ i.succAbove) (x ∘ i.succAbove)) := by
        change (cr (E.sm q).dom t F).1 (n+1) σ = _; rw [cr_ap]; /-> ⊢ cr0 (E.e q) t (↑F) (n + 1) σ = … -/ rfl
      rw [e]
      --> ⊢ (Gd fun x => ∑ i, ((-1) ^ ↑i * if σ i = t then 1 else 0) * (E.e q (x i) * ↑F n (σ ∘ i.succAbove) (x ∘ i.succAbove))) ∧ (↑(∑ i, ↑(σ i)) ≠ k + ↑↑t → (fun x => ∑ i, ((-1) ^ ↑i * if σ i = t then 1 else 0) * (E.e q (x i) * ↑F n (σ ∘ i.succAbove) (x ∘ i.succAbove))) = 0)
      refine ⟨Gd.sum _ fun i => ((a _ _).1.ten (E.sm q) i).cmul _, fun h => funext fun x => sum_eq_zero fun i _ => ?_⟩
      --> h : ↑(∑ i, ↑(σ i)) ≠ k + ↑↑t;  x : Fin (n + 1) → Space;  i : Fin (n + 1);  x✝ : i ∈ univ
      --> ⊢ ((-1) ^ ↑i * if σ i = t then 1 else 0) * (E.e q (x i) * ↑F n (σ ∘ i.succAbove) (x ∘ i.succAbove)) = 0
      split_ifs with c
      --> c : σ i = t  ⊢ (-1) ^ ↑i * 1 * (E.e q (x i) * ↑F n (σ ∘ i.succAbove) (x ∘ i.succAbove)) = 0
      · rw [(a n _).2 (by rw [Fin.sum_univ_succAbove _ i, c] at h; simp only [Function.comp]; omega)]; /-> ⊢ (-1) ^ ↑i * 1 * (E.e q (x i) * 0 (x ∘ i.succAbove)) = 0 -/ simp
      --> c : ¬σ i = t  ⊢ (-1) ^ ↑i * 0 * (E.e q (x i) * ↑F n (σ ∘ i.succAbove) (x ∘ i.succAbove)) = 0
      · simp
lemma up1 (G : Sg 14 → Cf 14 → ℂ) (Ψ : FV) (g : ℕ → Space → ℂ) (d : ∀ p, Dom (g p)) {U : Space → ℝ} (hU : Bdd U) (i : ∀ σ, Integrable fun x => U (x 0) * ‖G σ x‖^2)
    (h : ∀ s σ y x, G (cs s σ) (cs y x) = ∑ p ∈ range L, g p y * (E.car.a p s Ψ).1 13 σ x) :
    ∑ σ, ∫ x, U (x 0) * ‖G σ x‖^2 = 6227020800 * ∑ p ∈ range L, ∑ q ∈ range L, (pf (fun x => (U x : ℂ)) (fun x => conj (g p x)) (g q) * ∑ s, ic 13 (E.car.a p s Ψ) (E.car.a q s Ψ)).re := by
  have k (s) := ((HI.sum univ fun σ _ => ((HI.of (i (cs s σ))).comp (cs_mp 13)).left).cmul ((13:ℕ).factorial : ℝ)⁻¹).uniq
    (hi_gram 13 (range L) (fun p => E.car.a p s Ψ) g U (fun p q => pf (fun x => (U x : ℂ)) (fun x => conj (g p x)) (g q)) fun p _ q _ =>
      .of (((d p).cj.mul (d q)).int.bdd_mul hU.1.complex_ofReal.aestronglyMeasurable (ae_of_all _ fun z => (Complex.norm_real _).trans_le (hU.2.choose_spec z)))) fun y => by
    --> s : Fin 2;  y : Space
    --> ⊢ (↑(Nat.factorial 13))⁻¹ * ∑ i, ∫ (y_1 : Cf 13), U (cs (y, y_1).1 (y, y_1).2 0) * ‖G (cs s i) (cs (y, y_1).1 (y, y_1).2)‖ ^ 2 = U y * (((ic 13) (∑ i ∈ range L, g i y • (E.car.a i s) Ψ)) (∑ i ∈ range L, g i y • (E.car.a i s) Ψ)).re
    simp only [cs0, integral_const_mul, ic_self, h, ← mul_sum, Submodule.coe_sum, Finset.sum_apply, Submodule.coe_smul, Pi.smul_apply, smul_eq_mul]; /-> ⊢ (↑(Nat.factorial 13))⁻¹ * (U y * ∑ i, ∫ (a : Cf 13), ‖∑ p ∈ range L, g p y * ↑((E.car.a p s) Ψ) 13 i a‖ ^ 2) = U y * ((↑(Nat.factorial 13))⁻¹ * ∑ x, ∫ (x_1 : Cf 13), ‖∑ x_2 ∈ range L, g x_2 y * ↑((E.car.a x_2 s) Ψ) 13 x x_1‖ ^ 2) -/ ring
  --> k : ∀ (s : Fin 2), (↑(Nat.factorial 13))⁻¹ * ∑ i, ∫ (x : Cf 14), U (x 0) * ‖G (cs s i) x‖ ^ 2 = (∑ i ∈ range L, ∑ j ∈ range L, pf (fun x => ↑(U x)) (fun x => (starRingEnd ℂ) (g i x)) (g j) * ((ic 13) ((E.car.a i s) Ψ)) ((E.car.a j s) Ψ)).re
  simp only [show ((13:ℕ).factorial : ℝ) = 6227020800 by norm_num [Nat.factorial], Complex.re_sum] at k
  --> k : ∀ (s : Fin 2), 6227020800⁻¹ * … = ∑ x ∈ range L, ∑ i ∈ range L, (pf (fun x => ↑(U x)) (fun x_1 => (starRingEnd ℂ) (g x x_1)) (g i) * ((ic 13) ((E.car.a x s) Ψ)) ((E.car.a i s) Ψ)).re
  simp only [sum_cs (n := 13), Fin.sum_univ_two, mul_add, sum_add_distrib, Complex.add_re]
  linarith [k 0, k 1]
theorem upper {v U : Space → ℝ} {K : Space → Space → ℝ} (hv : Adm fun x : Cf 14 => v (x 0)) (hU : Bdd U) (vU : ∀ᵐ y, v y ≤ U y) {e B η : ℝ} (hη : 0 ≤ η)
    (hK : ∀ x y, 0 < ‖x - y‖ → 1/‖x - y‖ ≤ K x y + η/‖x - y‖^2) {A} (hA : E.Two L K A) {T P : ℕ → ℕ → ℝ}
    (hT : ∀ p ∈ range L, ∀ q ∈ range L, gf (fun x => conj (E.e p x)) (E.e q) = T p q)
    (hP : ∀ p ∈ range L, ∀ q ∈ range L, pf (fun x => (U x : ℂ)) (fun x => conj (E.e p x)) (E.e q) = P p q)
    (h : LB (pot v (fun x y => 1/‖x - y‖) e) B) {Ψ} (g : E.car.Gen vac 7 Ψ) :
    (B - e) * E.car.ip 14 Ψ Ψ ≤ ∑ p ∈ range L, ∑ q ∈ range L, ((1/2 + 26*η) * T p q + P p q) * E.car.g1 Ψ p q + (∑ I ∈ sq2 L L, ∑ J ∈ sq2 L L, A I J * E.car.g2 Ψ I.1 I.2 J.1 J.2)/2 := by
  have G (σ) := (E.gen_gd g 14 σ).1
  --> G : ∀ (σ : Sg 14), Gd (↑Ψ 14 σ)
  have X := E.gen_ex g
  --> X : E.Ex Ψ
  have X1 (s σ y x) : Ψ.1 14 (cs s σ) (cs y x) = ∑ p ∈ range L, E.e p y * (E.car.a p s Ψ).1 13 σ x := by rw [← sl_ap, X]; /-> ⊢ ↑(∑ p ∈ range L, E.e p y • (an ⋯ s) Ψ) 13 σ x = ∑ p ∈ range L, E.e p y * ↑((E.car.a p s) Ψ) 13 σ x -/ simp [a_eq]
  have m := sum_le_sum (s := univ) fun σ _ => h.all (pot_adm hv adm_ee e) (pot_sym _ _ _ fun x y => by rw [norm_sub_rev]) G (asy Ψ 14) (fun σ h => (E.gen_gd g 14 σ).2 (by omega)) σ
  --> m : ∑ i, B * ∫ (x : Cf 14), ‖↑Ψ 14 i x‖ ^ 2 ≤ ∑ i, ∫ (x : Cf 14), ed (pot v (fun x y => 1 / ‖x - y‖) e) (↑Ψ 14 i) x
  rw [decomp (K := fun x y => 1/‖x - y‖) hv adm_ee e G (asy Ψ 14), ← mul_sum] at m
  --> m : B * ∑ i, ∫ (x : Cf 14), ‖↑Ψ 14 i x‖ ^ 2 ≤ (((7 * ∑ σ, ∫ (x : Cf 14), tau 0 (↑Ψ 14 σ) x) + 14 * ∑ σ, ∫ (x : Cf 14), v (x 0) * ‖↑Ψ 14 σ x‖ ^ 2) + 91 * ∑ σ, ∫ (x : Cf 14), 1 / ‖x 0 - x 1‖ * ‖↑Ψ 14 σ x‖ ^ 2) + e * ∑ σ, ∫ (x : Cf 14), ‖↑Ψ 14 σ x‖ ^ 2
  have r (p q) : (∑ s, ic 13 (E.car.a p s Ψ) (E.car.a q s Ψ)).re = E.car.g1 Ψ p q := Complex.re_sum ..
  have a1 := sum_le_sum (s := univ) fun σ _ => (hv.hi (G σ)).le (hU.adm.hi (G σ)) (((Measure.quasiMeasurePreserving_eval (fun _ : Fin 14 => (volume : Measure Space)) 0).ae vU).mono fun x hx => mul_le_mul_of_nonneg_right hx (sq_nonneg _))
  --> a1 : ∑ i, ∫ (x : Cf 14), v (x 0) * ‖↑Ψ 14 i x‖ ^ 2 ≤ ∑ i, ∫ (x : Cf (13 + 1)), U (x 0) * ‖↑Ψ 14 i x‖ ^ 2
  rw [E.up1 (Ψ.1 14) Ψ E.e (fun p => (E.sm p).dom) hU (fun σ => (hU.adm.hi (G σ)).1) X1] at a1
  --> a1 : … ≤ 6227020800 * ∑ p ∈ range L, ∑ q ∈ range L, (pf (fun x => ↑(U x)) (fun x => (starRingEnd ℂ) (E.e p x)) (E.e q) * ∑ s, ((ic 13) ((E.car.a p s) Ψ)) ((E.car.a q s) Ψ)).re
  simp +contextual only [hP, Complex.re_ofReal_mul, r] at a1
  --> a1 : … ≤ 6227020800 * ∑ x ∈ range L, ∑ x_1 ∈ range L, P x x_1 * E.car.g1 Ψ x x_1
  have a2 : ∑ σ, ∫ x, tau 0 (Ψ.1 14 σ) x = 6227020800 * ∑ p ∈ range L, ∑ q ∈ range L, T p q * E.car.g1 Ψ p q := by
    have k (k) := E.up1 (fun σ => DD 0 k (Ψ.1 14 σ)) Ψ (fun p => Dv k (E.e p)) (fun p => (E.sm p).dd k) (U := fun _ => 1) ⟨measurable_const, _, fun _ => le_rfl⟩
      (fun σ => ((G σ).dd _).nsq.const_mul 1) fun s σ y x => by
        --> k : Fin 3;  s : Fin 2;  σ : Fin 13 → Fin 2;  y : Space;  x : Fin 13 → Space
        --> ⊢ DD 0 k (↑Ψ 14 (cs s σ)) (cs y x) = ∑ p ∈ range L, Dv k (E.e p) y * ↑((E.car.a p s) Ψ) 13 σ x
        rw [← congrFun ((G _).dsl k x) y]; /-> ⊢ Dv k (fun y => ↑Ψ 14 (cs s σ) (cs y x)) y = ∑ p ∈ range L, Dv k (E.e p) y * ↑((E.car.a p s) Ψ) 13 σ x -/ simp only [X1, mul_comm _ ((E.car.a _ _ _).1 _ _ _), Dv_sum _ fun p _ => E.sm p]
    --> k : ∀ (k : Fin 3), ∑ σ, ∫ (x : Cf 14), 1 * ‖DD 0 k (↑Ψ 14 σ) x‖ ^ 2 = 6227020800 * ∑ p ∈ range L, ∑ q ∈ range L, (pf (fun x => ↑1) (fun x => (starRingEnd ℂ) (Dv k (E.e p) x)) (Dv k (E.e q)) * ∑ s, ((ic 13) ((E.car.a p s) Ψ)) ((E.car.a q s) Ψ)).re
    have d (p k) : Dv k (fun x => conj (E.e p x)) = fun x => conj (Dv k (E.e p) x) := Dv_clm (E.sm p) Complex.conjCLE.toContinuousLinearMap k
    simp only [pf, Complex.ofReal_one, one_mul] at k
    --> k : ∀ (k : Fin 3), ∑ x, ∫ (x_1 : Cf 14), ‖DD 0 k (↑Ψ 14 x) x_1‖ ^ 2 = 6227020800 * ∑ x ∈ range L, ∑ x_1 ∈ range L, ((∫ (x_2 : Space), (starRingEnd ℂ) (Dv k (E.e x) x_2) * Dv k (E.e x_1) x_2) * ∑ s, ((ic 13) ((E.car.a x s) Ψ)) ((E.car.a x_1 s) Ψ)).re
    simp only [gf, ov, d] at hT
    --> hT : ∀ p ∈ range L, ∀ q ∈ range L, ∑ k, ∫ (x : Space), (starRingEnd ℂ) (Dv k (E.e p) x) * Dv k (E.e q) x = ↑(T p q)
    have t (σ) : ∫ x, tau 0 (Ψ.1 14 σ) x = ∑ k, ∫ x, ‖DD 0 k (Ψ.1 14 σ) x‖^2 := integral_finset_sum _ fun _ _ => ((G σ).dd _).nsq
    simp only [t]; rw [sum_comm]
    --> ⊢ ∑ y, ∑ x, ∫ (x_1 : Cf 14), ‖DD 0 y (↑Ψ 14 x) x_1‖ ^ 2 = …
    simp only [k]; rw [← mul_sum]
    --> ⊢ 6227020800 * ∑ i, ∑ x ∈ range L, ∑ x_1 ∈ range L, ((∫ (x_2 : Space), (starRingEnd ℂ) (Dv i (E.e x) x_2) * Dv i (E.e x_1) x_2) * ∑ s, ((ic 13) ((E.car.a x s) Ψ)) ((E.car.a x_1 s) Ψ)).re = …
    simp only [sum_comm (s := (univ : Finset (Fin 3))) (t := range L)]
    --> ⊢ 6227020800 * ∑ x ∈ range L, ∑ y ∈ range L, ∑ x_1, ((∫ (x_2 : Space), (starRingEnd ℂ) (Dv x_1 (E.e x) x_2) * Dv x_1 (E.e y) x_2) * ∑ s, ((ic 13) ((E.car.a x s) Ψ)) ((E.car.a y s) Ψ)).re = …
    refine congrArg _ (sum_congr rfl fun p hp => sum_congr rfl fun q hq => ?_)
    --> p : ℕ;  hp : p ∈ range L;  q : ℕ;  hq : q ∈ range L
    --> ⊢ ∑ x, ((∫ (x_1 : Space), (starRingEnd ℂ) (Dv x (E.e p) x_1) * Dv x (E.e q) x_1) * ∑ s, ((ic 13) ((E.car.a p s) Ψ)) ((E.car.a q s) Ψ)).re = T p q * E.car.g1 Ψ p q
    rw [← Complex.re_sum, ← sum_mul, hT p hp q hq, Complex.re_ofReal_mul, r]
  have a3 : ∑ σ, ∫ x, 1/‖x 0 - x 1‖ * ‖Ψ.1 14 σ x‖^2 ≤ (∑ σ, ∫ x, K (x 0) (x 1) * ‖Ψ.1 14 σ x‖^2) + 4 * η * ∑ σ, ∫ x, tau 0 (Ψ.1 14 σ) x := by
    rw [mul_sum, ← sum_add_distrib]; refine sum_le_sum fun σ _ => ?_
    --> σ : Sg 14;  x✝ : σ ∈ univ
    --> ⊢ … ≤ (∫ (x : Cf 14), K (x 0) (x 1) * ‖↑Ψ 14 σ x‖ ^ 2) + 4 * η * ∫ (x : Cf 14), tau 0 (↑Ψ 14 σ) x
    obtain ⟨w, a, b⟩ := (G σ).hardy (c := fun x : Cf 13 => x 0) _ (measurable_pi_apply _)
    --> w : ℝ;  a : HI (fun x => ‖↑Ψ 14 σ x‖ ^ 2 / ‖x 0 - Fin.tail x 0‖ ^ 2) w
    --> b : w ≤ 4 * ∫ (x : Cf (13 + 1)), tau 0 (↑Ψ 14 σ) x
    refine ((adm_ee.hi (G σ)).le ((hA.1.adm.hi (G σ)).add (a.cmul η)) (((tl_mp 13).quasiMeasurePreserving.ae (ae_ne (c := fun x : Cf 13 => x 0) (measurable_pi_apply _))).mono fun x hx => ?_)).trans (by nlinarith)
    --> x : Cf (13 + 1);  hx : 0 < ‖(x 0, Fin.tail x).1 - (x 0, Fin.tail x).2 0‖
    --> ⊢ 1 / ‖x 0 - x 1‖ * ‖↑Ψ 14 σ x‖ ^ 2 ≤ K (x 0) (x 1) * ‖↑Ψ 14 σ x‖ ^ 2 + η * (‖↑Ψ 14 σ x‖ ^ 2 / ‖x 0 - Fin.tail x 0‖ ^ 2)
    refine (mul_le_mul_of_nonneg_right (hK (x 0) (x 1) hx) (sq_nonneg _)).trans_eq ?_
    --> ⊢ (K (x 0) (x 1) + η / ‖x 0 - x 1‖ ^ 2) * ‖↑Ψ 14 σ x‖ ^ 2 = …
    rw [show Fin.tail x 0 = x 1 from rfl]; /-> ⊢ … = K (x 0) (x 1) * ‖↑Ψ 14 σ x‖ ^ 2 + η * (‖↑Ψ 14 σ x‖ ^ 2 / ‖x 0 - x 1‖ ^ 2) -/ ring
  have a4 : ∑ σ, ∫ x, K (x 0) (x 1) * ‖Ψ.1 14 σ x‖^2 = 479001600 * ∑ I ∈ sq2 L L, ∑ J ∈ sq2 L L, A I J * E.car.g2 Ψ I.1 I.2 J.1 J.2 := by
    have k (s t) := (den2 12 s t Ψ K fun σ => (hA.1.adm.hi (G σ)).1).uniq (hi_gram 12 (sq2 L L) (fun I => E.car.a I.2 t (E.car.a I.1 s Ψ)) (fun I (z : Space × Space) => E.e I.1 z.1 * E.e I.2 z.2) _ _ (E.two_hi hA)) fun z => by
      --> s t : Fin 2;  z : Space × Space
      --> ⊢ K z.1 z.2 * (((ic 12) ((sl t z.2) ((sl s z.1) Ψ))) ((sl t z.2) ((sl s z.1) Ψ))).re = K z.1 z.2 * (((ic 12) (∑ i ∈ sq2 L L, (E.e i.1 z.1 * E.e i.2 z.2) • (E.car.a i.2 t) ((E.car.a i.1 s) Ψ))) (∑ i ∈ sq2 L L, (E.e i.1 z.1 * E.e i.2 z.2) • (E.car.a i.2 t) ((E.car.a i.1 s) Ψ))).re
      have : sl t z.2 (sl s z.1 Ψ) = ∑ I ∈ sq2 L L, (E.e I.1 z.1 * E.e I.2 z.2) • E.car.a I.2 t (E.car.a I.1 s Ψ) := by
        rw [X, map_sum, sum_product]; refine sum_congr rfl fun p _ => ?_
        --> p : ℕ;  x✝ : p ∈ range L
        --> ⊢ (sl t z.2) (E.e p z.1 • (an ⋯ s) Ψ) = ∑ y ∈ range L, (E.e (p, y).1 z.1 * E.e (p, y).2 z.2) • (E.car.a (p, y).2 t) ((E.car.a (p, y).1 s) Ψ)
        rw [map_smul, sl_an, X, map_sum, ← sum_neg_distrib, smul_sum]; refine sum_congr rfl fun q _ => ?_
        --> q : ℕ;  x✝ : q ∈ range L
        --> ⊢ E.e p z.1 • -(an ⋯ s) (E.e q z.2 • (an ⋯ t) Ψ) = (E.e (p, q).1 z.1 * E.e (p, q).2 z.2) • (E.car.a (p, q).2 t) ((E.car.a (p, q).1 s) Ψ)
        rw [map_smul, an_an, smul_neg, smul_neg, smul_neg, neg_neg, smul_smul]; /-> ⊢ (E.e p z.1 * E.e q z.2) • (an ⋯ t) ((an ⋯ s) Ψ) = … -/ rfl
      rw [this]
    --> k : ∀ (s t : Fin 2), (↑(Nat.factorial 12))⁻¹ * ∑ σ, ∫ (x : Cf (12 + 2)), K (x 0) (x 1) * ‖↑Ψ (12 + 2) (cs s (cs t σ)) x‖ ^ 2 = (∑ i ∈ sq2 L L, ∑ j ∈ sq2 L L, ↑(A i j) * ((ic 12) ((E.car.a i.2 t) ((E.car.a i.1 s) Ψ))) ((E.car.a j.2 t) ((E.car.a j.1 s) Ψ))).re
    simp only [show ((12:ℕ).factorial : ℝ) = 479001600 by norm_num [Nat.factorial], Complex.re_sum, Complex.re_ofReal_mul, E.ip_eq] at k
    --> k : ∀ (s t : Fin 2), 479001600⁻¹ * … = ∑ x ∈ sq2 L L, ∑ i ∈ sq2 L L, A x i * ((E.car.ip 12) ((E.car.a x.2 t) ((E.car.a x.1 s) Ψ))) …
    simp only [sum_cs (n := 13), sum_cs (n := 12), CAR.g2, Fin.sum_univ_two, mul_add, sum_add_distrib]
    linarith [k 0 0, k 0 1, k 1 0, k 1 1]
  rw [← ip_eq, ic_self, show ((14:ℕ).factorial : ℝ) = 87178291200 by norm_num [Nat.factorial]]
  --> ⊢ (B - e) * (87178291200⁻¹ * ∑ σ, ∫ (x : Cf 14), ‖↑Ψ 14 σ x‖ ^ 2) ≤ …
  simp only [add_mul _ (P _ _), sum_add_distrib, mul_assoc (1/2 + 26*η), ← mul_sum]
  --> ⊢ … ≤ (1 / 2 + 26 * η) * ∑ i ∈ range L, ∑ i_1 ∈ range L, T i i_1 * E.car.g1 Ψ i i_1 + ∑ x ∈ range L, ∑ x_1 ∈ range L, P x x_1 * E.car.g1 Ψ x x_1 + …
  rw [a2] at m a3; /-> m : … ≤ ((7 * (6227020800 * ∑ p ∈ range L, ∑ q ∈ range L, T p q * E.car.g1 Ψ p q) + …) + …) + …;  a3 : … ≤ … + 4 * η * (6227020800 * ∑ p ∈ range L, ∑ q ∈ range L, T p q * E.car.g1 Ψ p q) -/ linarith
end ON

def ovl (a b r : ℝ) : ℝ := √(Real.pi/(a+b))^3 * Real.exp (-(a*b/(a+b)) * r^2)
lemma ovl_hi {a b : ℝ} (ha : 0 < a) (hb : 0 < b) (A B : Space) : HI (fun z : Space => Real.exp (-a * ‖z-A‖^2) * Real.exp (-b * ‖z-B‖^2)) (ovl a b ‖A-B‖) := by
  have p := add_pos ha hb
  --> p : 0 < a + b
  have e : ∫ z : Space, Real.exp (-(a+b) * ‖z‖^2) = √(Real.pi/(a+b))^3 := by
    rw [GaussianFourier.integral_rexp_neg_mul_sq_norm p, Real.sqrt_eq_rpow, ← Real.rpow_natCast, ← Real.rpow_mul (by positivity)]; /-> ⊢ (Real.pi / (a + b)) ^ (↑(Module.finrank ℝ Space) / 2) = (Real.pi / (a + b)) ^ (1 / 2 * ↑3) -/ norm_num
  refine (((HI.mk (.of_integral_ne_zero (by rw [e]; positivity)) e).comp (measurePreserving_sub_right volume ((a+b)⁻¹ • (a • A + b • B)))).mulc _).congr (fun z => ?_) rfl
  --> z : Space
  --> ⊢ Real.exp (-(a + b) * ‖z - (a + b)⁻¹ • (a • A + b • B)‖ ^ 2) * Real.exp (-(a * b / (a + b)) * ‖A - B‖ ^ 2) = …
  simp only [← Real.exp_add, EuclideanSpace.real_norm_sq_eq, Fin.sum_univ_three]; congr 1; simp; field_simp; ring
lemma onsager {ι : Type} (S : Finset ι) (q a : ι → ℝ) (C : ι → Space) (ha : ∀ i ∈ S, 0 < a i) {g : ℝ} (hg : 0 < g) (x : Cf 14) :
    ∑ i, ∑ r ∈ S, q r * ovl g (a r) ‖x i - C r‖ - (7 * ovl g g 0 + (∑ r ∈ S, ∑ s ∈ S, q r * q s * ovl (a r) (a s) ‖C r - C s‖)/2) ≤ ∑ i, ∑ j ∈ Iio i, ovl g g ‖x i - x j‖ := by
  have h := HI.zero.le (((HI.sum univ fun i _ => HI.sum univ fun j _ => ovl_hi hg hg (x i) (x j)).sub ((HI.sum univ fun i _ => HI.sum S fun r hr => (ovl_hi hg (ha r hr) (x i) (C r)).cmul (q r)).cmul 2)).add
    (HI.sum S fun r hr => HI.sum S fun s hs => (ovl_hi (ha r hr) (ha s hs) (C r) (C s)).cmul (q r * q s))) (ae_of_all _ fun z => by
      --> z : Space
      --> ⊢ 0 ≤ ∑ i, ∑ i_1, Real.exp (-g * ‖z - x i‖ ^ 2) * Real.exp (-g * ‖z - x i_1‖ ^ 2) - 2 * ∑ i, ∑ i_1 ∈ S, q i_1 * (Real.exp (-g * ‖z - x i‖ ^ 2) * Real.exp (-a i_1 * ‖z - C i_1‖ ^ 2)) + ∑ i ∈ S, ∑ i_1 ∈ S, q i * q i_1 * (Real.exp (-a i * ‖z - C i‖ ^ 2) * Real.exp (-a i_1 * ‖z - C i_1‖ ^ 2))
      simp only [mul_mul_mul_comm (q _) (q _)]; rw [← sum_mul_sum S S]
      --> ⊢ 0 ≤ … + (∑ i ∈ S, q i * Real.exp (-a i * ‖z - C i‖ ^ 2)) * ∑ j ∈ S, q j * Real.exp (-a j * ‖z - C j‖ ^ 2)
      simp only [mul_left_comm (q _) (Real.exp _), ← sum_mul_sum]
      --> ⊢ 0 ≤ (∑ i, Real.exp (-g * ‖z - x i‖ ^ 2)) * ∑ i, Real.exp (-g * ‖z - x i‖ ^ 2) - 2 * ((∑ i, Real.exp (-g * ‖z - x i‖ ^ 2)) * …) + (∑ j ∈ S, q j * Real.exp (-a j * ‖z - C j‖ ^ 2)) * ∑ j ∈ S, q j * Real.exp (-a j * ‖z - C j‖ ^ 2)
      generalize (∑ i : Fin 14, _ : ℝ) = u; generalize (∑ i ∈ S, _ : ℝ) = w; /-> u w : ℝ  ⊢ 0 ≤ u * u - 2 * (u * w) + w * w -/ nlinarith [sq_nonneg (u - w)])
  --> h : 0 ≤ ∑ i, ∑ i_1, ovl g g ‖x i - x i_1‖ - 2 * ∑ i, ∑ i_1 ∈ S, q i_1 * ovl g (a i_1) ‖x i - C i_1‖ + ∑ i ∈ S, ∑ i_1 ∈ S, q i * q i_1 * ovl (a i) (a i_1) ‖C i - C i_1‖
  rw [sum_lt2 _ fun i j => by rw [norm_sub_rev]]
  --> ⊢ … ≤ (∑ i, ∑ j, ovl g g ‖x i - x j‖ - ∑ i, ovl g g ‖x i - x i‖) / 2
  simp only [sub_self, norm_zero, sum_const, card_univ, Fintype.card_fin, nsmul_eq_mul]; push_cast; /-> ⊢ … ≤ (∑ i, ∑ j, ovl g g ‖x i - x j‖ - 14 * ovl g g 0) / 2 -/ linarith
end
end

/-! ## Upper -/
section
noncomputable section
open Finset

namespace CI
section
variable (v : ℕ) (t : ℕ → ℕ → ℕ → ℕ → ℝ)
def tt (i j a b : ℕ) : ℝ := 4*t i j a b - 2*t i j b a
def Y0 (a b c d : ℕ) : ℝ := ∑ i ∈ range 7, ∑ j ∈ range 7, t i j a b * t i j c d
def Y1 (k l a b c d : ℕ) : ℝ := ∑ j ∈ range 7, t k j a b * t l j c d
def Y2 (a b c d : ℕ) : ℝ := ∑ i ∈ range 7, ∑ j ∈ range 7, t i j a b * tt t i j c d
def gv (a b : ℕ) : ℝ := ∑ c ∈ range v, Y2 t a c b c
def nr : ℝ := 1 + (∑ a ∈ range v, gv v t a a)/2
def s1 (j i a b c : ℕ) : ℝ := 4*Y1 t j i a c b c + 4*Y1 t j i c a c b - 2*Y1 t j i a c c b - 2*Y1 t j i c a b c
def s2 (j i a b c : ℕ) : ℝ := 8*Y1 t j i a c b c + 2*Y1 t j i c a c b - 4*Y1 t j i a c c b - 4*Y1 t j i c a b c
def s3 (i j k l a b : ℕ) : ℝ := t k l a b * tt t i j a b + t k l b a * tt t i j b a
def G1 (j i a b : ℕ) : ℝ := ∑ c ∈ range v, s1 t j i a b c
def ho (j i : ℕ) : ℝ := (∑ a ∈ range v, G1 v t j i a a)/2
def oo (i j k l : ℕ) : ℝ := (4*dl i k*dl j l - 2*dl i l*dl j k)*nr v t - 2*dl i k*ho v t l j - 2*dl j l*ho v t k i + dl i l*ho v t k j + dl j k*ho v t l i
  + (∑ a ∈ range v, ∑ b ∈ range v, s3 t i j k l a b)/2
def d1 (p q : ℕ) : ℝ := if p < 7 then (if q < 7 then 2*dl p q*nr v t - ho v t q p else 0) else if q < 7 then 0 else gv v t (p-7) (q-7)
def d3 (a i r s : ℕ) : ℝ := if r < 7 then (if s < 7 then 0 else (∑ c ∈ range v, s2 t r i a (s-7) c) - dl i r*gv v t a (s-7))
  else if s < 7 then 2*dl i s*gv v t a (r-7) - G1 v t s i a (r-7) else 0
def d4 (i j r s : ℕ) : ℝ := if r < 7 then (if s < 7 then oo v t i j r s else 0) else if s < 7 then 0 else tt t i j (r-7) (s-7)
def d5 (a b r s : ℕ) : ℝ := if r < 7 then (if s < 7 then tt t r s a b else 0) else if s < 7 then 0 else Y2 t a b (r-7) (s-7)
def d2 (p q r s : ℕ) : ℝ := if p < 7 then (if q < 7 then d4 v t p q r s else d3 v t (q-7) p s r) else if q < 7 then d3 v t (p-7) q r s else d5 t (p-7) (q-7) r s
lemma Y2_eq (a b c d) : Y2 t a b c d = 4*Y0 t a b c d - 2*Y0 t a b d c := by
  simp only [Y2, Y0, tt, mul_sum, ← sum_sub_distrib]
  --> ⊢ ∑ i ∈ range 7, ∑ j ∈ range 7, t i j a b * (4 * t i j c d - 2 * t i j d c) = ∑ x ∈ range 7, ∑ x_1 ∈ range 7, (4 * (t x x_1 a b * t x x_1 c d) - 2 * (t x x_1 a b * t x x_1 d c))
  exact sum_congr rfl fun _ _ => sum_congr rfl fun _ _ => by ring
end

structure PH (V : Type) [AddCommGroup V] [Module ℝ V] (v : ℕ) where
  ip : ℕ → V →ₗ[ℝ] V →ₗ[ℝ] ℝ
  A : Fin 7 → Fin 2 → V →ₗ[ℝ] V
  A' : Fin 7 → Fin 2 → V →ₗ[ℝ] V
  B : Fin v → Fin 2 → V →ₗ[ℝ] V
  B' : Fin v → Fin 2 → V →ₗ[ℝ] V
  Φ : V
  t : ℕ → ℕ → ℕ → ℕ → ℝ
  ht : ∀ a b i j, t i j a b = t j i b a
  sym : ∀ n F G, ip n F G = ip n G F
  adA : ∀ n i σ F G, ip n F (A i σ G) = ip (n+1) (A' i σ F) G
  adB : ∀ n a σ F G, ip (n+1) (B' a σ F) G = ip n F (B a σ G)
  AA : ∀ i σ j τ F, A i σ (A j τ F) = -A j τ (A i σ F)
  A'A : ∀ (i : Fin 7) (σ : Fin 2) (j : Fin 7) (τ : Fin 2) F, A' i σ (A j τ F) = (dl i j * dl σ τ) • F - A j τ (A' i σ F)
  BB' : ∀ (a : Fin v) (σ : Fin 2) (b : Fin v) (τ : Fin 2) F, B a σ (B' b τ F) = (dl a b * dl σ τ) • F - B' b τ (B a σ F)
  BA : ∀ a σ i τ F, B a σ (A i τ F) = -A i τ (B a σ F)
  AB' : ∀ i σ a τ F, A i σ (B' a τ F) = -B' a τ (A i σ F)
  AΦ : ∀ i σ, A' i σ Φ = 0
  BΦ : ∀ a σ, B a σ Φ = 0
  one : ip 14 Φ Φ = 1

lemma dlf {n} (i j : Fin n) : dl i j = if i = j then 1 else 0 := by simp [dl, Fin.val_inj]
lemma dls : dl (0 : Fin 2) (0 : Fin 2) = 1 ∧ dl (0 : Fin 2) (1 : Fin 2) = 0 ∧ dl (1 : Fin 2) (0 : Fin 2) = 0 ∧ dl (1 : Fin 2) (1 : Fin 2) = 1 := by simp [dl]
lemma sw (v) (f : Fin 2 → Fin v → ℝ) : ∑ σ, ∑ a, f σ a = ∑ a, ∑ σ, f σ a := sum_comm

namespace PH
variable {V : Type} [AddCommGroup V] [Module ℝ V] {v : ℕ} (H : PH V v)
def χ (a : ℕ) (σ : Fin 2) (b : ℕ) (τ : Fin 2) : V := ∑ i : Fin 7, ∑ j : Fin 7, H.t i j a b • H.A j τ (H.A i σ H.Φ)
def η (k a b : ℕ) (τ : Fin 2) : V := ∑ j : Fin 7, H.t k j a b • H.A j τ H.Φ
def S (a : ℕ) (σ : Fin 2) : V := ∑ b : Fin v, ∑ τ, H.B' b τ (H.χ a σ b τ)
def D : V := ∑ a : Fin v, ∑ b : Fin v, ∑ σ, ∑ τ, (1/2 : ℝ) • H.B' a σ (H.B' b τ (H.χ a σ b τ))
def Ψ : V := H.Φ + H.D
lemma adA' (n i σ F G) : H.ip n (H.A i σ F) G = H.ip (n+1) F (H.A' i σ G) := by rw [H.sym, H.adA, H.sym]
lemma χ_as (a σ b τ) : H.χ b τ a σ = -H.χ a σ b τ := by
  rw [χ, χ, sum_comm]; simp only [← sum_neg_distrib]
  --> ⊢ ∑ y, ∑ x, H.t (↑x) (↑y) b a • (H.A y σ) ((H.A x τ) H.Φ) = ∑ x, ∑ x_1, -(H.t (↑x) (↑x_1) a b • (H.A x_1 τ) ((H.A x σ) H.Φ))
  exact sum_congr rfl fun i _ => sum_congr rfl fun j _ => by rw [H.AA, H.ht, smul_neg]
lemma Bχ (c ρ a σ b τ) : H.B c ρ (H.χ a σ b τ) = 0 := by simp [χ, H.BA, H.BΦ]
lemma BS (a σ b τ) : H.B b τ (H.S a σ) = H.χ a σ b τ := by
  simp only [S, map_sum, H.BB', Bχ, map_zero, sub_zero, mul_smul, ← smul_sum]
  --> ⊢ ∑ x, dl ↑b ↑x • ∑ x_1, dl ↑τ ↑x_1 • H.χ a σ (↑x) x_1 = H.χ a σ (↑b) τ
  simp only [dlf, ite_smul, one_smul, zero_smul, sum_ite_eq, mem_univ, if_true]
lemma BD (a σ) : H.B a σ H.D = H.S a σ := by
  have e : H.D = (1/2 : ℝ) • ∑ b : Fin v, ∑ τ, H.B' b τ (H.S b τ) := by
    simp only [D, S, map_sum, smul_sum]; /-> ⊢ ∑ a, ∑ b, ∑ σ, ∑ τ, (1 / 2) • (H.B' a σ) ((H.B' b τ) (H.χ (↑a) σ (↑b) τ)) = ∑ x, ∑ x_1, ∑ x_2, ∑ x_3, (1 / 2) • (H.B' x x_1) ((H.B' x_2 x_3) (H.χ (↑x) x_1 (↑x_2) x_3)) -/ exact sum_congr rfl fun _ _ => sum_comm
  simp only [e, map_smul, map_sum, H.BB', BS, sum_sub_distrib, mul_smul, ← smul_sum]
  --> ⊢ (1 / 2) • (∑ x, dl ↑a ↑x • ∑ x_1, dl ↑σ ↑x_1 • H.S (↑x) x_1 - ∑ x, ∑ x_1, (H.B' x x_1) (H.χ (↑x) x_1 (↑a) σ)) = H.S (↑a) σ
  simp only [dlf, ite_smul, one_smul, zero_smul, sum_ite_eq, mem_univ, if_true]
  --> ⊢ (1 / 2) • (H.S (↑a) σ - ∑ x, ∑ x_1, (H.B' x x_1) (H.χ (↑x) x_1 (↑a) σ)) = H.S (↑a) σ
  have : ∑ b : Fin v, ∑ τ, H.B' b τ (H.χ b τ a σ) = -H.S a σ := by
    simp only [S, ← sum_neg_distrib]; /-> ⊢ ∑ b, ∑ τ, (H.B' b τ) (H.χ (↑b) τ (↑a) σ) = ∑ x, ∑ x_1, -(H.B' x x_1) (H.χ (↑a) σ (↑x) x_1) -/ exact sum_congr rfl fun _ _ => sum_congr rfl fun _ _ => by rw [χ_as, map_neg]
  rw [this]; /-> ⊢ (1 / 2) • (H.S (↑a) σ - -H.S (↑a) σ) = H.S (↑a) σ -/ module
lemma Aη (l : Fin 7) (ρ τ : Fin 2) (k a b) : H.A' l ρ (H.η k a b τ) = (dl ρ τ * H.t k l a b) • H.Φ := by
  simp only [η, map_sum, map_smul, H.A'A, H.AΦ, map_zero, sub_zero]
  --> ⊢ ∑ x, H.t k (↑x) a b • (dl ↑l ↑x * dl ↑ρ ↑τ) • H.Φ = (dl ↑ρ ↑τ * H.t k (↑l) a b) • H.Φ
  by_cases h : ρ = τ <;> simp [dlf, h]
lemma Aχ (k : Fin 7) (ρ σ τ : Fin 2) (a b) : H.A' k ρ (H.χ a σ b τ) = dl ρ τ • H.η k b a σ - dl ρ σ • H.η k a b τ := by
  simp only [χ, η, map_sum, map_smul, H.A'A, H.AΦ, map_zero, sub_zero, smul_sub, sum_sub_distrib, H.ht b a]
  --> ⊢ ∑ x, ∑ x_1, H.t (↑x) (↑x_1) a b • (dl ↑k ↑x_1 * dl ↑ρ ↑τ) • (H.A x σ) H.Φ - ∑ x, ∑ x_1, H.t (↑x) (↑x_1) a b • (dl ↑k ↑x * dl ↑ρ ↑σ) • (H.A x_1 τ) H.Φ = dl ↑ρ ↑τ • ∑ x, H.t (↑x) (↑k) a b • (H.A x σ) H.Φ - dl ↑ρ ↑σ • ∑ j, H.t (↑k) (↑j) a b • (H.A j τ) H.Φ
  congr 1
  --> ⊢ ∑ x, ∑ x_1, H.t (↑x) (↑x_1) a b • (dl ↑k ↑x_1 * dl ↑ρ ↑τ) • (H.A x σ) H.Φ = dl ↑ρ ↑τ • ∑ x, H.t (↑x) (↑k) a b • (H.A x σ) H.Φ
  · by_cases h : ρ = τ <;> simp [dlf, h]
  --> ⊢ ∑ x, ∑ x_1, H.t (↑x) (↑x_1) a b • (dl ↑k ↑x * dl ↑ρ ↑σ) • (H.A x_1 τ) H.Φ = dl ↑ρ ↑σ • ∑ j, H.t (↑k) (↑j) a b • (H.A j τ) H.Φ
  · by_cases h : ρ = σ <;> simp [dlf, h]
lemma ηη (σ τ : Fin 2) (k l a b c d) : H.ip 13 (H.η k a b σ) (H.η l c d τ) = dl σ τ * Y1 H.t k l a b c d := by
  rw [η]; simp only [map_sum, map_smul, LinearMap.sum_apply, LinearMap.smul_apply, adA', Aη, Nat.reduceAdd, H.one, Y1, sum_range, mul_sum, smul_eq_mul]
  --> ⊢ ∑ x, H.t k (↑x) a b * (dl ↑σ ↑τ * H.t l (↑x) c d * 1) = ∑ i, dl ↑σ ↑τ * (H.t k (↑i) a b * H.t l (↑i) c d)
  exact sum_congr rfl fun _ _ => by ring
lemma χχ (σ τ σ' τ' : Fin 2) (a b c d) : H.ip 12 (H.χ a σ b τ) (H.χ c σ' d τ') = dl σ σ' * dl τ τ' * Y0 H.t a b c d - dl σ τ' * dl τ σ' * Y0 H.t a b d c := by
  rw [χ]; simp only [map_sum, map_smul, map_sub, LinearMap.sum_apply, LinearMap.smul_apply, adA', Aη, Aχ, Nat.reduceAdd, H.one, Y0, sum_range, mul_sum, smul_eq_mul, ← sum_sub_distrib]
  --> ⊢ ∑ x, ∑ x_1, H.t (↑x) (↑x_1) a b * (dl ↑τ ↑τ' * (dl ↑σ ↑σ' * H.t (↑x_1) (↑x) d c * 1) - dl ↑τ ↑σ' * (dl ↑σ ↑τ' * H.t (↑x_1) (↑x) c d * 1)) = ∑ x, ∑ x_1, (dl ↑σ ↑σ' * dl ↑τ ↑τ' * (H.t (↑x) (↑x_1) a b * H.t (↑x) (↑x_1) c d) - dl ↑σ ↑τ' * dl ↑τ ↑σ' * (H.t (↑x) (↑x_1) a b * H.t (↑x) (↑x_1) d c))
  exact sum_congr rfl fun i _ => sum_congr rfl fun j _ => by rw [H.ht d c j i, H.ht c d j i]; /-> i : Fin 7;  x✝¹ : i ∈ univ;  j : Fin 7;  x✝ : j ∈ univ  ⊢ H.t (↑i) (↑j) a b * (dl ↑τ ↑τ' * (dl ↑σ ↑σ' * H.t (↑i) (↑j) c d * 1) - dl ↑τ ↑σ' * (dl ↑σ ↑τ' * H.t (↑i) (↑j) d c * 1)) = dl ↑σ ↑σ' * dl ↑τ ↑τ' * (H.t (↑i) (↑j) a b * H.t (↑i) (↑j) c d) - dl ↑σ ↑τ' * dl ↑τ ↑σ' * (H.t (↑i) (↑j) a b * H.t (↑i) (↑j) d c) -/ ring
lemma LL : (∀ X, H.ip 14 H.D X = ∑ a : Fin v, ∑ b : Fin v, ∑ σ, ∑ τ, 1/2 * H.ip 12 (H.χ a σ b τ) (H.B b τ (H.B a σ X))) ∧
    (∀ X i ρ, H.ip 13 (H.A i ρ H.D) X = ∑ a : Fin v, ∑ b : Fin v, ∑ σ, ∑ τ, 1/2 * H.ip 11 (H.A i ρ (H.χ a σ b τ)) (H.B b τ (H.B a σ X))) ∧
    (∀ X i ρ j ρ', H.ip 12 (H.A j ρ' (H.A i ρ H.D)) X = ∑ a : Fin v, ∑ b : Fin v, ∑ σ, ∑ τ, 1/2 * H.ip 10 (H.A j ρ' (H.A i ρ (H.χ a σ b τ))) (H.B b τ (H.B a σ X))) ∧
    (∀ X a σ, H.ip 13 (H.S a σ) X = ∑ b : Fin v, ∑ τ, H.ip 12 (H.χ a σ b τ) (H.B b τ X)) ∧
    (∀ X a σ i ρ, H.ip 12 (H.A i ρ (H.S a σ)) X = ∑ b : Fin v, ∑ τ, -H.ip 11 (H.A i ρ (H.χ a σ b τ)) (H.B b τ X)) := by
  simp only [D, S, map_sum, map_smul, H.AB', map_neg, neg_neg, LinearMap.sum_apply, LinearMap.smul_apply, LinearMap.neg_apply, H.adB, smul_eq_mul, implies_true, and_self]
lemma RR {X} (h : ∀ a σ, H.B a σ X = 0) : H.ip 14 X H.D = 0 ∧ (∀ i ρ, H.ip 13 X (H.A i ρ H.D) = 0) ∧ (∀ i ρ j ρ', H.ip 12 X (H.A j ρ' (H.A i ρ H.D)) = 0) ∧
    (∀ a σ, H.ip 13 X (H.S a σ) = 0) ∧ ∀ a σ i ρ, H.ip 12 X (H.A i ρ (H.S a σ)) = 0 := by
  simp only [H.sym _ X, LL, h, map_zero, mul_zero, neg_zero, sum_const_zero, implies_true, and_self]
lemma B1 (i ρ a σ) : H.B a σ (H.A i ρ H.Φ) = 0 := by simp [H.BA, H.BΦ]
lemma B2 (i ρ j τ a σ) : H.B a σ (H.A j τ (H.A i ρ H.Φ)) = 0 := by simp [H.BA, H.BΦ]

set_option hygiene false in
macro "phA" : tactic => `(tactic| (
  simp only [Γ, γ, Ψ, map_add, H.BA, BD, BS, H.BΦ, map_zero, map_neg, neg_zero, zero_add, LinearMap.add_apply]
  try simp only [LL, H.BA, BD, BS, Bχ, H.BΦ, map_zero, map_neg, neg_neg, neg_zero, mul_zero, sum_const_zero, zero_add, add_zero]
  try simp only [(H.RR H.BΦ).1, (H.RR (H.B1 _ _)).2.1, (H.RR (H.B1 _ _)).2.2.2.1, (H.RR (H.B2 _ _ _ _)).2.2.1, (H.RR (H.B2 _ _ _ _)).2.2.2.2,
    (H.RR (H.B3 _ _ _ _)).2.2.1, (H.RR (H.B3 _ _ _ _)).2.2.2.2, neg_zero, sum_const_zero, zero_add, add_zero, sum_add_distrib, ← sum_neg_distrib, sw v]))
set_option hygiene false in
macro "phB" : tactic => `(tactic| (
  simp only [adA', H.adA, H.A'A, H.AΦ, Aχ, Aη, χχ, ηη, H.one, map_sub, map_smul, map_zero, LinearMap.zero_apply, LinearMap.sub_apply, LinearMap.smul_apply, smul_eq_mul, Nat.reduceAdd, sub_zero, smul_zero, mul_zero]
  simp only [Fin.sum_univ_two, dls, Y2_eq, s1, s2, s3, tt, mul_zero, zero_mul, mul_one, one_mul, sub_zero]))
lemma B3 (a σ b τ c ρ) : H.B c ρ (H.χ a σ b τ) = 0 := H.Bχ ..
def γ (P Q : Fin 2 → V →ₗ[ℝ] V) : ℝ := ∑ s, H.ip 13 (P s H.Ψ) (Q s H.Ψ)
def Γ (P Q R T : Fin 2 → V →ₗ[ℝ] V) : ℝ := ∑ σ, ∑ τ, H.ip 12 (Q τ (P σ H.Ψ)) (T τ (R σ H.Ψ))
lemma nrm : H.ip 14 H.Ψ H.Ψ = nr v H.t := by
  phA; simp only [nr, gv, sum_range, sum_div, H.one]; congr 1
  --> ⊢ ∑ x, ∑ x_1, ∑ x_2, ∑ x_3, 1 / 2 * ((H.ip 12) (H.χ (↑x) x_2 (↑x_1) x_3)) (H.χ (↑x) x_2 (↑x_1) x_3) = ∑ x, ∑ i, Y2 H.t ↑x ↑i ↑x ↑i / 2
  refine sum_congr rfl fun a _ => sum_congr rfl fun b _ => ?_
  --> a : Fin v;  x✝¹ : a ∈ univ;  b : Fin v;  x✝ : b ∈ univ
  --> ⊢ ∑ x, ∑ x_1, 1 / 2 * ((H.ip 12) (H.χ (↑a) x (↑b) x_1)) (H.χ (↑a) x (↑b) x_1) = Y2 H.t ↑a ↑b ↑a ↑b / 2
  phB; /-> ⊢ 1 / 2 * (Y0 H.t ↑a ↑b ↑a ↑b - Y0 H.t ↑a ↑b ↑b ↑a) + 1 / 2 * Y0 H.t ↑a ↑b ↑a ↑b + (1 / 2 * Y0 H.t ↑a ↑b ↑a ↑b + 1 / 2 * (Y0 H.t ↑a ↑b ↑a ↑b - Y0 H.t ↑a ↑b ↑b ↑a)) = (4 * Y0 H.t ↑a ↑b ↑a ↑b - 2 * Y0 H.t ↑a ↑b ↑b ↑a) / 2 -/ ring
lemma γoo (i j : Fin 7) : H.γ (H.A i) (H.A j) = 2*dl i j*nr v H.t - ho v H.t j i := by
  trans 2*dl i j + ∑ a : Fin v, ∑ b : Fin v, (dl i j * Y2 H.t a b a b - s1 H.t j i a a b/2)
  --> ⊢ H.γ (H.A i) (H.A j) = 2 * dl ↑i ↑j + ∑ a, ∑ b, (dl ↑i ↑j * Y2 H.t ↑a ↑b ↑a ↑b - s1 H.t ↑j ↑i ↑a ↑a ↑b / 2)
  · phA; congr 1
    --> ⊢ ∑ x, ((H.ip 13) ((H.A i x) H.Φ)) ((H.A j x) H.Φ) = 2 * dl ↑i ↑j
    · phB; (try simp only [dl_comm j i]); /-> ⊢ dl ↑i ↑j + dl ↑i ↑j = 2 * dl ↑i ↑j -/ ring
    --> ⊢ ∑ x, ∑ a, ∑ σ, ∑ x_1, ∑ x_2, 1 / 2 * ((H.ip 11) ((H.A i σ) (H.χ (↑x) x_1 (↑a) x_2))) ((H.A j σ) (H.χ (↑x) x_1 (↑a) x_2)) = …
    · refine sum_congr rfl fun a _ => sum_congr rfl fun b _ => ?_
      --> a : Fin v;  x✝¹ : a ∈ univ;  b : Fin v;  x✝ : b ∈ univ
      --> ⊢ ∑ σ, ∑ x, ∑ x_1, 1 / 2 * ((H.ip 11) ((H.A i σ) (H.χ (↑a) x (↑b) x_1))) ((H.A j σ) (H.χ (↑a) x (↑b) x_1)) = dl ↑i ↑j * Y2 H.t ↑a ↑b ↑a ↑b - s1 H.t ↑j ↑i ↑a ↑a ↑b / 2
      phB; (try simp only [dl_comm j i]); ring
  --> ⊢ 2 * dl ↑i ↑j + ∑ a, ∑ b, (dl ↑i ↑j * Y2 H.t ↑a ↑b ↑a ↑b - s1 H.t ↑j ↑i ↑a ↑a ↑b / 2) = …
  · simp only [nr, gv, ho, G1, sum_range, sum_sub_distrib, ← mul_sum, ← sum_div]; /-> ⊢ 2 * dl ↑i ↑j + (dl ↑i ↑j * ∑ i, ∑ i_1, Y2 H.t ↑i ↑i_1 ↑i ↑i_1 - (∑ i_1, ∑ i_2, s1 H.t ↑j ↑i ↑i_1 ↑i_1 ↑i_2) / 2) = 2 * dl ↑i ↑j * (1 + (∑ i, ∑ i_1, Y2 H.t ↑i ↑i_1 ↑i ↑i_1) / 2) - (∑ i_1, ∑ i_2, s1 H.t ↑j ↑i ↑i_1 ↑i_1 ↑i_2) / 2 -/ ring
lemma γov (i a) : H.γ (H.A i) (H.B a) = 0 := by phA
lemma γvo (i a) : H.γ (H.B a) (H.A i) = 0 := by phA
lemma γvv (a b) : H.γ (H.B a) (H.B b) = gv v H.t a b := by
  phA; rw [gv, sum_range]; refine sum_congr rfl fun c _ => ?_
  --> c : Fin v;  x✝ : c ∈ univ
  --> ⊢ ∑ σ, ∑ x, ((H.ip 12) (H.χ (↑a) σ (↑c) x)) (H.χ (↑b) σ (↑c) x) = Y2 H.t ↑a ↑c ↑b ↑c
  phB; /-> ⊢ Y0 H.t ↑a ↑c ↑b ↑c - Y0 H.t ↑a ↑c ↑c ↑b + Y0 H.t ↑a ↑c ↑b ↑c + (Y0 H.t ↑a ↑c ↑b ↑c + (Y0 H.t ↑a ↑c ↑b ↑c - Y0 H.t ↑a ↑c ↑c ↑b)) = 4 * Y0 H.t ↑a ↑c ↑b ↑c - 2 * Y0 H.t ↑a ↑c ↑c ↑b -/ ring
lemma Γoooo (i j k l : Fin 7) : H.Γ (H.A i) (H.A j) (H.A k) (H.A l) = oo v H.t i j k l := by
  trans (4*dl i k*dl j l - 2*dl i l*dl j k) + ∑ a : Fin v, ∑ b : Fin v, ((4*dl i k*dl j l - 2*dl i l*dl j k) * Y2 H.t a b a b - 2*dl i k*s1 H.t l j a a b
    - 2*dl j l*s1 H.t k i a a b + dl i l*s1 H.t k j a a b + dl j k*s1 H.t l i a a b + s3 H.t i j k l a b)/2
  --> ⊢ H.Γ (H.A i) (H.A j) (H.A k) (H.A l) = 4 * dl ↑i ↑k * dl ↑j ↑l - 2 * dl ↑i ↑l * dl ↑j ↑k + ∑ a, ∑ b, ((4 * dl ↑i ↑k * dl ↑j ↑l - 2 * dl ↑i ↑l * dl ↑j ↑k) * Y2 H.t ↑a ↑b ↑a ↑b - 2 * dl ↑i ↑k * s1 H.t ↑l ↑j ↑a ↑a ↑b - 2 * dl ↑j ↑l * s1 H.t ↑k ↑i ↑a ↑a ↑b + dl ↑i ↑l * s1 H.t ↑k ↑j ↑a ↑a ↑b + dl ↑j ↑k * s1 H.t ↑l ↑i ↑a ↑a ↑b + s3 H.t ↑i ↑j ↑k ↑l ↑a ↑b) / 2
  · phA; congr 1
    --> ⊢ ∑ x, ∑ x_1, ((H.ip 12) ((H.A j x_1) ((H.A i x) H.Φ))) ((H.A l x_1) ((H.A k x) H.Φ)) = …
    · phB; (try simp only [dl_comm k i, dl_comm l i, dl_comm k j, dl_comm l j]); /-> ⊢ dl ↑j ↑l * dl ↑i ↑k - dl ↑i ↑l * dl ↑j ↑k + dl ↑j ↑l * dl ↑i ↑k + (dl ↑j ↑l * dl ↑i ↑k + (dl ↑j ↑l * dl ↑i ↑k - dl ↑i ↑l * dl ↑j ↑k)) = … -/ ring
    --> ⊢ ∑ x, ∑ a, ∑ σ, ∑ σ_1, ∑ x_1, ∑ x_2, 1 / 2 * ((H.ip 10) ((H.A j σ_1) ((H.A i σ) (H.χ (↑x) x_1 (↑a) x_2)))) ((H.A l σ_1) ((H.A k σ) (H.χ (↑x) x_1 (↑a) x_2))) = …
    · refine sum_congr rfl fun a _ => sum_congr rfl fun b _ => ?_
      --> a : Fin v;  x✝¹ : a ∈ univ;  b : Fin v;  x✝ : b ∈ univ
      --> ⊢ ∑ σ, ∑ σ_1, ∑ x, ∑ x_1, 1 / 2 * ((H.ip 10) ((H.A j σ_1) ((H.A i σ) (H.χ (↑a) x (↑b) x_1)))) ((H.A l σ_1) ((H.A k σ) (H.χ (↑a) x (↑b) x_1))) = …
      phB; simp only [dl_comm k i, dl_comm l i, dl_comm k j, dl_comm l j, H.ht b a]; ring
  --> ⊢ 4 * dl ↑i ↑k * dl ↑j ↑l - 2 * dl ↑i ↑l * dl ↑j ↑k + ∑ a, ∑ b, ((4 * dl ↑i ↑k * dl ↑j ↑l - 2 * dl ↑i ↑l * dl ↑j ↑k) * Y2 H.t ↑a ↑b ↑a ↑b - 2 * dl ↑i ↑k * s1 H.t ↑l ↑j ↑a ↑a ↑b - 2 * dl ↑j ↑l * s1 H.t ↑k ↑i ↑a ↑a ↑b + dl ↑i ↑l * s1 H.t ↑k ↑j ↑a ↑a ↑b + dl ↑j ↑k * s1 H.t ↑l ↑i ↑a ↑a ↑b + s3 H.t ↑i ↑j ↑k ↑l ↑a ↑b) / 2 = oo v H.t ↑i ↑j ↑k ↑l
  · simp only [oo, nr, gv, ho, G1, sum_range, sum_sub_distrib, sum_add_distrib, ← mul_sum, ← sum_div]; ring
lemma Z3 (i ρ a σ b τ k ρ' j σ' c τ') : H.ip 11 (H.A i ρ (H.χ a σ b τ)) (H.A k ρ' (H.A j σ' (H.S c τ'))) = 0 := by
  rw [H.sym]
  --> ⊢ ((H.ip 11) ((H.A k ρ') ((H.A j σ') (H.S c τ')))) ((H.A i ρ) (H.χ a σ b τ)) = 0
  simp only [S, map_sum, H.AB', map_neg, neg_neg, LinearMap.sum_apply, H.adB, H.BA, Bχ, map_zero, neg_zero, sum_const_zero]
lemma Γ0 : (∀ i j k a, H.Γ (H.A i) (H.A j) (H.A k) (H.B a) = 0) ∧ (∀ i j k a, H.Γ (H.A i) (H.A j) (H.B a) (H.A k) = 0) ∧
    (∀ i j k a, H.Γ (H.B a) (H.A i) (H.A j) (H.A k) = 0) ∧ (∀ i a b c, H.Γ (H.B a) (H.A i) (H.B b) (H.B c) = 0) ∧
    (∀ i a b c, H.Γ (H.B a) (H.B b) (H.A i) (H.B c) = 0) ∧ ∀ i a b c, H.Γ (H.B a) (H.B b) (H.B c) (H.A i) = 0 := by
  refine ⟨?_, ?_, ?_, ?_, ?_, ?_⟩ <;> intro _ _ _ _ <;> phA
  --> i✝ j✝ k✝ : Fin 7;  a✝ : Fin v
  --> ⊢ ∑ a, ∑ σ, ∑ σ_1, ∑ x, -((H.ip 11) ((H.A i✝ σ_1) (H.χ (↑a✝) σ (↑a) x))) ((H.A k✝ σ_1) ((H.A j✝ σ) (H.S (↑a) x))) = 0
  simp only [Z3, neg_zero, sum_const_zero]
lemma Γoovv (i j a b) : H.Γ (H.A i) (H.A j) (H.B a) (H.B b) = tt H.t i j a b := by
  phA; phB; simp only [H.ht b a]; /-> ⊢ H.t ↑i ↑j ↑a ↑b - H.t ↑j ↑i ↑a ↑b + H.t ↑i ↑j ↑a ↑b + (H.t ↑i ↑j ↑a ↑b + (H.t ↑i ↑j ↑a ↑b - H.t ↑j ↑i ↑a ↑b)) = 4 * H.t ↑i ↑j ↑a ↑b - 2 * H.t ↑j ↑i ↑a ↑b -/ ring
lemma Γvvoo (i j a b) : H.Γ (H.B a) (H.B b) (H.A i) (H.A j) = tt H.t i j a b := by
  phA; phB; simp only [H.ht b a]; ring
lemma Γvvvv (a b c d) : H.Γ (H.B a) (H.B b) (H.B c) (H.B d) = Y2 H.t a b c d := by
  phA; phB; /-> ⊢ Y0 H.t ↑a ↑b ↑c ↑d - Y0 H.t ↑a ↑b ↑d ↑c + Y0 H.t ↑a ↑b ↑c ↑d + (Y0 H.t ↑a ↑b ↑c ↑d + (Y0 H.t ↑a ↑b ↑c ↑d - Y0 H.t ↑a ↑b ↑d ↑c)) = 4 * Y0 H.t ↑a ↑b ↑c ↑d - 2 * Y0 H.t ↑a ↑b ↑d ↑c -/ ring
lemma Γvovo (i j : Fin 7) (a b) : H.Γ (H.B a) (H.A i) (H.B b) (H.A j) = 2*dl i j*gv v H.t a b - G1 v H.t j i a b := by
  phA; simp only [gv, G1, sum_range, mul_sum, ← sum_sub_distrib]; refine sum_congr rfl fun c _ => ?_
  --> c : Fin v;  x✝ : c ∈ univ
  --> ⊢ ∑ σ, ∑ σ_1, ∑ x, ((H.ip 11) ((H.A i σ_1) (H.χ (↑a) σ (↑c) x))) ((H.A j σ_1) (H.χ (↑b) σ (↑c) x)) = 2 * dl ↑i ↑j * Y2 H.t ↑a ↑c ↑b ↑c - s1 H.t ↑j ↑i ↑a ↑b ↑c
  phB; (try simp only [dl_comm j i]); ring
lemma Γvoov (i j : Fin 7) (a b : Fin v) : H.Γ (H.B a) (H.A i) (H.A j) (H.B b) = (∑ c ∈ range v, s2 H.t j i a b c) - dl i j*gv v H.t a b := by
  phA; simp only [gv, sum_range, mul_sum, ← sum_sub_distrib]; refine sum_congr rfl fun c _ => ?_
  --> c : Fin v;  x✝ : c ∈ univ
  --> ⊢ ∑ σ, ∑ σ_1, ∑ x, -((H.ip 11) ((H.A i σ_1) (H.χ (↑a) σ (↑c) x))) ((H.A j σ) (H.χ (↑b) σ_1 (↑c) x)) = s2 H.t ↑j ↑i ↑a ↑b ↑c - dl ↑i ↑j * Y2 H.t ↑a ↑c ↑b ↑c
  phB; (try simp only [dl_comm j i]); ring
end PH

variable {V : Type} [AddCommGroup V] [Module ℝ V] {L : ℕ} {C : CAR V L} {Ω : V}
lemma gen_c {k l F} (h : C.Gen Ω k F) (e : k = l) : C.Gen Ω l F := e ▸ h
lemma gen_sum {ι} (s : Finset ι) {k} {f : ι → V} (h : ∀ i, C.Gen Ω k (f i)) : C.Gen Ω k (∑ i ∈ s, f i) :=
  sum_induction _ _ (fun _ _ => .add) (.zero k) fun i _ => h i
lemma gen_a (h0 : ∀ p s, C.a p s Ω = 0) {k F} (h : C.Gen Ω k F) {p} (hp : p < L) (s : Fin 2) : C.Gen Ω (k - s.val) (C.a p s F) := by
  induction h with
  --> ⊢ C.Gen Ω (0 - ↑↑s) ((C.a p s) Ω)
  | vac => rw [h0]; /-> ⊢ C.Gen Ω (0 - ↑↑s) 0 -/ exact .zero _
  --> ⊢ C.Gen Ω (k - ↑↑s) ((C.a p s) 0)
  | zero k => rw [map_zero]; /-> ⊢ C.Gen Ω (k - ↑↑s) 0 -/ exact .zero _
  --> a✝¹ : C.Gen Ω k✝ F✝;  a✝ : C.Gen Ω k✝ G✝;  a : C.Gen Ω (k✝ - ↑↑s) ((C.a p s) F✝)
  --> b : C.Gen Ω (k✝ - ↑↑s) ((C.a p s) G✝)  ⊢ C.Gen Ω (k✝ - ↑↑s) ((C.a p s) (F✝ + G✝))
  | add _ _ a b => rw [map_add]; /-> ⊢ C.Gen Ω (k✝ - ↑↑s) ((C.a p s) F✝ + (C.a p s) G✝) -/ exact a.add b
  --> r : ℝ;  a✝ : C.Gen Ω k✝ F✝;  a : C.Gen Ω (k✝ - ↑↑s) ((C.a p s) F✝)
  --> ⊢ C.Gen Ω (k✝ - ↑↑s) ((C.a p s) (r • F✝))
  | smul r _ a => rw [map_smul]; /-> ⊢ C.Gen Ω (k✝ - ↑↑s) (r • (C.a p s) F✝) -/ exact a.smul r
  | cr t hq g a =>
    --> t : Fin 2;  hq : p✝ < L;  g : C.Gen Ω k✝ F✝;  a : C.Gen Ω (k✝ - ↑↑s) ((C.a p s) F✝)
    --> ⊢ C.Gen Ω (k✝ + ↑↑t - ↑↑s) ((C.a p s) ((C.c p✝ t) F✝))
    rw [C.ac p hp, sub_eq_add_neg _ (C.c _ _ _), ← neg_one_smul ℝ (C.c _ _ _)]
    --> ⊢ C.Gen Ω (k✝ + ↑↑t - ↑↑s) (((if p = p✝ then 1 else 0) * if s = t then 1 else 0) • F✝ + -1 • (C.c p✝ t) ((C.a p s) F✝))
    refine .add ?_ (.smul _ (gen_c (a.cr t hq) (by ring)))
    --> ⊢ C.Gen Ω (k✝ + ↑↑t - ↑↑s) (((if p = p✝ then 1 else 0) * if s = t then 1 else 0) • F✝)
    by_cases e : s = t
    --> e : s = t
    · exact .smul _ (gen_c g (by rw [e]; /-> ⊢ k✝ = k✝ + ↑↑t - ↑↑t -/ ring))
    --> e : ¬s = t
    · rw [if_neg e, mul_zero, zero_smul]; /-> ⊢ C.Gen Ω (k✝ + ↑↑t - ↑↑s) 0 -/ exact .zero _
lemma ex_ref (h0 : ∀ p s, C.a p s Ω = 0) (h1 : C.ip 0 Ω Ω = 1) (n : ℕ) (hn : n ≤ L) : ∃ Φ, C.Gen Ω n Φ ∧ (∀ p s, n ≤ p → p < L → C.a p s Φ = 0) ∧
    (∀ p s, p < n → C.c p s Φ = 0) ∧ C.ip (2*n) Φ Φ = 1 := by
  induction n with
  --> hn : 0 ≤ L
  --> ⊢ ∃ Φ, C.Gen Ω (↑0) Φ ∧ (∀ (p : ℕ) (s : Fin 2), 0 ≤ p → p < L → (C.a p s) Φ = 0) ∧ (∀ (p : ℕ) (s : Fin 2), p < 0 → (C.c p s) Φ = 0) ∧ ((C.ip (2 * 0)) Φ) Φ = 1
  | zero => exact ⟨Ω, .vac, fun p s _ _ => h0 p s, by simp, h1⟩
  | succ n ih =>
    --> ih : n ≤ L → ∃ Φ, C.Gen Ω (↑n) Φ ∧ (∀ (p : ℕ) (s : Fin 2), n ≤ p → p < L → (C.a p s) Φ = 0) ∧ (∀ (p : ℕ) (s : Fin 2), p < n → (C.c p s) Φ = 0) ∧ ((C.ip (2 * n)) Φ) Φ = 1
    --> hn : n + 1 ≤ L
    --> ⊢ ∃ Φ, C.Gen Ω (↑(n + 1)) Φ ∧ (∀ (p : ℕ) (s : Fin 2), n + 1 ≤ p → p < L → (C.a p s) Φ = 0) ∧ (∀ (p : ℕ) (s : Fin 2), p < n + 1 → (C.c p s) Φ = 0) ∧ ((C.ip (2 * (n + 1))) Φ) Φ = 1
    obtain ⟨Φ, g, a, c, o⟩ := ih (by omega)
    --> Φ : V;  g : C.Gen Ω (↑n) Φ;  a : ∀ (p : ℕ) (s : Fin 2), n ≤ p → p < L → (C.a p s) Φ = 0
    --> c : ∀ (p : ℕ) (s : Fin 2), p < n → (C.c p s) Φ = 0;  o : ((C.ip (2 * n)) Φ) Φ = 1
    have z (s F) : C.c n s (C.c n s F) = 0 := by
      have := C.cc n s n s F; /-> this : (C.c n s) ((C.c n s) F) = -(C.c n s) ((C.c n s) F) -/ linear_combination (norm := module) (1/2 : ℝ) • this
    refine ⟨C.c n 0 (C.c n 1 Φ), gen_c ((g.cr 1 hn).cr 0 hn) (by simp), fun p s h l => ?_, fun p s h => ?_, ?_⟩
    --> p : ℕ;  s : Fin 2;  h : n + 1 ≤ p;  l : p < L  ⊢ (C.a p s) ((C.c n 0) ((C.c n 1) Φ)) = 0
    · simp [C.ac p l, a p s (by omega) l, show p ≠ n by omega]
    --> p : ℕ;  s : Fin 2;  h : p < n + 1  ⊢ (C.c p s) ((C.c n 0) ((C.c n 1) Φ)) = 0
    · rcases Nat.lt_succ_iff_lt_or_eq.1 h with h | rfl
      --> h : p < n
      · rw [C.cc p, C.cc p, c p s h]; /-> ⊢ -(C.c n 0) (-(C.c n 1) 0) = 0 -/ simp
      --> ih : p ≤ L → ∃ Φ, C.Gen Ω (↑p) Φ ∧ (∀ (p_1 : ℕ) (s : Fin 2), p ≤ p_1 → p_1 < L → (C.a p_1 s) Φ = 0) ∧ (∀ (p_1 : ℕ) (s : Fin 2), p_1 < p → (C.c p_1 s) Φ = 0) ∧ ((C.ip (2 * p)) Φ) Φ = 1
      --> hn : p + 1 ≤ L;  g : C.Gen Ω (↑p) Φ
      --> a : ∀ (p_1 : ℕ) (s : Fin 2), p ≤ p_1 → p_1 < L → (C.a p_1 s) Φ = 0
      --> c : ∀ (p_1 : ℕ) (s : Fin 2), p_1 < p → (C.c p_1 s) Φ = 0;  o : ((C.ip (2 * p)) Φ) Φ = 1
      --> z : ∀ (s : Fin 2) (F : V), (C.c p s) ((C.c p s) F) = 0;  h : p < p + 1
      --> ⊢ (C.c p s) ((C.c p 0) ((C.c p 1) Φ)) = 0
      · fin_cases s
        --> ⊢ (C.c p ((fun i => i) ⟨0, ⋯⟩)) ((C.c p 0) ((C.c p 1) Φ)) = 0
        · exact z _ _
        --> ⊢ (C.c p ((fun i => i) ⟨1, ⋯⟩)) ((C.c p 0) ((C.c p 1) Φ)) = 0
        · rw [C.cc]; /-> ⊢ -(C.c p 0) ((C.c p ((fun i => i) ⟨1, ⋯⟩)) ((C.c p 1) Φ)) = 0 -/ simp [z]
    --> ⊢ ((C.ip (2 * (n + 1))) ((C.c n 0) ((C.c n 1) Φ))) ((C.c n 0) ((C.c n 1) Φ)) = 1
    · rw [show 2*(n+1) = 2*n+1+1 by ring, C.adj, C.adj]; /-> ⊢ ((C.ip (2 * n)) Φ) ((C.a n 1) ((C.a n 0) ((C.c n 0) ((C.c n 1) Φ)))) = 1 -/ simp [C.ac n hn, a n _ le_rfl hn, o]
theorem ex_ci (h0 : ∀ p s, C.a p s Ω = 0) (h1 : C.ip 0 Ω Ω = 1) {v} (hL : L = 7+v) {t : ℕ → ℕ → ℕ → ℕ → ℝ} (ht : ∀ a b i j, t i j a b = t j i b a) :
    ∃ Ψ, C.Gen Ω 7 Ψ ∧ C.ip 14 Ψ Ψ = nr v t ∧ (∀ p < L, ∀ q < L, C.g1 Ψ p q = d1 v t p q) ∧
    ∀ p < L, ∀ q < L, ∀ r < L, ∀ s < L, C.g2 Ψ p q r s = d2 v t p q r s := by
  obtain ⟨Φ, g, a, c, o⟩ := ex_ref h0 h1 7 (by omega)
  --> Φ : V;  g : C.Gen Ω (↑7) Φ;  a : ∀ (p : ℕ) (s : Fin 2), 7 ≤ p → p < L → (C.a p s) Φ = 0
  --> c : ∀ (p : ℕ) (s : Fin 2), p < 7 → (C.c p s) Φ = 0;  o : ((C.ip (2 * 7)) Φ) Φ = 1
  let H : PH V v := {
    ip := C.ip, A := fun i => C.a i, A' := fun i => C.c i, B := fun a => C.a (7+a), B' := fun a => C.c (7+a), Φ := Φ, t := t, ht := ht, sym := C.sym
    adA := fun _ _ _ _ _ => (C.adj ..).symm, adB := fun _ _ _ _ _ => C.adj .., AA := fun _ _ _ _ _ => C.aa .., BA := fun _ _ _ _ _ => C.aa ..
    A'A := fun i σ j τ F => by rw [C.ac j (by omega), dl_comm i, dl_comm σ, dlf τ, dl]; /-> i : Fin 7;  σ : Fin 2;  j : Fin 7;  τ : Fin 2;  F : V  ⊢ (C.c (↑i) σ) ((C.a (↑j) τ) F) = ((if ↑j = ↑i then 1 else 0) * if τ = σ then 1 else 0) • F - (((if ↑j = ↑i then 1 else 0) * if τ = σ then 1 else 0) • F - (C.c (↑i) σ) ((C.a (↑j) τ) F)) -/ abel
    BB' := fun a σ b τ F => by rw [C.ac _ (by omega), dlf σ]; /-> a : Fin v;  σ : Fin 2;  b : Fin v;  τ : Fin 2;  F : V  ⊢ ((if 7 + ↑a = 7 + ↑b then 1 else 0) * if σ = τ then 1 else 0) • F - (C.c (7 + ↑b) τ) ((C.a (7 + ↑a) σ) F) = (dl ↑a ↑b * if σ = τ then 1 else 0) • F - (C.c (7 + ↑b) τ) ((C.a (7 + ↑a) σ) F) -/ simp only [dl, add_right_inj]
    AB' := fun i σ a τ F => by rw [C.ac _ (by omega), if_neg (by omega)]; /-> i : Fin 7;  σ : Fin 2;  a : Fin v;  τ : Fin 2;  F : V  ⊢ (0 * if σ = τ then 1 else 0) • F - (C.c (7 + ↑a) τ) ((C.a (↑i) σ) F) = -(C.c (7 + ↑a) τ) ((C.a (↑i) σ) F) -/ simp
    AΦ := fun i σ => c _ _ i.2, BΦ := fun b σ => a _ _ (by omega) (by omega), one := o }
  have sp (p) (h : p < L) : (∃ i : Fin 7, p = i) ∨ ∃ a : Fin v, p = 7+a := by
    by_cases k : p < 7
    --> k : p < 7
    exacts [.inl ⟨⟨p, k⟩, rfl⟩, .inr ⟨⟨p-7, by omega⟩, by simp only; /-> k : ¬p < 7  ⊢ p = 7 + (p - 7) -/ omega⟩]
  have eA (i : Fin 7) : C.a i = H.A i := rfl
  have eB (i : Fin v) : C.a (7+i) = H.B i := rfl
  have nl (a : ℕ) : ¬ 7+a < 7 := by omega
  have e1 (p q) : C.g1 H.Ψ p q = H.γ (C.a p) (C.a q) := rfl
  have e2 (p q r s) : C.g2 H.Ψ p q r s = H.Γ (C.a p) (C.a q) (C.a r) (C.a s) := rfl
  have et : H.t = t := rfl
  refine ⟨H.Ψ, g.add ?_, H.nrm, ?_⟩
  --> ⊢ C.Gen Ω (↑7) H.D
  · refine gen_sum _ fun a => gen_sum _ fun b => gen_sum _ fun σ => gen_sum _ fun τ => .smul _ ?_
    --> a b : Fin v;  σ τ : Fin 2  ⊢ C.Gen Ω (↑7) ((H.B' a σ) ((H.B' b τ) (H.χ (↑a) σ (↑b) τ)))
    have : C.Gen Ω ((7:ℕ) - σ.val - τ.val) (H.χ a σ b τ) :=
      gen_sum _ fun i => gen_sum _ fun j => .smul _ (gen_a h0 (gen_a h0 g (by omega) σ) (by omega) τ)
    exact gen_c ((this.cr τ (p := 7+b) (by omega)).cr σ (p := 7+a) (by omega)) (by ring)
  --> ⊢ (∀ p < L, ∀ q < L, C.g1 H.Ψ p q = d1 v t p q) ∧ ∀ p < L, ∀ q < L, ∀ r < L, ∀ s < L, C.g2 H.Ψ p q r s = d2 v t p q r s
  clear_value H
  refine ⟨fun p hp q hq => ?_, fun p hp q hq r hr s hs => ?_⟩
  --> p : ℕ;  hp : p < L;  q : ℕ;  hq : q < L  ⊢ C.g1 H.Ψ p q = d1 v t p q
  · rcases sp p hp with ⟨p, rfl⟩ | ⟨p, rfl⟩ <;> rcases sp q hq with ⟨q, rfl⟩ | ⟨q, rfl⟩ <;>
      simp only [e1, eA, eB, d1, nl, Fin.is_lt, if_true, if_false, PH.γoo, PH.γov, PH.γvo, PH.γvv, et, Nat.add_sub_cancel_left]
  --> p : ℕ;  hp : p < L;  q : ℕ;  hq : q < L;  r : ℕ;  hr : r < L;  s : ℕ;  hs : s < L
  · rcases sp p hp with ⟨p, rfl⟩ | ⟨p, rfl⟩ <;> rcases sp q hq with ⟨q, rfl⟩ | ⟨q, rfl⟩
    on_goal 2 => rw [C.g2_swap]
    --> p : Fin 7;  hp : ↑p < L;  q : Fin 7;  hq : ↑q < L  ⊢ C.g2 H.Ψ (↑p) (↑q) r s = d2 v t (↑p) (↑q) r s
    all_goals
      rcases sp r hr with ⟨r, rfl⟩ | ⟨r, rfl⟩ <;> rcases sp s hs with ⟨s, rfl⟩ | ⟨s, rfl⟩ <;>
      simp only [e2, eA, eB, d2, d3, d4, d5, nl, Fin.is_lt, if_true, if_false, PH.Γoooo, PH.Γ0, PH.Γoovv, PH.Γvvoo, PH.Γvvvv, PH.Γvovo, PH.Γvoov, et, Nat.add_sub_cancel_left]
end CI
end
end

/-! ## Many -/
section
noncomputable section
open Finset

section
variable {α β γ δ ε ζ R : Type} [AddCommMonoid R] {A : Finset α} {B : Finset β} {C : Finset γ} {D : Finset δ} {E : Finset ε} {Z : Finset ζ} {g : ζ → R}
lemma sum_q1 {f : ζ → R} (h : ∀ z ∈ Z, f z = g z) : ∑ z ∈ Z, f z = ∑ z ∈ Z, g z := sum_congr rfl h
lemma sum_q2 {f : α → ζ → R} (h : ∀ z ∈ Z, ∑ a ∈ A, f a z = g z) : ∑ a ∈ A, ∑ z ∈ Z, f a z = ∑ z ∈ Z, g z := sum_comm.trans (sum_q1 h)
lemma sum_q3 {f : α → β → ζ → R} (h : ∀ z ∈ Z, ∑ a ∈ A, ∑ b ∈ B, f a b z = g z) : ∑ a ∈ A, ∑ b ∈ B, ∑ z ∈ Z, f a b z = ∑ z ∈ Z, g z :=
  (sum_q1 fun _ _ => sum_q2 fun _ _ => rfl).trans (sum_q2 h)
lemma sum_q4 {f : α → β → γ → ζ → R} (h : ∀ z ∈ Z, ∑ a ∈ A, ∑ b ∈ B, ∑ c ∈ C, f a b c z = g z) : ∑ a ∈ A, ∑ b ∈ B, ∑ c ∈ C, ∑ z ∈ Z, f a b c z = ∑ z ∈ Z, g z :=
  (sum_q1 fun _ _ => sum_q3 fun _ _ => rfl).trans (sum_q2 h)
lemma sum_q5 {f : α → β → γ → δ → ζ → R} (h : ∀ z ∈ Z, ∑ a ∈ A, ∑ b ∈ B, ∑ c ∈ C, ∑ d ∈ D, f a b c d z = g z) : ∑ a ∈ A, ∑ b ∈ B, ∑ c ∈ C, ∑ d ∈ D, ∑ z ∈ Z, f a b c d z = ∑ z ∈ Z, g z :=
  (sum_q1 fun _ _ => sum_q4 fun _ _ => rfl).trans (sum_q2 h)
lemma sum_q6 {f : α → β → γ → δ → ε → ζ → R} (h : ∀ z ∈ Z, ∑ a ∈ A, ∑ b ∈ B, ∑ c ∈ C, ∑ d ∈ D, ∑ e ∈ E, f a b c d e z = g z) : ∑ a ∈ A, ∑ b ∈ B, ∑ c ∈ C, ∑ d ∈ D, ∑ e ∈ E, ∑ z ∈ Z, f a b c d e z = ∑ z ∈ Z, g z :=
  (sum_q1 fun _ _ => sum_q5 fun _ _ => rfl).trans (sum_q2 h)
end
syntax "sumperm" : tactic
macro_rules | `(tactic| sumperm) => `(tactic| first
  | ((with_reducible_and_instances apply sum_q1); intro _ _; sumperm)
  | ((with_reducible_and_instances apply sum_q2); intro _ _; sumperm)
  | ((with_reducible_and_instances apply sum_q3); intro _ _; sumperm)
  | ((with_reducible_and_instances apply sum_q4); intro _ _; sumperm)
  | ((with_reducible_and_instances apply sum_q5); intro _ _; sumperm)
  | ((with_reducible_and_instances apply sum_q6); intro _ _; sumperm)
  | ring1)
macro "sumring" : tactic => `(tactic| ((try simp only [sum_product, mul_sum, sum_mul, sum_div]) <;> sumperm))
macro "sumdl" : tactic => `(tactic| ((try simp +contextual only [sum_product, dl, ite_mul, mul_ite, one_mul, mul_one, zero_mul, mul_zero, sum_ite_irrel, sum_const_zero, sum_ite_eq, sum_ite_eq', if_true]) <;> sumring))

lemma PD.gram {ι κ : Type} {S : Finset ι} {K} (h : PD S K) (T : Finset κ) (f : κ → ι → ℝ) : 0 ≤ ∑ i ∈ S, ∑ j ∈ S, (∑ a ∈ T, f a i * f a j) * K i j :=
  (sum_nonneg (s := T) fun a _ => h (f a)).trans_eq (by sumring)
lemma PD.schur {n} {G A : ℕ → ℕ → ℝ} (h : PD (range n) G) (sy : ∀ i j, G i j = G j i) (hA : Psd n A) : 0 ≤ ∑ i ∈ range n, ∑ j ∈ range n, A i j * G i j := by
  have p : (Matrix.of fun i j : Fin n => G i j).PosSemidef := by
    refine .of_dotProduct_mulVec_nonneg (by ext i j; simp [sy]) fun x => ?_
    --> x : Fin n → ℝ  ⊢ 0 ≤ star x ⬝ᵥ (Matrix.of fun i j => G ↑i ↑j).mulVec x
    refine (h fun i => if h : i < n then x ⟨i,h⟩ else 0).trans_eq ?_
    --> ⊢ ∑ i ∈ range n, ∑ j ∈ range n, ((if h : i < n then x ⟨i, h⟩ else 0) * if h : j < n then x ⟨j, h⟩ else 0) * G i j = …
    simp only [sum_range, Fin.is_lt, dite_true, Fin.eta, dotProduct, Matrix.mulVec, Matrix.of_apply, star_trivial]; /-> ⊢ ∑ x_1, ∑ x_2, x x_1 * x x_2 * G ↑x_1 ↑x_2 = ∑ i, x i * ∑ i_1, G ↑i ↑i_1 * x i_1 -/ sumring
  obtain ⟨m, v, e⟩ := Matrix.posSemidef_iff_eq_sum_vecMulVec.1 p
  --> m : ℕ;  v : Fin m → Fin n → ℝ
  --> e : (Matrix.of fun i j => G ↑i ↑j) = ∑ i, Matrix.vecMulVec (v i) (star (v i))
  have e (i j : Fin n) : G i j = ∑ a, v a i * v a j := by simpa [Matrix.sum_apply, Matrix.vecMulVec_apply] using congr($e i j)
  refine (sum_nonneg (s := univ) fun a _ => hA fun i => if h : i < n then v a ⟨i,h⟩ else 0).trans_eq ?_
  --> ⊢ (∑ i, bf n A (fun i_1 => if h : i_1 < n then v i ⟨i_1, h⟩ else 0) fun i_1 => if h : i_1 < n then v i ⟨i_1, h⟩ else 0) = …
  simp only [bf, sum_range, Fin.is_lt, dite_true, Fin.eta, e]; /-> ⊢ ∑ i, ∑ x, ∑ x_1, v i x * A ↑x ↑x_1 * v i x_1 = ∑ x, ∑ x_1, A ↑x ↑x_1 * ∑ a, v a x * v a x_1 -/ sumring

lemma sum_enum {ι : Type} (S : Finset ι) (n : ℕ) (c : ℕ → ℕ) (l x : ι → ℕ) (e : ℕ → ℕ → ι) (h1 : ∀ p ∈ S, l p < n ∧ x p < c (l p) ∧ e (l p) (x p) = p)
    (h2 : ∀ b < n, ∀ i < c b, e b i ∈ S ∧ l (e b i) = b ∧ x (e b i) = i) (f : ι → ℝ) : ∑ p ∈ S, f p = ∑ b ∈ range n, ∑ i ∈ range (c b), f (e b i) := by
  rw [sum_sigma']
  --> ⊢ ∑ p ∈ S, f p = ∑ x ∈ (range n).sigma fun b => range (c b), f (e x.fst x.snd)
  refine sum_nbij' (fun p => ⟨l p, x p⟩) (fun a => e a.1 a.2) (fun p h => by simp [h1 p h]) (fun a h => ?_) (fun p h => (h1 p h).2.2) (fun a h => ?_) fun p h => by simp [h1 p h]
  --> a : (_ : ℕ) × ℕ;  h : a ∈ (range n).sigma fun b => range (c b)  ⊢ e a.fst a.snd ∈ S
  all_goals simp only [mem_sigma, mem_range] at h; simp [h2 _ h.1 _ h.2]
lemma sum_diag (n : ℕ) (c : ℕ → ℕ) (f : ℕ → ℕ → ℝ) {b} (hb : b ∈ range n) (h : ∀ a < n, ∀ j < c a, a ≠ b → f a j = 0) :
    ∑ a ∈ range n, ∑ j ∈ range (c a), f a j = ∑ j ∈ range (c b), f b j :=
  sum_eq_single_of_mem b hb fun a ha ne => sum_eq_zero fun j hj => h a (mem_range.1 ha) j (mem_range.1 hj) ne
lemma sum_cut2 {a b c d} (h : a ≤ c) (h' : b ≤ d) (f : ℕ × ℕ → ℝ) : ∑ I ∈ sq2 c d, (if I.1 < a ∧ I.2 < b then f I else 0) = ∑ I ∈ sq2 a b, f I := by
  rw [← sum_filter]; congr 1; ext; simp; /-> a✝ : ℕ × ℕ  ⊢ a✝.1 < a → a✝.2 < b → a✝.1 < c ∧ a✝.2 < d -/ omega
lemma sum_had (M) (x y : ℕ → ℕ → ℝ) : ∑ I ∈ sq2 M M, x I.1 I.2 * y I.1 I.2 = ∑ I ∈ sq2 M M, (if I.1 = I.2 then 0.25 else 0.5) *
    (x I.1 I.2 + (if I.1 ≤ I.2 then 1 else -1) * x I.2 I.1) * (y I.1 I.2 + (if I.1 ≤ I.2 then 1 else -1) * y I.2 I.1) := by
  have s (f : ℕ × ℕ → ℝ) : ∑ I ∈ sq2 M M, f I = (∑ I ∈ sq2 M M, (f I + f (I.2,I.1)))/2 := by
    have : ∑ I ∈ sq2 M M, f (I.2,I.1) = ∑ I ∈ sq2 M M, f I := by sumring
    rw [sum_add_distrib, this]; /-> ⊢ ∑ I ∈ sq2 M M, f I = (∑ x ∈ sq2 M M, f x + ∑ I ∈ sq2 M M, f I) / 2 -/ ring
  refine (s _).trans (Eq.trans ?_ (s _).symm); congr 1; refine sum_q1 fun ⟨p,q⟩ _ => ?_
  --> x✝¹ : ℕ × ℕ;  p q : ℕ;  x✝ : (p, q) ∈ sq2 M M  ⊢ (long)
  dsimp only; /-> ⊢ x p q * y p q + x q p * y q p = (if p = q then 0.25 else 0.5) * (x p q + (if p ≤ q then 1 else -1) * x q p) * (y p q + (if p ≤ q then 1 else -1) * y q p) + (if q = p then 0.25 else 0.5) * (x q p + (if q ≤ p then 1 else -1) * x p q) * (y q p + (if q ≤ p then 1 else -1) * y p q) -/ split_ifs <;> first | omega | (subst_vars; ring)

def BB (N : ℕ) (K : ℕ → ℕ → ℕ → ℕ → ℝ) : (ℕ × ℕ → ℝ) →ₗ[ℝ] (ℕ × ℕ → ℝ) →ₗ[ℝ] ℝ :=
  LinearMap.mk₂ ℝ (fun x y => ∑ I ∈ sq2 N N, ∑ J ∈ sq2 N N, x I * y J * K I.1 I.2 J.1 J.2)
    (fun _ _ _ => by simp only [Pi.add_apply, add_mul, sum_add_distrib]) (fun _ _ _ => by simp only [Pi.smul_apply, smul_eq_mul]; /-> ⊢ ∑ x ∈ sq2 N N, ∑ x_1 ∈ sq2 N N, x✝² * x✝¹ x * x✝ x_1 * K x.1 x.2 x_1.1 x_1.2 = x✝² * ∑ I ∈ sq2 N N, ∑ J ∈ sq2 N N, x✝¹ I * x✝ J * K I.1 I.2 J.1 J.2 -/ sumring)
    (fun _ _ _ => by simp only [Pi.add_apply, add_mul, mul_add, sum_add_distrib]) (fun _ _ _ => by simp only [Pi.smul_apply, smul_eq_mul]; /-> ⊢ ∑ x ∈ sq2 N N, ∑ x_1 ∈ sq2 N N, x✝¹ x * (x✝² * x✝ x_1) * K x.1 x.2 x_1.1 x_1.2 = x✝² * ∑ I ∈ sq2 N N, ∑ J ∈ sq2 N N, x✝¹ I * x✝ J * K I.1 I.2 J.1 J.2 -/ sumring)
lemma BB_ap (N K x y) : BB N K x y = ∑ I ∈ sq2 N N, ∑ J ∈ sq2 N N, x I * y J * K I.1 I.2 J.1 J.2 := rfl
def de (p q : ℕ) (I : ℕ × ℕ) : ℝ := if I = (p,q) then 1 else 0
lemma BB_l {N p q} (hp : p < N) (hq : q < N) (K y) : BB N K (de p q) y = ∑ J ∈ sq2 N N, y J * K p q J.1 J.2 := by
  simp [BB_ap, de, hp, hq]
lemma BB_de {N p q r s} (hp : p < N) (hq : q < N) (hr : r < N) (hs : s < N) (K) : BB N K (de p q) (de r s) = K p q r s := by
  rw [BB_l hp hq]; /-> ⊢ ∑ J ∈ sq2 N N, de r s J * K p q J.1 J.2 = K p q r s -/ simp [de, hr, hs]
lemma BB_sym {N} {K : ℕ → ℕ → ℕ → ℕ → ℝ} (h : ∀ {p q r s}, p < N → q < N → r < N → s < N → K p q r s = K r s p q) (x y) : BB N K x y = BB N K y x := by
  simp only [BB_ap]; refine sum_q2 fun I hI => sum_q1 fun J hJ => ?_
  --> I : ℕ × ℕ;  hI : I ∈ sq2 N N;  J : ℕ × ℕ;  hJ : J ∈ sq2 N N
  --> ⊢ x J * y I * K J.1 J.2 I.1 I.2 = y I * x J * K I.1 I.2 J.1 J.2
  rw [h (mem2.1 hI).1 (mem2.1 hI).2 (mem2.1 hJ).1 (mem2.1 hJ).2]; /-> ⊢ x J * y I * K J.1 J.2 I.1 I.2 = y I * x J * K J.1 J.2 I.1 I.2 -/ ring

def P2 (M : ℕ) (A B : ℕ → ℕ → ℝ) : ℝ := ∑ p ∈ range M, ∑ q ∈ range M, A p q * B p q
def P4 (M : ℕ) (A B : ℕ → ℕ → ℕ → ℕ → ℝ) : ℝ := ∑ I ∈ sq2 M M, ∑ J ∈ sq2 M M, A I.1 I.2 J.1 J.2 * B I.1 I.2 J.1 J.2
def PK (o M : ℕ) (A : ℕ → ℕ → ℕ → ℕ → ℝ) (K : ℕ × ℕ → ℕ × ℕ → ℝ) : ℝ := ∑ I ∈ sq2 o M, ∑ J ∈ sq2 o M, A I.1 I.2 J.1 J.2 * K I J
lemma P2_cut {M N} (h : M ≤ N) (A B) : P2 N (fun p q => if p < M ∧ q < M then A p q else 0) B = P2 M A B := by
  simp only [P2, ite_and, ite_mul, zero_mul, sum_ite_irrel, sum_const_zero, sum_cut h]
lemma P4_cut {M N} (h : M ≤ N) (A B) : P4 N (fun p q r s => if (p < M ∧ q < M) ∧ r < M ∧ s < M then A p q r s else 0) B = P4 M A B := by
  simp only [P4, sum_product, ite_and, ite_mul, zero_mul, sum_ite_irrel, sum_const_zero, sum_cut h]
lemma PK_cut {o M} (h : o ≤ M) (B A K) : PK M M (fun p q r s => B p q r s + if p < o ∧ r < o then A p q r s else 0) K = PK M M B K + PK o M A K := by
  simp only [PK, sum_product, add_mul, sum_add_distrib, ite_and, ite_mul, zero_mul, sum_ite_irrel, sum_const_zero, sum_cut h]
lemma tw_add {a b c d : ℝ} (h : a = c) (h' : b = d) : a + b = c + d := by rw [h, h']
lemma tw_sub {a b c d : ℝ} (h : a = c) (h' : b = d) : a - b = c - d := by rw [h, h']
macro "termwise" : tactic => `(tactic| repeat' (first | with_reducible apply tw_add | with_reducible apply tw_sub))
namespace CAR
variable {V : Type} [AddCommGroup V] [Module ℝ V] {L : ℕ} (C : CAR V L) (Ψ : V) (M : ℕ) (A : ℕ → ℕ → ℕ → ℕ → ℝ)
lemma PK_S : PK M M A (C.gS Ψ) = P2 M (fun p q => ∑ l ∈ range M, A l p l q) (C.g1 Ψ) + P4 M (fun p q r s => A r p q s) (C.g2 Ψ) := by
  simp only [PK, P2, P4, gS, mul_add, sum_add_distrib]; /-> ⊢ ∑ x ∈ sq2 M M, ∑ x_1 ∈ sq2 M M, A x.1 x.2 x_1.1 x_1.2 * (dl x.1 x_1.1 * C.g1 Ψ x.2 x_1.2) + ∑ x ∈ sq2 M M, ∑ x_1 ∈ sq2 M M, A x.1 x.2 x_1.1 x_1.2 * C.g2 Ψ x.2 x_1.1 x.1 x_1.2 = ∑ x ∈ range M, ∑ x_1 ∈ range M, (∑ l ∈ range M, A l x l x_1) * C.g1 Ψ x x_1 + ∑ x ∈ sq2 M M, ∑ x_1 ∈ sq2 M M, A x_1.1 x.1 x.2 x_1.2 * C.g2 Ψ x.1 x.2 x_1.1 x_1.2 -/ termwise <;> sumdl
lemma PK_T : PK M M A (C.gT Ψ) = 3 * P2 M (fun p q => ∑ l ∈ range M, A l p l q) (C.g1 Ψ) - 2 * P4 M (fun p q r s => A s p q r) (C.g2 Ψ) - P4 M (fun p q r s => A r p q s) (C.g2 Ψ) := by
  simp only [PK, P2, P4, gT, mul_sub, sum_sub_distrib]; termwise <;> sumdl
lemma PK_Q : PK M M A (C.gQ Ψ) = P4 M A (C.g2 Ψ) + 4 * ∑ p ∈ range M, ∑ q ∈ range M, A p q p q - 2 * ∑ p ∈ range M, ∑ q ∈ range M, A p q q p
    - 2 * P2 M (fun p q => ∑ l ∈ range M, A l q l p) (C.g1 Ψ) - 2 * P2 M (fun p q => ∑ l ∈ range M, A q l p l) (C.g1 Ψ)
    + P2 M (fun p q => ∑ l ∈ range M, A l q p l) (C.g1 Ψ) + P2 M (fun p q => ∑ l ∈ range M, A q l l p) (C.g1 Ψ) := by
  simp only [PK, P2, P4, gQ, mul_sub, sum_sub_distrib, mul_add, sum_add_distrib]; termwise
  --> ⊢ ∑ x ∈ sq2 M M, ∑ x_1 ∈ sq2 M M, A x.1 x.2 x_1.1 x_1.2 * C.g2 Ψ x_1.1 x_1.2 x.1 x.2 = ∑ I ∈ sq2 M M, ∑ J ∈ sq2 M M, A I.1 I.2 J.1 J.2 * C.g2 Ψ I.1 I.2 J.1 J.2
  · exact sum_q1 fun _ _ => sum_q1 fun _ _ => by rw [g2_sym]
  --> ⊢ ∑ x ∈ sq2 M M, ∑ x_1 ∈ sq2 M M, A x.1 x.2 x_1.1 x_1.2 * (4 * (dl x.1 x_1.1 * dl x.2 x_1.2)) = …
  all_goals sumdl
lemma PK_Y (A) : P2 M A (C.gY Ψ M) = 13 * P2 M A (C.g1 Ψ) - P4 M (fun p q r s => if q = s then A p r else 0) (C.g2 Ψ) := by
  simp only [PK, P2, P4, gY, mul_sub, sum_sub_distrib]; /-> ⊢ ∑ x ∈ range M, ∑ x_1 ∈ range M, A x x_1 * (13 * C.g1 Ψ x x_1) - ∑ x ∈ range M, ∑ x_1 ∈ range M, A x x_1 * ∑ q ∈ range M, C.g2 Ψ x q x_1 q = 13 * ∑ p ∈ range M, ∑ q ∈ range M, A p q * C.g1 Ψ p q - ∑ x ∈ sq2 M M, ∑ x_1 ∈ sq2 M M, (if x.2 = x_1.2 then A x.1 x_1.1 else 0) * C.g2 Ψ x.1 x.2 x_1.1 x_1.2 -/ termwise <;> sumdl
end CAR
lemma P2_add (M A B G) : P2 M (fun p q => A p q + B p q) G = P2 M A G + P2 M B G := by simp only [P2, add_mul, sum_add_distrib]
lemma P2_sub (M A B G) : P2 M (fun p q => A p q - B p q) G = P2 M A G - P2 M B G := by simp only [P2, sub_mul, sum_sub_distrib]
lemma P2_mul (M c A G) : P2 M (fun p q => c * A p q) G = c * P2 M A G := by simp only [P2]; sumring
lemma P2_id (M c G) : P2 M (fun p q => if p = q then c else 0) G = c * ∑ p ∈ range M, G p p := by simp only [P2]; /-> ⊢ ∑ x ∈ range M, ∑ x_1 ∈ range M, (if x = x_1 then c else 0) * G x x_1 = c * ∑ p ∈ range M, G p p -/ sumdl
lemma P4_add (M A B G) : P4 M (fun p q r s => A p q r s + B p q r s) G = P4 M A G + P4 M B G := by simp only [P4, add_mul, sum_add_distrib]
lemma P4_sub (M A B G) : P4 M (fun p q r s => A p q r s - B p q r s) G = P4 M A G - P4 M B G := by simp only [P4, sub_mul, sum_sub_distrib]
lemma P4_mul (M c A G) : P4 M (fun p q r s => c * A p q r s) G = c * P4 M A G := by simp only [P4]; /-> ⊢ ∑ x ∈ sq2 M M, ∑ x_1 ∈ sq2 M M, c * A x.1 x.2 x_1.1 x_1.2 * G x.1 x.2 x_1.1 x_1.2 = c * ∑ I ∈ sq2 M M, ∑ J ∈ sq2 M M, A I.1 I.2 J.1 J.2 * G I.1 I.2 J.1 J.2 -/ sumring
lemma P4_div (M c A G) : P4 M (fun p q r s => A p q r s / c) G = P4 M A G / c := by simp only [P4]; /-> ⊢ ∑ x ∈ sq2 M M, ∑ x_1 ∈ sq2 M M, A x.1 x.2 x_1.1 x_1.2 / c * G x.1 x.2 x_1.1 x_1.2 = (∑ I ∈ sq2 M M, ∑ J ∈ sq2 M M, A I.1 I.2 J.1 J.2 * G I.1 I.2 J.1 J.2) / c -/ sumring
end
end

/-! ## Fx -/
section
theorem F_aon (F : Facts) : type_of% F.1 := F.1
theorem F_asz (F : Facts) : type_of% F.2.1 := F.2.1
theorem F_ae1 (F : Facts) : type_of% F.2.2.1 := F.2.2.1
theorem F_ae2 (F : Facts) : type_of% F.2.2.2.1 := F.2.2.2.1
theorem F_acz (F : Facts) : type_of% F.2.2.2.2.1 := F.2.2.2.2.1
theorem F_adi (F : Facts) : type_of% F.2.2.2.2.2.1 := F.2.2.2.2.2.1
theorem F_aTc (F : Facts) : type_of% F.2.2.2.2.2.2.1 := F.2.2.2.2.2.2.1
theorem F_aZc (F : Facts) : type_of% F.2.2.2.2.2.2.2.1 := F.2.2.2.2.2.2.2.1

-- Left out here: 93 repetitive declarations (F_aTt, F_aZ0, F_aZt, …, F_c3).
namespace Numerics
theorem Zq_eq (k p b) : Zq k (Zn 0 p b) p b = Zn k p b := rfl
theorem aTc_eq (F : Facts) (d y g j : ℕ) : aTc d y g j = aTc_f d y g j := by
  unfold aTc; refine ite_eq_right_iff.2 ?_; rintro ⟨h_d, h_y, h_g, h_j⟩
  --> h_d : d < aTc_G0;  h_y : y < aTc_G1;  h_g : g < aTc_D0 d y;  h_j : j < aTc_D1 d y
  --> ⊢ aTc_T (aTc_i d y g j) = aTc_f d y g j
  obtain ⟨e_d, e_y, e_g, e_j⟩ := F_aTc F d h_d y h_y g h_g j h_j
  --> e_d : aTc_k0 (aTc_i d y g j) = d;  e_y : aTc_k1 (aTc_i d y g j) = y;  e_g : aTc_k2 (aTc_i d y g j) = g
  --> e_j : aTc_k3 (aTc_i d y g j) = j
  unfold aTc_T; /-> ⊢ aTc_f (aTc_k0 (aTc_i d y g j)) (aTc_k1 (aTc_i d y g j)) (aTc_k2 (aTc_i d y g j)) (aTc_k3 (aTc_i d y g j)) = aTc_f d y g j -/ rw [e_d, e_y, e_g, e_j]
theorem aTc_get (d y g j : ℕ) (h_g : g < aTc_E d y) (h_j : j < aTc_D1 d y) : aTc_T (aTc_o (d*aTc_G1+y) + (g*aTc_D1 d y+j)) = aTc d y g j := by
  unfold aTc_E at h_g; split_ifs at h_g with hh
  --> hh : d < aTc_G0 ∧ y < aTc_G1;  h_g : g < aTc_D0 d y
  · obtain ⟨h_d, h_y⟩ := hh
    --> h_d : d < aTc_G0;  h_y : y < aTc_G1
    unfold aTc; rw [if_pos ⟨h_d, h_y, h_g, h_j⟩]; /-> ⊢ aTc_T (aTc_o (d * aTc_G1 + y) + (g * aTc_D1 d y + j)) = aTc_T (aTc_i d y g j) -/ rfl
  --> hh : ¬(d < aTc_G0 ∧ y < aTc_G1);  h_g : g < 0
  · exact absurd h_g (Nat.not_lt_zero _)
theorem aZc_eq (F : Facts) (s l g i : ℕ) : aZc s l g i = aZc_f s l g i := by
  unfold aZc; refine ite_eq_right_iff.2 ?_; rintro ⟨h_s, h_l, h_g, h_i⟩
  --> h_s : s < aZc_G0;  h_l : l < aZc_G1;  h_g : g < aZc_D0 s l;  h_i : i < aZc_D1 s l
  --> ⊢ aZc_T (aZc_i s l g i) = aZc_f s l g i
  obtain ⟨e_s, e_l, e_g, e_i⟩ := F_aZc F s h_s l h_l g h_g i h_i
  --> e_s : aZc_k0 (aZc_i s l g i) = s;  e_l : aZc_k1 (aZc_i s l g i) = l;  e_g : aZc_k2 (aZc_i s l g i) = g
  --> e_i : aZc_k3 (aZc_i s l g i) = i
  unfold aZc_T; /-> ⊢ aZc_f (aZc_k0 (aZc_i s l g i)) (aZc_k1 (aZc_i s l g i)) (aZc_k2 (aZc_i s l g i)) (aZc_k3 (aZc_i s l g i)) = aZc_f s l g i -/ rw [e_s, e_l, e_g, e_i]
theorem aZc_get (s l g i : ℕ) (h_g : g < aZc_E s l) (h_i : i < aZc_D1 s l) : aZc_T (aZc_o (s*aZc_G1+l) + (g*aZc_D1 s l+i)) = aZc s l g i := by
  unfold aZc_E at h_g; split_ifs at h_g with hh
  --> hh : s < aZc_G0 ∧ l < aZc_G1;  h_g : g < aZc_D0 s l
  · obtain ⟨h_s, h_l⟩ := hh
    --> h_s : s < aZc_G0;  h_l : l < aZc_G1
    unfold aZc; rw [if_pos ⟨h_s, h_l, h_g, h_i⟩]; /-> ⊢ aZc_T (aZc_o (s * aZc_G1 + l) + (g * aZc_D1 s l + i)) = aZc_T (aZc_i s l g i) -/ rfl
  --> hh : ¬(s < aZc_G0 ∧ l < aZc_G1);  h_g : g < 0
  · exact absurd h_g (Nat.not_lt_zero _)
theorem aTt_eq (F : Facts) (s t g k : ℕ) : aTt s t g k = aTt_f s t g k := by
  unfold aTt; refine ite_eq_right_iff.2 ?_; rintro ⟨h_s, h_t, h_g, h_k⟩
  --> h_s : s < aTt_G0;  h_t : t < aTt_G1;  h_g : g < aTt_D0 s t;  h_k : k < aTt_D1 s t
  --> ⊢ aTt_T (aTt_i s t g k) = aTt_f s t g k
  obtain ⟨e_s, e_t, e_g, e_k⟩ := F_aTt F s h_s t h_t g h_g k h_k
  --> e_s : aTt_k0 (aTt_i s t g k) = s;  e_t : aTt_k1 (aTt_i s t g k) = t;  e_g : aTt_k2 (aTt_i s t g k) = g
  --> e_k : aTt_k3 (aTt_i s t g k) = k
  unfold aTt_T; /-> ⊢ aTt_f (aTt_k0 (aTt_i s t g k)) (aTt_k1 (aTt_i s t g k)) (aTt_k2 (aTt_i s t g k)) (aTt_k3 (aTt_i s t g k)) = aTt_f s t g k -/ rw [e_s, e_t, e_g, e_k]
theorem aTt_get (s t g k : ℕ) (h_g : g < aTt_E s t) (h_k : k < aTt_D1 s t) : aTt_T (aTt_o (s*aTt_G1+t) + (g*aTt_D1 s t+k)) = aTt s t g k := by
  unfold aTt_E at h_g; split_ifs at h_g with hh
  --> hh : s < aTt_G0 ∧ t < aTt_G1;  h_g : g < aTt_D0 s t
  · obtain ⟨h_s, h_t⟩ := hh
    --> h_s : s < aTt_G0;  h_t : t < aTt_G1
    unfold aTt; rw [if_pos ⟨h_s, h_t, h_g, h_k⟩]; /-> ⊢ aTt_T (aTt_o (s * aTt_G1 + t) + (g * aTt_D1 s t + k)) = aTt_T (aTt_i s t g k) -/ rfl
  --> hh : ¬(s < aTt_G0 ∧ t < aTt_G1);  h_g : g < 0
  · exact absurd h_g (Nat.not_lt_zero _)
theorem aZ0_eq (F : Facts) (s t g : ℕ) : aZ0 s t g = aZ0_f s t g := by
  unfold aZ0; refine ite_eq_right_iff.2 ?_; rintro ⟨h_s, h_t, h_g⟩
  --> h_s : s < aZ0_G0;  h_t : t < aZ0_G1;  h_g : g < aZ0_D0 s t  ⊢ aZ0_T (aZ0_i s t g) = aZ0_f s t g
  obtain ⟨e_s, e_t, e_g⟩ := F_aZ0 F s h_s t h_t g h_g
  --> e_s : aZ0_k0 (aZ0_i s t g) = s;  e_t : aZ0_k1 (aZ0_i s t g) = t;  e_g : aZ0_k2 (aZ0_i s t g) = g
  unfold aZ0_T; /-> ⊢ aZ0_f (aZ0_k0 (aZ0_i s t g)) (aZ0_k1 (aZ0_i s t g)) (aZ0_k2 (aZ0_i s t g)) = aZ0_f s t g -/ rw [e_s, e_t, e_g]
theorem aZt_F_eq (F : Facts) (s t g k) : aZt_F s t g k = aZt_f s t g k := by
  simp +contextual only [aZt_F, aZt_f, Zq_eq, aZ0_eq F, aZ0_f, ite_self]
theorem aZt_eq (F : Facts) (s t g k : ℕ) : aZt s t g k = aZt_f s t g k := by
  unfold aZt; refine ite_eq_right_iff.2 ?_; rintro ⟨h_s, h_t, h_g, h_k⟩
  --> h_s : s < aZt_G0;  h_t : t < aZt_G1;  h_g : g < aZt_D0 s t;  h_k : k < aZt_D1 s t
  --> ⊢ aZt_T (aZt_i s t g k) = aZt_f s t g k
  obtain ⟨e_s, e_t, e_g, e_k⟩ := F_aZt F s h_s t h_t g h_g k h_k
  --> e_s : aZt_k0 (aZt_i s t g k) = s;  e_t : aZt_k1 (aZt_i s t g k) = t;  e_g : aZt_k2 (aZt_i s t g k) = g
  --> e_k : aZt_k3 (aZt_i s t g k) = k
  unfold aZt_T; rw [e_s, e_t, e_g, e_k]; /-> ⊢ aZt_F s t g k = aZt_f s t g k -/ exact aZt_F_eq F s t g k
theorem aZt_get (s t g k : ℕ) (h_g : g < aZt_E s t) (h_k : k < aZt_D1 s t) : aZt_T (aZt_o (s*aZt_G1+t) + (g*aZt_D1 s t+k)) = aZt s t g k := by
  unfold aZt_E at h_g; split_ifs at h_g with hh
  --> hh : s < aZt_G0 ∧ t < aZt_G1;  h_g : g < aZt_D0 s t
  · obtain ⟨h_s, h_t⟩ := hh
    --> h_s : s < aZt_G0;  h_t : t < aZt_G1
    unfold aZt; rw [if_pos ⟨h_s, h_t, h_g, h_k⟩]; /-> ⊢ aZt_T (aZt_o (s * aZt_G1 + t) + (g * aZt_D1 s t + k)) = aZt_T (aZt_i s t g k) -/ rfl
  --> hh : ¬(s < aZt_G0 ∧ t < aZt_G1);  h_g : g < 0
  · exact absurd h_g (Nat.not_lt_zero _)
theorem aB0_F_eq (F : Facts) (d y p q s t k l) : aB0_F d y p q s t k l = aB0 d y p q s t k l := by
  simp +contextual only [aB0_F, aB0, aTc_get, aTt_get, aZc_get, aZt_get, ite_self]
theorem aB1_F_eq (F : Facts) (d x y) : aB1_F d x y = aB1_f d x y := by
  simp +contextual only [aB1_F, aB1_f, aB0_F_eq F, ite_self]
theorem aB1_eq (F : Facts) (d x y : ℕ) : aB1 d x y = aB1_f d x y := by
  unfold aB1; refine ite_eq_right_iff.2 ?_; rintro ⟨h_d, h_x, h_y⟩
  --> h_d : d < aB1_G0;  h_x : x < aB1_G1;  h_y : y < aB1_D0 d x  ⊢ aB1_T (aB1_i d x y) = aB1_f d x y
  obtain ⟨e_d, e_x, e_y⟩ := F_aB1 F d h_d x h_x y h_y
  --> e_d : aB1_k0 (aB1_i d x y) = d;  e_x : aB1_k1 (aB1_i d x y) = x;  e_y : aB1_k2 (aB1_i d x y) = y
  unfold aB1_T; rw [e_d, e_x, e_y]; /-> ⊢ aB1_F d x y = aB1_f d x y -/ exact aB1_F_eq F d x y
theorem aB1_get (d x y : ℕ) (h_y : y < aB1_E d x) : aB1_T (aB1_o (d*aB1_G1+x) + y) = aB1 d x y := by
  unfold aB1_E at h_y; split_ifs at h_y with hh
  --> hh : d < aB1_G0 ∧ x < aB1_G1;  h_y : y < aB1_D0 d x
  · obtain ⟨h_d, h_x⟩ := hh
    --> h_d : d < aB1_G0;  h_x : x < aB1_G1
    unfold aB1; rw [if_pos ⟨h_d, h_x, h_y⟩]; /-> ⊢ aB1_T (aB1_o (d * aB1_G1 + x) + y) = aB1_T (aB1_i d x y) -/ rfl
  --> hh : ¬(d < aB1_G0 ∧ x < aB1_G1);  h_y : y < 0
  · exact absurd h_y (Nat.not_lt_zero _)
theorem aB2m_F_eq (F : Facts) (w d x y) : aB2m_F w d x y = aB2m w d x y := by
  simp +contextual only [aB2m_F, aB2m, aB1_get, ite_self]
theorem aH1_F_eq (F : Facts) (d m n y i c) : aH1_F d m n y i c = aH1_f d m n y i c := by
  simp +contextual only [aH1_F, aH1_f, aB2, aB2m, aB2m_F_eq F, ite_self]
theorem aH1_eq (F : Facts) (d m n y i c : ℕ) : aH1 d m n y i c = aH1_f d m n y i c := by
  unfold aH1; refine ite_eq_right_iff.2 ?_; rintro ⟨h_d, h_m, h_n, h_y, h_c, h_i⟩
  --> h_d : d < aH1_G0;  h_m : m < aH1_G1;  h_n : n < aH1_G2;  h_y : y < aH1_D0 d m n
  --> h_c : c < aH1_D1 d m n;  h_i : i < aH1_D2 d m n  ⊢ aH1_T (aH1_i d m n y i c) = aH1_f d m n y i c
  obtain ⟨e_d, e_m, e_n, e_y, e_c, e_i⟩ := F_aH1 F d h_d m h_m n h_n y h_y c h_c i h_i
  --> e_d : aH1_k0 (aH1_i d m n y i c) = d;  e_m : aH1_k1 (aH1_i d m n y i c) = m
  --> e_n : aH1_k2 (aH1_i d m n y i c) = n;  e_y : aH1_k3 (aH1_i d m n y i c) = y
  --> e_c : aH1_k4 (aH1_i d m n y i c) = c;  e_i : aH1_k5 (aH1_i d m n y i c) = i
  unfold aH1_T; rw [e_d, e_m, e_n, e_y, e_c, e_i]; /-> ⊢ aH1_F d m n y i c = aH1_f d m n y i c -/ exact aH1_F_eq F d m n y i c
theorem aH1_get (d m n y i c : ℕ) (h_y : y < aH1_E d m n) (h_c : c < aH1_D1 d m n) (h_i : i < aH1_D2 d m n) : aH1_T (aH1_o ((d*aH1_G1+m)*aH1_G2+n) + ((y*aH1_D1 d m n+c)*aH1_D2 d m n+i)) = aH1 d m n y i c := by
  unfold aH1_E at h_y; split_ifs at h_y with hh
  --> hh : d < aH1_G0 ∧ m < aH1_G1 ∧ n < aH1_G2;  h_y : y < aH1_D0 d m n
  · obtain ⟨h_d, h_m, h_n⟩ := hh
    --> h_d : d < aH1_G0;  h_m : m < aH1_G1;  h_n : n < aH1_G2
    unfold aH1; rw [if_pos ⟨h_d, h_m, h_n, h_y, h_c, h_i⟩]; /-> ⊢ … = aH1_T (aH1_i d m n y i c) -/ rfl
  --> hh : ¬(d < aH1_G0 ∧ m < aH1_G1 ∧ n < aH1_G2);  h_y : y < 0
  · exact absurd h_y (Nat.not_lt_zero _)
theorem aH2_F_eq (F : Facts) (d m n y i j) : aH2_F d m n y i j = aH2_f d m n y i j := by
  simp +contextual only [aH2_F, aH2_f, aH1_get, ite_self]
theorem aH2_eq (F : Facts) (d m n y i j : ℕ) : aH2 d m n y i j = aH2_f d m n y i j := by
  unfold aH2; refine ite_eq_right_iff.2 ?_; rintro ⟨h_d, h_m, h_n, h_y, h_i, h_j, hc⟩
  --> h_d : d < aH2_G0;  h_m : m < aH2_G1;  h_n : n < aH2_G2;  h_y : y < aH2_D0 d m n
  --> h_i : i < aH2_D1 d m n;  h_j : j < aH2_D2 d m n;  hc : n < m ∨ j ≤ i
  --> ⊢ aH2_T (aH2_i d m n y i j) = aH2_f d m n y i j
  obtain ⟨e_d, e_m, e_n, e_y, e_i, e_j⟩ := F_aH2 F d h_d m h_m n h_n y h_y i h_i j h_j
  --> e_d : aH2_k0 (aH2_i d m n y i j) = d;  e_m : aH2_k1 (aH2_i d m n y i j) = m
  --> e_n : aH2_k2 (aH2_i d m n y i j) = n;  e_y : aH2_k3 (aH2_i d m n y i j) = y
  --> e_i : aH2_k4 (aH2_i d m n y i j) = i;  e_j : aH2_k5 (aH2_i d m n y i j) = j
  unfold aH2_T; rw [e_d, e_m, e_n, e_y, e_i, e_j]; /-> ⊢ aH2_g d m n y i j = aH2_f d m n y i j -/ exact (if_pos hc).trans (aH2_F_eq F d m n y i j)
theorem aH2_get (d m n y i j : ℕ) (h_y : y < aH2_E d m n) (h_i : i < aH2_D1 d m n) (h_j : j < aH2_D2 d m n) (hc : n < m ∨ j ≤ i) : aH2_T (aH2_o ((d*aH2_G1+m)*aH2_G2+n) + ((y*aH2_D1 d m n+i)*aH2_D2 d m n+j)) = aH2 d m n y i j := by
  unfold aH2_E at h_y; split_ifs at h_y with hh
  --> hh : d < aH2_G0 ∧ m < aH2_G1 ∧ n < aH2_G2;  h_y : y < aH2_D0 d m n
  · obtain ⟨h_d, h_m, h_n⟩ := hh
    --> h_d : d < aH2_G0;  h_m : m < aH2_G1;  h_n : n < aH2_G2
    unfold aH2; rw [if_pos ⟨h_d, h_m, h_n, h_y, h_i, h_j, hc⟩]; /-> ⊢ … = aH2_T (aH2_i d m n y i j) -/ rfl
  --> hh : ¬(d < aH2_G0 ∧ m < aH2_G1 ∧ n < aH2_G2);  h_y : y < 0
  · exact absurd h_y (Nat.not_lt_zero _)
theorem aH3_F_eq (F : Facts) (d m n u v i j k c) : aH3_F d m n u v i j k c = aH3_f d m n u v i j k c := by
  simp +contextual only [aH3_F, aH3_f, aH2_get, ite_self]
theorem aH3_eq (F : Facts) (d m n u v i j k c : ℕ) : aH3 d m n u v i j k c = aH3_f d m n u v i j k c := by
  unfold aH3; refine ite_eq_right_iff.2 ?_; rintro ⟨h_d, h_m, h_n, h_u, h_v, h_i, h_j, h_c, h_k, hc⟩
  --> h_d : d < aH3_G0;  h_m : m < aH3_G1;  h_n : n < aH3_G2;  h_u : u < aH3_G3;  h_v : v < aH3_G4
  --> h_i : i < aH3_D0 d m n u v;  h_j : j < aH3_D1 d m n u v;  h_c : c < aH3_D2 d m n u v
  --> h_k : k < aH3_D3 d m n u v;  hc : n < m ∨ j ≤ i
  --> ⊢ aH3_T (aH3_i d m n u v i j k c) = aH3_f d m n u v i j k c
  obtain ⟨e_d, e_m, e_n, e_u, e_v, e_i, e_j, e_c, e_k⟩ := F_aH3 F d h_d m h_m n h_n u h_u v h_v i h_i j h_j c h_c k h_k
  --> e_d : aH3_k0 (aH3_i d m n u v i j k c) = d;  e_m : aH3_k1 (aH3_i d m n u v i j k c) = m
  --> e_n : aH3_k2 (aH3_i d m n u v i j k c) = n;  e_u : aH3_k3 (aH3_i d m n u v i j k c) = u
  --> e_v : aH3_k4 (aH3_i d m n u v i j k c) = v;  e_i : aH3_k5 (aH3_i d m n u v i j k c) = i
  --> e_j : aH3_k6 (aH3_i d m n u v i j k c) = j;  e_c : aH3_k7 (aH3_i d m n u v i j k c) = c
  --> e_k : aH3_k8 (aH3_i d m n u v i j k c) = k
  unfold aH3_T; rw [e_d, e_m, e_n, e_u, e_v, e_i, e_j, e_c, e_k]; /-> ⊢ aH3_g d m n u v i j k c = aH3_f d m n u v i j k c -/ exact (if_pos hc).trans (aH3_F_eq F d m n u v i j k c)
theorem aH3_get (d m n u v i j k c : ℕ) (h_i : i < aH3_E d m n u v) (h_j : j < aH3_D1 d m n u v) (h_c : c < aH3_D2 d m n u v) (h_k : k < aH3_D3 d m n u v) (hc : n < m ∨ j ≤ i) : aH3_T (aH3_o ((((d*aH3_G1+m)*aH3_G2+n)*aH3_G3+u)*aH3_G4+v) + (((i*aH3_D1 d m n u v+j)*aH3_D2 d m n u v+c)*aH3_D3 d m n u v+k)) = aH3 d m n u v i j k c := by
  unfold aH3_E at h_i; split_ifs at h_i with hh
  --> hh : d < aH3_G0 ∧ m < aH3_G1 ∧ n < aH3_G2 ∧ u < aH3_G3 ∧ v < aH3_G4;  h_i : i < aH3_D0 d m n u v
  · obtain ⟨h_d, h_m, h_n, h_u, h_v⟩ := hh
    --> h_d : d < aH3_G0;  h_m : m < aH3_G1;  h_n : n < aH3_G2;  h_u : u < aH3_G3;  h_v : v < aH3_G4
    unfold aH3; rw [if_pos ⟨h_d, h_m, h_n, h_u, h_v, h_i, h_j, h_c, h_k, hc⟩]; /-> ⊢ … = aH3_T (aH3_i d m n u v i j k c) -/ rfl
  --> hh : ¬(d < aH3_G0 ∧ m < aH3_G1 ∧ n < aH3_G2 ∧ u < aH3_G3 ∧ v < aH3_G4);  h_i : i < 0
  · exact absurd h_i (Nat.not_lt_zero _)
theorem aH4_F_eq (F : Facts) (d m n u v i j k l) : aH4_F d m n u v i j k l = aH4_f d m n u v i j k l := by
  simp +contextual only [aH4_F, aH4_f, aH3_get, ite_self]
theorem aH4_eq (F : Facts) (d m n u v i j k l : ℕ) : aH4 d m n u v i j k l = aH4_f d m n u v i j k l := by
  unfold aH4; refine ite_eq_right_iff.2 ?_; rintro ⟨h_d, h_m, h_n, h_u, h_v, h_i, h_j, h_k, h_l, hc⟩
  --> h_d : d < aH4_G0;  h_m : m < aH4_G1;  h_n : n < aH4_G2;  h_u : u < aH4_G3;  h_v : v < aH4_G4
  --> h_i : i < aH4_D0 d m n u v;  h_j : j < aH4_D1 d m n u v;  h_k : k < aH4_D2 d m n u v
  --> h_l : l < aH4_D3 d m n u v;  hc : (n < m ∨ j ≤ i) ∧ (v < u ∨ l ≤ k)
  --> ⊢ aH4_T (aH4_i d m n u v i j k l) = aH4_f d m n u v i j k l
  obtain ⟨e_d, e_m, e_n, e_u, e_v, e_i, e_j, e_k, e_l⟩ := F_aH4 F d h_d m h_m n h_n u h_u v h_v i h_i j h_j k h_k l h_l
  --> e_d : aH4_k0 (aH4_i d m n u v i j k l) = d;  e_m : aH4_k1 (aH4_i d m n u v i j k l) = m
  --> e_n : aH4_k2 (aH4_i d m n u v i j k l) = n;  e_u : aH4_k3 (aH4_i d m n u v i j k l) = u
  --> e_v : aH4_k4 (aH4_i d m n u v i j k l) = v;  e_i : aH4_k5 (aH4_i d m n u v i j k l) = i
  --> e_j : aH4_k6 (aH4_i d m n u v i j k l) = j;  e_k : aH4_k7 (aH4_i d m n u v i j k l) = k
  --> e_l : aH4_k8 (aH4_i d m n u v i j k l) = l
  unfold aH4_T; rw [e_d, e_m, e_n, e_u, e_v, e_i, e_j, e_k, e_l]; /-> ⊢ aH4_g d m n u v i j k l = aH4_f d m n u v i j k l -/ exact (if_pos hc).trans (aH4_F_eq F d m n u v i j k l)
theorem RZ1_eq (F : Facts) (k l v b r : ℕ) : RZ1 k l v b r = RZ1_f k l v b r := by
  unfold RZ1; refine ite_eq_right_iff.2 ?_; rintro ⟨h_k, h_l, h_v, h_b, h_r, hc⟩
  --> h_k : k < RZ1_G0;  h_l : l < RZ1_G1;  h_v : v < RZ1_G2;  h_b : b < RZ1_D0 k l v
  --> h_r : r < RZ1_D1 k l v;  hc : au r + v = au k + au l  ⊢ RZ1_T (RZ1_i k l v b r) = RZ1_f k l v b r
  obtain ⟨e_k, e_l, e_v, e_b, e_r⟩ := F_RZ1 F k h_k l h_l v h_v b h_b r h_r
  --> e_k : RZ1_k0 (RZ1_i k l v b r) = k;  e_l : RZ1_k1 (RZ1_i k l v b r) = l
  --> e_v : RZ1_k2 (RZ1_i k l v b r) = v;  e_b : RZ1_k3 (RZ1_i k l v b r) = b
  --> e_r : RZ1_k4 (RZ1_i k l v b r) = r
  unfold RZ1_T; rw [e_k, e_l, e_v, e_b, e_r]; /-> ⊢ RZ1_g k l v b r = RZ1_f k l v b r -/ exact if_pos hc
theorem RZ2_eq (F : Facts) (k l u v a b : ℕ) : RZ2 k l u v a b = RZ2_f k l u v a b := by
  unfold RZ2; refine ite_eq_right_iff.2 ?_; rintro ⟨h_k, h_l, h_u, h_v, h_a, h_b⟩
  --> h_k : k < RZ2_G0;  h_l : l < RZ2_G1;  h_u : u < RZ2_G2;  h_v : v < RZ2_G3;  h_a : a < RZ2_D0 k l u v
  --> h_b : b < RZ2_D1 k l u v  ⊢ RZ2_T (RZ2_i k l u v a b) = RZ2_f k l u v a b
  obtain ⟨e_k, e_l, e_u, e_v, e_a, e_b⟩ := F_RZ2 F k h_k l h_l u h_u v h_v a h_a b h_b
  --> e_k : RZ2_k0 (RZ2_i k l u v a b) = k;  e_l : RZ2_k1 (RZ2_i k l u v a b) = l
  --> e_u : RZ2_k2 (RZ2_i k l u v a b) = u;  e_v : RZ2_k3 (RZ2_i k l u v a b) = v
  --> e_a : RZ2_k4 (RZ2_i k l u v a b) = a;  e_b : RZ2_k5 (RZ2_i k l u v a b) = b
  unfold RZ2_T; /-> ⊢ RZ2_f (RZ2_k0 (RZ2_i k l u v a b)) (RZ2_k1 (RZ2_i k l u v a b)) (RZ2_k2 (RZ2_i k l u v a b)) (RZ2_k3 (RZ2_i k l u v a b)) (RZ2_k4 (RZ2_i k l u v a b)) (RZ2_k5 (RZ2_i k l u v a b)) = RZ2_f k l u v a b -/ rw [e_k, e_l, e_u, e_v, e_a, e_b]
theorem RZ2_get (k l u v a b : ℕ) (h_a : a < RZ2_E k l u v) (h_b : b < RZ2_D1 k l u v) : RZ2_T (RZ2_o (((k*RZ2_G1+l)*RZ2_G2+u)*RZ2_G3+v) + (a*RZ2_D1 k l u v+b)) = RZ2 k l u v a b := by
  unfold RZ2_E at h_a; split_ifs at h_a with hh
  --> hh : k < RZ2_G0 ∧ l < RZ2_G1 ∧ u < RZ2_G2 ∧ v < RZ2_G3;  h_a : a < RZ2_D0 k l u v
  · obtain ⟨h_k, h_l, h_u, h_v⟩ := hh
    --> h_k : k < RZ2_G0;  h_l : l < RZ2_G1;  h_u : u < RZ2_G2;  h_v : v < RZ2_G3
    unfold RZ2; rw [if_pos ⟨h_k, h_l, h_u, h_v, h_a, h_b⟩]; /-> ⊢ … = RZ2_T (RZ2_i k l u v a b) -/ rfl
  --> hh : ¬(k < RZ2_G0 ∧ l < RZ2_G1 ∧ u < RZ2_G2 ∧ v < RZ2_G3);  h_a : a < 0
  · exact absurd h_a (Nat.not_lt_zero _)
theorem RZi_F_eq (F : Facts) (d m n m2 n2 a b k l x y) : RZi_F d m n m2 n2 a b k l x y = RZi d m n m2 n2 a b k l x y := by
  simp +contextual only [RZi_F, RZi, RZ2_get, aB2, aB2m, aB2m_F_eq F, ite_self]
theorem RZ3_F_eq (F : Facts) (u v a b k l) : RZ3_F u v a b k l = RZ3_f u v a b k l := by
  simp +contextual only [RZ3_F, RZ3_f, RZi_F_eq F, ite_self]
theorem RZ3_eq (F : Facts) (u v a b k l : ℕ) : RZ3 u v a b k l = RZ3_f u v a b k l := by
  unfold RZ3; refine ite_eq_right_iff.2 ?_; rintro ⟨h_u, h_v, h_a, h_b, h_k, h_l, hc⟩
  --> h_u : u < RZ3_G0;  h_v : v < RZ3_G1;  h_a : a < RZ3_D0 u v;  h_b : b < RZ3_D1 u v
  --> h_k : k < RZ3_D2 u v;  h_l : l < RZ3_D3 u v;  hc : k ≤ l ∧ u + v = au k + au l
  --> ⊢ RZ3_T (RZ3_i u v a b k l) = RZ3_f u v a b k l
  obtain ⟨e_u, e_v, e_a, e_b, e_k, e_l⟩ := F_RZ3 F u h_u v h_v a h_a b h_b k h_k l h_l
  --> e_u : RZ3_k0 (RZ3_i u v a b k l) = u;  e_v : RZ3_k1 (RZ3_i u v a b k l) = v
  --> e_a : RZ3_k2 (RZ3_i u v a b k l) = a;  e_b : RZ3_k3 (RZ3_i u v a b k l) = b
  --> e_k : RZ3_k4 (RZ3_i u v a b k l) = k;  e_l : RZ3_k5 (RZ3_i u v a b k l) = l
  unfold RZ3_T; rw [e_u, e_v, e_a, e_b, e_k, e_l]; /-> ⊢ RZ3_g u v a b k l = RZ3_f u v a b k l -/ exact (if_pos hc).trans (RZ3_F_eq F u v a b k l)
theorem RZ4_eq (F : Facts) (k l v p b : ℕ) : RZ4 k l v p b = RZ4_f k l v p b := by
  unfold RZ4; refine ite_eq_right_iff.2 ?_; rintro ⟨h_k, h_l, h_v, h_p, h_b, hc⟩
  --> h_k : k < RZ4_G0;  h_l : l < RZ4_G1;  h_v : v < RZ4_G2;  h_p : p < RZ4_D0 k l v
  --> h_b : b < RZ4_D1 k l v;  hc : au p + v = au k + au l  ⊢ RZ4_T (RZ4_i k l v p b) = RZ4_f k l v p b
  obtain ⟨e_k, e_l, e_v, e_p, e_b⟩ := F_RZ4 F k h_k l h_l v h_v p h_p b h_b
  --> e_k : RZ4_k0 (RZ4_i k l v p b) = k;  e_l : RZ4_k1 (RZ4_i k l v p b) = l
  --> e_v : RZ4_k2 (RZ4_i k l v p b) = v;  e_p : RZ4_k3 (RZ4_i k l v p b) = p
  --> e_b : RZ4_k4 (RZ4_i k l v p b) = b
  unfold RZ4_T; rw [e_k, e_l, e_v, e_p, e_b]; /-> ⊢ RZ4_g k l v p b = RZ4_f k l v p b -/ exact if_pos hc
theorem RZ5_eq (F : Facts) (k l p q : ℕ) : RZ5 k l p q = RZ5_f k l p q := by
  unfold RZ5; refine ite_eq_right_iff.2 ?_; rintro ⟨h_k, h_l, h_p, h_q, hc⟩
  --> h_k : k < RZ5_G0;  h_l : l < RZ5_G1;  h_p : p < RZ5_D0 k l;  h_q : q < RZ5_D1 k l
  --> hc : au p + au q = au k + au l  ⊢ RZ5_T (RZ5_i k l p q) = RZ5_f k l p q
  obtain ⟨e_k, e_l, e_p, e_q⟩ := F_RZ5 F k h_k l h_l p h_p q h_q
  --> e_k : RZ5_k0 (RZ5_i k l p q) = k;  e_l : RZ5_k1 (RZ5_i k l p q) = l;  e_p : RZ5_k2 (RZ5_i k l p q) = p
  --> e_q : RZ5_k3 (RZ5_i k l p q) = q
  unfold RZ5_T; rw [e_k, e_l, e_p, e_q]; /-> ⊢ RZ5_g k l p q = RZ5_f k l p q -/ exact if_pos hc
theorem TS_eq (F : Facts) (l b m c : ℕ) : TS l b m c = TS_f l b m c := by
  unfold TS; refine ite_eq_right_iff.2 ?_; rintro ⟨h_l, h_b, h_m, h_c, hc⟩
  --> h_l : l < TS_G0;  h_b : b < TS_G1;  h_m : m < TS_D0 l b;  h_c : c < TS_D1 l b
  --> hc : au b + au m = au c + au l  ⊢ TS_T (TS_i l b m c) = TS_f l b m c
  obtain ⟨e_l, e_b, e_m, e_c⟩ := F_TS F l h_l b h_b m h_m c h_c
  --> e_l : TS_k0 (TS_i l b m c) = l;  e_b : TS_k1 (TS_i l b m c) = b;  e_m : TS_k2 (TS_i l b m c) = m
  --> e_c : TS_k3 (TS_i l b m c) = c
  unfold TS_T; rw [e_l, e_b, e_m, e_c]; /-> ⊢ TS_g l b m c = TS_f l b m c -/ exact if_pos hc
theorem TT_eq (F : Facts) (l b m c : ℕ) : TT l b m c = TT_f l b m c := by
  unfold TT; refine ite_eq_right_iff.2 ?_; rintro ⟨h_l, h_b, h_m, h_c, hc⟩
  --> h_l : l < TT_G0;  h_b : b < TT_G1;  h_m : m < TT_D0 l b;  h_c : c < TT_D1 l b
  --> hc : au b + au m = au c + au l  ⊢ TT_T (TT_i l b m c) = TT_f l b m c
  obtain ⟨e_l, e_b, e_m, e_c⟩ := F_TT F l h_l b h_b m h_m c h_c
  --> e_l : TT_k0 (TT_i l b m c) = l;  e_b : TT_k1 (TT_i l b m c) = b;  e_m : TT_k2 (TT_i l b m c) = m
  --> e_c : TT_k3 (TT_i l b m c) = c
  unfold TT_T; rw [e_l, e_b, e_m, e_c]; /-> ⊢ TT_g l b m c = TT_f l b m c -/ exact if_pos hc
theorem GF_eq (F : Facts) (b i r : ℕ) : GF b i r = GF_f b i r := by
  unfold GF; refine ite_eq_right_iff.2 ?_; rintro ⟨h_b, h_i, h_r⟩
  --> h_b : b < GF_G0;  h_i : i < GF_D0 b;  h_r : r < GF_D1 b  ⊢ GF_T (GF_i b i r) = GF_f b i r
  obtain ⟨e_b, e_i, e_r⟩ := F_GF F b h_b i h_i r h_r
  --> e_b : GF_k0 (GF_i b i r) = b;  e_i : GF_k1 (GF_i b i r) = i;  e_r : GF_k2 (GF_i b i r) = r
  unfold GF_T; /-> ⊢ GF_f (GF_k0 (GF_i b i r)) (GF_k1 (GF_i b i r)) (GF_k2 (GF_i b i r)) = GF_f b i r -/ rw [e_b, e_i, e_r]
theorem GY_eq (F : Facts) (b i j : ℕ) : GY b i j = GY_f b i j := by
  unfold GY; refine ite_eq_right_iff.2 ?_; rintro ⟨h_b, h_i, h_j, hc⟩
  --> h_b : b < GY_G0;  h_i : i < GY_D0 b;  h_j : j < GY_D1 b;  hc : j ≤ i
  --> ⊢ GY_T (GY_i b i j) = GY_f b i j
  obtain ⟨e_b, e_i, e_j⟩ := F_GY F b h_b i h_i j h_j
  --> e_b : GY_k0 (GY_i b i j) = b;  e_i : GY_k1 (GY_i b i j) = i;  e_j : GY_k2 (GY_i b i j) = j
  unfold GY_T; rw [e_b, e_i, e_j]; /-> ⊢ GY_g b i j = GY_f b i j -/ exact if_pos hc
theorem Xb_eq (F : Facts) (b j i : ℕ) : Xb b j i = Xb_f b j i := by
  unfold Xb; refine ite_eq_right_iff.2 ?_; rintro ⟨h_b, h_j, h_i⟩
  --> h_b : b < Xb_G0;  h_j : j < Xb_D0 b;  h_i : i < Xb_D1 b  ⊢ Xb_T (Xb_i b j i) = Xb_f b j i
  obtain ⟨e_b, e_j, e_i⟩ := F_Xb F b h_b j h_j i h_i
  --> e_b : Xb_k0 (Xb_i b j i) = b;  e_j : Xb_k1 (Xb_i b j i) = j;  e_i : Xb_k2 (Xb_i b j i) = i
  unfold Xb_T; /-> ⊢ Xb_f (Xb_k0 (Xb_i b j i)) (Xb_k1 (Xb_i b j i)) (Xb_k2 (Xb_i b j i)) = Xb_f b j i -/ rw [e_b, e_j, e_i]
theorem Rb_eq (F : Facts) (b i j : ℕ) : Rb b i j = Rb_f b i j := by
  unfold Rb; refine ite_eq_right_iff.2 ?_; rintro ⟨h_b, h_i, h_j⟩
  --> h_b : b < Rb_G0;  h_i : i < Rb_D0 b;  h_j : j < Rb_D1 b  ⊢ Rb_T (Rb_i b i j) = Rb_f b i j
  obtain ⟨e_b, e_i, e_j⟩ := F_Rb F b h_b i h_i j h_j
  --> e_b : Rb_k0 (Rb_i b i j) = b;  e_i : Rb_k1 (Rb_i b i j) = i;  e_j : Rb_k2 (Rb_i b i j) = j
  unfold Rb_T; /-> ⊢ Rb_f (Rb_k0 (Rb_i b i j)) (Rb_k1 (Rb_i b i j)) (Rb_k2 (Rb_i b i j)) = Rb_f b i j -/ rw [e_b, e_i, e_j]
theorem RX_eq (F : Facts) (b j i : ℕ) : RX b j i = RX_f b j i := by
  unfold RX; refine ite_eq_right_iff.2 ?_; rintro ⟨h_b, h_j, h_i⟩
  --> h_b : b < RX_G0;  h_j : j < RX_D0 b;  h_i : i < RX_D1 b  ⊢ RX_T (RX_i b j i) = RX_f b j i
  obtain ⟨e_b, e_j, e_i⟩ := F_RX F b h_b j h_j i h_i
  --> e_b : RX_k0 (RX_i b j i) = b;  e_j : RX_k1 (RX_i b j i) = j;  e_i : RX_k2 (RX_i b j i) = i
  unfold RX_T; /-> ⊢ RX_f (RX_k0 (RX_i b j i)) (RX_k1 (RX_i b j i)) (RX_k2 (RX_i b j i)) = RX_f b j i -/ rw [e_b, e_j, e_i]
theorem XX_eq (F : Facts) (b i j : ℕ) : XX b i j = XX_f b i j := by
  unfold XX; refine ite_eq_right_iff.2 ?_; rintro ⟨h_b, h_i, h_j, hc⟩
  --> h_b : b < XX_G0;  h_i : i < XX_D0 b;  h_j : j < XX_D1 b;  hc : j ≤ i
  --> ⊢ XX_T (XX_i b i j) = XX_f b i j
  obtain ⟨e_b, e_i, e_j⟩ := F_XX F b h_b i h_i j h_j
  --> e_b : XX_k0 (XX_i b i j) = b;  e_i : XX_k1 (XX_i b i j) = i;  e_j : XX_k2 (XX_i b i j) = j
  unfold XX_T; rw [e_b, e_i, e_j]; /-> ⊢ XX_g b i j = XX_f b i j -/ exact if_pos hc
theorem Hb_eq (F : Facts) (u i j : ℕ) : Hb u i j = Hb_f u i j := by
  unfold Hb; refine ite_eq_right_iff.2 ?_; rintro ⟨h_u, h_i, h_j⟩
  --> h_u : u < Hb_G0;  h_i : i < Hb_D0 u;  h_j : j < Hb_D1 u  ⊢ Hb_T (Hb_i u i j) = Hb_f u i j
  obtain ⟨e_u, e_i, e_j⟩ := F_Hb F u h_u i h_i j h_j
  --> e_u : Hb_k0 (Hb_i u i j) = u;  e_i : Hb_k1 (Hb_i u i j) = i;  e_j : Hb_k2 (Hb_i u i j) = j
  unfold Hb_T; /-> ⊢ Hb_f (Hb_k0 (Hb_i u i j)) (Hb_k1 (Hb_i u i j)) (Hb_k2 (Hb_i u i j)) = Hb_f u i j -/ rw [e_u, e_i, e_j]
theorem Ob_eq (F : Facts) (k m i j : ℕ) : Ob k m i j = Ob_f k m i j := by
  unfold Ob; refine ite_eq_right_iff.2 ?_; rintro ⟨h_k, h_m, h_i, h_j⟩
  --> h_k : k < Ob_G0;  h_m : m < Ob_G1;  h_i : i < Ob_D0 k m;  h_j : j < Ob_D1 k m
  --> ⊢ Ob_T (Ob_i k m i j) = Ob_f k m i j
  obtain ⟨e_k, e_m, e_i, e_j⟩ := F_Ob F k h_k m h_m i h_i j h_j
  --> e_k : Ob_k0 (Ob_i k m i j) = k;  e_m : Ob_k1 (Ob_i k m i j) = m;  e_i : Ob_k2 (Ob_i k m i j) = i
  --> e_j : Ob_k3 (Ob_i k m i j) = j
  unfold Ob_T; /-> ⊢ Ob_f (Ob_k0 (Ob_i k m i j)) (Ob_k1 (Ob_i k m i j)) (Ob_k2 (Ob_i k m i j)) (Ob_k3 (Ob_i k m i j)) = Ob_f k m i j -/ rw [e_k, e_m, e_i, e_j]
theorem vUO_eq (F : Facts) (s x y j : ℕ) : vUO s x y j = vUO_f s x y j := by
  unfold vUO; refine ite_eq_right_iff.2 ?_; rintro ⟨h_s, h_x, h_y, h_j⟩
  --> h_s : s < vUO_G0;  h_x : x < vUO_G1;  h_y : y < vUO_D0 s x;  h_j : j < vUO_D1 s x
  --> ⊢ vUO_T (vUO_i s x y j) = vUO_f s x y j
  obtain ⟨e_s, e_x, e_y, e_j⟩ := F_vUO F s h_s x h_x y h_y j h_j
  --> e_s : vUO_k0 (vUO_i s x y j) = s;  e_x : vUO_k1 (vUO_i s x y j) = x;  e_y : vUO_k2 (vUO_i s x y j) = y
  --> e_j : vUO_k3 (vUO_i s x y j) = j
  unfold vUO_T; /-> ⊢ vUO_f (vUO_k0 (vUO_i s x y j)) (vUO_k1 (vUO_i s x y j)) (vUO_k2 (vUO_i s x y j)) (vUO_k3 (vUO_i s x y j)) = vUO_f s x y j -/ rw [e_s, e_x, e_y, e_j]
theorem vUZ_eq (F : Facts) (s x y k j : ℕ) : vUZ s x y k j = vUZ_f s x y k j := by
  unfold vUZ; refine ite_eq_right_iff.2 ?_; rintro ⟨h_s, h_x, h_y, h_k, h_j⟩
  --> h_s : s < vUZ_G0;  h_x : x < vUZ_G1;  h_y : y < vUZ_G2;  h_k : k < vUZ_D0 s x y
  --> h_j : j < vUZ_D1 s x y  ⊢ vUZ_T (vUZ_i s x y k j) = vUZ_f s x y k j
  obtain ⟨e_s, e_x, e_y, e_k, e_j⟩ := F_vUZ F s h_s x h_x y h_y k h_k j h_j
  --> e_s : vUZ_k0 (vUZ_i s x y k j) = s;  e_x : vUZ_k1 (vUZ_i s x y k j) = x
  --> e_y : vUZ_k2 (vUZ_i s x y k j) = y;  e_k : vUZ_k3 (vUZ_i s x y k j) = k
  --> e_j : vUZ_k4 (vUZ_i s x y k j) = j
  unfold vUZ_T; /-> ⊢ vUZ_f (vUZ_k0 (vUZ_i s x y k j)) (vUZ_k1 (vUZ_i s x y k j)) (vUZ_k2 (vUZ_i s x y k j)) (vUZ_k3 (vUZ_i s x y k j)) (vUZ_k4 (vUZ_i s x y k j)) = vUZ_f s x y k j -/ rw [e_s, e_x, e_y, e_k, e_j]
theorem vUZ_get (s x y k j : ℕ) (h_k : k < vUZ_E s x y) (h_j : j < vUZ_D1 s x y) : vUZ_T (vUZ_o ((s*vUZ_G1+x)*vUZ_G2+y) + (k*vUZ_D1 s x y+j)) = vUZ s x y k j := by
  unfold vUZ_E at h_k; split_ifs at h_k with hh
  --> hh : s < vUZ_G0 ∧ x < vUZ_G1 ∧ y < vUZ_G2;  h_k : k < vUZ_D0 s x y
  · obtain ⟨h_s, h_x, h_y⟩ := hh
    --> h_s : s < vUZ_G0;  h_x : x < vUZ_G1;  h_y : y < vUZ_G2
    unfold vUZ; rw [if_pos ⟨h_s, h_x, h_y, h_k, h_j⟩]; /-> ⊢ vUZ_T (vUZ_o ((s * vUZ_G1 + x) * vUZ_G2 + y) + (k * vUZ_D1 s x y + j)) = vUZ_T (vUZ_i s x y k j) -/ rfl
  --> hh : ¬(s < vUZ_G0 ∧ x < vUZ_G1 ∧ y < vUZ_G2);  h_k : k < 0
  · exact absurd h_k (Nat.not_lt_zero _)
theorem vUT_eq (F : Facts) (A x y m j : ℕ) : vUT A x y m j = vUT_f A x y m j := by
  unfold vUT; refine ite_eq_right_iff.2 ?_; rintro ⟨h_A, h_x, h_y, h_m, h_j⟩
  --> h_A : A < vUT_G0;  h_x : x < vUT_G1;  h_y : y < vUT_G2;  h_m : m < vUT_D0 A x y
  --> h_j : j < vUT_D1 A x y  ⊢ vUT_T (vUT_i A x y m j) = vUT_f A x y m j
  obtain ⟨e_A, e_x, e_y, e_m, e_j⟩ := F_vUT F A h_A x h_x y h_y m h_m j h_j
  --> e_A : vUT_k0 (vUT_i A x y m j) = A;  e_x : vUT_k1 (vUT_i A x y m j) = x
  --> e_y : vUT_k2 (vUT_i A x y m j) = y;  e_m : vUT_k3 (vUT_i A x y m j) = m
  --> e_j : vUT_k4 (vUT_i A x y m j) = j
  unfold vUT_T; /-> ⊢ vUT_f (vUT_k0 (vUT_i A x y m j)) (vUT_k1 (vUT_i A x y m j)) (vUT_k2 (vUT_i A x y m j)) (vUT_k3 (vUT_i A x y m j)) (vUT_k4 (vUT_i A x y m j)) = vUT_f A x y m j -/ rw [e_A, e_x, e_y, e_m, e_j]
theorem vUT_get (A x y m j : ℕ) (h_m : m < vUT_E A x y) (h_j : j < vUT_D1 A x y) : vUT_T (vUT_o ((A*vUT_G1+x)*vUT_G2+y) + (m*vUT_D1 A x y+j)) = vUT A x y m j := by
  unfold vUT_E at h_m; split_ifs at h_m with hh
  --> hh : A < vUT_G0 ∧ x < vUT_G1 ∧ y < vUT_G2;  h_m : m < vUT_D0 A x y
  · obtain ⟨h_A, h_x, h_y⟩ := hh
    --> h_A : A < vUT_G0;  h_x : x < vUT_G1;  h_y : y < vUT_G2
    unfold vUT; rw [if_pos ⟨h_A, h_x, h_y, h_m, h_j⟩]; /-> ⊢ vUT_T (vUT_o ((A * vUT_G1 + x) * vUT_G2 + y) + (m * vUT_D1 A x y + j)) = vUT_T (vUT_i A x y m j) -/ rfl
  --> hh : ¬(A < vUT_G0 ∧ x < vUT_G1 ∧ y < vUT_G2);  h_m : m < 0
  · exact absurd h_m (Nat.not_lt_zero _)
theorem vUS_F_eq (F : Facts) (s x y m k) : vUS_F s x y m k = vUS_f s x y m k := by
  simp +contextual only [vUS_F, vUS_f, vUT_get, vUZ_get, ite_self]
theorem vUS_eq (F : Facts) (s x y m k : ℕ) : vUS s x y m k = vUS_f s x y m k := by
  unfold vUS; refine ite_eq_right_iff.2 ?_; rintro ⟨h_s, h_x, h_y, h_m, h_k, hc⟩
  --> h_s : s < vUS_G0;  h_x : x < vUS_G1;  h_y : y < vUS_G2;  h_m : m < vUS_D0 s x y
  --> h_k : k < vUS_D1 s x y;  hc : k + 2 * m ≤ vl x + vl y  ⊢ vUS_T (vUS_i s x y m k) = vUS_f s x y m k
  obtain ⟨e_s, e_x, e_y, e_m, e_k⟩ := F_vUS F s h_s x h_x y h_y m h_m k h_k
  --> e_s : vUS_k0 (vUS_i s x y m k) = s;  e_x : vUS_k1 (vUS_i s x y m k) = x
  --> e_y : vUS_k2 (vUS_i s x y m k) = y;  e_m : vUS_k3 (vUS_i s x y m k) = m
  --> e_k : vUS_k4 (vUS_i s x y m k) = k
  unfold vUS_T; rw [e_s, e_x, e_y, e_m, e_k]; /-> ⊢ vUS_g s x y m k = vUS_f s x y m k -/ exact (if_pos hc).trans (vUS_F_eq F s x y m k)
theorem vUq_eq (F : Facts) (s m a c : ℕ) : vUq s m a c = vUq_f s m a c := by
  unfold vUq; refine ite_eq_right_iff.2 ?_; rintro ⟨h_s, h_m, h_a, h_c⟩
  --> h_s : s < vUq_G0;  h_m : m < vUq_G1;  h_a : a < vUq_D0 s m;  h_c : c < vUq_D1 s m
  --> ⊢ vUq_T (vUq_i s m a c) = vUq_f s m a c
  obtain ⟨e_s, e_m, e_a, e_c⟩ := F_vUq F s h_s m h_m a h_a c h_c
  --> e_s : vUq_k0 (vUq_i s m a c) = s;  e_m : vUq_k1 (vUq_i s m a c) = m;  e_a : vUq_k2 (vUq_i s m a c) = a
  --> e_c : vUq_k3 (vUq_i s m a c) = c
  unfold vUq_T; /-> ⊢ vUq_f (vUq_k0 (vUq_i s m a c)) (vUq_k1 (vUq_i s m a c)) (vUq_k2 (vUq_i s m a c)) (vUq_k3 (vUq_i s m a c)) = vUq_f s m a c -/ rw [e_s, e_m, e_a, e_c]
theorem vUq_get (s m a c : ℕ) (h_a : a < vUq_E s m) (h_c : c < vUq_D1 s m) : vUq_T (vUq_o (s*vUq_G1+m) + (a*vUq_D1 s m+c)) = vUq s m a c := by
  unfold vUq_E at h_a; split_ifs at h_a with hh
  --> hh : s < vUq_G0 ∧ m < vUq_G1;  h_a : a < vUq_D0 s m
  · obtain ⟨h_s, h_m⟩ := hh
    --> h_s : s < vUq_G0;  h_m : m < vUq_G1
    unfold vUq; rw [if_pos ⟨h_s, h_m, h_a, h_c⟩]; /-> ⊢ vUq_T (vUq_o (s * vUq_G1 + m) + (a * vUq_D1 s m + c)) = vUq_T (vUq_i s m a c) -/ rfl
  --> hh : ¬(s < vUq_G0 ∧ m < vUq_G1);  h_a : a < 0
  · exact absurd h_a (Nat.not_lt_zero _)
theorem vRO_eq (F : Facts) (s x y j : ℕ) : vRO s x y j = vRO_f s x y j := by
  unfold vRO; refine ite_eq_right_iff.2 ?_; rintro ⟨h_s, h_x, h_y, h_j⟩
  --> h_s : s < vRO_G0;  h_x : x < vRO_G1;  h_y : y < vRO_D0 s x;  h_j : j < vRO_D1 s x
  --> ⊢ vRO_T (vRO_i s x y j) = vRO_f s x y j
  obtain ⟨e_s, e_x, e_y, e_j⟩ := F_vRO F s h_s x h_x y h_y j h_j
  --> e_s : vRO_k0 (vRO_i s x y j) = s;  e_x : vRO_k1 (vRO_i s x y j) = x;  e_y : vRO_k2 (vRO_i s x y j) = y
  --> e_j : vRO_k3 (vRO_i s x y j) = j
  unfold vRO_T; /-> ⊢ vRO_f (vRO_k0 (vRO_i s x y j)) (vRO_k1 (vRO_i s x y j)) (vRO_k2 (vRO_i s x y j)) (vRO_k3 (vRO_i s x y j)) = vRO_f s x y j -/ rw [e_s, e_x, e_y, e_j]
theorem vRZ_eq (F : Facts) (s x y k j : ℕ) : vRZ s x y k j = vRZ_f s x y k j := by
  unfold vRZ; refine ite_eq_right_iff.2 ?_; rintro ⟨h_s, h_x, h_y, h_k, h_j⟩
  --> h_s : s < vRZ_G0;  h_x : x < vRZ_G1;  h_y : y < vRZ_G2;  h_k : k < vRZ_D0 s x y
  --> h_j : j < vRZ_D1 s x y  ⊢ vRZ_T (vRZ_i s x y k j) = vRZ_f s x y k j
  obtain ⟨e_s, e_x, e_y, e_k, e_j⟩ := F_vRZ F s h_s x h_x y h_y k h_k j h_j
  --> e_s : vRZ_k0 (vRZ_i s x y k j) = s;  e_x : vRZ_k1 (vRZ_i s x y k j) = x
  --> e_y : vRZ_k2 (vRZ_i s x y k j) = y;  e_k : vRZ_k3 (vRZ_i s x y k j) = k
  --> e_j : vRZ_k4 (vRZ_i s x y k j) = j
  unfold vRZ_T; /-> ⊢ vRZ_f (vRZ_k0 (vRZ_i s x y k j)) (vRZ_k1 (vRZ_i s x y k j)) (vRZ_k2 (vRZ_i s x y k j)) (vRZ_k3 (vRZ_i s x y k j)) (vRZ_k4 (vRZ_i s x y k j)) = vRZ_f s x y k j -/ rw [e_s, e_x, e_y, e_k, e_j]
theorem vRZ_get (s x y k j : ℕ) (h_k : k < vRZ_E s x y) (h_j : j < vRZ_D1 s x y) : vRZ_T (vRZ_o ((s*vRZ_G1+x)*vRZ_G2+y) + (k*vRZ_D1 s x y+j)) = vRZ s x y k j := by
  unfold vRZ_E at h_k; split_ifs at h_k with hh
  --> hh : s < vRZ_G0 ∧ x < vRZ_G1 ∧ y < vRZ_G2;  h_k : k < vRZ_D0 s x y
  · obtain ⟨h_s, h_x, h_y⟩ := hh
    --> h_s : s < vRZ_G0;  h_x : x < vRZ_G1;  h_y : y < vRZ_G2
    unfold vRZ; rw [if_pos ⟨h_s, h_x, h_y, h_k, h_j⟩]; /-> ⊢ vRZ_T (vRZ_o ((s * vRZ_G1 + x) * vRZ_G2 + y) + (k * vRZ_D1 s x y + j)) = vRZ_T (vRZ_i s x y k j) -/ rfl
  --> hh : ¬(s < vRZ_G0 ∧ x < vRZ_G1 ∧ y < vRZ_G2);  h_k : k < 0
  · exact absurd h_k (Nat.not_lt_zero _)
theorem vRT_eq (F : Facts) (A x y m j : ℕ) : vRT A x y m j = vRT_f A x y m j := by
  unfold vRT; refine ite_eq_right_iff.2 ?_; rintro ⟨h_A, h_x, h_y, h_m, h_j⟩
  --> h_A : A < vRT_G0;  h_x : x < vRT_G1;  h_y : y < vRT_G2;  h_m : m < vRT_D0 A x y
  --> h_j : j < vRT_D1 A x y  ⊢ vRT_T (vRT_i A x y m j) = vRT_f A x y m j
  obtain ⟨e_A, e_x, e_y, e_m, e_j⟩ := F_vRT F A h_A x h_x y h_y m h_m j h_j
  --> e_A : vRT_k0 (vRT_i A x y m j) = A;  e_x : vRT_k1 (vRT_i A x y m j) = x
  --> e_y : vRT_k2 (vRT_i A x y m j) = y;  e_m : vRT_k3 (vRT_i A x y m j) = m
  --> e_j : vRT_k4 (vRT_i A x y m j) = j
  unfold vRT_T; /-> ⊢ vRT_f (vRT_k0 (vRT_i A x y m j)) (vRT_k1 (vRT_i A x y m j)) (vRT_k2 (vRT_i A x y m j)) (vRT_k3 (vRT_i A x y m j)) (vRT_k4 (vRT_i A x y m j)) = vRT_f A x y m j -/ rw [e_A, e_x, e_y, e_m, e_j]
theorem vRT_get (A x y m j : ℕ) (h_m : m < vRT_E A x y) (h_j : j < vRT_D1 A x y) : vRT_T (vRT_o ((A*vRT_G1+x)*vRT_G2+y) + (m*vRT_D1 A x y+j)) = vRT A x y m j := by
  unfold vRT_E at h_m; split_ifs at h_m with hh
  --> hh : A < vRT_G0 ∧ x < vRT_G1 ∧ y < vRT_G2;  h_m : m < vRT_D0 A x y
  · obtain ⟨h_A, h_x, h_y⟩ := hh
    --> h_A : A < vRT_G0;  h_x : x < vRT_G1;  h_y : y < vRT_G2
    unfold vRT; rw [if_pos ⟨h_A, h_x, h_y, h_m, h_j⟩]; /-> ⊢ vRT_T (vRT_o ((A * vRT_G1 + x) * vRT_G2 + y) + (m * vRT_D1 A x y + j)) = vRT_T (vRT_i A x y m j) -/ rfl
  --> hh : ¬(A < vRT_G0 ∧ x < vRT_G1 ∧ y < vRT_G2);  h_m : m < 0
  · exact absurd h_m (Nat.not_lt_zero _)
theorem vRS_F_eq (F : Facts) (s x y m k) : vRS_F s x y m k = vRS_f s x y m k := by
  simp +contextual only [vRS_F, vRS_f, vRT_get, vRZ_get, ite_self]
theorem vRS_eq (F : Facts) (s x y m k : ℕ) : vRS s x y m k = vRS_f s x y m k := by
  unfold vRS; refine ite_eq_right_iff.2 ?_; rintro ⟨h_s, h_x, h_y, h_m, h_k, hc⟩
  --> h_s : s < vRS_G0;  h_x : x < vRS_G1;  h_y : y < vRS_G2;  h_m : m < vRS_D0 s x y
  --> h_k : k < vRS_D1 s x y;  hc : k + 2 * m ≤ vl x + vl y  ⊢ vRS_T (vRS_i s x y m k) = vRS_f s x y m k
  obtain ⟨e_s, e_x, e_y, e_m, e_k⟩ := F_vRS F s h_s x h_x y h_y m h_m k h_k
  --> e_s : vRS_k0 (vRS_i s x y m k) = s;  e_x : vRS_k1 (vRS_i s x y m k) = x
  --> e_y : vRS_k2 (vRS_i s x y m k) = y;  e_m : vRS_k3 (vRS_i s x y m k) = m
  --> e_k : vRS_k4 (vRS_i s x y m k) = k
  unfold vRS_T; rw [e_s, e_x, e_y, e_m, e_k]; /-> ⊢ vRS_g s x y m k = vRS_f s x y m k -/ exact (if_pos hc).trans (vRS_F_eq F s x y m k)
theorem vRq_eq (F : Facts) (s m a c : ℕ) : vRq s m a c = vRq_f s m a c := by
  unfold vRq; refine ite_eq_right_iff.2 ?_; rintro ⟨h_s, h_m, h_a, h_c⟩
  --> h_s : s < vRq_G0;  h_m : m < vRq_G1;  h_a : a < vRq_D0 s m;  h_c : c < vRq_D1 s m
  --> ⊢ vRq_T (vRq_i s m a c) = vRq_f s m a c
  obtain ⟨e_s, e_m, e_a, e_c⟩ := F_vRq F s h_s m h_m a h_a c h_c
  --> e_s : vRq_k0 (vRq_i s m a c) = s;  e_m : vRq_k1 (vRq_i s m a c) = m;  e_a : vRq_k2 (vRq_i s m a c) = a
  --> e_c : vRq_k3 (vRq_i s m a c) = c
  unfold vRq_T; /-> ⊢ vRq_f (vRq_k0 (vRq_i s m a c)) (vRq_k1 (vRq_i s m a c)) (vRq_k2 (vRq_i s m a c)) (vRq_k3 (vRq_i s m a c)) = vRq_f s m a c -/ rw [e_s, e_m, e_a, e_c]
theorem vRq_get (s m a c : ℕ) (h_a : a < vRq_E s m) (h_c : c < vRq_D1 s m) : vRq_T (vRq_o (s*vRq_G1+m) + (a*vRq_D1 s m+c)) = vRq s m a c := by
  unfold vRq_E at h_a; split_ifs at h_a with hh
  --> hh : s < vRq_G0 ∧ m < vRq_G1;  h_a : a < vRq_D0 s m
  · obtain ⟨h_s, h_m⟩ := hh
    --> h_s : s < vRq_G0;  h_m : m < vRq_G1
    unfold vRq; rw [if_pos ⟨h_s, h_m, h_a, h_c⟩]; /-> ⊢ vRq_T (vRq_o (s * vRq_G1 + m) + (a * vRq_D1 s m + c)) = vRq_T (vRq_i s m a c) -/ rfl
  --> hh : ¬(s < vRq_G0 ∧ m < vRq_G1);  h_a : a < 0
  · exact absurd h_a (Nat.not_lt_zero _)
theorem vUh_F_eq (F : Facts) (s m j a) : vUh_F s m j a = vUh_f s m j a := by
  simp +contextual only [vUh_F, vUh_f, vUq_get, ite_self]
theorem vUh_eq (F : Facts) (s m j a : ℕ) : vUh s m j a = vUh_f s m j a := by
  unfold vUh; refine ite_eq_right_iff.2 ?_; rintro ⟨h_s, h_m, h_j, h_a⟩
  --> h_s : s < vUh_G0;  h_m : m < vUh_G1;  h_j : j < vUh_D0 s m;  h_a : a < vUh_D1 s m
  --> ⊢ vUh_T (vUh_i s m j a) = vUh_f s m j a
  obtain ⟨e_s, e_m, e_j, e_a⟩ := F_vUh F s h_s m h_m j h_j a h_a
  --> e_s : vUh_k0 (vUh_i s m j a) = s;  e_m : vUh_k1 (vUh_i s m j a) = m;  e_j : vUh_k2 (vUh_i s m j a) = j
  --> e_a : vUh_k3 (vUh_i s m j a) = a
  unfold vUh_T; rw [e_s, e_m, e_j, e_a]; /-> ⊢ vUh_F s m j a = vUh_f s m j a -/ exact vUh_F_eq F s m j a
theorem vUh_get (s m j a : ℕ) (h_j : j < vUh_E s m) (h_a : a < vUh_D1 s m) : vUh_T (vUh_o (s*vUh_G1+m) + (j*vUh_D1 s m+a)) = vUh s m j a := by
  unfold vUh_E at h_j; split_ifs at h_j with hh
  --> hh : s < vUh_G0 ∧ m < vUh_G1;  h_j : j < vUh_D0 s m
  · obtain ⟨h_s, h_m⟩ := hh
    --> h_s : s < vUh_G0;  h_m : m < vUh_G1
    unfold vUh; rw [if_pos ⟨h_s, h_m, h_j, h_a⟩]; /-> ⊢ vUh_T (vUh_o (s * vUh_G1 + m) + (j * vUh_D1 s m + a)) = vUh_T (vUh_i s m j a) -/ rfl
  --> hh : ¬(s < vUh_G0 ∧ m < vUh_G1);  h_j : j < 0
  · exact absurd h_j (Nat.not_lt_zero _)
theorem vUg_F_eq (F : Facts) (s m i j) : vUg_F s m i j = vUg_f s m i j := by
  simp +contextual only [vUg_F, vUg_f, vUh_get, ite_self]
theorem vUg_eq (F : Facts) (s m i j : ℕ) : vUg s m i j = vUg_f s m i j := by
  unfold vUg; refine ite_eq_right_iff.2 ?_; rintro ⟨h_s, h_m, h_i, h_j, hc⟩
  --> h_s : s < vUg_G0;  h_m : m < vUg_G1;  h_i : i < vUg_D0 s m;  h_j : j < vUg_D1 s m;  hc : j ≤ i
  --> ⊢ vUg_T (vUg_i s m i j) = vUg_f s m i j
  obtain ⟨e_s, e_m, e_i, e_j⟩ := F_vUg F s h_s m h_m i h_i j h_j
  --> e_s : vUg_k0 (vUg_i s m i j) = s;  e_m : vUg_k1 (vUg_i s m i j) = m;  e_i : vUg_k2 (vUg_i s m i j) = i
  --> e_j : vUg_k3 (vUg_i s m i j) = j
  unfold vUg_T; rw [e_s, e_m, e_i, e_j]; /-> ⊢ vUg_g s m i j = vUg_f s m i j -/ exact (if_pos hc).trans (vUg_F_eq F s m i j)
theorem vFC_eq (F : Facts) (s m i a : ℕ) : vFC s m i a = vFC_f s m i a := …  -- left out, as it's much like another proof
theorem vFC_get (s m i a : ℕ) (h_i : i < vFC_E s m) (h_a : a < vFC_D1 s m) : vFC_T (vFC_o (s*vFC_G1+m) + (i*vFC_D1 s m+a)) = vFC s m i a := by
  unfold vFC_E at h_i; split_ifs at h_i with hh
  --> hh : s < vFC_G0 ∧ m < vFC_G1;  h_i : i < vFC_D0 s m
  · obtain ⟨h_s, h_m⟩ := hh
    --> h_s : s < vFC_G0;  h_m : m < vFC_G1
    unfold vFC; rw [if_pos ⟨h_s, h_m, h_i, h_a⟩]; /-> ⊢ vFC_T (vFC_o (s * vFC_G1 + m) + (i * vFC_D1 s m + a)) = vFC_T (vFC_i s m i a) -/ rfl
  --> hh : ¬(s < vFC_G0 ∧ m < vFC_G1);  h_i : i < 0
  · exact absurd h_i (Nat.not_lt_zero _)
theorem vRh_F_eq (F : Facts) (s m j a) : vRh_F s m j a = vRh_f s m j a := by
  simp +contextual only [vRh_F, vRh_f, vFC_get, vRq_get, ite_self]
theorem vRh_eq (F : Facts) (s m j a : ℕ) : vRh s m j a = vRh_f s m j a := by
  unfold vRh; refine ite_eq_right_iff.2 ?_; rintro ⟨h_s, h_m, h_j, h_a⟩
  --> h_s : s < vRh_G0;  h_m : m < vRh_G1;  h_j : j < vRh_D0 s m;  h_a : a < vRh_D1 s m
  --> ⊢ vRh_T (vRh_i s m j a) = vRh_f s m j a
  obtain ⟨e_s, e_m, e_j, e_a⟩ := F_vRh F s h_s m h_m j h_j a h_a
  --> e_s : vRh_k0 (vRh_i s m j a) = s;  e_m : vRh_k1 (vRh_i s m j a) = m;  e_j : vRh_k2 (vRh_i s m j a) = j
  --> e_a : vRh_k3 (vRh_i s m j a) = a
  unfold vRh_T; rw [e_s, e_m, e_j, e_a]; /-> ⊢ vRh_F s m j a = vRh_f s m j a -/ exact vRh_F_eq F s m j a
theorem vRh_get (s m j a : ℕ) (h_j : j < vRh_E s m) (h_a : a < vRh_D1 s m) : vRh_T (vRh_o (s*vRh_G1+m) + (j*vRh_D1 s m+a)) = vRh s m j a := …  -- left out, as it's much like another proof
theorem vRg_F_eq (F : Facts) (s m i j) : vRg_F s m i j = vRg_f s m i j := by
  simp +contextual only [vRg_F, vRg_f, vFC_get, vRh_get, ite_self]
theorem vRg_eq (F : Facts) (s m i j : ℕ) : vRg s m i j = vRg_f s m i j := by
  unfold vRg; refine ite_eq_right_iff.2 ?_; rintro ⟨h_s, h_m, h_i, h_j, hc⟩
  --> h_s : s < vRg_G0;  h_m : m < vRg_G1;  h_i : i < vRg_D0 s m;  h_j : j < vRg_D1 s m;  hc : j ≤ i
  --> ⊢ vRg_T (vRg_i s m i j) = vRg_f s m i j
  obtain ⟨e_s, e_m, e_i, e_j⟩ := F_vRg F s h_s m h_m i h_i j h_j
  --> e_s : vRg_k0 (vRg_i s m i j) = s;  e_m : vRg_k1 (vRg_i s m i j) = m;  e_i : vRg_k2 (vRg_i s m i j) = i
  --> e_j : vRg_k3 (vRg_i s m i j) = j
  unfold vRg_T; rw [e_s, e_m, e_i, e_j]; /-> ⊢ vRg_g s m i j = vRg_f s m i j -/ exact (if_pos hc).trans (vRg_F_eq F s m i j)
theorem vOO_eq (F : Facts) (k u i j : ℕ) : vOO k u i j = vOO_f k u i j := …  -- left out, as it's much like another proof
theorem vA_eq (F : Facts) (r m e a : ℕ) : vA r m e a = vA_f r m e a := …  -- left out, as it's much like another proof
theorem vA_get (r m e a : ℕ) (h_a : a < vA_E r m e) : vA_T (vA_o ((r*vA_G1+m)*vA_G2+e) + a) = vA r m e a := by
  unfold vA_E at h_a; split_ifs at h_a with hh
  --> hh : r < vA_G0 ∧ m < vA_G1 ∧ e < vA_G2;  h_a : a < vA_D0 r m e
  · obtain ⟨h_r, h_m, h_e⟩ := hh
    --> h_r : r < vA_G0;  h_m : m < vA_G1;  h_e : e < vA_G2
    unfold vA; rw [if_pos ⟨h_r, h_m, h_e, h_a⟩]; /-> ⊢ vA_T (vA_o ((r * vA_G1 + m) * vA_G2 + e) + a) = vA_T (vA_i r m e a) -/ rfl
  --> hh : ¬(r < vA_G0 ∧ m < vA_G1 ∧ e < vA_G2);  h_a : a < 0
  · exact absurd h_a (Nat.not_lt_zero _)
theorem vAf_F_eq (F : Facts) (m e r k) : vAf_F m e r k = vAf_f m e r k := by
  simp +contextual only [vAf_F, vAf_f, vA_get, ite_self]
theorem vAf_eq (F : Facts) (m e r k : ℕ) : vAf m e r k = vAf_f m e r k := by
  unfold vAf; refine ite_eq_right_iff.2 ?_; rintro ⟨h_m, h_e, h_r, h_k⟩
  --> h_m : m < vAf_G0;  h_e : e < vAf_G1;  h_r : r < vAf_G2;  h_k : k < vAf_D0 m e r
  --> ⊢ vAf_T (vAf_i m e r k) = vAf_f m e r k
  obtain ⟨e_m, e_e, e_r, e_k⟩ := F_vAf F m h_m e h_e r h_r k h_k
  --> e_m : vAf_k0 (vAf_i m e r k) = m;  e_e : vAf_k1 (vAf_i m e r k) = e;  e_r : vAf_k2 (vAf_i m e r k) = r
  --> e_k : vAf_k3 (vAf_i m e r k) = k
  unfold vAf_T; rw [e_m, e_e, e_r, e_k]; /-> ⊢ vAf_F m e r k = vAf_f m e r k -/ exact vAf_F_eq F m e r k
theorem vAf_get (m e r k : ℕ) (h_k : k < vAf_E m e r) : vAf_T (vAf_o ((m*vAf_G1+e)*vAf_G2+r) + k) = vAf m e r k := by
  unfold vAf_E at h_k; split_ifs at h_k with hh
  --> hh : m < vAf_G0 ∧ e < vAf_G1 ∧ r < vAf_G2;  h_k : k < vAf_D0 m e r
  · obtain ⟨h_m, h_e, h_r⟩ := hh
    --> h_m : m < vAf_G0;  h_e : e < vAf_G1;  h_r : r < vAf_G2
    unfold vAf; rw [if_pos ⟨h_m, h_e, h_r, h_k⟩]; /-> ⊢ vAf_T (vAf_o ((m * vAf_G1 + e) * vAf_G2 + r) + k) = vAf_T (vAf_i m e r k) -/ rfl
  --> hh : ¬(m < vAf_G0 ∧ e < vAf_G1 ∧ r < vAf_G2);  h_k : k < 0
  · exact absurd h_k (Nat.not_lt_zero _)
theorem vAA_F_eq (F : Facts) (m e r k) : vAA_F m e r k = vAA_f m e r k := by
  simp +contextual only [vAA_F, vAA_f, vAf_get, ite_self]
theorem vAA_eq (F : Facts) (m e r k : ℕ) : vAA m e r k = vAA_f m e r k := by
  unfold vAA; refine ite_eq_right_iff.2 ?_; rintro ⟨h_m, h_e, h_r, h_k⟩
  --> h_m : m < vAA_G0;  h_e : e < vAA_G1;  h_r : r < vAA_G2;  h_k : k < vAA_D0 m e r
  --> ⊢ vAA_T (vAA_i m e r k) = vAA_f m e r k
  obtain ⟨e_m, e_e, e_r, e_k⟩ := F_vAA F m h_m e h_e r h_r k h_k
  --> e_m : vAA_k0 (vAA_i m e r k) = m;  e_e : vAA_k1 (vAA_i m e r k) = e;  e_r : vAA_k2 (vAA_i m e r k) = r
  --> e_k : vAA_k3 (vAA_i m e r k) = k
  unfold vAA_T; rw [e_m, e_e, e_r, e_k]; /-> ⊢ vAA_F m e r k = vAA_f m e r k -/ exact vAA_F_eq F m e r k
theorem vAA_get (m e r k : ℕ) (h_k : k < vAA_E m e r) : vAA_T (vAA_o ((m*vAA_G1+e)*vAA_G2+r) + k) = vAA m e r k := by
  unfold vAA_E at h_k; split_ifs at h_k with hh
  --> hh : m < vAA_G0 ∧ e < vAA_G1 ∧ r < vAA_G2;  h_k : k < vAA_D0 m e r
  · obtain ⟨h_m, h_e, h_r⟩ := hh
    --> h_m : m < vAA_G0;  h_e : e < vAA_G1;  h_r : r < vAA_G2
    unfold vAA; rw [if_pos ⟨h_m, h_e, h_r, h_k⟩]; /-> ⊢ vAA_T (vAA_o ((m * vAA_G1 + e) * vAA_G2 + r) + k) = vAA_T (vAA_i m e r k) -/ rfl
  --> hh : ¬(m < vAA_G0 ∧ e < vAA_G1 ∧ r < vAA_G2);  h_k : k < 0
  · exact absurd h_k (Nat.not_lt_zero _)
theorem vQ_F_eq (F : Facts) (r t m e f) : vQ_F r t m e f = vQ r t m e f := by
  simp +contextual only [vQ_F, vQ, vAA_get, vAf_get, ite_self]
theorem vBQ_F_eq (F : Facts) (p e r t) : vBQ_F p e r t = vBQ_f p e r t := by
  simp +contextual only [vBQ_F, vBQ_f, vQ_F_eq F, ite_self]
theorem vBQ_eq (F : Facts) (p e r t : ℕ) : vBQ p e r t = vBQ_f p e r t := by
  unfold vBQ; refine ite_eq_right_iff.2 ?_; rintro ⟨h_p, h_e, h_r, h_t⟩
  --> h_p : p < vBQ_G0;  h_e : e < vBQ_G1;  h_r : r < vBQ_G2;  h_t : t < vBQ_D0 p e r
  --> ⊢ vBQ_T (vBQ_i p e r t) = vBQ_f p e r t
  obtain ⟨e_p, e_e, e_r, e_t⟩ := F_vBQ F p h_p e h_e r h_r t h_t
  --> e_p : vBQ_k0 (vBQ_i p e r t) = p;  e_e : vBQ_k1 (vBQ_i p e r t) = e;  e_r : vBQ_k2 (vBQ_i p e r t) = r
  --> e_t : vBQ_k3 (vBQ_i p e r t) = t
  unfold vBQ_T; rw [e_p, e_e, e_r, e_t]; /-> ⊢ vBQ_F p e r t = vBQ_f p e r t -/ exact vBQ_F_eq F p e r t
theorem vEt_eq (F : Facts) (i j g : ℕ) : vEt i j g = vEt_f i j g := by
  unfold vEt; refine ite_eq_right_iff.2 ?_; rintro ⟨h_i, h_j, h_g⟩
  --> h_i : i < vEt_G0;  h_j : j < vEt_G1;  h_g : g < vEt_D0 i j  ⊢ vEt_T (vEt_i i j g) = vEt_f i j g
  obtain ⟨e_i, e_j, e_g⟩ := F_vEt F i h_i j h_j g h_g
  --> e_i : vEt_k0 (vEt_i i j g) = i;  e_j : vEt_k1 (vEt_i i j g) = j;  e_g : vEt_k2 (vEt_i i j g) = g
  unfold vEt_T; /-> ⊢ vEt_f (vEt_k0 (vEt_i i j g)) (vEt_k1 (vEt_i i j g)) (vEt_k2 (vEt_i i j g)) = vEt_f i j g -/ rw [e_i, e_j, e_g]
theorem vEt_get (i j g : ℕ) (h_g : g < vEt_E i j) : vEt_T (vEt_o (i*vEt_G1+j) + g) = vEt i j g := by
  unfold vEt_E at h_g; split_ifs at h_g with hh
  --> hh : i < vEt_G0 ∧ j < vEt_G1;  h_g : g < vEt_D0 i j
  · obtain ⟨h_i, h_j⟩ := hh
    --> h_i : i < vEt_G0;  h_j : j < vEt_G1
    unfold vEt; rw [if_pos ⟨h_i, h_j, h_g⟩]; /-> ⊢ vEt_T (vEt_o (i * vEt_G1 + j) + g) = vEt_T (vEt_i i j g) -/ rfl
  --> hh : ¬(i < vEt_G0 ∧ j < vEt_G1);  h_g : g < 0
  · exact absurd h_g (Nat.not_lt_zero _)
theorem vGB_F_eq (F : Facts) (i j) : vGB_F i j = vGB i j := by
  simp +contextual only [vGB_F, vGB, vEt_get, ite_self]
theorem bTc_eq (F : Facts) (d y g j : ℕ) : bTc d y g j = bTc_f d y g j := …  -- left out, as it's much like another proof
theorem bTc_get (d y g j : ℕ) (h_g : g < bTc_E d y) (h_j : j < bTc_D1 d y) : bTc_T (bTc_o (d*bTc_G1+y) + (g*bTc_D1 d y+j)) = bTc d y g j := …  -- left out, as it's much like another proof
theorem bZc_eq (F : Facts) (s l g i : ℕ) : bZc s l g i = bZc_f s l g i := …  -- left out, as it's much like another proof
theorem bZc_get (s l g i : ℕ) (h_g : g < bZc_E s l) (h_i : i < bZc_D1 s l) : bZc_T (bZc_o (s*bZc_G1+l) + (g*bZc_D1 s l+i)) = bZc s l g i := …  -- left out, as it's much like another proof
theorem bTt_eq (F : Facts) (s t g k : ℕ) : bTt s t g k = bTt_f s t g k := …  -- left out, as it's much like another proof
theorem bTt_get (s t g k : ℕ) (h_g : g < bTt_E s t) (h_k : k < bTt_D1 s t) : bTt_T (bTt_o (s*bTt_G1+t) + (g*bTt_D1 s t+k)) = bTt s t g k := …  -- left out, as it's much like another proof
theorem bZ0_eq (F : Facts) (s t g : ℕ) : bZ0 s t g = bZ0_f s t g := by
  unfold bZ0; refine ite_eq_right_iff.2 ?_; rintro ⟨h_s, h_t, h_g⟩
  --> h_s : s < bZ0_G0;  h_t : t < bZ0_G1;  h_g : g < bZ0_D0 s t  ⊢ bZ0_T (bZ0_i s t g) = bZ0_f s t g
  obtain ⟨e_s, e_t, e_g⟩ := F_bZ0 F s h_s t h_t g h_g
  --> e_s : bZ0_k0 (bZ0_i s t g) = s;  e_t : bZ0_k1 (bZ0_i s t g) = t;  e_g : bZ0_k2 (bZ0_i s t g) = g
  unfold bZ0_T; /-> ⊢ bZ0_f (bZ0_k0 (bZ0_i s t g)) (bZ0_k1 (bZ0_i s t g)) (bZ0_k2 (bZ0_i s t g)) = bZ0_f s t g -/ rw [e_s, e_t, e_g]
theorem bZt_F_eq (F : Facts) (s t g k) : bZt_F s t g k = bZt_f s t g k := by
  simp +contextual only [bZt_F, bZt_f, Zq_eq, bZ0_eq F, bZ0_f, ite_self]
theorem bZt_eq (F : Facts) (s t g k : ℕ) : bZt s t g k = bZt_f s t g k := by
  unfold bZt; refine ite_eq_right_iff.2 ?_; rintro ⟨h_s, h_t, h_g, h_k⟩
  --> h_s : s < bZt_G0;  h_t : t < bZt_G1;  h_g : g < bZt_D0 s t;  h_k : k < bZt_D1 s t
  --> ⊢ bZt_T (bZt_i s t g k) = bZt_f s t g k
  obtain ⟨e_s, e_t, e_g, e_k⟩ := F_bZt F s h_s t h_t g h_g k h_k
  --> e_s : bZt_k0 (bZt_i s t g k) = s;  e_t : bZt_k1 (bZt_i s t g k) = t;  e_g : bZt_k2 (bZt_i s t g k) = g
  --> e_k : bZt_k3 (bZt_i s t g k) = k
  unfold bZt_T; rw [e_s, e_t, e_g, e_k]; /-> ⊢ bZt_F s t g k = bZt_f s t g k -/ exact bZt_F_eq F s t g k
theorem bZt_get (s t g k : ℕ) (h_g : g < bZt_E s t) (h_k : k < bZt_D1 s t) : bZt_T (bZt_o (s*bZt_G1+t) + (g*bZt_D1 s t+k)) = bZt s t g k := …  -- left out, as it's much like another proof
theorem bB0_F_eq (F : Facts) (d y p q s t k l) : bB0_F d y p q s t k l = bB0 d y p q s t k l := by
  simp +contextual only [bB0_F, bB0, bTc_get, bTt_get, bZc_get, bZt_get, ite_self]
theorem bB1_F_eq (F : Facts) (d x y) : bB1_F d x y = bB1_f d x y := by
  simp +contextual only [bB1_F, bB1_f, bB0_F_eq F, ite_self]
theorem bB1_eq (F : Facts) (d x y : ℕ) : bB1 d x y = bB1_f d x y := by
  unfold bB1; refine ite_eq_right_iff.2 ?_; rintro ⟨h_d, h_x, h_y⟩
  --> h_d : d < bB1_G0;  h_x : x < bB1_G1;  h_y : y < bB1_D0 d x  ⊢ bB1_T (bB1_i d x y) = bB1_f d x y
  obtain ⟨e_d, e_x, e_y⟩ := F_bB1 F d h_d x h_x y h_y
  --> e_d : bB1_k0 (bB1_i d x y) = d;  e_x : bB1_k1 (bB1_i d x y) = x;  e_y : bB1_k2 (bB1_i d x y) = y
  unfold bB1_T; rw [e_d, e_x, e_y]; /-> ⊢ bB1_F d x y = bB1_f d x y -/ exact bB1_F_eq F d x y
theorem bB1_get (d x y : ℕ) (h_y : y < bB1_E d x) : bB1_T (bB1_o (d*bB1_G1+x) + y) = bB1 d x y := by
  unfold bB1_E at h_y; split_ifs at h_y with hh
  --> hh : d < bB1_G0 ∧ x < bB1_G1;  h_y : y < bB1_D0 d x
  · obtain ⟨h_d, h_x⟩ := hh
    --> h_d : d < bB1_G0;  h_x : x < bB1_G1
    unfold bB1; rw [if_pos ⟨h_d, h_x, h_y⟩]; /-> ⊢ bB1_T (bB1_o (d * bB1_G1 + x) + y) = bB1_T (bB1_i d x y) -/ rfl
  --> hh : ¬(d < bB1_G0 ∧ x < bB1_G1);  h_y : y < 0
  · exact absurd h_y (Nat.not_lt_zero _)
theorem bB2m_F_eq (F : Facts) (w d x y) : bB2m_F w d x y = bB2m w d x y := by
  simp +contextual only [bB2m_F, bB2m, bB1_get, ite_self]
theorem bH1_F_eq (F : Facts) (d m n y i c) : bH1_F d m n y i c = bH1_f d m n y i c := by
  simp +contextual only [bH1_F, bH1_f, bB2, bB2m, bB2m_F_eq F, ite_self]
theorem bH1_eq (F : Facts) (d m n y i c : ℕ) : bH1 d m n y i c = bH1_f d m n y i c := by
  unfold bH1; refine ite_eq_right_iff.2 ?_; rintro ⟨h_d, h_m, h_n, h_y, h_c, h_i⟩
  --> h_d : d < bH1_G0;  h_m : m < bH1_G1;  h_n : n < bH1_G2;  h_y : y < bH1_D0 d m n
  --> h_c : c < bH1_D1 d m n;  h_i : i < bH1_D2 d m n  ⊢ bH1_T (bH1_i d m n y i c) = bH1_f d m n y i c
  obtain ⟨e_d, e_m, e_n, e_y, e_c, e_i⟩ := F_bH1 F d h_d m h_m n h_n y h_y c h_c i h_i
  --> e_d : bH1_k0 (bH1_i d m n y i c) = d;  e_m : bH1_k1 (bH1_i d m n y i c) = m
  --> e_n : bH1_k2 (bH1_i d m n y i c) = n;  e_y : bH1_k3 (bH1_i d m n y i c) = y
  --> e_c : bH1_k4 (bH1_i d m n y i c) = c;  e_i : bH1_k5 (bH1_i d m n y i c) = i
  unfold bH1_T; rw [e_d, e_m, e_n, e_y, e_c, e_i]; /-> ⊢ bH1_F d m n y i c = bH1_f d m n y i c -/ exact bH1_F_eq F d m n y i c
theorem bH1_get (d m n y i c : ℕ) (h_y : y < bH1_E d m n) (h_c : c < bH1_D1 d m n) (h_i : i < bH1_D2 d m n) : bH1_T (bH1_o ((d*bH1_G1+m)*bH1_G2+n) + ((y*bH1_D1 d m n+c)*bH1_D2 d m n+i)) = bH1 d m n y i c := by
  unfold bH1_E at h_y; split_ifs at h_y with hh
  --> hh : d < bH1_G0 ∧ m < bH1_G1 ∧ n < bH1_G2;  h_y : y < bH1_D0 d m n
  · obtain ⟨h_d, h_m, h_n⟩ := hh
    --> h_d : d < bH1_G0;  h_m : m < bH1_G1;  h_n : n < bH1_G2
    unfold bH1; rw [if_pos ⟨h_d, h_m, h_n, h_y, h_c, h_i⟩]; /-> ⊢ … = bH1_T (bH1_i d m n y i c) -/ rfl
  --> hh : ¬(d < bH1_G0 ∧ m < bH1_G1 ∧ n < bH1_G2);  h_y : y < 0
  · exact absurd h_y (Nat.not_lt_zero _)
theorem bH2_F_eq (F : Facts) (d m n y i j) : bH2_F d m n y i j = bH2_f d m n y i j := by
  simp +contextual only [bH2_F, bH2_f, bH1_get, ite_self]
theorem bH2_eq (F : Facts) (d m n y i j : ℕ) : bH2 d m n y i j = bH2_f d m n y i j := by
  unfold bH2; refine ite_eq_right_iff.2 ?_; rintro ⟨h_d, h_m, h_n, h_y, h_i, h_j, hc⟩
  --> h_d : d < bH2_G0;  h_m : m < bH2_G1;  h_n : n < bH2_G2;  h_y : y < bH2_D0 d m n
  --> h_i : i < bH2_D1 d m n;  h_j : j < bH2_D2 d m n;  hc : n < m ∨ j ≤ i
  --> ⊢ bH2_T (bH2_i d m n y i j) = bH2_f d m n y i j
  obtain ⟨e_d, e_m, e_n, e_y, e_i, e_j⟩ := F_bH2 F d h_d m h_m n h_n y h_y i h_i j h_j
  --> e_d : bH2_k0 (bH2_i d m n y i j) = d;  e_m : bH2_k1 (bH2_i d m n y i j) = m
  --> e_n : bH2_k2 (bH2_i d m n y i j) = n;  e_y : bH2_k3 (bH2_i d m n y i j) = y
  --> e_i : bH2_k4 (bH2_i d m n y i j) = i;  e_j : bH2_k5 (bH2_i d m n y i j) = j
  unfold bH2_T; rw [e_d, e_m, e_n, e_y, e_i, e_j]; /-> ⊢ bH2_g d m n y i j = bH2_f d m n y i j -/ exact (if_pos hc).trans (bH2_F_eq F d m n y i j)
theorem bH2_get (d m n y i j : ℕ) (h_y : y < bH2_E d m n) (h_i : i < bH2_D1 d m n) (h_j : j < bH2_D2 d m n) (hc : n < m ∨ j ≤ i) : bH2_T (bH2_o ((d*bH2_G1+m)*bH2_G2+n) + ((y*bH2_D1 d m n+i)*bH2_D2 d m n+j)) = bH2 d m n y i j := by
  unfold bH2_E at h_y; split_ifs at h_y with hh
  --> hh : d < bH2_G0 ∧ m < bH2_G1 ∧ n < bH2_G2;  h_y : y < bH2_D0 d m n
  · obtain ⟨h_d, h_m, h_n⟩ := hh
    --> h_d : d < bH2_G0;  h_m : m < bH2_G1;  h_n : n < bH2_G2
    unfold bH2; rw [if_pos ⟨h_d, h_m, h_n, h_y, h_i, h_j, hc⟩]; /-> ⊢ … = bH2_T (bH2_i d m n y i j) -/ rfl
  --> hh : ¬(d < bH2_G0 ∧ m < bH2_G1 ∧ n < bH2_G2);  h_y : y < 0
  · exact absurd h_y (Nat.not_lt_zero _)
theorem bH3_F_eq (F : Facts) (d m n u v i j k c) : bH3_F d m n u v i j k c = bH3_f d m n u v i j k c := by
  simp +contextual only [bH3_F, bH3_f, bH2_get, ite_self]
theorem bH3_eq (F : Facts) (d m n u v i j k c : ℕ) : bH3 d m n u v i j k c = bH3_f d m n u v i j k c := by
  unfold bH3; refine ite_eq_right_iff.2 ?_; rintro ⟨h_d, h_m, h_n, h_u, h_v, h_i, h_j, h_c, h_k, hc⟩
  --> h_d : d < bH3_G0;  h_m : m < bH3_G1;  h_n : n < bH3_G2;  h_u : u < bH3_G3;  h_v : v < bH3_G4
  --> h_i : i < bH3_D0 d m n u v;  h_j : j < bH3_D1 d m n u v;  h_c : c < bH3_D2 d m n u v
  --> h_k : k < bH3_D3 d m n u v;  hc : n < m ∨ j ≤ i
  --> ⊢ bH3_T (bH3_i d m n u v i j k c) = bH3_f d m n u v i j k c
  obtain ⟨e_d, e_m, e_n, e_u, e_v, e_i, e_j, e_c, e_k⟩ := F_bH3 F d h_d m h_m n h_n u h_u v h_v i h_i j h_j c h_c k h_k
  --> e_d : bH3_k0 (bH3_i d m n u v i j k c) = d;  e_m : bH3_k1 (bH3_i d m n u v i j k c) = m
  --> e_n : bH3_k2 (bH3_i d m n u v i j k c) = n;  e_u : bH3_k3 (bH3_i d m n u v i j k c) = u
  --> e_v : bH3_k4 (bH3_i d m n u v i j k c) = v;  e_i : bH3_k5 (bH3_i d m n u v i j k c) = i
  --> e_j : bH3_k6 (bH3_i d m n u v i j k c) = j;  e_c : bH3_k7 (bH3_i d m n u v i j k c) = c
  --> e_k : bH3_k8 (bH3_i d m n u v i j k c) = k
  unfold bH3_T; rw [e_d, e_m, e_n, e_u, e_v, e_i, e_j, e_c, e_k]; /-> ⊢ bH3_g d m n u v i j k c = bH3_f d m n u v i j k c -/ exact (if_pos hc).trans (bH3_F_eq F d m n u v i j k c)
theorem bH3_get (d m n u v i j k c : ℕ) (h_i : i < bH3_E d m n u v) (h_j : j < bH3_D1 d m n u v) (h_c : c < bH3_D2 d m n u v) (h_k : k < bH3_D3 d m n u v) (hc : n < m ∨ j ≤ i) : bH3_T (bH3_o ((((d*bH3_G1+m)*bH3_G2+n)*bH3_G3+u)*bH3_G4+v) + (((i*bH3_D1 d m n u v+j)*bH3_D2 d m n u v+c)*bH3_D3 d m n u v+k)) = bH3 d m n u v i j k c := by
  unfold bH3_E at h_i; split_ifs at h_i with hh
  --> hh : d < bH3_G0 ∧ m < bH3_G1 ∧ n < bH3_G2 ∧ u < bH3_G3 ∧ v < bH3_G4;  h_i : i < bH3_D0 d m n u v
  · obtain ⟨h_d, h_m, h_n, h_u, h_v⟩ := hh
    --> h_d : d < bH3_G0;  h_m : m < bH3_G1;  h_n : n < bH3_G2;  h_u : u < bH3_G3;  h_v : v < bH3_G4
    unfold bH3; rw [if_pos ⟨h_d, h_m, h_n, h_u, h_v, h_i, h_j, h_c, h_k, hc⟩]; /-> ⊢ … = bH3_T (bH3_i d m n u v i j k c) -/ rfl
  --> hh : ¬(d < bH3_G0 ∧ m < bH3_G1 ∧ n < bH3_G2 ∧ u < bH3_G3 ∧ v < bH3_G4);  h_i : i < 0
  · exact absurd h_i (Nat.not_lt_zero _)
theorem bH4_F_eq (F : Facts) (d m n u v i j k l) : bH4_F d m n u v i j k l = bH4_f d m n u v i j k l := by
  simp +contextual only [bH4_F, bH4_f, bH3_get, ite_self]
theorem bH4_eq (F : Facts) (d m n u v i j k l : ℕ) : bH4 d m n u v i j k l = bH4_f d m n u v i j k l := by
  unfold bH4; refine ite_eq_right_iff.2 ?_; rintro ⟨h_d, h_m, h_n, h_u, h_v, h_i, h_j, h_k, h_l, hc⟩
  --> h_d : d < bH4_G0;  h_m : m < bH4_G1;  h_n : n < bH4_G2;  h_u : u < bH4_G3;  h_v : v < bH4_G4
  --> h_i : i < bH4_D0 d m n u v;  h_j : j < bH4_D1 d m n u v;  h_k : k < bH4_D2 d m n u v
  --> h_l : l < bH4_D3 d m n u v;  hc : (n < m ∨ j ≤ i) ∧ (v < u ∨ l ≤ k)
  --> ⊢ bH4_T (bH4_i d m n u v i j k l) = bH4_f d m n u v i j k l
  obtain ⟨e_d, e_m, e_n, e_u, e_v, e_i, e_j, e_k, e_l⟩ := F_bH4 F d h_d m h_m n h_n u h_u v h_v i h_i j h_j k h_k l h_l
  --> e_d : bH4_k0 (bH4_i d m n u v i j k l) = d;  e_m : bH4_k1 (bH4_i d m n u v i j k l) = m
  --> e_n : bH4_k2 (bH4_i d m n u v i j k l) = n;  e_u : bH4_k3 (bH4_i d m n u v i j k l) = u
  --> e_v : bH4_k4 (bH4_i d m n u v i j k l) = v;  e_i : bH4_k5 (bH4_i d m n u v i j k l) = i
  --> e_j : bH4_k6 (bH4_i d m n u v i j k l) = j;  e_k : bH4_k7 (bH4_i d m n u v i j k l) = k
  --> e_l : bH4_k8 (bH4_i d m n u v i j k l) = l
  unfold bH4_T; rw [e_d, e_m, e_n, e_u, e_v, e_i, e_j, e_k, e_l]; /-> ⊢ bH4_g d m n u v i j k l = bH4_f d m n u v i j k l -/ exact (if_pos hc).trans (bH4_F_eq F d m n u v i j k l)
end Numerics
end

/-! ## Sym -/
section
noncomputable section
open Finset
namespace Numerics
theorem pot_sym (m a c x y z) : pot m a c x y z = pot m c a x y z := by
  simp only [pot]; /-> ⊢ Tn m (aP (ash m a) + aP (ash m c) + x) * (Real.exp (-y * z * z) * Zn (ak m a + ak m c) (aP (ash m a) + aP (ash m c) + y) (aB (ash m a) + aB (ash m c) + y * z)) = Tn m (aP (ash m c) + aP (ash m a) + x) * (Real.exp (-y * z * z) * Zn (ak m c + ak m a) (aP (ash m c) + aP (ash m a) + y) (aB (ash m c) + aB (ash m a) + y * z)) -/ rw [add_comm (aP (ash m a)), add_comm (ak m a), add_comm (aB (ash m a))]
theorem vtr_sym (n) (x y : ℕ → ℝ) (P : ℕ → ℕ → ℝ) (h : ∀ a c, P a c = P c a) :
    ∑ a ∈ range n, x a * ∑ c ∈ range n, y c * P a c = ∑ a ∈ range n, y a * ∑ c ∈ range n, x c * P a c := by
  simp only [mul_sum]; rw [sum_comm]; exact sum_congr rfl fun a _ => sum_congr rfl fun c _ => by rw [h]; ring
theorem vass1 (n N) (f v : ℕ → ℝ) (C : ℕ → ℕ → ℝ) :
    ∑ a ∈ range N, (∑ k ∈ range n, f k * C k a) * v a = ∑ k ∈ range n, f k * ∑ a ∈ range N, C k a * v a := by
  simp only [mul_sum, sum_mul, mul_assoc]; exact sum_comm
theorem vass2 (n N) (f v : ℕ → ℝ) (C : ℕ → ℕ → ℝ) :
    ∑ a ∈ range N, v a * ∑ k ∈ range n, f k * C k a = ∑ k ∈ range n, (∑ a ∈ range N, v a * C k a) * f k := by
  simp only [mul_sum, sum_mul]; rw [sum_comm]; /-> ⊢ ∑ y ∈ range n, ∑ x ∈ range N, v x * (f y * C y x) = ∑ x ∈ range n, ∑ i ∈ range N, v i * C x i * f x -/ exact sum_congr rfl fun a _ => sum_congr rfl fun c _ => by ring
theorem vUS_val (F : Facts) (s m a c) : vUS s (ash m a) (ash m c) m (ak m a + ak m c) = ∑ j ∈ range (un (ty s)), uc (ty s) j * pot m a c (ua (ty s) j) (ub (ty s) j) (sz s + 2.309) := by
  simp only [vUS_eq F, vUS_f, vUT_eq F, vUT_f, vUZ_eq F, vUZ_f, vUO_eq F, vUO_f, Zq_eq, vUE, vUB, pot]
  exact sum_congr rfl fun j _ => by ring
theorem vUq_val (F : Facts) (s m a c) : vUq s m a c = ∑ j ∈ range (un (ty s)), uc (ty s) j * pot m a c (ua (ty s) j) (ub (ty s) j) (sz s + 2.309) := by
  simp only [vUq_eq F, vUq_f, vUS_val F, pot_sym m c a, ite_self]
theorem vUq_sym (F : Facts) (s m a c) : vUq s m a c = vUq s m c a := by
  simp only [vUq_val F, pot_sym m c a]
theorem Uf_val (F : Facts) (s m i j) : Uf s m i j = ∑ a ∈ range (aN m), aC m i a * ∑ c ∈ range (aN m), aC m j c * vUq s m a c := by
  unfold Uf Uh
  --> ⊢ ∑ a ∈ range (aN m), aC m i a * ∑ c ∈ range (aN m), aC m j c * Up s m a c = …
  refine sum_congr rfl fun a ha => congrArg _ (sum_congr rfl fun c hc => congrArg _ ?_)
  --> a : ℕ;  ha : a ∈ range (aN m);  c : ℕ;  hc : c ∈ range (aN m)  ⊢ Up s m a c = vUq s m a c
  rw [vUq_val F, Up, if_pos ⟨mem_range.1 ha, mem_range.1 hc⟩]
theorem vRS_val (F : Facts) (s m a c) : vRS s (ash m a) (ash m c) m (ak m a + ak m c) = ∑ j ∈ range (rn (ty s)), rc (ty s) j * pot m a c (ra (ty s) j) (ra (ty s) j) (sz s + 2.309) := by
  simp only [vRS_eq F, vRS_f, vRT_eq F, vRT_f, vRZ_eq F, vRZ_f, vRO_eq F, vRO_f, Zq_eq, vRE, vRB, pot]
  exact sum_congr rfl fun j _ => by ring
theorem vRq_val (F : Facts) (s m a c) : vRq s m a c = ∑ j ∈ range (rn (ty s)), rc (ty s) j * pot m a c (ra (ty s) j) (ra (ty s) j) (sz s + 2.309) := by
  simp only [vRq_eq F, vRq_f, vRS_val F, pot_sym m c a, ite_self]
theorem vRq_sym (F : Facts) (s m a c) : vRq s m a c = vRq s m c a := by
  simp only [vRq_val F, pot_sym m c a]
theorem Rf_val (F : Facts) (s m i j) : Rf s m i j = ∑ a ∈ range (aN m), aC m i a * ∑ c ∈ range (aN m), aC m j c * vRq s m a c := by
  unfold Rf Rh
  --> ⊢ ∑ a ∈ range (aN m), aC m i a * ∑ c ∈ range (aN m), aC m j c * Rp s m a c = …
  refine sum_congr rfl fun a ha => congrArg _ (sum_congr rfl fun c hc => congrArg _ ?_)
  --> a : ℕ;  ha : a ∈ range (aN m);  c : ℕ;  hc : c ∈ range (aN m)  ⊢ Rp s m a c = vRq s m a c
  rw [vRq_val F, Rp, if_pos ⟨mem_range.1 ha, mem_range.1 hc⟩]
theorem vUf_val (F : Facts) (s m i j) : vUf s m i j = Uf s m i j := by
  simp only [vUf, vUg_eq F, vUg_f, vUh_eq F, vUh_f, Uf_val F]
  --> ⊢ (if j ≤ i then ∑ x ∈ range (aN m), aC m i x * ∑ c ∈ range (aN m), aC m j c * vUq s m x c else ∑ x ∈ range (aN m), aC m j x * ∑ c ∈ range (aN m), aC m i c * vUq s m x c) = ∑ x ∈ range (aN m), aC m i x * ∑ c ∈ range (aN m), aC m j c * vUq s m x c
  rw [vtr_sym _ (aC m j) (aC m i) _ (vUq_sym F s m), ite_self]
theorem vRI_val (F : Facts) (s m i j) : vRI s m i j = RI s m i j := by
  simp only [vRI, vRg_eq F, vRg_f, vRh_eq F, vRh_f]
  --> ⊢ (2 * Fi s m j i - if j ≤ i then ∑ x ∈ range (aN m), vFC s m i x * ∑ c ∈ range (aN m), vFC s m j c * vRq s m x c else ∑ x ∈ range (aN m), vFC s m j x * ∑ c ∈ range (aN m), vFC s m i c * vRq s m x c) = RI s m i j
  rw [vtr_sym _ (vFC s m j) (vFC s m i) _ (vRq_sym F s m), ite_self]
  --> ⊢ 2 * Fi s m j i - ∑ x ∈ range (aN m), vFC s m i x * ∑ c ∈ range (aN m), vFC s m j c * vRq s m x c = RI s m i j
  simp only [vFC_eq F, vFC_f, vCt, vass1, RI, RIh, mul_sub, sum_sub_distrib, Rf_val F]
  --> ⊢ 2 * Fi s m j i - ∑ k ∈ range (an m), Fi s m k i * ∑ a ∈ range (aN m), aC m k a * ∑ k ∈ range (an m), Fi s m k j * ∑ a_1 ∈ range (aN m), aC m k a_1 * vRq s m a a_1 = (∑ x ∈ range (an m), Fi s m x i * if x = j then 2 else 0) - ∑ x ∈ range (an m), Fi s m x i * ∑ k ∈ range (aN m), aC m x k * ∑ a ∈ range (an m), (∑ c ∈ range (aN m), aC m a c * vRq s m k c) * Fi s m a j
  refine congrArg₂ _ ?_ (sum_congr rfl fun k _ => congrArg _ (sum_congr rfl fun a _ => congrArg _ (sum_congr rfl fun l _ => mul_comm _ _)))
  --> ⊢ 2 * Fi s m j i = ∑ x ∈ range (an m), Fi s m x i * if x = j then 2 else 0
  by_cases h : j < an m
  --> h : j < an m
  · simp [h, mul_comm]
  --> h : ¬j < an m
  · have : Fi s m j i = 0 := by simp [Fi, h]
    simp [h, this]
theorem ob_old (F : Facts) : (∀ k : ℕ, k < ((nk) + (1 : ℕ)) → (∀ u : ℕ, u < (((2 : ℕ) * (amm)) + (1 : ℕ)) → (psd ((an (am u)) + (an (am u))) fun i j : ℕ => (if (i < (an (am u))) then (if (j < (an (am u))) then (MA k u i j) else (MB k u i (j - (an (am u))))) else (if (j < (an (am u))) then (MB k u (i - (an (am u))) j) else (MC k u (i - (an (am u))) (j - (an (am u)))))))))  := by
  have a : vMA = MA := by funext k u i j; /-> k u i j : ℕ  ⊢ vMA k u i j = MA k u i j -/ simp only [vMA, MA, vUf_val F, vRI_val F, vOO_eq F, vOO_f]
  have b : vMB = MB := by funext k u i j; /-> k u i j : ℕ  ⊢ vMB k u i j = MB k u i j -/ simp only [vMB, MB, vRI_val F, vOO_eq F, vOO_f]
  have c : vMC = MC := by funext k u i j; /-> k u i j : ℕ  ⊢ vMC k u i j = MC k u i j -/ simp only [vMC, MC, vRI_val F, vOO_eq F, vOO_f]
  rw [← a, ← b, ← c]; /-> ⊢ ∀ k < nk + 1, ∀ u < 2 * amm + 1, psd (an (am u) + an (am u)) fun i j => if i < an (am u) then if j < an (am u) then vMA k u i j else vMB k u i (j - an (am u)) else if j < an (am u) then vMB k u (i - an (am u)) j else vMC k u (i - an (am u)) (j - an (am u)) -/ exact F_ob F
theorem cell_old (F : Facts) : (∀ a : ℕ, a < ((nx (0 : ℕ)) + (1 : ℕ)) → (∀ b : ℕ, b < ((nx (1 : ℕ)) + (1 : ℕ)) → (∀ c : ℕ, c < ((nx (2 : ℕ)) + (1 : ℕ)) → (((∑ A ∈ Finset.range (4 : ℕ), (Umax a b c A)) ≤ (((e2) * (kap)) + (∑ i ∈ Finset.range (nb), (if ((((blo i (2 : ℕ)) < c) ∧ (c ≤ (bhi i (2 : ℕ)))) ∧ ((((blo i (1 : ℕ)) < b) ∧ (b ≤ (bhi i (1 : ℕ)))) ∧ (((blo i (0 : ℕ)) < a) ∧ (a ≤ (bhi i (0 : ℕ)))))) then (bxV i) else (0 : ℝ))))) ∧ ((∑ i ∈ Finset.range (nb), (if ((((blo i (2 : ℕ)) < c) ∧ (c ≤ (bhi i (2 : ℕ)))) ∧ ((((blo i (1 : ℕ)) < b) ∧ (b ≤ (bhi i (1 : ℕ)))) ∧ (((blo i (0 : ℕ)) < a) ∧ (a ≤ (bhi i (0 : ℕ)))))) then ((bxV i) * (((bxH i) / (3.14 : ℝ)) ^ (2 : ℕ))) else (0 : ℝ))) ≤ (e2))))))  := by
  intro a ha b hb c hc
  --> a : ℕ;  ha : a < nx 0 + 1;  b : ℕ;  hb : b < nx 1 + 1;  c : ℕ;  hc : c < nx 2 + 1
  have H := F_cell F a ha b hb c hc
  --> H : ∑ A ∈ range 4, ∑ j ∈ range (un A), vER a b A j * vEZ c A j ≤ e2 * kap + ↑(vSV a b c) / 68719476736 ∧ ↑(vSW a b c) / 70368744177664 ≤ e2
  refine ⟨le_trans (le_of_eq ?_) (H.1.trans (add_le_add le_rfl ?_)), le_trans ?_ H.2⟩
  --> ⊢ ∑ A ∈ range 4, Umax a b c A = ∑ A ∈ range 4, ∑ j ∈ range (un A), vER a b A j * vEZ c A j
  · simp only [Umax, vER, vEZ, sub_eq_add_neg, Real.exp_add, mul_assoc]
  --> ⊢ ↑(vSV a b c) / 68719476736 ≤ …
  · rw [vSV, Nat.cast_sum, sum_div]
    --> ⊢ ∑ i ∈ range nb, ↑(if … then vV i else 0) / 68719476736 ≤ ∑ i ∈ range nb, if (blo i 2 < c ∧ c ≤ bhi i 2) ∧ (blo i 1 < b ∧ b ≤ bhi i 1) ∧ blo i 0 < a ∧ a ≤ bhi i 0 then bxV i else 0
    refine sum_le_sum fun i hi => ?_
    --> i : ℕ;  hi : i ∈ range nb
    --> ⊢ ↑(if (blo i 2 < c ∧ c ≤ bhi i 2) ∧ (blo i 1 < b ∧ b ≤ bhi i 1) ∧ blo i 0 < a ∧ a ≤ bhi i 0 then vV i else 0) / 68719476736 ≤ if (blo i 2 < c ∧ c ≤ bhi i 2) ∧ (blo i 1 < b ∧ b ≤ bhi i 1) ∧ blo i 0 < a ∧ a ≤ bhi i 0 then bxV i else 0
    split_ifs
    --> h✝ : (blo i 2 < c ∧ c ≤ bhi i 2) ∧ (blo i 1 < b ∧ b ≤ bhi i 1) ∧ blo i 0 < a ∧ a ≤ bhi i 0
    --> ⊢ ↑(vV i) / 68719476736 ≤ bxV i
    · exact (F_vw F i (mem_range.1 hi)).1
    --> h✝ : ¬((blo i 2 < c ∧ c ≤ bhi i 2) ∧ (blo i 1 < b ∧ b ≤ bhi i 1) ∧ blo i 0 < a ∧ a ≤ bhi i 0)
    --> ⊢ ↑0 / 68719476736 ≤ 0
    · simp
  --> ⊢ … ≤ ↑(vSW a b c) / 70368744177664
  · rw [vSW, Nat.cast_sum, sum_div]
    --> ⊢ … ≤ ∑ i ∈ range nb, ↑(if (blo i 2 < c ∧ c ≤ bhi i 2) ∧ (blo i 1 < b ∧ b ≤ bhi i 1) ∧ blo i 0 < a ∧ a ≤ bhi i 0 then vW i else 0) / 70368744177664
    refine sum_le_sum fun i hi => ?_
    --> i : ℕ;  hi : i ∈ range nb  ⊢ (if … then bxV i * (bxH i / 3.14) ^ 2 else 0) ≤ …
    split_ifs
    --> h✝ : (blo i 2 < c ∧ c ≤ bhi i 2) ∧ (blo i 1 < b ∧ b ≤ bhi i 1) ∧ blo i 0 < a ∧ a ≤ bhi i 0
    --> ⊢ bxV i * (bxH i / 3.14) ^ 2 ≤ ↑(vW i) / 70368744177664
    · exact (F_vw F i (mem_range.1 hi)).2
    --> h✝ : ¬((blo i 2 < c ∧ c ≤ bhi i 2) ∧ (blo i 1 < b ∧ b ≤ bhi i 1) ∧ blo i 0 < a ∧ a ≤ bhi i 0)
    --> ⊢ 0 ≤ ↑0 / 70368744177664
    · simp
theorem verf_neg (x) : erf (-x) = - erf x := by
  have := intervalIntegral.integral_comp_neg (a := 0) (b := x) (fun t => Real.exp (-t^2))
  simp only [neg_sq, neg_zero] at this
  unfold erf
  rw [intervalIntegral.integral_symm, this]; ring
theorem vE1_neg (g x) : E1n g (-x) = - E1n g x := by simp only [E1n, mul_neg, verf_neg]
theorem vEt_val (F : Facts) (i j g) : vEt (vmx i j) (vmn i j) g = Et2 i j g := by
  rw [vEt_eq F, vEt_f, vmx, vmn]; split_ifs
  --> h✝ : j ≤ i  ⊢ Et2 i j g = Et2 i j g
  · rfl
  --> h✝ : ¬j ≤ i  ⊢ Et2 j i g = Et2 i j g
  · unfold Et2; rw [← neg_sub]; /-> ⊢ E2n (ga g) (-(bX0 2 i - bX0 2 j)) = E2n (ga g) (bX0 2 i - bX0 2 j) -/ simp only [E2n, vE1_neg, neg_mul_neg, neg_sq]
theorem vMt_neg {k i j : ℕ} (s) (hk : k ≠ 2) (h : bX0 k j = -bX0 k i) (n) : Mt k s j n = -(-1)^n * Mt k s i n := by
  induction n using Nat.strong_induction_on with | _ n ih =>
  --> ih : ∀ m < n, Mt k s j m = -(-1) ^ m * Mt k s i m
  rw [Mt.eq_def k s j, Mt.eq_def k s i]
  rcases n with _|_|n
  --> ih : ∀ m < 0, Mt k s j m = -(-1) ^ m * Mt k s i m  ⊢ (long)
  · simp [hk, h, vE1_neg]
  --> ih : ∀ m < 0 + 1, Mt k s j m = -(-1) ^ m * Mt k s i m  ⊢ (long)
  · simp [hk, h]
  --> ih : ∀ m < n + 1 + 1, Mt k s j m = -(-1) ^ m * Mt k s i m  ⊢ (long)
  · simp [hk, h, ih n (by omega)]
    --> ⊢ (-((↑n + 1) / 2 * ((-1) ^ n * Mt k s i n)) - (-bX0 k i) ^ (n + 1) * Real.exp (-(aP s * bX0 k i ^ 2)) / 2) / aP s = -((-1) ^ (n + 1 + 1) * (((↑n + 1) / 2 * Mt k s i n - bX0 k i ^ (n + 1) * Real.exp (-(aP s * bX0 k i ^ 2)) / 2) / aP s))
    rw [neg_pow (bX0 k i)]; /-> ⊢ (… - (-1) ^ (n + 1) * bX0 k i ^ (n + 1) * Real.exp (-(aP s * bX0 k i ^ 2)) / 2) / aP s = … -/ ring
theorem vMd_sg (F : Facts) {i k : ℕ} (hi : i < nb) (hk : k < 2) (s n) : Md k s i n = vsg i k ^ (n % 2) * Md k s (vrb (vrep i)) n := by
  have H := F_vxy F i hi k hk
  --> H : (vsn i k = 2 ∨ blo (vrb (vrep i)) k = blo i k ∧ bhi (vrb (vrep i)) k = bhi i k) ∧ (vsn i k = 1 ∨ blo (vrb (vrep i)) k + bhi i k + 1 = nx k ∧ bhi (vrb (vrep i)) k + blo i k + 1 = nx k)
  have M : ∀ a b, a + b + 1 = nx k → bX0 k b = -bX0 k a := fun a b h => by
    --> a b : ℕ;  h : a + b + 1 = nx k  ⊢ bX0 k b = -bX0 k a
    have := (F_vmir F).2 k hk a (by omega)
    --> this : bX0 k (nx k - 1 - a) ≤ -bX0 k a ∧ -bX0 k a ≤ bX0 k (nx k - 1 - a)
    rw [show nx k - 1 - a = b by omega] at this; /-> this : bX0 k b ≤ -bX0 k a ∧ -bX0 k a ≤ bX0 k b -/ exact le_antisymm this.1 this.2
  have A : vsn i k ≠ 2 → Md k s i n = Md k s (vrb (vrep i)) n := fun h => by
    --> h : vsn i k ≠ 2  ⊢ Md k s i n = Md k s (vrb (vrep i)) n
    have := H.1.resolve_left h; /-> this : blo (vrb (vrep i)) k = blo i k ∧ bhi (vrb (vrep i)) k = bhi i k -/ simp only [Md, this.1, this.2]
  have B : vsn i k ≠ 1 → Md k s i n = (-1)^(n % 2) * Md k s (vrb (vrep i)) n := fun h => by
    --> h : vsn i k ≠ 1  ⊢ Md k s i n = (-1) ^ (n % 2) * Md k s (vrb (vrep i)) n
    have := H.2.resolve_left h
    --> this : blo (vrb (vrep i)) k + bhi i k + 1 = nx k ∧ bhi (vrb (vrep i)) k + blo i k + 1 = nx k
    rw [Md, Md, vMt_neg s hk.ne (M _ _ this.1), vMt_neg s hk.ne (M _ _ this.2), ← neg_one_pow_eq_pow_mod_two]; /-> ⊢ -(-1) ^ n * Mt k s (blo (vrb (vrep i)) k) n - -(-1) ^ n * Mt k s (bhi (vrb (vrep i)) k) n = (-1) ^ n * (Mt k s (bhi (vrb (vrep i)) k) n - Mt k s (blo (vrb (vrep i)) k) n) -/ ring
  unfold vsg; split_ifs with h1 h2
  --> h1 : vsn i k = 1  ⊢ Md k s i n = 1.0 ^ (n % 2) * Md k s (vrb (vrep i)) n
  · rw [A (by omega)]; /-> ⊢ Md k s (vrb (vrep i)) n = 1.0 ^ (n % 2) * Md k s (vrb (vrep i)) n -/ norm_num
  --> h1 : ¬vsn i k = 1;  h2 : vsn i k = 2  ⊢ Md k s i n = (-1.0) ^ (n % 2) * Md k s (vrb (vrep i)) n
  · rw [B h1]; /-> ⊢ (-1) ^ (n % 2) * Md k s (vrb (vrep i)) n = (-1.0) ^ (n % 2) * Md k s (vrb (vrep i)) n -/ try norm_num
  --> h1 : ¬vsn i k = 1;  h2 : ¬vsn i k = 2  ⊢ Md k s i n = 0 ^ (n % 2) * Md k s (vrb (vrep i)) n
  · have a := A h2; have b := B h1
    --> a : Md k s i n = Md k s (vrb (vrep i)) n;  b : Md k s i n = (-1) ^ (n % 2) * Md k s (vrb (vrep i)) n
    rcases Nat.mod_two_eq_zero_or_one n with h | h <;> rw [h] at b ⊢ <;> linarith
def vw0 (i u : ℕ) : ℝ := vsg i 0 ^ (am u % 2)
def vw1 (i u : ℕ) : ℝ := (if u < amm then -1 else 1) * vsg i 0 ^ ((am u + 1) % 2) * vsg i 1
theorem vSf_val (F : Facts) {i : ℕ} (hi : i < nb) (u k) : Sf i u k = vw0 i u * vAf (am u) 0 (vrep i) k + vw1 i u * vAf (am u) 1 (vrep i) k := by
  simp only [Sf, vAf_eq F, vAf_f, mul_sum, ← sum_add_distrib]
  --> ⊢ ∑ a ∈ range (aN (am u)), aC (am u) k a * Sp i u a = ∑ x ∈ range (aN (am u)), (vw0 i u * (aC (am u) k x * vA (vrep i) (am u) 0 x) + vw1 i u * (aC (am u) k x * vA (vrep i) (am u) 1 x))
  refine sum_congr rfl fun a ha => ?_
  --> a : ℕ;  ha : a ∈ range (aN (am u))
  --> ⊢ aC (am u) k a * Sp i u a = vw0 i u * (aC (am u) k a * vA (vrep i) (am u) 0 a) + vw1 i u * (aC (am u) k a * vA (vrep i) (am u) 1 a)
  have Z : ∀ s n, Md 2 s (vrb (vrep i)) n = Md 2 s i n := fun s n => by simp only [Md, (F_vz F i hi).1, (F_vz F i hi).2]
  rw [Sp, if_pos (mem_range.1 ha)]
  --> ⊢ aC (am u) k a * ((∑ j ∈ range (am u + 1), (if u < amm then -1 else 1) ^ j * (-1) ^ (j / 2) * ↑((am u).choose j) * (Md 0 (ash (am u) a) i (am u - j) * Md 1 (ash (am u) a) i j)) * Md 2 (ash (am u) a) i (ak (am u) a)) = …
  simp only [vA_eq F, vA_f, Z, sum_mul, mul_sum, ← sum_add_distrib]
  refine sum_congr rfl fun j hj => ?_
  --> j : ℕ;  hj : j ∈ range (am u + 1)  ⊢ (long)
  have hj := mem_range.1 hj
  --> hj : j < am u + 1  ⊢ (long)
  have e : (if u < amm then -1 else 1 : ℝ) ^ j = (if u < amm then -1 else 1) ^ (j % 2) := by
    split_ifs
    --> h✝ : u < amm  ⊢ (-1) ^ j = (-1) ^ (j % 2)
    · exact neg_one_pow_eq_pow_mod_two _
    --> h✝ : ¬u < amm  ⊢ 1 ^ j = 1 ^ (j % 2)
    · simp
  rw [vMd_sg F hi (k := 0) (by omega), vMd_sg F hi (k := 1) (by omega), e, vw0, vw1]
  rcases Nat.mod_two_eq_zero_or_one j with h | h
  --> h : j % 2 = 0  ⊢ (long)
  · rw [show (am u - j) % 2 = am u % 2 by omega, h, if_pos rfl, if_neg (show ¬(0:ℕ) = 1 by omega)]; ring
  --> h : j % 2 = 1  ⊢ (long)
  · rw [show (am u - j) % 2 = (am u + 1) % 2 by omega, h, if_pos rfl, if_neg (show ¬(1:ℕ) = 0 by omega)]; ring
theorem vSA_val (F : Facts) {i : ℕ} (hi : i < nb) (u k) : SA i u k = vw0 i u * vAA (am u) 0 (vrep i) k + vw1 i u * vAA (am u) 1 (vrep i) k := by
  simp only [SA, vSf_val F hi, vAA_eq F, vAA_f, mul_sum, ← sum_add_distrib]
  --> ⊢ ∑ x ∈ range (an (am u)), AI (am u) k x * (vw0 i u * vAf (am u) 0 (vrep i) x + vw1 i u * vAf (am u) 1 (vrep i) x) = ∑ x ∈ range (an (am u)), (vw0 i u * (AI (am u) k x * vAf (am u) 0 (vrep i) x) + vw1 i u * (AI (am u) k x * vAf (am u) 1 (vrep i) x))
  exact sum_congr rfl fun a _ => by ring
theorem vSS_val (F : Facts) {i j : ℕ} (hi : i < nb) (hj : j < nb) : vSS i j = ∑ u ∈ range (2 * amm + 1), ∑ k ∈ range (an (am u)), Sf i u k * SA j u k := by
  have K : ∀ u, ∑ k ∈ range (an (am u)), Sf i u k * SA j u k = vw0 i u * vw0 j u * vQ (vrep i) (vrep j) (am u) 0 0 + vw0 i u * vw1 j u * vQ (vrep i) (vrep j) (am u) 0 1
      + vw1 i u * vw0 j u * vQ (vrep i) (vrep j) (am u) 1 0 + vw1 i u * vw1 j u * vQ (vrep i) (vrep j) (am u) 1 1 := fun u => by
    --> u : ℕ
    --> ⊢ … = vw0 i u * vw0 j u * vQ (vrep i) (vrep j) (am u) 0 0 + vw0 i u * vw1 j u * vQ (vrep i) (vrep j) (am u) 0 1 + vw1 i u * vw0 j u * vQ (vrep i) (vrep j) (am u) 1 0 + vw1 i u * vw1 j u * vQ (vrep i) (vrep j) (am u) 1 1
    simp only [vSf_val F hi, vSA_val F hj, vQ, mul_sum, ← sum_add_distrib]
    exact sum_congr rfl fun a _ => by ring
  have z1 : ∀ r k, vAf 0 1 r k = 0 := fun r k => by simp [vAf_eq F, vAf_f, vA_eq F, vA_f]
  have z2 : ∀ r t e, vQ r t 0 1 e = 0 := fun r t e => by simp [vQ, z1]
  have z3 : ∀ r t e, vQ r t 0 e 1 = 0 := fun r t e => by simp [vQ, vAA_eq F, vAA_f, z1]
  rw [vSS, ite_eq_right_iff.2]
  --> ⊢ vBQ 0 0 (vrep i) (vrep j) + (vsg i 0 * vsg j 0 * vBQ 1 0 (vrep i) (vrep j) + vsg i 1 * vsg j 1 * (vBQ 0 1 (vrep i) (vrep j) + vsg i 0 * vsg j 0 * vBQ 1 1 (vrep i) (vrep j))) = …
  · simp only [K]
    --> ⊢ … = ∑ x ∈ range (2 * amm + 1), (vw0 i x * vw0 j x * vQ (vrep i) (vrep j) (am x) 0 0 + vw0 i x * vw1 j x * vQ (vrep i) (vrep j) (am x) 0 1 + vw1 i x * vw0 j x * vQ (vrep i) (vrep j) (am x) 1 0 + vw1 i x * vw1 j x * vQ (vrep i) (vrep j) (am x) 1 1)
    simp only [vw0, vw1, am, (F_vmir F).1, vBQ_eq F, vBQ_f]
    norm_num [sum_range_succ, z2, z3]
    ring
  --> ⊢ vsn i 0 + vsn i 1 = 0 ∨ vsn j 0 + vsn j 1 = 0 → 0 = vsg i 0 * vsg j 0 * vBQ 1 0 (vrep i) (vrep j) + vsg i 1 * vsg j 1 * (vBQ 0 1 (vrep i) (vrep j) + vsg i 0 * vsg j 0 * vBQ 1 1 (vrep i) (vrep j))
  · rintro (h | h) <;> simp [vsg, (Nat.add_eq_zero_iff.1 h).1, (Nat.add_eq_zero_iff.1 h).2]
theorem vBM_val (F : Facts) {i j : ℕ} (hi : i < nb) (hj : j < nb) : vBM i j = BM i j := by
  have : vGB i j = ∑ g ∈ range gn, gkk g * (In0 i j g * In1 i j g * In2 i j g) := by
    simp only [vGB, vEt_val F, vI0, vI1, In0, In1, In2, F_vx F i hi 0 (by omega), F_vx F i hi 1 (by omega), F_vx F j hj 0 (by omega), F_vx F j hj 1 (by omega), mul_assoc]
  rw [vBM, vSS_val F hi hj, vGB_F_eq F, this]; /-> ⊢ (if i = j then bxD i else 0) - (gw * ∏ k ∈ range 3, max (min (xh i k) (xh j k) - max (xl i k) (xl j k)) 0 + ∑ g ∈ range gn, gkk g * (In0 i j g * In1 i j g * In2 i j g)) + ∑ u ∈ range (2 * amm + 1), ∑ k ∈ range (an (am u)), Sf i u k * SA j u k = BM i j -/ rfl
theorem bp_old (F : Facts) (h : ∀ i j, i < nb → j < nb → BM i j = BM j i) : (psd (nb) fun i j : ℕ => (if (i = j) then (BM i j) else (if (((i < j) ∧ (((i + j) % (2 : ℕ)) = (0 : ℕ))) ∨ ((j < i) ∧ (((i + j) % (2 : ℕ)) = (1 : ℕ)))) then ((2 : ℝ) * (BM i j)) else (0 : ℝ))))  := by
  refine fun x => (F_bp F x).trans_eq (sum_congr rfl fun i hi => sum_congr rfl fun j hj => ?_)
  --> x : ℕ → ℝ;  i : ℕ;  hi : i ∈ range nb;  j : ℕ;  hj : j ∈ range nb
  --> ⊢ x i * (fun i j => if i = j then vBN i j else if … then 2 * vBN i j else 0) i j * x j = x i * (fun i j => if i = j then BM i j else if i < j ∧ (i + j) % 2 = 0 ∨ j < i ∧ (i + j) % 2 = 1 then 2 * BM i j else 0) i j * x j
  have hi := mem_range.1 hi; have hj := mem_range.1 hj
  --> hi : i < nb;  hj : j < nb
  have : vBN i j = BM i j := by rw [vBN, vBM_val F hi hj, vBM_val F hj hi, h j i hj hi, ite_self]
  simp only [this]
end Numerics
end
end

/-! ## Num0 -/
section
noncomputable section
open MeasureTheory Finset ComplexConjugate
open scoped ContDiff
namespace Numerics
lemma Zn_eq (k) {p : ℝ} (hp : 0 < p) (b) : Zn k p b = Zi k p b := by
  have H : ∀ n k, Zr n k (Zi k p b) (Zi (k-1) p b) (b/p) (0.5/p) = Zi (n+k) p b := by
    intro n
    --> n : ℕ  ⊢ ∀ (k : ℕ), Zr n k (Zi k p b) (Zi (k - 1) p b) (b / p) (0.5 / p) = Zi (n + k) p b
    induction n with
    --> ⊢ ∀ (k : ℕ), Zr 0 k (Zi k p b) (Zi (k - 1) p b) (b / p) (0.5 / p) = Zi (0 + k) p b
    | zero => intro k; rw [Zr]; /-> ⊢ (if 0 = 0 then Zi k p b else Zr (0 - 1) (k + 1) (b / p * Zi k p b + ↑k * (0.5 / p) * Zi (k - 1) p b) (Zi k p b) (b / p) (0.5 / p)) = Zi (0 + k) p b -/ simp
    | succ n ih =>
      --> ih : ∀ (k : ℕ), Zr n k (Zi k p b) (Zi (k - 1) p b) (b / p) (0.5 / p) = Zi (n + k) p b
      --> ⊢ ∀ (k : ℕ), Zr (n + 1) k (Zi k p b) (Zi (k - 1) p b) (b / p) (0.5 / p) = Zi (n + 1 + k) p b
      intro k
      rw [Zr, if_neg (by omega), Nat.add_sub_cancel, show n+1+k = n+(k+1) by omega, ← ih (k+1), Zi_succ k hp, Nat.add_sub_cancel]
      --> ⊢ Zr n (k + 1) (b / p * Zi k p b + ↑k * (0.5 / p) * Zi (k - 1) p b) (Zi k p b) (b / p) (0.5 / p) = Zr n (k + 1) ((b * Zi k p b + ↑k / 2 * Zi (k - 1) p b) / p) (Zi k p b) (b / p) (0.5 / p)
      congr 1; /-> ⊢ b / p * Zi k p b + ↑k * (0.5 / p) * Zi (k - 1) p b = (b * Zi k p b + ↑k / 2 * Zi (k - 1) p b) / p -/ ring
  have := H k 0
  --> this : Zr k 0 (Zi 0 p b) (Zi (0 - 1) p b) (b / p) (0.5 / p) = Zi (k + 0) p b
  simp only [Nat.zero_sub, add_zero] at this
  --> this : Zr k 0 (Zi 0 p b) (Zi 0 p b) (b / p) (0.5 / p) = Zi k p b
  simp only [Zn, ← mul_div_assoc, ← Zi_zero hp, this]
  --> ⊢ (if k = 0 then Zi 0 p b else Zi k p b) = Zi k p b
  split_ifs with h
  --> h : k = 0  ⊢ Zi 0 p b = Zi k p b
  · rw [h]
  --> h : ¬k = 0  ⊢ Zi k p b = Zi k p b
  · rfl
lemma Tn_eq : Tn = Ti := rfl
lemma T2n_eq : T2n = T2 := rfl
lemma Kinn_eq (m k l) {p q : ℝ} (hp : 0 < p) (hq : 0 < q) (b c) : Kinn m k l p b q c = Kin m k l p b q c := by
  simp only [Kinn, Kin, Zdn, Zd, Zn_eq _ (add_pos hp hq), Tn_eq]
lemma Z2n_eq (k l) {p q g : ℝ} (hp : 0 < p) (hq : 0 < q) (hg : 0 ≤ g) (b c) : Z2n k l p b q c g = Z2 k l p b q c g := by
  have h : 0 < q+g := by positivity
  have h' : 0 < p+q*(g/(q+g)) := by positivity
  simp only [Z2n, Z2, Zn_eq _ h, Zn_eq _ h']
lemma rhn_eq : rhn = rho := rfl
lemma lgn_eq : lgn = lgs := rfl
lemma lsn_eq : lsn = lsg := rfl
lemma lrn_eq : lrn = lre := rfl
lemma aP_pos (s) : 0 < aP s := lt_max_of_lt_right (by norm_num)
def aBs : CB := ⟨amm, aN, an, ash, ak, aP, aB, aC, aP_pos⟩
lemma aOn (F : Facts) : aBs.On := aBs.mkOn (X := aX) (V := aV) (fun m i j => by
  --> ⊢ aV m i j = (if j < aBs.N m then aX m i j else ∑ a ∈ range (aBs.N m), aX m i a * ∑ c ∈ range (aBs.N m), aBs.Sp m a c * aX m (j - aBs.N m) c) - ∑ k ∈ range i, aV m k (aBs.N m + i) / aV m k (aBs.N m + k) * aV m k j
  rw [aV]; simp only [aV0, aSX, aS, Zn_eq _ (add_pos (aP_pos _) (aP_pos _))]; rfl) (F_aon F) fun _ _ => rfl
lemma aK_eq : aBs.M gf aKf := by
  have : aKp = aBs.Kp := by ext m a c; /-> m a c : ℕ  ⊢ aKp m a c = aBs.Kp m a c -/ exact Kinn_eq _ _ _ (aP_pos _) (aP_pos _) _ _
  have h := aBs.M_gf
  --> h : aBs.M gf (aBs.tr aBs.Kp)
  rw [← this] at h; /-> h : aBs.M gf (aBs.tr aKp) -/ exact h
lemma bP_pos (s) : 0 < bP s := lt_max_of_lt_right (by norm_num)
def bBs : CB := ⟨bmm, bN, bn, bsh, bk, bP, bB, bC, bP_pos⟩
lemma bOn (F : Facts) : bBs.On := bBs.mkOn (X := bX) (V := bV) (fun m i j => by
  --> ⊢ bV m i j = (if j < bBs.N m then bX m i j else ∑ a ∈ range (bBs.N m), bX m i a * ∑ c ∈ range (bBs.N m), bBs.Sp m a c * bX m (j - bBs.N m) c) - ∑ k ∈ range i, bV m k (bBs.N m + i) / bV m k (bBs.N m + k) * bV m k j
  rw [bV]; simp only [bV0, bSX, bS, Zn_eq _ (add_pos (bP_pos _) (bP_pos _))]; rfl) (F_bon F) fun _ _ => rfl
lemma bK_eq : bBs.M gf bKf := by
  have : bKp = bBs.Kp := by ext m a c; /-> m a c : ℕ  ⊢ bKp m a c = bBs.Kp m a c -/ exact Kinn_eq _ _ _ (bP_pos _) (bP_pos _) _ _
  have h := bBs.M_gf
  --> h : bBs.M gf (bBs.tr bBs.Kp)
  rw [← this] at h; /-> h : bBs.M gf (bBs.tr bKp) -/ exact h
end Numerics
end
end

/-! ## Num1 -/
section
noncomputable section
open MeasureTheory Finset ComplexConjugate
open scoped ContDiff
lemma bf_sym {n} {A B : ℕ → ℕ → ℝ} (h : ∀ i < n, ∀ j < n, A i j + A j i = B i j + B j i) (x) : bf n A x x = bf n B x x := by
  have k (A : ℕ → ℕ → ℝ) : 2 * bf n A x x = ∑ i ∈ range n, ∑ j ∈ range n, x i * (A i j + A j i) * x j := by
    simp only [mul_add, add_mul, sum_add_distrib, two_mul, bf]
    --> ⊢ ∑ i ∈ range n, ∑ j ∈ range n, x i * A i j * x j + ∑ i ∈ range n, ∑ j ∈ range n, x i * A i j * x j = ∑ i ∈ range n, ∑ j ∈ range n, x i * A i j * x j + ∑ x_1 ∈ range n, ∑ x_2 ∈ range n, x x_1 * A x_2 x_1 * x x_2
    congr 1; rw [sum_comm]; /-> ⊢ ∑ y ∈ range n, ∑ x_1 ∈ range n, x x_1 * A x_1 y * x y = … -/ exact sum_congr rfl fun _ _ => sum_congr rfl fun _ _ => by ring
  apply mul_left_cancel₀ two_ne_zero
  --> ⊢ 2 * bf n A x x = 2 * bf n B x x
  rw [k, k]; /-> ⊢ ∑ i ∈ range n, ∑ j ∈ range n, x i * (A i j + A j i) * x j = ∑ i ∈ range n, ∑ j ∈ range n, x i * (B i j + B j i) * x j -/ exact sum_congr rfl fun i hi => sum_congr rfl fun j hj => by rw [h i (mem_range.1 hi) j (mem_range.1 hj)]
lemma il_sym {n} {Y K : ℕ → ℕ → ℝ} (hY : ∀ i j, Y i j = Y j i) (hK : ∀ i j, K i j = K j i) {i j} (hi : i < n) (hj : j < n) :
    il n Y K i j = il n Y K j i := by
  simp only [il, mul_sub, sum_sub_distrib, mul_ite, mul_zero, sum_ite_eq', mem_range, hi, hj, if_true, mul_sum]
  --> ⊢ Y j i * 2 - ∑ x ∈ range n, ∑ i_1 ∈ range n, Y x i * (K x i_1 * Y i_1 j) = Y i j * 2 - ∑ x ∈ range n, ∑ i_1 ∈ range n, Y x j * (K x i_1 * Y i_1 i)
  rw [hY i j, sum_comm]; congr 1
  --> ⊢ ∑ y ∈ range n, ∑ x ∈ range n, Y x i * (K x y * Y y j) = …
  exact sum_congr rfl fun a _ => sum_congr rfl fun b _ => by rw [hK a b]; /-> a : ℕ;  x✝¹ : a ∈ range n;  b : ℕ;  x✝ : b ∈ range n  ⊢ Y b i * (K b a * Y a j) = Y a j * (K b a * Y b i) -/ ring
lemma Bdd.sum1 {ι : Type} (s : Finset ι) {U : ι → Space → ℝ} (h : ∀ i ∈ s, Bdd (U i)) : Bdd fun x => ∑ i ∈ s, U i x := by
  simpa using Bdd.sum' s (fun _ => 1) h
lemma pf_sum1 {ι : Type} (s : Finset ι) {U : ι → Space → ℝ} (h : ∀ i ∈ s, Bdd (U i)) {u : Space → ℝ} (hu : Dom u) :
    pf (fun x => ∑ i ∈ s, U i x) u u = ∑ i ∈ s, pf (U i) u u := by
  simpa using pf_sum s h (fun _ => 1) hu hu
namespace Numerics
def Ghat (f g : Space → ℝ) : ℝ := gw * ov f g + kf (fun x y => gs gn gkk ga ‖x-y‖) f g
lemma Gh_comm (f g) : Ghat f g = Ghat g f := by
  unfold Ghat kf; rw [ov_comm, Measure.volume_eq_prod, ← integral_prod_swap]
  --> ⊢ gw * ov g f + ∫ (z : Space × Space), (fun x y => gs gn gkk ga ‖x - y‖) z.swap.1 z.swap.2 * (f z.swap.1 * g z.swap.2) ∂volume.prod volume = gw * ov g f + ∫ (z : Space × Space), (fun x y => gs gn gkk ga ‖x - y‖) z.1 z.2 * (g z.1 * f z.2) ∂volume.prod volume
  congr 2; ext z; simp only [Prod.fst_swap, Prod.snd_swap]; rw [norm_sub_rev]; /-> z : Space × Space  ⊢ gs gn gkk ga ‖z.1 - z.2‖ * (f z.2 * g z.1) = gs gn gkk ga ‖z.1 - z.2‖ * (g z.1 * f z.2) -/ ring
def UU (k A : ℕ) := gU (un A) (uc A) (ua A) (ub A) (sz (si k A))
def RR (k A : ℕ) := gU (rn A) (rc A) (ra A) (ra A) (sz (si k A))
lemma pot_eq (m a c x z) {y} (hy : 0 ≤ y) : pot m a c x y z = aBs.pot m a c x y z := by
  simp only [pot, Zn_eq _ (add_pos_of_pos_of_nonneg (add_pos (aP_pos _) (aP_pos _)) hy)]; /-> ⊢ Tn m (aP (ash m a) + aP (ash m c) + x) * (Real.exp (-y * z * z) * Zi (ak m a + ak m c) (aP (ash m a) + aP (ash m c) + y) (aB (ash m a) + aB (ash m c) + y * z)) = aBs.pot m a c x y z -/ rfl
lemma Mt_eq (k s i n) : Mt k s i n = Mi (aP s) (if k = 2 then aB s else 0) (if k = 2 then bX0 k i + 2.309 else bX0 k i) n := by
  induction n using Nat.strong_induction_on with
  | _ n ih =>
    --> ih : ∀ m < n, Mt k s i m = Mi (aP s) (if k = 2 then aB s else 0) (if k = 2 then bX0 k i + 2.309 else bX0 k i) m
    rw [Mt]
    cases n with
    --> ih : ∀ m < 0, Mt k s i m = Mi (aP s) (if k = 2 then aB s else 0) (if k = 2 then bX0 k i + 2.309 else bX0 k i) m
    --> ⊢ (long)
    | zero => rw [Mi]; rfl
    | succ n =>
      --> ih : ∀ m < n + 1, Mt k s i m = Mi (aP s) (if k = 2 then aB s else 0) (if k = 2 then bX0 k i + 2.309 else bX0 k i) m
      --> ⊢ (long)
      rw [Mi]; simp only [Nat.add_sub_cancel, Nat.succ_ne_zero, if_false, ih n (by omega), ih (n-1) (by omega), gZ]
lemma dst_le {k c} {x lo hi z : ℝ} (hc : c < nx k + 1) (h : ∀ j < nx k, bX0 k j ≤ x ↔ j < c) (h1 : lo ≤ z) (h2 : z ≤ hi) :
    dst k c lo hi^2 ≤ (x-z)^2 := by
  rw [← sq_abs (x-z)]; unfold dst
  --> ⊢ max (if c = 0 then 0 else max 0 (bX0 k (c - 1) - hi)) (if c < nx k then lo - bX0 k c else 0) ^ 2 ≤ |x - z| ^ 2
  refine pow_le_pow_left₀ (le_max_of_le_left ?_) (max_le ?_ ?_) _ <;> split_ifs with q
  --> q : c = 0  ⊢ 0 ≤ 0
  · rfl
  --> q : ¬c = 0  ⊢ 0 ≤ max 0 (bX0 k (c - 1) - hi)
  · exact le_max_left _ _
  --> q : c = 0  ⊢ 0 ≤ |x - z|
  · exact abs_nonneg _
  --> q : ¬c = 0  ⊢ max 0 (bX0 k (c - 1) - hi) ≤ |x - z|
  · exact max_le (abs_nonneg _) (by linarith [le_abs_self (x-z), (h (c-1) (by omega)).2 (by omega)])
  --> q : c < nx k  ⊢ lo - bX0 k c ≤ |x - z|
  · linarith [neg_le_abs (x-z), not_le.1 (mt (h c q).1 (lt_irrefl _))]
  --> q : ¬c < nx k  ⊢ 0 ≤ |x - z|
  · exact abs_nonneg _
variable (F : Facts)
include F
lemma Gh_ker : Ker (fun x y : Space => gs gn gkk ga ‖x-y‖) := ker_gs fun j hj => (F_ga F j hj).le
lemma Gh_bil : Bil Dom Ghat := by
  have a := bil_ov (𝕜 := ℝ)
  --> a : Bil Dom ov
  have b := bil_kf (Gh_ker F)
  --> b : Bil Dom (kf fun x y => gs gn gkk ga ‖x - y‖)
  convert a.comb b (fun _ h => h) gw 1 using 1
  --> ⊢ Ghat = fun f g => gw * ov f g + 1 * kf (fun x y => gs gn gkk ga ‖x - y‖) f g
  ext f g; /-> f g : Space → ℝ  ⊢ Ghat f g = gw * ov f g + 1 * kf (fun x y => gs gn gkk ga ‖x - y‖) f g -/ simp [Ghat, add_comm]
lemma Gh_dual (g) (hg : Dom g) (u) (hu : Sm u) : 2 * ov g u ≤ af kap u u + Ghat g g :=
  duality (F_par F).1 (F_ga F) (fun p hp => by
    --> ⊢ 1 / (p ^ 2 + kap) ≤ gw + gs gn gc (fun j => 1 / (4 * ga j)) p
    have hk := (F_par F).1
    --> hk : 0 < kap
    have := (((Low.const (10000*gw)).add (Low.gs (n := gn) (fun j => 10000*gc j) (a := fun j => 10000/(4*ga j)) fun j hj => by
      --> j : ℕ;  hj : j < gn  ⊢ 0 ≤ 10000 / (4 * ga j)
      have := F_ga F j hj; positivity)).add (Low.res (show 0 < kap/10000 by positivity))).pos (F_res F) (show 0 < p/100 by positivity)
    --> this : 0 ≤ 10000 * gw + gs gn (fun j => 10000 * gc j) (fun j => 10000 / (4 * ga j)) (p / 100) + -(1 / ((p / 100) ^ 2 + kap / 10000))
    have h1 : gs gn (fun j => 10000*gc j) (fun j => 10000/(4*ga j)) (p/100) = 10000 * gs gn gc (fun j => 1/(4*ga j)) p := by
      simp only [gs, mul_sum]
      --> ⊢ ∑ x ∈ range gn, 10000 * gc x * Real.exp (-(10000 / (4 * ga x)) * (p / 100) ^ 2) = ∑ i ∈ range gn, 10000 * (gc i * Real.exp (-(1 / (4 * ga i)) * p ^ 2))
      refine sum_congr rfl fun j _ => ?_
      --> j : ℕ;  x✝ : j ∈ range gn
      --> ⊢ 10000 * gc j * Real.exp (-(10000 / (4 * ga j)) * (p / 100) ^ 2) = 10000 * (gc j * Real.exp (-(1 / (4 * ga j)) * p ^ 2))
      rw [mul_assoc]; congr 3; /-> ⊢ -(10000 / (4 * ga j)) * (p / 100) ^ 2 = -(1 / (4 * ga j)) * p ^ 2 -/ ring
    have h2 : 1/((p/100)^2+kap/10000) = 10000*(1/(p^2+kap)) := by field_simp; /-> ⊢ 100 ^ 2 * (p ^ 2 + kap) = p ^ 2 * 10000 + 100 ^ 2 * kap -/ ring
    beta_reduce at this
    linarith) hg hu
omit F in
lemma K_H : aBs.H gf aKf := aBs.mkH bil_gf (fun _ h => h) cx_gf aK_eq
lemma A_mat : aBs.rb.Mat (af kap) fun u => AM (am u) := RB.mat _ (bil_af _) (fun _ h => h) fun u hu v hv i hi j hj => by
  --> ⊢ af kap (aBs.rb.g u i) (aBs.rb.g v j) = if u = v then AM (am u) i j else 0
  rw [af, K_H.rb, (aOn F).rb u hu v hv i hi j hj]
  --> ⊢ ((if u = v then aKf (aBs.am u) i j else 0) + kap * if u = v then if i = j then 1 else 0 else 0) = if u = v then AM (am u) i j else 0
  by_cases h : u = v
  --> h : u = v
  · simp only [if_pos h]; /-> ⊢ (aKf (aBs.am u) i j + kap * if i = j then 1 else 0) = AM (am u) i j -/ rfl
  --> h : ¬u = v
  · simp [h]
lemma G_mat : aBs.rb.Mat Ghat fun u => GM (am u) := RB.mat _ (Gh_bil F) (fun _ h => h.dom) fun u hu v hv i hi j hj => by
  --> ⊢ Ghat (aBs.rb.g u i) (aBs.rb.g v j) = if u = v then GM (am u) i j else 0
  have := aBs.mkH (bil_kf (Gh_ker F).ofReal) (fun _ h => h.dom) (cx_kf _)
    (aBs.M_kf (A := Gp) (w := gkk) (fun j hj => (F_ga F j hj).le) fun m a ha c hc => by
      --> m a : ℕ;  ha : a < aBs.N m;  c : ℕ;  hc : c < aBs.N m
      --> ⊢ Gp m a c = ∑ j ∈ range gn, gkk j * (T2 m 0 0 (aBs.P (aBs.sh m a)) (aBs.P (aBs.sh m c)) (ga j) * Z2 (aBs.k m a) (aBs.k m c) (aBs.P (aBs.sh m a)) (aBs.B (aBs.sh m a)) (aBs.P (aBs.sh m c)) (aBs.B (aBs.sh m c)) (ga j))
      rw [Gp, if_pos ⟨ha, hc⟩]
      --> ⊢ ∑ j ∈ range gn, gc j * √(ga j / Real.pi) ^ 3 * (T2n m 0 0 (aP (ash m a)) (aP (ash m c)) (ga j) * Z2n (ak m a) (ak m c) (aP (ash m a)) (aB (ash m a)) (aP (ash m c)) (aB (ash m c)) (ga j)) = …
      exact sum_congr rfl fun j hj => by rw [Z2n_eq _ _ (aP_pos _) (aP_pos _) (F_ga F j (mem_range.1 hj)).le]; /-> hj✝ : j✝ < aBs.rb.n v;  hj : j ∈ range gn  ⊢ gc j * √(ga j / Real.pi) ^ 3 * (… * Z2 (ak m a) (ak m c) (aP (ash m a)) (aB (ash m a)) (aP (ash m c)) (aB (ash m c)) (ga j)) = … -/ rfl)
  --> this : aBs.H (kf fun x y => gs gn gkk ga ‖x - y‖) (aBs.tr Gp)
  rw [Ghat, this.rb, (aOn F).rb u hu v hv i hi j hj]
  --> ⊢ ((gw * if u = v then if i = j then 1 else 0 else 0) + if u = v then aBs.tr Gp (aBs.am u) i j else 0) = if u = v then GM (am u) i j else 0
  by_cases h : u = v
  --> h : u = v
  · simp only [if_pos h]; /-> ⊢ (gw * if i = j then 1 else 0) + aBs.tr Gp (aBs.am u) i j = GM (am u) i j -/ rfl
  --> h : ¬u = v
  · simp [h]
lemma u_nn {A} (hA : A < 4) (j) (hj : j < un A) : 0 ≤ ua A j ∧ 0 ≤ ub A j :=
  have h := F_u F A hA j hj; ⟨h.1.trans h.2.1, h.1⟩
lemma UU_bdd (k) {A} (hA : A < 4) : Bdd (UU k A) := gU_bdd (u_nn F hA) _ _
lemma UU_iso (k) {A} (hA : A < 3) (x) : UU k A x = gs (un A) (uc0 A) (ua A) ‖x - pt (jz A)‖ := by
  simp only [UU, gU, gs, si, sz, uc, if_pos hA]
  --> ⊢ ∑ x_1 ∈ range (un A), uc0 A x_1 * ag (ua A x_1) (ub A x_1) (jz A + 2.309) x = ∑ j ∈ range (un A), uc0 A j * Real.exp (-ua A j * ‖x - pt (jz A)‖ ^ 2)
  exact sum_congr rfl fun j hj => by rw [F_iso F A hA j (mem_range.1 hj), ag_iso]
lemma UU_mix (k) {s : ℝ} (s0 : 0 ≤ s) (s1 : s ≤ 1) (x) :
    gs (un 3) (uc0 3) (ua 3) ‖x - pt (tk k + s*dk)‖ ≤ (1-s) * UU k 3 x + s * UU (k+1) 3 x := by
  have e (k) : sz (si k 3) = tk k := by simp [si, sz]
  have e' : tk (k+1) = tk k + dk := by simp only [tk]; push_cast; /-> ⊢ 2.1 + (↑k + 1) * dk = 2.1 + ↑k * dk + dk -/ ring
  simp only [UU, gU, gs, e, e', mul_sum, ← sum_add_distrib, uc, lt_irrefl, if_false]
  --> ⊢ ∑ j ∈ range (un 3), uc0 3 j * Real.exp (-ua 3 j * ‖x - pt (tk k + s * dk)‖ ^ 2) ≤ ∑ x_1 ∈ range (un 3), ((1 - s) * (uc0 3 x_1 * Real.exp (ub 3 x_1 * dk ^ 2 / 4) * ag (ua 3 x_1) (ub 3 x_1) (tk k + 2.309) x) + s * (uc0 3 x_1 * Real.exp (ub 3 x_1 * dk ^ 2 / 4) * ag (ua 3 x_1) (ub 3 x_1) (tk k + dk + 2.309) x))
  refine sum_le_sum fun j hj => ?_
  --> j : ℕ;  hj : j ∈ range (un 3)
  --> ⊢ … ≤ (1 - s) * (uc0 3 j * Real.exp (ub 3 j * dk ^ 2 / 4) * ag (ua 3 j) (ub 3 j) (tk k + 2.309) x) + s * (uc0 3 j * Real.exp (ub 3 j * dk ^ 2 / 4) * ag (ua 3 j) (ub 3 j) (tk k + dk + 2.309) x)
  have h := F_u F 3 (by omega) j (mem_range.1 hj)
  --> h : 0 ≤ ub 3 j ∧ ub 3 j ≤ ua 3 j ∧ 0 ≤ (1 + sl 3) * uc 3 j
  exact (mul_le_mul_of_nonneg_left (ag_mix h.1 h.2.1 s0 s1 _ _ _) ((F_u3 F).2 j (mem_range.1 hj))).trans_eq (by ring)
lemma tk_mem {k} (hk : k < nk+1) : 2.1 ≤ tk k ∧ tk k ≤ 3 := by
  have h : (0:ℝ) < nk := by exact_mod_cast (F_par F).2.2.2.2.2.1
  have h' : (k:ℝ) ≤ nk := by exact_mod_cast Nat.lt_succ_iff.1 hk
  have a : 0 ≤ k*dk := by unfold dk; /-> ⊢ 0 ≤ ↑k * (0.9 / ↑nk) -/ positivity
  have b : k*dk ≤ 0.9 := by unfold dk; rw [← mul_div_assoc, div_le_iff₀ h]; /-> ⊢ ↑k * 0.9 ≤ 0.9 * ↑nk -/ linarith
  unfold tk; /-> ⊢ 2.1 ≤ 2.1 + ↑k * dk ∧ 2.1 + ↑k * dk ≤ 3 -/ constructor <;> linarith
def bx (i : ℕ) := ind (fun k => xl i k) (fun k => xh i k)
lemma bx_lt {i} (hi : i < nb) (k : Fin 3) : xl i k < xh i k := ((F_box F i hi).2 k k.2).2.2.1
lemma GB_eq (i) (hi : i < nb) (j) (hj : j < nb) : Ghat (bx i) (bx j) = GB i j := by
  unfold Ghat GB bx gs
  --> ⊢ gw * ov (ind (fun k => xl i ↑k) fun k => xh i ↑k) (ind (fun k => xl j ↑k) fun k => xh j ↑k) + kf (fun x y => ∑ j ∈ range gn, gkk j * Real.exp (-ga j * ‖x - y‖ ^ 2)) (ind (fun k => xl i ↑k) fun k => xh i ↑k) (ind (fun k => xl j ↑k) fun k => xh j ↑k) = gw * ∏ k ∈ range 3, max (min (xh i k) (xh j k) - max (xl i k) (xl j k)) 0 + ∑ g ∈ range gn, gkk g * (In0 i j g * In1 i j g * In2 i j g)
  rw [ov_ind_ind, prod_range, kf_sum _ (fun g hg => ker_exp (F_ga F g (mem_range.1 hg)).le) _ (ind_dom _ _) (ind_dom _ _)]
  --> ⊢ gw * ∏ k, max (min (xh i ↑k) (xh j ↑k) - max (xl i ↑k) (xl j ↑k)) 0 + ∑ i_1 ∈ range gn, gkk i_1 * kf (fun x y => Real.exp (-ga i_1 * ‖x - y‖ ^ 2)) … … = gw * ∏ i_1, max (min (xh i ↑i_1) (xh j ↑i_1) - max (xl i ↑i_1) (xl j ↑i_1)) 0 + …
  refine congrArg _ (sum_congr rfl fun g hg => ?_)
  --> g : ℕ;  hg : g ∈ range gn  ⊢ gkk g * kf (fun x y => Real.exp (-ga g * ‖x - y‖ ^ 2)) … … = …
  rw [kf_ind (bx_lt F hi) (bx_lt F hj) (F_ga F g (mem_range.1 hg)), Fin.prod_univ_three]; /-> ⊢ gkk g * (I2 (ga g) (xl i ↑0) (xh i ↑0) (xl j ↑0) (xh j ↑0) * I2 (ga g) (xl i ↑1) (xh i ↑1) (xl j ↑1) (xh j ↑1) * I2 (ga g) (xl i ↑2) (xh i ↑2) (xl j ↑2) (xh j ↑2)) = … -/ rfl
lemma Sf_eq (u k i) (hi : i < nb) : ov (bx i) (aBs.rb.g u k) = Sf i u k := by
  have e : aBs.rb.g u k = fun x => ∑ a ∈ range (aN (am u)), aC (am u) k a * Hh (aBs.pr (u - aBs.mm) a x) := by
    ext x; simp only [CB.rb, CB.h, CB.e, map_sum, CB.am_eq, ← Complex.real_smul, map_smul]; /-> x : Space  ⊢ ∑ x_1 ∈ range (aBs.N (aBs.am u)), aBs.C (aBs.am u) k x_1 • Hh (aBs.pr (↑u - ↑aBs.mm) x_1 x) = … -/ rfl
  rw [e, bil_ov.r _ _ _ _ (fun a _ => ((aBs.pr_sm _ a).clm Hh).dom) (show Dom (bx i) from ind_dom _ _)]
  --> ⊢ (∑ i_1 ∈ range (aN (am u)), aC (am u) k i_1 * ov (bx i) fun x => Hh (aBs.pr (↑u - ↑aBs.mm) i_1 x)) = Sf i u k
  refine sum_congr rfl fun a ha => congrArg _ ?_
  --> a : ℕ;  ha : a ∈ range (aN (am u))  ⊢ (ov (bx i) fun x => Hh (aBs.pr (↑u - ↑aBs.mm) a x)) = Sp i u a
  rw [Sp, if_pos (mem_range.1 ha), bx, CB.pr, ov_ind (bx_lt F hi) _ _ (aBs.pos _)]
  simp only [CB.am_eq, Md, Mt_eq, sub_neg, Nat.cast_lt]; rfl
lemma BM_sym {i j} (hi : i < nb) (hj : j < nb) : BM i j = BM j i := by
  by_cases h : i = j
  --> h : i = j
  · rw [h]
  --> h : ¬i = j
  unfold BM; rw [if_neg h, if_neg (Ne.symm h), ← GB_eq F i hi j hj, ← GB_eq F j hj i hi, Gh_comm]
  --> ⊢ 0 - Ghat (bx j) (bx i) + ∑ u ∈ range (2 * amm + 1), ∑ k ∈ range (an (am u)), Sf i u k * SA j u k = 0 - Ghat (bx j) (bx i) + ∑ u ∈ range (2 * amm + 1), ∑ k ∈ range (an (am u)), Sf j u k * SA i u k
  refine congrArg _ (sum_congr rfl fun u _ => ?_)
  --> u : ℕ;  x✝ : u ∈ range (2 * amm + 1)
  --> ⊢ ∑ k ∈ range (an (am u)), Sf i u k * SA j u k = ∑ k ∈ range (an (am u)), Sf j u k * SA i u k
  simp only [SA, mul_sum]; rw [sum_comm]
  --> ⊢ ∑ y ∈ range (an (am u)), ∑ x ∈ range (an (am u)), Sf i u x * (AI (am u) x y * Sf j u y) = ∑ k ∈ range (an (am u)), ∑ i_1 ∈ range (an (am u)), Sf j u k * (AI (am u) k i_1 * Sf i u i_1)
  refine sum_congr rfl fun a ha => sum_congr rfl fun b hb => ?_
  --> a : ℕ;  ha : a ∈ range (an (am u));  b : ℕ;  hb : b ∈ range (an (am u))
  --> ⊢ Sf i u b * (AI (am u) b a * Sf j u a) = Sf j u a * (AI (am u) a b * Sf i u b)
  have : AI (am u) a b = AI (am u) b a := il_sym (Y := Ai (am u)) (K := AM (am u)) (fun i j => by
    --> hi : i✝ < nb;  hj : j✝ < nb;  h : ¬i✝ = j✝  ⊢ Ai (am u) i j = Ai (am u) j i
    have : tri i j = tri j i := by
      unfold tri; /-> ⊢ (if j ≤ i then i * (i + 1) / 2 + j else j * (j + 1) / 2 + i) = if i ≤ j then j * (j + 1) / 2 + i else i * (i + 1) / 2 + j -/ split_ifs with h k <;> first | rfl | omega | rw [le_antisymm h k]
    simp only [Ai, this, and_comm]) (fun i j => by
    --> hi : i✝ < nb;  hj : j✝ < nb;  h : ¬i✝ = j✝  ⊢ AM (am u) i j = AM (am u) j i
    have a := K_H.rb u u i j
    --> ha : a✝ ∈ range (an (am u))
    --> a : gf (aBs.rb.g u i) (aBs.rb.g u j) = if u = u then aKf (aBs.am u) i j else 0
    rw [gf_comm, K_H.rb, if_pos rfl, if_pos rfl] at a
    --> a : aKf (aBs.am u) j i = aKf (aBs.am u) i j
    simp only [AM, eq_comm (a := i)]; exact congrArg (· + _) a.symm) (mem_range.1 ha) (mem_range.1 hb)
  rw [this]; /-> ⊢ Sf i u b * (AI (am u) b a * Sf j u a) = Sf j u a * (AI (am u) b a * Sf i u b) -/ ring
lemma apriori {k} (hk : k < nk+1) (χ) (hχ : aBs.rb.Perp kap χ) :
    pf (fun x => ∑ A ∈ range 4, (1 + sl A) * UU k A x) χ χ ≤ (e1+e2) * af kap χ χ := by
  have he := (F_par F).2.2.1
  --> he : 0 < e1
  have vp (i) (hi : i < nb) : 0 < ∏ k : Fin 3, (xh i k - xl i k) := prod_pos fun k _ => sub_pos.2 (bx_lt F hi k)
  have h1 := hχ.boxes (Gh_bil F) (Gh_dual F) (A_mat F) (fun u => Ai (am u)) (f := bx) (D := bxD) (fun i => ind_dom _ _)
    (fun i hi => by rw [bxD, prod_range]; exact div_pos (mul_pos he (vp i hi)) (F_box F i hi).1) (GB_eq F) (Sf_eq F)
    (fun x => (bp_old F (fun _ _ hi hj => BM_sym F hi hj) x).trans_eq (bf_sym (B := BM) (fun i hi j hj => by
      --> x : ℕ → ℝ;  i : ℕ;  hi : i < nb;  j : ℕ;  hj : j < nb
      --> ⊢ ((if i = j then BM i j else if i < j ∧ (i + j) % 2 = 0 ∨ j < i ∧ (i + j) % 2 = 1 then 2 * BM i j else 0) + if j = i then BM j i else if j < i ∧ (j + i) % 2 = 0 ∨ i < j ∧ (j + i) % 2 = 1 then 2 * BM j i else 0) = BM i j + BM j i
      rw [BM_sym F hj hi]; split_ifs <;> first | omega | ring) x))
  --> h1 : ∑ i ∈ range nb, ov (bx i) χ ^ 2 / bxD i ≤ af kap χ χ
  refine (box_sum (n := nb) (a := fun i k => xl i k) (b := fun i k => xh i k) (H := bxH) (V := bxV) (e := e2) (κ := kap)
    (fun i hi => ⟨(F_box F i hi).1, fun k => ((F_box F i hi).2 k k.2).2.2⟩)
    (Bdd.sum' _ _ fun A hA => UU_bdd F k (mem_range.1 hA)) (fun x => ?_) hχ.1).trans ?_
  --> x : Space
  --> ⊢ ∑ i ∈ range 4, (1 + sl i) * UU k i x ≤ e2 * kap + ∑ i ∈ range nb, ind (fun k => xl i ↑k) (fun k => xh i ↑k) x * bxV i ∧ ∑ i ∈ range nb, ind (fun k => xl i ↑k) (fun k => xh i ↑k) x * (bxV i * (bxH i / 3.14) ^ 2) ≤ e2
  · obtain ⟨a, ha, Ha⟩ := ex_cell (F_mono F 0 (by omega)) (x 0)
    --> a : ℕ;  ha : a < nx 0 + 1;  Ha : ∀ j < nx 0, bX0 0 j ≤ x.ofLp 0 ↔ j < a
    obtain ⟨b, hb, Hb⟩ := ex_cell (F_mono F 1 (by omega)) (x 1)
    --> b : ℕ;  hb : b < nx 1 + 1;  Hb : ∀ j < nx 1, bX0 1 j ≤ x.ofLp 1 ↔ j < b
    obtain ⟨c, hc, Hc⟩ := ex_cell (F_mono F 2 (by omega)) (x 2)
    --> c : ℕ;  hc : c < nx 2 + 1;  Hc : ∀ j < nx 2, bX0 2 j ≤ x.ofLp 2 ↔ j < c
    have e (v : ℕ → ℝ) : ∑ i ∈ range nb, ind (fun k => xl i k) (fun k => xh i k) x * v i = ∑ i ∈ range nb,
        if (blo i 2 < c ∧ c ≤ bhi i 2) ∧ (blo i 1 < b ∧ b ≤ bhi i 1) ∧ (blo i 0 < a ∧ a ≤ bhi i 0) then v i else 0 := by
      refine sum_congr rfl fun i hi => ?_
      --> i : ℕ;  hi : i ∈ range nb
      --> ⊢ ind (fun k => xl i ↑k) (fun k => xh i ↑k) x * v i = if (blo i 2 < c ∧ c ≤ bhi i 2) ∧ (blo i 1 < b ∧ b ≤ bhi i 1) ∧ blo i 0 < a ∧ a ≤ bhi i 0 then v i else 0
      have q := (F_box F i (mem_range.1 hi)).2
      --> q : ∀ k < 3, blo i k < nx k ∧ bhi i k < nx k ∧ xl i k < xh i k ∧ xh i k - xl i k ≤ bxH i
      have q0 := q 0 (by omega); have q1 := q 1 (by omega); have q2 := q 2 (by omega)
      --> q0 : blo i 0 < nx 0 ∧ bhi i 0 < nx 0 ∧ xl i 0 < xh i 0 ∧ xh i 0 - xl i 0 ≤ bxH i
      --> q1 : blo i 1 < nx 1 ∧ bhi i 1 < nx 1 ∧ xl i 1 < xh i 1 ∧ xh i 1 - xl i 1 ≤ bxH i
      --> q2 : blo i 2 < nx 2 ∧ bhi i 2 < nx 2 ∧ xl i 2 < xh i 2 ∧ xh i 2 - xl i 2 ≤ bxH i
      rw [ind_eq, boole_mul]; refine if_congr ?_ rfl rfl
      --> ⊢ (∀ (k : Fin 3), xl i ↑k ≤ x.ofLp k ∧ x.ofLp k < xh i ↑k) ↔ …
      rw [← not_lt (b := a), ← not_lt (b := b), ← not_lt (b := c), ← Ha _ q0.1, ← Ha _ q0.2.1, ← Hb _ q1.1, ← Hb _ q1.2.1, ← Hc _ q2.1, ← Hc _ q2.2.1]
      --> ⊢ … ↔ (bX0 2 (blo i 2) ≤ x.ofLp 2 ∧ ¬bX0 2 (bhi i 2) ≤ x.ofLp 2) ∧ (bX0 1 (blo i 1) ≤ x.ofLp 1 ∧ ¬bX0 1 (bhi i 1) ≤ x.ofLp 1) ∧ bX0 0 (blo i 0) ≤ x.ofLp 0 ∧ ¬bX0 0 (bhi i 0) ≤ x.ofLp 0
      simp only [not_le]
      --> ⊢ … ↔ (bX0 2 (blo i 2) ≤ x.ofLp 2 ∧ x.ofLp 2 < bX0 2 (bhi i 2)) ∧ (bX0 1 (blo i 1) ≤ x.ofLp 1 ∧ x.ofLp 1 < bX0 1 (bhi i 1)) ∧ bX0 0 (blo i 0) ≤ x.ofLp 0 ∧ x.ofLp 0 < bX0 0 (bhi i 0)
      exact ⟨fun h => ⟨h 2, h 1, h 0⟩, fun h k => by fin_cases k; /-> h : (bX0 2 (blo i 2) ≤ x.ofLp 2 ∧ x.ofLp 2 < bX0 2 (bhi i 2)) ∧ (bX0 1 (blo i 1) ≤ x.ofLp 1 ∧ x.ofLp 1 < bX0 1 (bhi i 1)) ∧ bX0 0 (blo i 0) ≤ x.ofLp 0 ∧ x.ofLp 0 < bX0 0 (bhi i 0)  ⊢ xl i ↑((fun i => i) ⟨0, ⋯⟩) ≤ x.ofLp ((fun i => i) ⟨0, ⋯⟩) ∧ x.ofLp ((fun i => i) ⟨0, ⋯⟩) < xh i ↑((fun i => i) ⟨0, ⋯⟩) -/ exacts [h.2.2, h.2.1, h.1]⟩
    rw [e, e]
    --> ⊢ (… ≤ e2 * kap + ∑ i ∈ range nb, if (blo i 2 < c ∧ c ≤ bhi i 2) ∧ (blo i 1 < b ∧ b ≤ bhi i 1) ∧ blo i 0 < a ∧ a ≤ bhi i 0 then bxV i else 0) ∧ (∑ i ∈ range nb, if (blo i 2 < c ∧ c ≤ bhi i 2) ∧ (blo i 1 < b ∧ b ≤ bhi i 1) ∧ blo i 0 < a ∧ a ≤ bhi i 0 then bxV i * (bxH i / 3.14) ^ 2 else 0) ≤ e2
    have C := cell_old F a ha b hb c hc
    --> C : (∑ A ∈ range 4, Umax a b c A ≤ e2 * kap + ∑ i ∈ range nb, if (blo i 2 < c ∧ c ≤ bhi i 2) ∧ (blo i 1 < b ∧ b ≤ bhi i 1) ∧ blo i 0 < a ∧ a ≤ bhi i 0 then bxV i else 0) ∧ (∑ i ∈ range nb, if (blo i 2 < c ∧ c ≤ bhi i 2) ∧ (blo i 1 < b ∧ b ≤ bhi i 1) ∧ blo i 0 < a ∧ a ≤ bhi i 0 then bxV i * (bxH i / 3.14) ^ 2 else 0) ≤ e2
    refine ⟨le_trans (sum_le_sum fun A hA => ?_) C.1, C.2⟩
    --> A : ℕ;  hA : A ∈ range 4  ⊢ (1 + sl A) * UU k A x ≤ Umax a b c A
    simp only [UU, gU, Umax, mul_sum, ← mul_assoc, ag_eq]
    --> ⊢ ∑ x_1 ∈ range (un A), (1 + sl A) * uc A x_1 * Real.exp (-ua A x_1 * (x.ofLp 0 ^ 2 + x.ofLp 1 ^ 2) - ub A x_1 * (x.ofLp 2 - sz (si k A)) ^ 2) ≤ ∑ j ∈ range (un A), (1 + sl A) * uc A j * Real.exp (-ua A j * (dst 0 a 0 0 ^ 2 + dst 1 b 0 0 ^ 2) - ub A j * dst 2 c (if A < 3 then jz A else 2.1) (if A < 3 then jz A else 3) ^ 2)
    refine sum_le_sum fun j hj => ?_
    --> j : ℕ;  hj : j ∈ range (un A)
    --> ⊢ (1 + sl A) * uc A j * Real.exp (-ua A j * (x.ofLp 0 ^ 2 + x.ofLp 1 ^ 2) - ub A j * (x.ofLp 2 - sz (si k A)) ^ 2) ≤ …
    rw [mem_range] at hA hj
    --> hA : A < 4;  hj : j < un A
    refine mul_le_mul_of_nonneg_left (Real.exp_le_exp.2 ?_) (F_u F A hA j hj).2.2
    --> ⊢ -ua A j * (x.ofLp 0 ^ 2 + x.ofLp 1 ^ 2) - ub A j * (x.ofLp 2 - sz (si k A)) ^ 2 ≤ -ua A j * (dst 0 a 0 0 ^ 2 + dst 1 b 0 0 ^ 2) - ub A j * dst 2 c (if A < 3 then jz A else 2.1) (if A < 3 then jz A else 3) ^ 2
    have d0 := dst_le (z := 0) ha Ha le_rfl le_rfl
    --> d0 : dst 0 a 0 0 ^ 2 ≤ (x.ofLp 0 - 0) ^ 2
    have d1 := dst_le (z := 0) hb Hb le_rfl le_rfl
    --> d1 : dst 1 b 0 0 ^ 2 ≤ (x.ofLp 1 - 0) ^ 2
    have t := tk_mem F hk
    --> t : 2.1 ≤ tk k ∧ tk k ≤ 3
    have d2 := dst_le (z := sz (si k A)) (lo := if A < 3 then jz A else 2.1) (hi := if A < 3 then jz A else 3) hc Hc
      (by by_cases h : A < 3 <;> simp [si, sz, h, t]) (by by_cases h : A < 3 <;> simp [si, sz, h, t])
    --> d2 : dst 2 c (if A < 3 then jz A else 2.1) (if A < 3 then jz A else 3) ^ 2 ≤ (x.ofLp 2 - sz (si k A)) ^ 2
    have u := u_nn F hA j hj
    --> u : 0 ≤ ua A j ∧ 0 ≤ ub A j
    linarith [mul_le_mul_of_nonneg_left d0 u.1, mul_le_mul_of_nonneg_left d1 u.1, mul_le_mul_of_nonneg_left d2 u.2]
  --> ⊢ e2 * af kap χ χ + ∑ i ∈ range nb, bxV i * (ov (ind (fun k => xl i ↑k) fun k => xh i ↑k) χ ^ 2 / ∏ k, (xh i ↑k - xl i ↑k)) ≤ (e1 + e2) * af kap χ χ
  · have := mul_le_mul_of_nonneg_left h1 he.le
    --> this : e1 * ∑ i ∈ range nb, ov (bx i) χ ^ 2 / bxD i ≤ e1 * af kap χ χ
    rw [mul_sum] at this
    --> this : ∑ i ∈ range nb, e1 * (ov (bx i) χ ^ 2 / bxD i) ≤ e1 * af kap χ χ
    rw [add_mul, add_comm]
    --> ⊢ … + e2 * af kap χ χ ≤ e1 * af kap χ χ + e2 * af kap χ χ
    refine add_le_add (le_of_eq_of_le (sum_congr rfl fun i hi => ?_) this) le_rfl
    --> i : ℕ;  hi : i ∈ range nb  ⊢ … = e1 * (ov (bx i) χ ^ 2 / bxD i)
    rw [bxD, prod_range, bx]; /-> ⊢ … = e1 * (ov (ind (fun k => xl i ↑k) fun k => xh i ↑k) χ ^ 2 / ((e1 * ∏ i_1, (xh i ↑i_1 - xl i ↑i_1)) / bxV i)) -/ field_simp
def OB (k : ℕ) (u : Space → ℝ) : ℝ :=
  ∑ m ∈ range (2*amm+1), bf (an (am m)) (OO k m) (fun i => ov (aBs.rb.g m i) u) (fun i => ov (aBs.rb.g m i) u)
lemma grid_pt {k} (hk : k < nk+1) {u} (hu : Sm u) : OB k u ≤ th * (af kap u u - ∑ A ∈ range 4, pf (UU k A) u u) := by
  have P := F_par F
  --> P : 0 < kap ∧ 0 < th ∧ 0 < e1 ∧ e1 + e2 ≤ 1 ∧ th + 4 * ∑ A ∈ range 4, eta A ≤ 0.5 ∧ 0 < nk ∧ mu0 + th * kap + ∑ A ∈ range 4, cst A ≤ 0
  refine (aOn F).rb.main P.1 (Gh_dual F) (A_mat F) (G_mat F) (fun u => Ai (am u)) (fun u => Yi (am u)) (R := RR k)
    (UM := fun A u => Uf (si k A) (am u)) (RM := fun A u => Rf (si k A) (am u)) (fun A u => Fi (si k A) (am u))
    (fun A hA => ?_) P.2.2.2.1 (apriori F hk) P.2.1.le (MA := MA k) (MB := MB k) (MC := MC k) (fun _ => rfl) (fun _ => rfl) (fun _ => rfl)
    (ob_old F k hk) hu
  --> A : ℕ;  hA : A < 4
  --> ⊢ Bdd (UU k A) ∧ Bdd (RR k A) ∧ (aBs.rb.Mat (pf (UU k A)) fun u => Uf (si k A) (am u)) ∧ (aBs.rb.Mat (pf (RR k A)) fun u => Rf (si k A) (am u)) ∧ ∀ᵐ (x : Space), 0 < RR k A x ∧ 1 ≤ sl A * UU k A x * RR k A x
  have e : ty (si k A) = A := by unfold ty si; /-> ⊢ (if (if A < 3 then A else k + 3) < 3 then if A < 3 then A else k + 3 else 3) = A -/ split_ifs <;> omega
  have r (j) (hj : j < rn A) : 0 ≤ ra A j ∧ 0 ≤ ra A j := ⟨F_ra F A hA j hj, F_ra F A hA j hj⟩
  have bR : Bdd (RR k A) := gU_bdd r _ _
  have bU := UU_bdd F k hA
  --> bU : Bdd (UU k A)
  refine ⟨bU, bR, ?_, ?_, ?_⟩
  --> ⊢ aBs.rb.Mat (pf (UU k A)) fun u => Uf (si k A) (am u)
  · refine (aBs.mkH (bil_pf bU.ofReal) (fun _ h => h.dom) (cx_pf _) (aBs.M_pf (A := Up (si k A)) (u_nn F hA) fun m a ha c hc => ?_)).mat
      (bil_pf bU) fun _ h => h.dom
    --> m a : ℕ;  ha : a < aBs.N m;  c : ℕ;  hc : c < aBs.N m
    --> ⊢ Up (si k A) m a c = ∑ j ∈ range (un A), uc A j * aBs.pot m a c (ua A j) (ub A j) (sz (si k A) + 2.309)
    rw [Up, if_pos ⟨ha, hc⟩, e]
    --> ⊢ ∑ j ∈ range (un A), uc A j * pot m a c (ua A j) (ub A j) (sz (si k A) + 2.309) = …
    exact sum_congr rfl fun j hj => by rw [pot_eq _ _ _ _ _ (u_nn F hA j (mem_range.1 hj)).2]
  --> ⊢ aBs.rb.Mat (pf (RR k A)) fun u => Rf (si k A) (am u)
  · refine (aBs.mkH (bil_pf bR.ofReal) (fun _ h => h.dom) (cx_pf _) (aBs.M_pf (A := Rp (si k A)) r fun m a ha c hc => ?_)).mat
      (bil_pf bR) fun _ h => h.dom
    --> m a : ℕ;  ha : a < aBs.N m;  c : ℕ;  hc : c < aBs.N m
    --> ⊢ Rp (si k A) m a c = ∑ j ∈ range (rn A), rc A j * aBs.pot m a c (ra A j) (ra A j) (sz (si k A) + 2.309)
    rw [Rp, if_pos ⟨ha, hc⟩, e]
    --> ⊢ ∑ j ∈ range (rn A), rc A j * pot m a c (ra A j) (ra A j) (sz (si k A) + 2.309) = …
    exact sum_congr rfl fun j hj => by rw [pot_eq _ _ _ _ _ (r j (mem_range.1 hj)).2]
  --> ⊢ ∀ᵐ (x : Space), 0 < RR k A x ∧ 1 ≤ sl A * UU k A x * RR k A x
  · filter_upwards [volume.ae_ne (pt (sz (si k A)))] with x hx
    --> x : Space;  hx : x ≠ pt (sz (si k A))
    have h := (Low.gs (fun j => sl A * uc0 A j) fun j hj => (u_nn F hA j hj).1).prod (Low.gs (rc A) (F_ra F A hA))
      (F_ur F A hA) (norm_sub_pos_iff.2 hx)
    --> h : 0 < gs (rn A) (rc A) (ra A) ‖x - pt (sz (si k A))‖ ∧ 1 ≤ gs (un A) (fun j => sl A * uc0 A j) (ua A) ‖x - pt (sz (si k A))‖ * gs (rn A) (rc A) (ra A) ‖x - pt (sz (si k A))‖
    rw [RR, gU_iso]
    --> ⊢ 0 < gs (rn A) (rc A) (ra A) ‖x - pt (sz (si k A))‖ ∧ 1 ≤ sl A * UU k A x * gs (rn A) (rc A) (ra A) ‖x - pt (sz (si k A))‖
    refine ⟨h.1, h.2.trans (mul_le_mul_of_nonneg_right ?_ h.1.le)⟩
    --> ⊢ gs (un A) (fun j => sl A * uc0 A j) (ua A) ‖x - pt (sz (si k A))‖ ≤ sl A * UU k A x
    have q (r) : gs (un A) (fun j => sl A * uc0 A j) (ua A) r = sl A * gs (un A) (uc0 A) (ua A) r := by simp only [gs, mul_sum, mul_assoc]
    rw [q]
    --> ⊢ sl A * gs (un A) (uc0 A) (ua A) ‖x - pt (sz (si k A))‖ ≤ sl A * UU k A x
    by_cases h3 : A < 3
    --> h3 : A < 3
    · rw [UU_iso F k h3]; /-> ⊢ sl A * gs (un A) (uc0 A) (ua A) ‖x - pt (sz (si k A))‖ ≤ sl A * gs (un A) (uc0 A) (ua A) ‖x - pt (jz A)‖ -/ simp [si, sz, h3]
    --> h3 : ¬A < 3
    · obtain rfl : A = 3 := by omega
      --> ⊢ sl 3 * gs (un 3) (uc0 3) (ua 3) ‖x - pt (sz (si k 3))‖ ≤ sl 3 * UU k 3 x
      refine mul_le_mul_of_nonneg_left ?_ (F_u3 F).1.le
      --> ⊢ gs (un 3) (uc0 3) (ua 3) ‖x - pt (sz (si k 3))‖ ≤ UU k 3 x
      simpa [si, sz] using UU_mix F k le_rfl zero_le_one x
def JA (A : ℕ) (x : Space) : ℝ := ∑ g ∈ range (if A < 3 then wn else 0), gs jq (jc A g) (ja A g) ‖x - pt (jz A)‖
lemma ja_nn (A g) (hg : g < if A < 3 then wn else 0) : ∀ j < jq, 0 ≤ ja A g j := by
  split_ifs at hg with h
  --> h : A < 3;  hg : g < wn
  exacts [F_ja F A h g hg, by omega]
lemma JA_bdd (A) : Bdd (JA A) := Bdd.sum1 _ fun g hg => by
  --> ⊢ Bdd fun x => gs jq (jc A g) (ja A g) ‖x - pt (jz A)‖
  simp only [← gU_iso]; /-> ⊢ Bdd fun x => gU jq (jc A g) (ja A g) (ja A g) (jz A) x -/ exact gU_bdd (fun j hj => by simpa using ja_nn F A g (mem_range.1 hg) j hj) _ _
def nuc (z : ℝ) (u : Space → ℝ) : ℝ := pf (fun x => 1/‖x - pt z‖) u u
theorem one_body {k} (hk : k < nk) {s : ℝ} (s0 : 0 ≤ s) (s1 : s ≤ 1) {u} (hu : Sm u) :
    mu0 * ov u u + ((1-s) * OB k u + s * OB (k+1) u) ≤
      gf u u/2 - (9 * nuc (-2.309) u + 5 * nuc 0 u + nuc (tk k + s*dk) u) + pf (fun x => ∑ A ∈ range 3, JA A x) u u := by
  have H (A) (hA : A < 4) : sZ A * nuc (if A < 3 then jz A else tk k + s*dk) u ≤
      pf (JA A) u u + th*(1-s) * pf (UU k A) u u + th*s * pf (UU (k+1) A) u u + cst A * ov u u + 4*eta A*gf u u := by
    have B : ∀ i ∈ (univ : Finset (Fin 4)), Bdd (![JA A, UU k A, UU (k+1) A, fun _ => 1] i) := fun i _ => by
      --> i : Fin 4;  x✝ : i ∈ univ  ⊢ Bdd (![JA A, UU k A, UU (k + 1) A, fun x => 1] i)
      fin_cases i; /-> x✝ : (fun i => i) ⟨0, ⋯⟩ ∈ univ  ⊢ Bdd (![JA A, UU k A, UU (k + 1) A, fun x => 1] ((fun i => i) ⟨0, ⋯⟩)) -/ exacts [JA_bdd F A, UU_bdd F _ hA, UU_bdd F _ hA, ⟨measurable_const, 1, by simp⟩]
    --> B : ∀ i ∈ univ, Bdd (![JA A, UU k A, UU (k + 1) A, fun x => 1] i)
    refine (coul_le hu (Bdd.sum' _ ![1, th*(1-s), th*s, cst A] B) _ (F_eta F A hA).1 fun x hx => ?_).trans_eq ?_
    --> x : Space;  hx : 0 < ‖x - pt (if A < 3 then jz A else tk k + s * dk)‖
    --> ⊢ sZ A / ‖x - pt …‖ ≤ ∑ i, ![1, th * (1 - s), th * s, cst A] i * ![JA A, UU k A, UU (k + 1) A, fun x => 1] i x + eta A / ‖x - pt (if A < 3 then jz A else tk k + s * dk)‖ ^ 2
    · have L := ((((Low.sum fun g hg => Low.gs (jc A g) (ja_nn F A g hg)).add (Low.gs (fun j => th*uc0 A j) fun j hj => (u_nn F hA j hj).1)).add
        (Low.const (cst A))).add (Low.sing (F_eta F A hA).1 (F_eta F A hA).2)).pos (F_zu F A hA) hx
      --> L : 0 ≤ ∑ j ∈ range (if A < 3 then wn else 0), gs jq (jc A j) (ja A j) ‖x - pt (if A < 3 then jz A else tk k + s * dk)‖ + gs (un A) (fun j => th * uc0 A j) (ua A) ‖x - pt (if A < 3 then jz A else tk k + s * dk)‖ + cst A + (-sZ A / ‖x - pt (if A < 3 then jz A else tk k + s * dk)‖ + eta A / ‖x - pt (if A < 3 then jz A else tk k + s * dk)‖ ^ 2)
      have q (r) : gs (un A) (fun j => th * uc0 A j) (ua A) r = th * gs (un A) (uc0 A) (ua A) r := by simp only [gs, mul_sum, mul_assoc]
      simp only [q, neg_div] at L
      --> L : 0 ≤ … + th * gs (un A) (uc0 A) (ua A) … + cst A + (-(sZ A / …) + …)
      rw [Fin.sum_univ_four]
      --> ⊢ … ≤ ![1, th * (1 - s), th * s, cst A] 0 * … 0 x + ![1, th * (1 - s), th * s, cst A] 1 * ![JA A, UU k A, UU (k + 1) A, fun x => 1] 1 x + ![1, th * (1 - s), th * s, cst A] 2 * ![JA A, UU k A, UU (k + 1) A, fun x => 1] 2 x + ![1, th * (1 - s), th * s, cst A] 3 * ![JA A, UU k A, UU (k + 1) A, fun x => 1] 3 x + …
      show _ ≤ 1 * JA A x + th*(1-s) * UU k A x + th*s * UU (k+1) A x + cst A * 1 + _
      --> ⊢ … ≤ 1 * JA A x + th * (1 - s) * UU k A x + th * s * UU (k + 1) A x + cst A * 1 + …
      by_cases h3 : A < 3
      --> h3 : A < 3
      · simp only [UU_iso F _ h3, JA, if_pos h3] at L ⊢; linarith
      --> h3 : ¬A < 3
      · obtain rfl : A = 3 := by omega
        --> ⊢ sZ 3 / ‖x - pt (if 3 < 3 then jz 3 else tk k + s * dk)‖ ≤ 1 * JA 3 x + th * (1 - s) * UU k 3 x + th * s * UU (k + 1) 3 x + cst 3 * 1 + eta 3 / ‖x - pt (if 3 < 3 then jz 3 else tk k + s * dk)‖ ^ 2
        simp only [JA, if_neg h3, sum_range_zero] at L ⊢
        --> L : 0 ≤ 0 + th * gs (un 3) (uc0 3) (ua 3) ‖x - pt (tk k + s * dk)‖ + cst 3 + (-(sZ 3 / ‖x - pt (tk k + s * dk)‖) + eta 3 / ‖x - pt (tk k + s * dk)‖ ^ 2)
        --> ⊢ sZ 3 / ‖x - pt (tk k + s * dk)‖ ≤ 1 * 0 + th * (1 - s) * UU k 3 x + th * s * UU (k + 1) 3 x + cst 3 * 1 + eta 3 / ‖x - pt (tk k + s * dk)‖ ^ 2
        linarith [mul_le_mul_of_nonneg_left (UU_mix F k s0 s1 x) (F_par F).2.1.le]
    --> ⊢ pf (fun x => ∑ i, ![1, th * (1 - s), th * s, cst A] i * ![JA A, UU k A, UU (k + 1) A, fun x => 1] i x) u u + 4 * eta A * gf u u = …
    · rw [pf_sum _ B _ hu.dom hu.dom, Fin.sum_univ_four]; /-> ⊢ ![1, th * (1 - s), th * s, cst A] 0 * pf (… 0) u u + ![1, th * (1 - s), th * s, cst A] 1 * pf (![JA A, UU k A, UU (k + 1) A, fun x => 1] 1) u u + ![1, th * (1 - s), th * s, cst A] 2 * pf (![JA A, UU k A, UU (k + 1) A, fun x => 1] 2) u u + ![1, th * (1 - s), th * s, cst A] 3 * pf (![JA A, UU k A, UU (k + 1) A, fun x => 1] 3) u u + 4 * eta A * gf u u = … -/ simp [pf, ov]
  have h0 := H 0 (by omega); have h1 := H 1 (by omega); have h2 := H 2 (by omega); have h3 := H 3 (by omega)
  --> h0 : sZ 0 * nuc (if 0 < 3 then jz 0 else tk k + s * dk) u ≤ pf (JA 0) u u + th * (1 - s) * pf (UU k 0) u u + th * s * pf (UU (k + 1) 0) u u + cst 0 * ov u u + 4 * eta 0 * gf u u
  --> h1 : sZ 1 * nuc (if 1 < 3 then jz 1 else tk k + s * dk) u ≤ pf (JA 1) u u + th * (1 - s) * pf (UU k 1) u u + th * s * pf (UU (k + 1) 1) u u + cst 1 * ov u u + 4 * eta 1 * gf u u
  --> h2 : sZ 2 * nuc (if 2 < 3 then jz 2 else tk k + s * dk) u ≤ pf (JA 2) u u + th * (1 - s) * pf (UU k 2) u u + th * s * pf (UU (k + 1) 2) u u + cst 2 * ov u u + 4 * eta 2 * gf u u
  --> h3 : sZ 3 * nuc (if 3 < 3 then jz 3 else tk k + s * dk) u ≤ pf (JA 3) u u + th * (1 - s) * pf (UU k 3) u u + th * s * pf (UU (k + 1) 3) u u + cst 3 * ov u u + 4 * eta 3 * gf u u
  have g0 := mul_le_mul_of_nonneg_left (grid_pt F (k := k) (by omega) hu) (sub_nonneg.2 s1)
  --> g0 : (1 - s) * OB k u ≤ (1 - s) * (th * (af kap u u - ∑ A ∈ range 4, pf (UU k A) u u))
  have g1 := mul_le_mul_of_nonneg_left (grid_pt F (k := k+1) (by omega) hu) s0
  --> g1 : s * OB (k + 1) u ≤ s * (th * (af kap u u - ∑ A ∈ range 4, pf (UU (k + 1) A) u u))
  have P := (F_par F).2.2.2.2
  --> P : th + 4 * ∑ A ∈ range 4, eta A ≤ 0.5 ∧ 0 < nk ∧ mu0 + th * kap + ∑ A ∈ range 4, cst A ≤ 0
  have p1 := mul_le_mul_of_nonneg_right P.1 (gf_nonneg u)
  --> p1 : (th + 4 * ∑ A ∈ range 4, eta A) * gf u u ≤ 0.5 * gf u u
  have p2 := mul_le_mul_of_nonneg_right P.2.2 (ov_nonneg u)
  --> p2 : (mu0 + th * kap + ∑ A ∈ range 4, cst A) * ov u u ≤ 0 * ov u u
  rw [pf_sum1 _ (fun A _ => JA_bdd F A) hu.dom]
  --> ⊢ … ≤ … + ∑ i ∈ range 3, pf (JA i) u u
  simp only [sum_range_succ, sum_range_zero, af] at g0 g1 p1 p2 ⊢
  --> g0 : (1 - s) * OB k u ≤ (1 - s) * (th * (gf u u + kap * ov u u - (0 + pf (UU k 0) u u + pf (UU k 1) u u + pf (UU k 2) u u + pf (UU k 3) u u)))
  --> g1 : s * OB (k + 1) u ≤ s * (th * (gf u u + kap * ov u u - (0 + pf (UU (k + 1) 0) u u + pf (UU (k + 1) 1) u u + pf (UU (k + 1) 2) u u + pf (UU (k + 1) 3) u u)))
  --> p1 : (th + 4 * (0 + eta 0 + eta 1 + eta 2 + eta 3)) * gf u u ≤ 0.5 * gf u u
  --> p2 : (mu0 + th * kap + (0 + cst 0 + cst 1 + cst 2 + cst 3)) * ov u u ≤ 0 * ov u u
  --> ⊢ … ≤ … + (0 + pf (JA 0) u u + pf (JA 1) u u + pf (JA 2) u u)
  simp [sZ, jz] at h0 h1 h2 h3
  --> h0 : 9.0 * nuc (-2.309) u ≤ …;  h1 : 5.0 * nuc 0 u ≤ …;  h2 : 0.0 * nuc zH u ≤ …
  --> h3 : 1.0 * nuc (tk k + s * dk) u ≤ …
  generalize nuc (-2.309) u = y at h0 ⊢
  --> y : ℝ;  h0 : 9.0 * y ≤ …  ⊢ … ≤ gf u u / 2 - (9 * y + 5 * nuc 0 u + nuc (tk k + s * dk) u) + …
  norm_num only at h0 h1 h2 h3 p1
  --> h0 : 9 * y ≤ pf (JA 0) u u + th * (1 - s) * pf (UU k 0) u u + th * s * pf (UU (k + 1) 0) u u + cst 0 * ov u u + 4 * eta 0 * gf u u
  --> h1 : 5 * nuc 0 u ≤ …;  h2 : 0 * nuc zH u ≤ …;  h3 : 1 * nuc (tk k + s * dk) u ≤ …
  --> p1 : (th + 4 * (0 + eta 0 + eta 1 + eta 2 + eta 3)) * gf u u ≤ 1 / 2 * gf u u
  have z : pf (JA 3) u u = 0 := by simp [pf, JA]
  linarith
end Numerics
end
end

/-! ## Num2 -/
section
noncomputable section
open MeasureTheory Finset ComplexConjugate
open scoped ContDiff

def kR (K : Space → Space → ℝ) (f g : Space → ℂ) : ℂ := kf (fun x y => (K x y : ℂ)) f g
def k4 (K : Space → Space → ℝ) (f g h l : Space → ℂ) : ℂ := kR K (fun x => f x * g x) (fun x => h x * l x)
lemma k4_l (K f g h l) : k4 K f g h l = k4 K g f h l := by simp only [k4, mul_comm]
lemma k4_r (K f g h l) : k4 K f g h l = k4 K f g l h := by simp only [k4, mul_comm]
lemma kR_swap {K : Space → Space → ℝ} (sy : ∀ x y, K x y = K y x) (f g) : kR K f g = kR K g f := by
  refine Eq.trans ?_ (integral_prod_swap (μ := volume) (ν := volume) _)
  --> ⊢ kR K f g = ∫ (z : Space × Space), (fun x y => ↑(K x y)) z.swap.1 z.swap.2 * (g z.swap.1 * f z.swap.2) ∂volume.prod volume
  exact integral_congr_ae (.of_forall fun z => by simp only [Prod.swap, sy z.1]; /-> z : Space × Space  ⊢ ↑(K z.2 z.1) * (f z.1 * g z.2) = ↑(K z.2 z.1) * (g z.2 * f z.1) -/ ring)
def cmC (n : ℕ) (c : ℕ → ℝ) (f : ℕ → Space → ℂ) (x : Space) : ℂ := ∑ a ∈ range n, (c a : ℂ) * f a x
lemma k4_sum {K} (hK : Ker K) (sy : ∀ x y, K x y = K y x) {f g h l : ℕ → Space → ℂ} (hf : ∀ a, Dom (f a)) (hg : ∀ a, Dom (g a)) (hh : ∀ a, Dom (h a)) (hl : ∀ a, Dom (l a)) (n1 n2 n3 n4 A B C D) :
    k4 K (cmC n1 A f) (cmC n2 B g) (cmC n3 C h) (cmC n4 D l) = ∑ d ∈ range n4, D d * ∑ c ∈ range n3, C c * ∑ b ∈ range n2, B b * ∑ a ∈ range n1, A a * k4 K (f a) (g b) (h c) (l d) := by
  have bi : Bil Dom (kR K) := bil_kf hK.ofReal
  have dm {f : ℕ → Space → ℂ} (hf : ∀ a, Dom (f a)) {n A} : Dom (cmC n A f) := bi.cl _ _ _ fun _ _ => hf _
  have o {f : ℕ → Space → ℂ} (hf : ∀ a, Dom (f a)) {g h l : Space → ℂ} (hg : Dom g) (hh : Dom h) (hl : Dom l) (n A) : k4 K (cmC n A f) g h l = ∑ a ∈ range n, A a * k4 K (f a) g h l := by
    simp only [k4, cmC, sum_mul, mul_assoc]; /-> ⊢ (kR K (fun x => ∑ x_1 ∈ range n, ↑(A x_1) * (f x_1 x * g x)) fun x => h x * l x) = ∑ a ∈ range n, ↑(A a) * kR K (fun x => f a x * g x) fun x => h x * l x -/ exact bi.l _ _ _ _ (fun _ _ => (hf _).mul hg) (hh.mul hl)
  have s (f g h l) : k4 K f g h l = k4 K h l f g := kR_swap sy ..
  rw [k4_r, s, o hl (dm hh) (dm hf) (dm hg)]; refine sum_q1 fun d _ => congrArg _ ?_
  --> d : ℕ;  x✝ : d ∈ range n4  ⊢ k4 K (l d) (cmC n3 C h) (cmC n1 A f) (cmC n2 B g) = …
  rw [k4_l, o hh (hl d) (dm hf) (dm hg)]; refine sum_q1 fun c _ => congrArg _ ?_
  --> c : ℕ;  x✝ : c ∈ range n3  ⊢ k4 K (h c) (l d) (cmC n1 A f) (cmC n2 B g) = …
  rw [s, k4_l, o hg (dm hf) (hh c) (hl d)]; refine sum_q1 fun b _ => congrArg _ ?_
  --> b : ℕ;  x✝ : b ∈ range n2
  --> ⊢ k4 K (g b) (cmC n1 A f) (h c) (l d) = ∑ a ∈ range n1, ↑(A a) * k4 K (f a) (g b) (h c) (l d)
  rw [k4_l, o hf (hg b) (hh c) (hl d)]
namespace Numerics
def aRk (x y : Space) : ℝ := gs arn arc ara ‖x-y‖
lemma aRk_sy (x y) : aRk x y = aRk y x := by simp only [aRk, norm_sub_rev]
lemma aRk_ker (F : Facts) : Ker aRk := ker_gs (F_asz F).2.2.2
def adpr (m : ℤ) (x : ℕ) := _root_.dp m (ads m.natAbs x) (adk m.natAbs x) (asp (adp m.natAbs x)) (asb (adp m.natAbs x))
lemma asp_pos (s) : 0 < asp s := add_pos (aP_pos _) (aP_pos _)
lemma aB1_k (F : Facts) (m m' x y) : kR aRk (adpr m x) (adpr m' y) = ((if m + m' = 0 then aB1 m.natAbs x y else 0 : ℝ) : ℂ) := by
  simp only [kR, aRk, gs, Complex.ofReal_sum, Complex.ofReal_mul, adpr]
  --> ⊢ kf (fun x y => ∑ x_1 ∈ range arn, ↑(arc x_1) * ↑(Real.exp (-ara x_1 * ‖x - y‖ ^ 2))) (dp m (ads m.natAbs x) (adk m.natAbs x) (asp (adp m.natAbs x)) (asb (adp m.natAbs x))) (dp m' (ads m'.natAbs y) (adk m'.natAbs y) (asp (adp m'.natAbs y)) (asb (adp m'.natAbs y))) = …
  have h (g) (hg : g ∈ range arn) : 0 ≤ ara g := (F_asz F).2.2.2 g (mem_range.1 hg)
  rw [kf_sum (K := fun g x y => ((Real.exp (-ara g*‖x-y‖^2) : ℝ) : ℂ)) _ (fun g hg => (ker_exp (h g hg)).ofReal) _ (dp_dom _ _ _ (asp_pos _) _) (dp_dom _ _ _ (asp_pos _) _),
    sum_q1 fun g hg => congrArg _ (kf_dp _ _ _ _ _ _ (asp_pos _) (asp_pos _) (h g hg) _ _)]
  --> ⊢ ∑ z ∈ range arn, ↑(arc z) * ↑(if m + m' = 0 then T2 m.natAbs (ads m.natAbs x) (ads m'.natAbs y) (asp (adp m.natAbs x)) (asp (adp m'.natAbs y)) (ara z) * Z2 (adk m.natAbs x) (adk m'.natAbs y) (asp (adp m.natAbs x)) (asb (adp m.natAbs x)) (asp (adp m'.natAbs y)) (asb (adp m'.natAbs y)) (ara z) else 0) = …
  simp only [← Complex.ofReal_sum, ← Complex.ofReal_mul]; congr 1; split_ifs with e
  --> e : m + m' = 0
  --> ⊢ ∑ x_1 ∈ range arn, arc x_1 * (T2 m.natAbs (ads m.natAbs x) (ads m'.natAbs y) (asp (adp m.natAbs x)) (asp (adp m'.natAbs y)) (ara x_1) * Z2 (adk m.natAbs x) (adk m'.natAbs y) (asp (adp m.natAbs x)) (asb (adp m.natAbs x)) (asp (adp m'.natAbs y)) (asb (adp m'.natAbs y)) (ara x_1)) = aB1 m.natAbs x y
  · rw [show m'.natAbs = m.natAbs by omega, aB1_eq F, aB1_f, aB0]; refine sum_q1 fun g hg => ?_
    --> g : ℕ;  hg : g ∈ range arn  ⊢ (long)
    have a := h g hg; have b := asp_pos (adp m.natAbs x); have c := asp_pos (adp m.natAbs y)
    --> a : 0 ≤ ara g;  b : 0 < asp (adp m.natAbs x);  c : 0 < asp (adp m.natAbs y)  ⊢ (long)
    rw [← mul_assoc]; congr 1
    --> ⊢ arc g * T2 m.natAbs (ads m.natAbs x) (ads m.natAbs y) (asp (adp m.natAbs x)) (asp (adp m.natAbs y)) (ara g) = ∑ j ∈ range (ads m.natAbs y + 1), aTc m.natAbs y g j * aTt (adp m.natAbs x) (adp m.natAbs y) g (ads m.natAbs x + m.natAbs + (ads m.natAbs y - j))
    · simp only [T2, aTc_eq F, aTt_eq F, aTc_f, aTt_f, asr, Tn_eq]; sumring
    --> ⊢ Z2 (adk m.natAbs x) (adk m.natAbs y) (asp (adp m.natAbs x)) (asb (adp m.natAbs x)) (asp (adp m.natAbs y)) (asb (adp m.natAbs y)) (ara g) = ∑ i ∈ range (adk m.natAbs y + 1), aZc (adp m.natAbs y) (adk m.natAbs y) g i * aZt (adp m.natAbs x) (adp m.natAbs y) g (adk m.natAbs x + (adk m.natAbs y - i))
    · refine sum_q1 fun i _ => ?_
      --> i : ℕ;  x✝ : i ∈ range (adk m.natAbs y + 1)  ⊢ (long)
      simp only [aZc_eq F, aZt_eq F, aZc_f, aZt_f, asr]; rw [Zn_eq, Zn_eq] <;> positivity
  --> e : ¬m + m' = 0  ⊢ ∑ x ∈ range arn, arc x * 0 = 0
  · simp
lemma aB2_k (F : Facts) (m m' x y) : kR aRk (adpr m x) (adpr m' y) = ((if m + m' = 0 then aB2 m.natAbs x y else 0 : ℝ) : ℂ) := by
  rcases le_total x y with h | h
  --> h : x ≤ y
  · rw [kR_swap aRk_sy, aB1_k F, add_comm, aB2, max_eq_right h, min_eq_left h]; split_ifs
    --> h✝ : m + m' = 0  ⊢ ↑(aB1 m'.natAbs y x) = ↑(aB1 m.natAbs y x)
    · rw [show m'.natAbs = m.natAbs by omega]
    --> h✝ : ¬m + m' = 0  ⊢ ↑0 = ↑0
    · rfl
  --> h : y ≤ x
  · rw [aB1_k F, aB2, max_eq_left h, min_eq_right h]
lemma apr_mul (F : Facts) {m n : ℤ} (hm : m.natAbs < amm+1) (hn : n.natAbs < amm+1) {a c} (ha : a ∈ range (aNL m.natAbs)) (hc : c ∈ range (aNL n.natAbs)) :
    (fun x => aBs.pr m a x * aBs.pr n c x) = adpr (m+n) (aDI (m+n).natAbs m.natAbs n.natAbs a c) := by
  have h := F_adi F _ hm _ hn (m+n).natAbs (by omega) a (by rw [aok, if_pos (by unfold dd; omega)]; exact mem_range.1 ha) c (mem_range.1 hc)
  --> h : aDK (m + n).natAbs (aDI (m + n).natAbs m.natAbs n.natAbs a c) ((m.natAbs + n.natAbs - (m + n).natAbs) / 2) (ak m.natAbs a + ak n.natAbs c) (ash m.natAbs a) (ash n.natAbs c) = 0
  unfold aDK at h; split_ifs at h with h'
  --> h : 0 = 0
  funext x; simp only [CB.pr, prim_mul, adpr, asp, asb, h'.1, h'.2.1]
  --> x : Space  ⊢ (long)
  rcases h'.2.2 with ⟨a,b⟩ | ⟨a,b⟩ <;> rw [a,b]
  --> ha : a✝ ∈ range (aNL m.natAbs)
  --> a : as1 (adp (m + n).natAbs (aDI (m + n).natAbs m.natAbs n.natAbs a✝ c)) = ash m.natAbs a✝
  --> b : as2 (adp (m + n).natAbs (aDI (m + n).natAbs m.natAbs n.natAbs a✝ c)) = ash n.natAbs c
  --> ⊢ dp (m + n) ((m.natAbs + n.natAbs - (m + n).natAbs) / 2) (aBs.k m.natAbs a✝ + aBs.k n.natAbs c) (aBs.P (aBs.sh m.natAbs a✝) + aBs.P (aBs.sh n.natAbs c)) (aBs.B (aBs.sh m.natAbs a✝) + aBs.B (aBs.sh n.natAbs c)) x = dp (m + n) ((m.natAbs + n.natAbs - (m + n).natAbs) / 2) (ak m.natAbs a✝ + ak n.natAbs c) (aP (ash m.natAbs a✝) + aP (ash n.natAbs c)) (aB (ash m.natAbs a✝) + aB (ash n.natAbs c)) x
  · rfl
  --> ha : a✝ ∈ range (aNL m.natAbs)
  --> a : as1 (adp (m + n).natAbs (aDI (m + n).natAbs m.natAbs n.natAbs a✝ c)) = ash n.natAbs c
  --> b : as2 (adp (m + n).natAbs (aDI (m + n).natAbs m.natAbs n.natAbs a✝ c)) = ash m.natAbs a✝
  --> ⊢ dp (m + n) ((m.natAbs + n.natAbs - (m + n).natAbs) / 2) (aBs.k m.natAbs a✝ + aBs.k n.natAbs c) (aBs.P (aBs.sh m.natAbs a✝) + aBs.P (aBs.sh n.natAbs c)) (aBs.B (aBs.sh m.natAbs a✝) + aBs.B (aBs.sh n.natAbs c)) x = dp (m + n) ((m.natAbs + n.natAbs - (m + n).natAbs) / 2) (ak m.natAbs a✝ + ak n.natAbs c) (aP (ash n.natAbs c) + aP (ash m.natAbs a✝)) (aB (ash n.natAbs c) + aB (ash m.natAbs a✝)) x
  · rw [add_comm (aP _), add_comm (aB _)]; /-> ⊢ … = dp (m + n) … (ak m.natAbs a✝ + ak n.natAbs c) (aP (ash m.natAbs a✝) + aP (ash n.natAbs c)) (aB (ash m.natAbs a✝) + aB (ash n.natAbs c)) x -/ rfl
lemma aom_lt (F : Facts) {p} (h : p < aL) : aom p < amm+1 := by
  have := (F_ae1 F p h).1; unfold aom am; /-> this : au p < 2 * amm + 1  ⊢ au p - amm + (amm - au p) < amm + 1 -/ omega
lemma ae_cut (F : Facts) {p} (hp : p < aNN) {m : ℤ} (h : m.natAbs = aom p) : aBs.e m (ai p) = cmC (aNL (aom p)) (aCo p) (aBs.pr m) := by
  funext x; simp only [CB.e, h]
  --> x : Space
  --> ⊢ ∑ x_1 ∈ range (aBs.N (aom p)), ↑(aBs.C (aom p) (ai p) x_1) * aBs.pr m x_1 x = cmC (aNL (aom p)) (aCo p) (aBs.pr m) x
  refine (sum_subset (range_mono ((F_asz F).2.2.1 _ (aom_lt F (hp.trans_le (F_asz F).1)))) fun a h1 h2 => ?_).symm
  --> a : ℕ;  h1 : a ∈ range (aN (aom p));  h2 : a ∉ range (aNL (aom p))
  --> ⊢ ↑(aBs.C (aom p) (ai p) a) * aBs.pr m a x = 0
  have := (F_acz F p hp a (mem_range.1 h1)).resolve_left (by simpa using h2)
  --> this : aCo p a = 0
  exact mul_eq_zero_of_left (Complex.ofReal_eq_zero.2 this) _
lemma aE1_k (F : Facts) {p r q s} (hp : p < aNN) (hr : r < aNN) (hq : q < aNN) (hs : s < aNN) {a b c d : ℤ} (ha : a.natAbs = aom p) (hb : b.natAbs = aom r) (hc : c.natAbs = aom q) (hd : d.natAbs = aom s) :
    k4 aRk (aBs.e a (ai p)) (aBs.e b (ai r)) (aBs.e c (ai q)) (aBs.e d (ai s)) = ((if a+b+(c+d) = 0 then aE1 (a+b).natAbs p r q s else 0 : ℝ) : ℂ) := by
  have D (m a) : Dom (aBs.pr m a) := (prim_sm _ _ (aP_pos _) _).dom
  have o {p} (hp : p < aNN) := aom_lt F (hp.trans_le (F_asz F).1)
  --> o : ∀ {p : ℕ}, p < aNN → aom p < amm + 1
  rw [ae_cut F hp ha, ae_cut F hr hb, ae_cut F hq hc, ae_cut F hs hd, k4_sum (aRk_ker F) aRk_sy (D _) (D _) (D _) (D _)]
  --> ⊢ ∑ d_1 ∈ range (aNL (aom s)), ↑(aCo s d_1) * ∑ c_1 ∈ range (aNL (aom q)), ↑(aCo q c_1) * ∑ b_1 ∈ range (aNL (aom r)), ↑(aCo r b_1) * ∑ a_1 ∈ range (aNL (aom p)), ↑(aCo p a_1) * k4 aRk (aBs.pr a a_1) (aBs.pr b b_1) (aBs.pr c c_1) (aBs.pr d d_1) = …
  have e : ∀ x ∈ range (aNL (aom p)), ∀ y ∈ range (aNL (aom r)), ∀ z ∈ range (aNL (aom q)), ∀ w ∈ range (aNL (aom s)), k4 aRk (aBs.pr a x) (aBs.pr b y) (aBs.pr c z) (aBs.pr d w) =
      ((if a+b+(c+d) = 0 then aB2 (a+b).natAbs (aDI (a+b).natAbs (aom p) (aom r) x y) (aDI (c+d).natAbs (aom q) (aom s) z w) else 0 : ℝ) : ℂ) := fun x hx y hy z hz w hw => by
    --> x : ℕ;  hx : x ∈ range (aNL (aom p));  y : ℕ;  hy : y ∈ range (aNL (aom r));  z : ℕ
    --> hz : z ∈ range (aNL (aom q));  w : ℕ;  hw : w ∈ range (aNL (aom s))
    --> ⊢ k4 aRk (aBs.pr a x) (aBs.pr b y) (aBs.pr c z) (aBs.pr d w) = ↑(if a + b + (c + d) = 0 then aB2 (a + b).natAbs (aDI (a + b).natAbs (aom p) (aom r) x y) (aDI (c + d).natAbs (aom q) (aom s) z w) else 0)
    rw [k4, apr_mul F (ha ▸ o hp) (hb ▸ o hr) (ha ▸ hx) (hb ▸ hy), apr_mul F (hc ▸ o hq) (hd ▸ o hs) (hc ▸ hz) (hd ▸ hw), aB2_k F, ha, hb, hc, hd]
  rw [sum_q1 fun w hw => congrArg _ (sum_q1 fun z hz => congrArg _ (sum_q1 fun y hy => congrArg _ (sum_q1 fun x hx => congrArg _ (e x hx y hy z hz w hw))))]
  --> ⊢ ∑ z ∈ range (aNL (aom s)), ↑(aCo s z) * ∑ z_1 ∈ range (aNL (aom q)), ↑(aCo q z_1) * ∑ z_2 ∈ range (aNL (aom r)), ↑(aCo r z_2) * ∑ z_3 ∈ range (aNL (aom p)), ↑(aCo p z_3) * ↑(if a + b + (c + d) = 0 then aB2 (a + b).natAbs (aDI (a + b).natAbs (aom p) (aom r) z_3 z_2) (aDI (c + d).natAbs (aom q) (aom s) z_1 z) else 0) = …
  split_ifs
  --> h✝ : a + b + (c + d) = 0
  --> ⊢ ∑ x ∈ range (aNL (aom s)), ↑(aCo s x) * ∑ x_1 ∈ range (aNL (aom q)), ↑(aCo q x_1) * ∑ x_2 ∈ range (aNL (aom r)), ↑(aCo r x_2) * ∑ x_3 ∈ range (aNL (aom p)), ↑(aCo p x_3) * ↑(aB2 (a + b).natAbs (aDI (a + b).natAbs (aom p) (aom r) x_3 x_2) (aDI (c + d).natAbs (aom q) (aom s) x_1 x)) = ↑(aE1 (a + b).natAbs p r q s)
  · rw [show (c+d).natAbs = (a+b).natAbs by omega]
    --> ⊢ ∑ x ∈ range (aNL (aom s)), ↑(aCo s x) * ∑ x_1 ∈ range (aNL (aom q)), ↑(aCo q x_1) * ∑ x_2 ∈ range (aNL (aom r)), ↑(aCo r x_2) * ∑ x_3 ∈ range (aNL (aom p)), ↑(aCo p x_3) * ↑(aB2 (a + b).natAbs … (aDI (a + b).natAbs (aom q) (aom s) x_1 x)) = ↑(aE1 (a + b).natAbs p r q s)
    simp only [aE1, aH4_eq F, aH3_eq F, aH2_eq F, aH1_eq F, aH4_f, aH3_f, aH2_f, aH1_f, aCo, Complex.ofReal_sum, Complex.ofReal_mul]
  --> h✝ : ¬a + b + (c + d) = 0
  --> ⊢ ∑ x ∈ range (aNL (aom s)), ↑(aCo s x) * ∑ x ∈ range (aNL (aom q)), ↑(aCo q x) * ∑ x ∈ range (aNL (aom r)), ↑(aCo r x) * ∑ x ∈ range (aNL (aom p)), ↑(aCo p x) * ↑0 = ↑0
  · simp
def amz (p : ℕ) : ℤ := au p - amm
lemma amz_abs (p) : (amz p).natAbs = aom p := by unfold amz aom am; /-> ⊢ (↑(au p) - ↑amm).natAbs = au p - amm + (amm - au p) -/ omega
lemma amz_abs' (p) : (-amz p).natAbs = aom p := by rw [Int.natAbs_neg, amz_abs]
def aorb (p : ℕ) := aBs.e (amz p) (ai p)
def aorc (p : ℕ) := aBs.e (-amz p) (ai p)
lemma aorb_M {G A} (h : aBs.M G A) (p q) : G (fun x => conj (aorb p x)) (aorb q) = ((if au p = au q then A (aom p) (ai p) (ai q) else 0 : ℝ) : ℂ) := by
  simp only [aorb, CB.e_conj]; rw [h, amz_abs']; congr 2; unfold amz; apply propext; /-> ⊢ -(↑(au p) - ↑amm) + (↑(au q) - ↑amm) = 0 ↔ au p = au q -/ omega
def aON (F : Facts) : ON aL where
  e p := if p < aL then aorb p else fun _ => 0
  sm p := by split_ifs; /-> h✝ : p < aL  ⊢ Sm (aorb p) -/ exacts [CB.e_sm .., .zero]
  on p hp q := by
    --> ⊢ ∫ (y : Space), (starRingEnd ℂ) ((if p < aL then aorb p else fun x => 0) y) * (if q < aL then aorb q else fun x => 0) y = if p = q then 1 else 0
    by_cases hq : q < aL
    --> hq : q < aL
    · simp only [hp, hq, if_true]; refine (aorb_M aBs.M_ov p q).trans ?_
      --> ⊢ ↑(if au p = au q then aBs.tr aBs.Sp (aom p) (ai p) (ai q) else 0) = if p = q then 1 else 0
      have a := F_ae1 F p hp; have b := F_ae1 F q hq
      --> a : au p < 2 * amm + 1 ∧ ai p < an (am (au p)) ∧ aen (au p) (ai p) = p
      --> b : au q < 2 * amm + 1 ∧ ai q < an (am (au q)) ∧ aen (au q) (ai q) = q
      by_cases h : au p = au q
      --> h : au p = au q
      · rw [if_pos h, aOn F _ (aom_lt F hp) _ a.2.1 _ (by rw [aom, h]; /-> ⊢ ai q < aBs.n (am (au q)) -/ exact b.2.1)]
        --> ⊢ ↑(if ai p = ai q then 1 else 0) = if p = q then 1 else 0
        have : ai p = ai q ↔ p = q := ⟨fun e => by rw [← a.2.2, h, e, b.2.2], fun e => by rw [e]⟩
        simp only [this]; /-> ⊢ ↑(if p = q then 1 else 0) = if p = q then 1 else 0 -/ split_ifs <;> simp
      --> h : ¬au p = au q
      · rw [if_neg h, if_neg (by rintro rfl; exact h rfl)]; /-> ⊢ ↑0 = 0 -/ simp
    --> hq : ¬q < aL
    · simp [hq]; /-> ⊢ ¬p = q -/ omega
lemma aON_e (F : Facts) {p} (h : p < aL) : (aON F).e p = aorb p := if_pos h
section
variable (F : Facts) {p q r s : ℕ} (hp : p < aNN) (hq : q < aNN) (hr : r < aNN) (hs : s < aNN)
include F hp hq hr hs
lemma aER_k : k4 aRk (aorc p) (aorb r) (aorc q) (aorb s) = aER p q r s := by
  unfold aorb aorc aER aE2
  --> ⊢ k4 aRk (aBs.e (-amz p) (ai p)) (aBs.e (amz r) (ai r)) (aBs.e (-amz q) (ai q)) (aBs.e (amz s) (ai s)) = ↑(if au p + au q = au r + au s then if aky r ≤ aky p then if aky s ≤ aky q then aE1 (dd (au p) (au r)) p r q s else aE1 (dd (au p) (au r)) p r s q else if aky s ≤ aky q then aE1 (dd (au p) (au r)) r p q s else aE1 (dd (au p) (au r)) r p s q else 0)
  by_cases a : aky r ≤ aky p <;> by_cases b : aky s ≤ aky q <;> simp only [a, b, if_true, if_false]
  on_goal 2 => rw [k4_r]
  on_goal 3 => rw [k4_l]
  on_goal 4 => rw [k4_l, k4_r]
  --> a : aky r ≤ aky p;  b : aky s ≤ aky q
  --> ⊢ … = ↑(if au p + au q = au r + au s then aE1 (dd (au p) (au r)) p r q s else 0)
  all_goals
    rw [aE1_k F]
    · refine congrArg _ (if_congr (by unfold amz; omega) (congrArg (fun d => aE1 d _ _ _ _) (by unfold amz dd; omega)) rfl)
    all_goals first | assumption | exact amz_abs' _ | exact amz_abs _
lemma aER_E1 : aER p q r s = if au p + au q = au r + au s then aE1 (dd (au p) (au r)) p r q s else 0 := by
  apply Complex.ofReal_injective; rw [← aER_k F hp hq hr hs]
  --> ⊢ k4 aRk (aorc p) (aorb r) (aorc q) (aorb s) = ↑(if au p + au q = au r + au s then aE1 (dd (au p) (au r)) p r q s else 0)
  refine (aE1_k F hp hr hq hs (amz_abs' _) (amz_abs _) (amz_abs' _) (amz_abs _)).trans ?_
  --> ⊢ ↑(if -amz p + amz r + (-amz q + amz s) = 0 then aE1 (-amz p + amz r).natAbs p r q s else 0) = …
  exact congrArg _ (if_congr (by unfold amz; omega) (congrArg (fun d => aE1 d _ _ _ _) (by unfold amz dd; omega)) rfl)
lemma aER_swap : aER p q r s = aER q p s r := by
  apply Complex.ofReal_injective; rw [← aER_k F hp hq hr hs, ← aER_k F hq hp hs hr]; /-> ⊢ k4 aRk (aorc p) (aorb r) (aorc q) (aorb s) = k4 aRk (aorc q) (aorb s) (aorc p) (aorb r) -/ exact kR_swap aRk_sy ..
lemma aER_sym : aER p q r s = aER r s p q := by
  apply Complex.ofReal_injective; rw [← aER_k F hp hq hr hs, aER_E1 F hr hs hp hq, k4_l, k4_r]
  --> ⊢ k4 aRk (aorb r) (aorc p) (aorb s) (aorc q) = ↑(if au r + au s = au p + au q then aE1 (dd (au r) (au p)) r p s q else 0)
  refine (aE1_k F hr hp hs hq (amz_abs _) (amz_abs' _) (amz_abs _) (amz_abs' _)).trans ?_
  --> ⊢ ↑(if amz r + -amz p + (amz s + -amz q) = 0 then aE1 (amz r + -amz p).natAbs r p s q else 0) = …
  exact congrArg _ (if_congr (by unfold amz; omega) (congrArg (fun d => aE1 d _ _ _ _) (by unfold amz dd; omega)) rfl)
end
lemma aTwo (F : Facts) {N} (h : N ≤ aNN) : (aON F).Two N aRk fun I J => aER I.1 I.2 J.1 J.2 := by
  refine ⟨aRk_ker F, fun I hI J hJ => ?_⟩
  --> I : ℕ × ℕ;  hI : I ∈ sq2 N N;  J : ℕ × ℕ;  hJ : J ∈ sq2 N N
  --> ⊢ (kf (fun x y => ↑(aRk x y)) (fun x => (starRingEnd ℂ) ((aON F).e I.1 x) * (aON F).e J.1 x) fun x => (starRingEnd ℂ) ((aON F).e I.2 x) * (aON F).e J.2 x) = ↑((fun I J => aER I.1 I.2 J.1 J.2) I J)
  rw [mem2] at hI hJ; have := (F_asz F).1
  --> hI : I.1 < N ∧ I.2 < N;  hJ : J.1 < N ∧ J.2 < N;  this : aNN ≤ aL
  rw [← aER_k F, aON_e, aON_e, aON_e, aON_e]
  --> ⊢ (kf (fun x y => ↑(aRk x y)) (fun x => (starRingEnd ℂ) (aorb I.1 x) * aorb J.1 x) fun x => (starRingEnd ℂ) (aorb I.2 x) * aorb J.2 x) = k4 aRk (aorc I.1) (aorb J.1) (aorc I.2) (aorb J.2)
  · simp only [aorb, CB.e_conj]; /-> ⊢ (kf (fun x y => ↑(aRk x y)) (fun x => aBs.e (-amz I.1) (ai I.1) x * aBs.e (amz J.1) (ai J.1) x) fun x => aBs.e (-amz I.2) (ai I.2) x * aBs.e (amz J.2) (ai J.2) x) = k4 aRk (aorc I.1) (aBs.e (amz J.1) (ai J.1)) (aorc I.2) (aBs.e (amz J.2) (ai J.2)) -/ rfl
  --> ⊢ J.2 < aL
  all_goals omega
def bRk (x y : Space) : ℝ := gs brn brc bra ‖x-y‖
lemma bRk_sy (x y) : bRk x y = bRk y x := by simp only [bRk, norm_sub_rev]
lemma bRk_ker (F : Facts) : Ker bRk := ker_gs (F_bsz F).2.2.2
def bdpr (m : ℤ) (x : ℕ) := _root_.dp m (bds m.natAbs x) (bdk m.natAbs x) (bsp (bdp m.natAbs x)) (bsb (bdp m.natAbs x))
lemma bsp_pos (s) : 0 < bsp s := add_pos (bP_pos _) (bP_pos _)
lemma bB1_k (F : Facts) (m m' x y) : kR bRk (bdpr m x) (bdpr m' y) = ((if m + m' = 0 then bB1 m.natAbs x y else 0 : ℝ) : ℂ) := by
  simp only [kR, bRk, gs, Complex.ofReal_sum, Complex.ofReal_mul, bdpr]
  --> ⊢ kf (fun x y => ∑ x_1 ∈ range brn, ↑(brc x_1) * ↑(Real.exp (-bra x_1 * ‖x - y‖ ^ 2))) (dp m (bds m.natAbs x) (bdk m.natAbs x) (bsp (bdp m.natAbs x)) (bsb (bdp m.natAbs x))) (dp m' (bds m'.natAbs y) (bdk m'.natAbs y) (bsp (bdp m'.natAbs y)) (bsb (bdp m'.natAbs y))) = …
  have h (g) (hg : g ∈ range brn) : 0 ≤ bra g := (F_bsz F).2.2.2 g (mem_range.1 hg)
  rw [kf_sum (K := fun g x y => ((Real.exp (-bra g*‖x-y‖^2) : ℝ) : ℂ)) _ (fun g hg => (ker_exp (h g hg)).ofReal) _ (dp_dom _ _ _ (bsp_pos _) _) (dp_dom _ _ _ (bsp_pos _) _),
    sum_q1 fun g hg => congrArg _ (kf_dp _ _ _ _ _ _ (bsp_pos _) (bsp_pos _) (h g hg) _ _)]
  --> ⊢ ∑ z ∈ range brn, ↑(brc z) * ↑(if m + m' = 0 then T2 m.natAbs (bds m.natAbs x) (bds m'.natAbs y) (bsp (bdp m.natAbs x)) (bsp (bdp m'.natAbs y)) (bra z) * Z2 (bdk m.natAbs x) (bdk m'.natAbs y) (bsp (bdp m.natAbs x)) (bsb (bdp m.natAbs x)) (bsp (bdp m'.natAbs y)) (bsb (bdp m'.natAbs y)) (bra z) else 0) = …
  simp only [← Complex.ofReal_sum, ← Complex.ofReal_mul]; congr 1; split_ifs with e
  --> e : m + m' = 0
  --> ⊢ ∑ x_1 ∈ range brn, brc x_1 * (T2 m.natAbs (bds m.natAbs x) (bds m'.natAbs y) (bsp (bdp m.natAbs x)) (bsp (bdp m'.natAbs y)) (bra x_1) * Z2 (bdk m.natAbs x) (bdk m'.natAbs y) (bsp (bdp m.natAbs x)) (bsb (bdp m.natAbs x)) (bsp (bdp m'.natAbs y)) (bsb (bdp m'.natAbs y)) (bra x_1)) = bB1 m.natAbs x y
  · rw [show m'.natAbs = m.natAbs by omega, bB1_eq F, bB1_f, bB0]; refine sum_q1 fun g hg => ?_
    --> g : ℕ;  hg : g ∈ range brn  ⊢ (long)
    have a := h g hg; have b := bsp_pos (bdp m.natAbs x); have c := bsp_pos (bdp m.natAbs y)
    --> a : 0 ≤ bra g;  b : 0 < bsp (bdp m.natAbs x);  c : 0 < bsp (bdp m.natAbs y)  ⊢ (long)
    rw [← mul_assoc]; congr 1
    --> ⊢ brc g * T2 m.natAbs (bds m.natAbs x) (bds m.natAbs y) (bsp (bdp m.natAbs x)) (bsp (bdp m.natAbs y)) (bra g) = ∑ j ∈ range (bds m.natAbs y + 1), bTc m.natAbs y g j * bTt (bdp m.natAbs x) (bdp m.natAbs y) g (bds m.natAbs x + m.natAbs + (bds m.natAbs y - j))
    · simp only [T2, bTc_eq F, bTt_eq F, bTc_f, bTt_f, bsr, Tn_eq]; sumring
    --> ⊢ Z2 (bdk m.natAbs x) (bdk m.natAbs y) (bsp (bdp m.natAbs x)) (bsb (bdp m.natAbs x)) (bsp (bdp m.natAbs y)) (bsb (bdp m.natAbs y)) (bra g) = ∑ i ∈ range (bdk m.natAbs y + 1), bZc (bdp m.natAbs y) (bdk m.natAbs y) g i * bZt (bdp m.natAbs x) (bdp m.natAbs y) g (bdk m.natAbs x + (bdk m.natAbs y - i))
    · refine sum_q1 fun i _ => ?_
      --> i : ℕ;  x✝ : i ∈ range (bdk m.natAbs y + 1)  ⊢ (long)
      simp only [bZc_eq F, bZt_eq F, bZc_f, bZt_f, bsr]; rw [Zn_eq, Zn_eq] <;> positivity
  --> e : ¬m + m' = 0  ⊢ ∑ x ∈ range brn, brc x * 0 = 0
  · simp
lemma bB2_k (F : Facts) (m m' x y) : kR bRk (bdpr m x) (bdpr m' y) = ((if m + m' = 0 then bB2 m.natAbs x y else 0 : ℝ) : ℂ) := by
  rcases le_total x y with h | h
  --> h : x ≤ y
  · rw [kR_swap bRk_sy, bB1_k F, add_comm, bB2, max_eq_right h, min_eq_left h]; split_ifs
    --> h✝ : m + m' = 0  ⊢ ↑(bB1 m'.natAbs y x) = ↑(bB1 m.natAbs y x)
    · rw [show m'.natAbs = m.natAbs by omega]
    --> h✝ : ¬m + m' = 0  ⊢ ↑0 = ↑0
    · rfl
  --> h : y ≤ x
  · rw [bB1_k F, bB2, max_eq_left h, min_eq_right h]
lemma bpr_mul (F : Facts) {m n : ℤ} (hm : m.natAbs < bmm+1) (hn : n.natAbs < bmm+1) {a c} (ha : a ∈ range (bNL m.natAbs)) (hc : c ∈ range (bNL n.natAbs)) :
    (fun x => bBs.pr m a x * bBs.pr n c x) = bdpr (m+n) (bDI (m+n).natAbs m.natAbs n.natAbs a c) := by
  have h := F_bdi F _ hm _ hn (m+n).natAbs (by omega) a (by rw [bok, if_pos (by unfold dd; omega)]; exact mem_range.1 ha) c (mem_range.1 hc)
  --> h : bDK (m + n).natAbs (bDI (m + n).natAbs m.natAbs n.natAbs a c) ((m.natAbs + n.natAbs - (m + n).natAbs) / 2) (bk m.natAbs a + bk n.natAbs c) (bsh m.natAbs a) (bsh n.natAbs c) = 0
  unfold bDK at h; split_ifs at h with h'
  --> h : 0 = 0
  funext x; simp only [CB.pr, prim_mul, bdpr, bsp, bsb, h'.1, h'.2.1]
  --> x : Space  ⊢ (long)
  rcases h'.2.2 with ⟨a,b⟩ | ⟨a,b⟩ <;> rw [a,b]
  --> ha : a✝ ∈ range (bNL m.natAbs)
  --> a : bs1 (bdp (m + n).natAbs (bDI (m + n).natAbs m.natAbs n.natAbs a✝ c)) = bsh m.natAbs a✝
  --> b : bs2 (bdp (m + n).natAbs (bDI (m + n).natAbs m.natAbs n.natAbs a✝ c)) = bsh n.natAbs c
  --> ⊢ dp (m + n) ((m.natAbs + n.natAbs - (m + n).natAbs) / 2) (bBs.k m.natAbs a✝ + bBs.k n.natAbs c) (bBs.P (bBs.sh m.natAbs a✝) + bBs.P (bBs.sh n.natAbs c)) (bBs.B (bBs.sh m.natAbs a✝) + bBs.B (bBs.sh n.natAbs c)) x = dp (m + n) ((m.natAbs + n.natAbs - (m + n).natAbs) / 2) (bk m.natAbs a✝ + bk n.natAbs c) (bP (bsh m.natAbs a✝) + bP (bsh n.natAbs c)) (bB (bsh m.natAbs a✝) + bB (bsh n.natAbs c)) x
  · rfl
  --> ha : a✝ ∈ range (bNL m.natAbs)
  --> a : bs1 (bdp (m + n).natAbs (bDI (m + n).natAbs m.natAbs n.natAbs a✝ c)) = bsh n.natAbs c
  --> b : bs2 (bdp (m + n).natAbs (bDI (m + n).natAbs m.natAbs n.natAbs a✝ c)) = bsh m.natAbs a✝
  --> ⊢ dp (m + n) ((m.natAbs + n.natAbs - (m + n).natAbs) / 2) (bBs.k m.natAbs a✝ + bBs.k n.natAbs c) (bBs.P (bBs.sh m.natAbs a✝) + bBs.P (bBs.sh n.natAbs c)) (bBs.B (bBs.sh m.natAbs a✝) + bBs.B (bBs.sh n.natAbs c)) x = dp (m + n) ((m.natAbs + n.natAbs - (m + n).natAbs) / 2) (bk m.natAbs a✝ + bk n.natAbs c) (bP (bsh n.natAbs c) + bP (bsh m.natAbs a✝)) (bB (bsh n.natAbs c) + bB (bsh m.natAbs a✝)) x
  · rw [add_comm (bP _), add_comm (bB _)]; /-> ⊢ … = dp (m + n) … (bk m.natAbs a✝ + bk n.natAbs c) (bP (bsh m.natAbs a✝) + bP (bsh n.natAbs c)) (bB (bsh m.natAbs a✝) + bB (bsh n.natAbs c)) x -/ rfl
lemma bom_lt (F : Facts) {p} (h : p < bL) : bom p < bmm+1 := by
  have := (F_be1 F p h).1; unfold bom bm; /-> this : bu p < 2 * bmm + 1  ⊢ bu p - bmm + (bmm - bu p) < bmm + 1 -/ omega
lemma be_cut (F : Facts) {p} (hp : p < bNN) {m : ℤ} (h : m.natAbs = bom p) : bBs.e m (bi p) = cmC (bNL (bom p)) (bCo p) (bBs.pr m) := by
  funext x; simp only [CB.e, h]
  --> x : Space
  --> ⊢ ∑ x_1 ∈ range (bBs.N (bom p)), ↑(bBs.C (bom p) (bi p) x_1) * bBs.pr m x_1 x = cmC (bNL (bom p)) (bCo p) (bBs.pr m) x
  refine (sum_subset (range_mono ((F_bsz F).2.2.1 _ (bom_lt F (hp.trans_le (F_bsz F).1)))) fun a h1 h2 => ?_).symm
  --> a : ℕ;  h1 : a ∈ range (bN (bom p));  h2 : a ∉ range (bNL (bom p))
  --> ⊢ ↑(bBs.C (bom p) (bi p) a) * bBs.pr m a x = 0
  have := (F_bcz F p hp a (mem_range.1 h1)).resolve_left (by simpa using h2)
  --> this : bCo p a = 0
  exact mul_eq_zero_of_left (Complex.ofReal_eq_zero.2 this) _
lemma bE1_k (F : Facts) {p r q s} (hp : p < bNN) (hr : r < bNN) (hq : q < bNN) (hs : s < bNN) {a b c d : ℤ} (ha : a.natAbs = bom p) (hb : b.natAbs = bom r) (hc : c.natAbs = bom q) (hd : d.natAbs = bom s) :
    k4 bRk (bBs.e a (bi p)) (bBs.e b (bi r)) (bBs.e c (bi q)) (bBs.e d (bi s)) = ((if a+b+(c+d) = 0 then bE1 (a+b).natAbs p r q s else 0 : ℝ) : ℂ) := by
  have D (m a) : Dom (bBs.pr m a) := (prim_sm _ _ (bP_pos _) _).dom
  have o {p} (hp : p < bNN) := bom_lt F (hp.trans_le (F_bsz F).1)
  --> o : ∀ {p : ℕ}, p < bNN → bom p < bmm + 1
  rw [be_cut F hp ha, be_cut F hr hb, be_cut F hq hc, be_cut F hs hd, k4_sum (bRk_ker F) bRk_sy (D _) (D _) (D _) (D _)]
  --> ⊢ ∑ d_1 ∈ range (bNL (bom s)), ↑(bCo s d_1) * ∑ c_1 ∈ range (bNL (bom q)), ↑(bCo q c_1) * ∑ b_1 ∈ range (bNL (bom r)), ↑(bCo r b_1) * ∑ a_1 ∈ range (bNL (bom p)), ↑(bCo p a_1) * k4 bRk (bBs.pr a a_1) (bBs.pr b b_1) (bBs.pr c c_1) (bBs.pr d d_1) = …
  have e : ∀ x ∈ range (bNL (bom p)), ∀ y ∈ range (bNL (bom r)), ∀ z ∈ range (bNL (bom q)), ∀ w ∈ range (bNL (bom s)), k4 bRk (bBs.pr a x) (bBs.pr b y) (bBs.pr c z) (bBs.pr d w) =
      ((if a+b+(c+d) = 0 then bB2 (a+b).natAbs (bDI (a+b).natAbs (bom p) (bom r) x y) (bDI (c+d).natAbs (bom q) (bom s) z w) else 0 : ℝ) : ℂ) := fun x hx y hy z hz w hw => by
    --> x : ℕ;  hx : x ∈ range (bNL (bom p));  y : ℕ;  hy : y ∈ range (bNL (bom r));  z : ℕ
    --> hz : z ∈ range (bNL (bom q));  w : ℕ;  hw : w ∈ range (bNL (bom s))
    --> ⊢ k4 bRk (bBs.pr a x) (bBs.pr b y) (bBs.pr c z) (bBs.pr d w) = ↑(if a + b + (c + d) = 0 then bB2 (a + b).natAbs (bDI (a + b).natAbs (bom p) (bom r) x y) (bDI (c + d).natAbs (bom q) (bom s) z w) else 0)
    rw [k4, bpr_mul F (ha ▸ o hp) (hb ▸ o hr) (ha ▸ hx) (hb ▸ hy), bpr_mul F (hc ▸ o hq) (hd ▸ o hs) (hc ▸ hz) (hd ▸ hw), bB2_k F, ha, hb, hc, hd]
  rw [sum_q1 fun w hw => congrArg _ (sum_q1 fun z hz => congrArg _ (sum_q1 fun y hy => congrArg _ (sum_q1 fun x hx => congrArg _ (e x hx y hy z hz w hw))))]
  --> ⊢ ∑ z ∈ range (bNL (bom s)), ↑(bCo s z) * ∑ z_1 ∈ range (bNL (bom q)), ↑(bCo q z_1) * ∑ z_2 ∈ range (bNL (bom r)), ↑(bCo r z_2) * ∑ z_3 ∈ range (bNL (bom p)), ↑(bCo p z_3) * ↑(if a + b + (c + d) = 0 then bB2 (a + b).natAbs (bDI (a + b).natAbs (bom p) (bom r) z_3 z_2) (bDI (c + d).natAbs (bom q) (bom s) z_1 z) else 0) = …
  split_ifs
  --> h✝ : a + b + (c + d) = 0
  --> ⊢ ∑ x ∈ range (bNL (bom s)), ↑(bCo s x) * ∑ x_1 ∈ range (bNL (bom q)), ↑(bCo q x_1) * ∑ x_2 ∈ range (bNL (bom r)), ↑(bCo r x_2) * ∑ x_3 ∈ range (bNL (bom p)), ↑(bCo p x_3) * ↑(bB2 (a + b).natAbs (bDI (a + b).natAbs (bom p) (bom r) x_3 x_2) (bDI (c + d).natAbs (bom q) (bom s) x_1 x)) = ↑(bE1 (a + b).natAbs p r q s)
  · rw [show (c+d).natAbs = (a+b).natAbs by omega]
    --> ⊢ ∑ x ∈ range (bNL (bom s)), ↑(bCo s x) * ∑ x_1 ∈ range (bNL (bom q)), ↑(bCo q x_1) * ∑ x_2 ∈ range (bNL (bom r)), ↑(bCo r x_2) * ∑ x_3 ∈ range (bNL (bom p)), ↑(bCo p x_3) * ↑(bB2 (a + b).natAbs … (bDI (a + b).natAbs (bom q) (bom s) x_1 x)) = ↑(bE1 (a + b).natAbs p r q s)
    simp only [bE1, bH4_eq F, bH3_eq F, bH2_eq F, bH1_eq F, bH4_f, bH3_f, bH2_f, bH1_f, bCo, Complex.ofReal_sum, Complex.ofReal_mul]
  --> h✝ : ¬a + b + (c + d) = 0
  --> ⊢ ∑ x ∈ range (bNL (bom s)), ↑(bCo s x) * ∑ x ∈ range (bNL (bom q)), ↑(bCo q x) * ∑ x ∈ range (bNL (bom r)), ↑(bCo r x) * ∑ x ∈ range (bNL (bom p)), ↑(bCo p x) * ↑0 = ↑0
  · simp
def bmz (p : ℕ) : ℤ := bu p - bmm
lemma bmz_abs (p) : (bmz p).natAbs = bom p := by unfold bmz bom bm; /-> ⊢ (↑(bu p) - ↑bmm).natAbs = bu p - bmm + (bmm - bu p) -/ omega
lemma bmz_abs' (p) : (-bmz p).natAbs = bom p := by rw [Int.natAbs_neg, bmz_abs]
def borb (p : ℕ) := bBs.e (bmz p) (bi p)
def borc (p : ℕ) := bBs.e (-bmz p) (bi p)
lemma borb_M {G A} (h : bBs.M G A) (p q) : G (fun x => conj (borb p x)) (borb q) = ((if bu p = bu q then A (bom p) (bi p) (bi q) else 0 : ℝ) : ℂ) := by
  simp only [borb, CB.e_conj]; rw [h, bmz_abs']; congr 2; unfold bmz; apply propext; /-> ⊢ -(↑(bu p) - ↑bmm) + (↑(bu q) - ↑bmm) = 0 ↔ bu p = bu q -/ omega
def bON (F : Facts) : ON bL where
  e p := if p < bL then borb p else fun _ => 0
  sm p := by split_ifs; /-> h✝ : p < bL  ⊢ Sm (borb p) -/ exacts [CB.e_sm .., .zero]
  on p hp q := by
    --> ⊢ ∫ (y : Space), (starRingEnd ℂ) ((if p < bL then borb p else fun x => 0) y) * (if q < bL then borb q else fun x => 0) y = if p = q then 1 else 0
    by_cases hq : q < bL
    --> hq : q < bL
    · simp only [hp, hq, if_true]; refine (borb_M bBs.M_ov p q).trans ?_
      --> ⊢ ↑(if bu p = bu q then bBs.tr bBs.Sp (bom p) (bi p) (bi q) else 0) = if p = q then 1 else 0
      have a := F_be1 F p hp; have b := F_be1 F q hq
      --> a : bu p < 2 * bmm + 1 ∧ bi p < bn (bm (bu p)) ∧ ben (bu p) (bi p) = p
      --> b : bu q < 2 * bmm + 1 ∧ bi q < bn (bm (bu q)) ∧ ben (bu q) (bi q) = q
      by_cases h : bu p = bu q
      --> h : bu p = bu q
      · rw [if_pos h, bOn F _ (bom_lt F hp) _ a.2.1 _ (by rw [bom, h]; /-> ⊢ bi q < bBs.n (bm (bu q)) -/ exact b.2.1)]
        --> ⊢ ↑(if bi p = bi q then 1 else 0) = if p = q then 1 else 0
        have : bi p = bi q ↔ p = q := ⟨fun e => by rw [← a.2.2, h, e, b.2.2], fun e => by rw [e]⟩
        simp only [this]; split_ifs <;> simp
      --> h : ¬bu p = bu q
      · rw [if_neg h, if_neg (by rintro rfl; exact h rfl)]; simp
    --> hq : ¬q < bL
    · simp [hq]; omega
lemma bON_e (F : Facts) {p} (h : p < bL) : (bON F).e p = borb p := if_pos h
section
variable (F : Facts) {p q r s : ℕ} (hp : p < bNN) (hq : q < bNN) (hr : r < bNN) (hs : s < bNN)
include F hp hq hr hs
lemma bER_k : k4 bRk (borc p) (borb r) (borc q) (borb s) = bER p q r s := by
  unfold borb borc bER bE2
  --> ⊢ k4 bRk (bBs.e (-bmz p) (bi p)) (bBs.e (bmz r) (bi r)) (bBs.e (-bmz q) (bi q)) (bBs.e (bmz s) (bi s)) = ↑(if bu p + bu q = bu r + bu s then if bky r ≤ bky p then if bky s ≤ bky q then bE1 (dd (bu p) (bu r)) p r q s else bE1 (dd (bu p) (bu r)) p r s q else if bky s ≤ bky q then bE1 (dd (bu p) (bu r)) r p q s else bE1 (dd (bu p) (bu r)) r p s q else 0)
  by_cases a : bky r ≤ bky p <;> by_cases b : bky s ≤ bky q <;> simp only [a, b, if_true, if_false]
  on_goal 2 => rw [k4_r]
  on_goal 3 => rw [k4_l]
  on_goal 4 => rw [k4_l, k4_r]
  --> a : bky r ≤ bky p;  b : bky s ≤ bky q
  --> ⊢ … = ↑(if bu p + bu q = bu r + bu s then bE1 (dd (bu p) (bu r)) p r q s else 0)
  all_goals
    rw [bE1_k F]
    · refine congrArg _ (if_congr (by unfold bmz; omega) (congrArg (fun d => bE1 d _ _ _ _) (by unfold bmz dd; omega)) rfl)
    all_goals first | assumption | exact bmz_abs' _ | exact bmz_abs _
lemma bER_E1 : bER p q r s = if bu p + bu q = bu r + bu s then bE1 (dd (bu p) (bu r)) p r q s else 0 := by
  apply Complex.ofReal_injective; rw [← bER_k F hp hq hr hs]
  --> ⊢ k4 bRk (borc p) (borb r) (borc q) (borb s) = ↑(if bu p + bu q = bu r + bu s then bE1 (dd (bu p) (bu r)) p r q s else 0)
  refine (bE1_k F hp hr hq hs (bmz_abs' _) (bmz_abs _) (bmz_abs' _) (bmz_abs _)).trans ?_
  --> ⊢ ↑(if -bmz p + bmz r + (-bmz q + bmz s) = 0 then bE1 (-bmz p + bmz r).natAbs p r q s else 0) = …
  exact congrArg _ (if_congr (by unfold bmz; omega) (congrArg (fun d => bE1 d _ _ _ _) (by unfold bmz dd; omega)) rfl)
lemma bER_swap : bER p q r s = bER q p s r := by
  apply Complex.ofReal_injective; rw [← bER_k F hp hq hr hs, ← bER_k F hq hp hs hr]; /-> ⊢ k4 bRk (borc p) (borb r) (borc q) (borb s) = k4 bRk (borc q) (borb s) (borc p) (borb r) -/ exact kR_swap bRk_sy ..
lemma bER_sym : bER p q r s = bER r s p q := by
  apply Complex.ofReal_injective; rw [← bER_k F hp hq hr hs, bER_E1 F hr hs hp hq, k4_l, k4_r]
  --> ⊢ k4 bRk (borb r) (borc p) (borb s) (borc q) = ↑(if bu r + bu s = bu p + bu q then bE1 (dd (bu r) (bu p)) r p s q else 0)
  refine (bE1_k F hr hp hs hq (bmz_abs _) (bmz_abs' _) (bmz_abs _) (bmz_abs' _)).trans ?_
  --> ⊢ ↑(if bmz r + -bmz p + (bmz s + -bmz q) = 0 then bE1 (bmz r + -bmz p).natAbs r p s q else 0) = …
  exact congrArg _ (if_congr (by unfold bmz; omega) (congrArg (fun d => bE1 d _ _ _ _) (by unfold bmz dd; omega)) rfl)
end
lemma bTwo (F : Facts) {N} (h : N ≤ bNN) : (bON F).Two N bRk fun I J => bER I.1 I.2 J.1 J.2 := by
  refine ⟨bRk_ker F, fun I hI J hJ => ?_⟩
  --> I : ℕ × ℕ;  hI : I ∈ sq2 N N;  J : ℕ × ℕ;  hJ : J ∈ sq2 N N
  --> ⊢ (kf (fun x y => ↑(bRk x y)) (fun x => (starRingEnd ℂ) ((bON F).e I.1 x) * (bON F).e J.1 x) fun x => (starRingEnd ℂ) ((bON F).e I.2 x) * (bON F).e J.2 x) = ↑((fun I J => bER I.1 I.2 J.1 J.2) I J)
  rw [mem2] at hI hJ; have := (F_bsz F).1
  --> hI : I.1 < N ∧ I.2 < N;  hJ : J.1 < N ∧ J.2 < N;  this : bNN ≤ bL
  rw [← bER_k F, bON_e, bON_e, bON_e, bON_e]
  --> ⊢ (kf (fun x y => ↑(bRk x y)) (fun x => (starRingEnd ℂ) (borb I.1 x) * borb J.1 x) fun x => (starRingEnd ℂ) (borb I.2 x) * borb J.2 x) = k4 bRk (borc I.1) (borb J.1) (borc I.2) (borb J.2)
  · simp only [borb, CB.e_conj]; /-> ⊢ (kf (fun x y => ↑(bRk x y)) (fun x => bBs.e (-bmz I.1) (bi I.1) x * bBs.e (bmz J.1) (bi J.1) x) fun x => bBs.e (-bmz I.2) (bi I.2) x * bBs.e (bmz J.2) (bi J.2) x) = k4 bRk (borc I.1) (bBs.e (bmz J.1) (bi J.1)) (borc I.2) (bBs.e (bmz J.2) (bi J.2)) -/ rfl
  --> ⊢ J.2 < bL
  all_goals omega
lemma au_lt (F : Facts) {p} (h : p ∈ range aNN) : au p ∈ range (2*amm+1) := mem_range.2 (F_ae1 F p ((mem_range.1 h).trans_le (F_asz F).1)).1
lemma sum_fib {N n} {u : ℕ → ℕ} (h : ∀ {p}, p ∈ range N → u p ∈ range n) (c : ℕ → ℕ) (C z : ℕ → ℕ → ℝ) (w : ℕ) (G : ℕ → ℕ → ℕ → ℕ → ℝ) :
    ∑ x ∈ range n, ∑ y ∈ range n, (if w = x+y then ∑ a ∈ range (c x), ∑ b ∈ range (c y), (∑ r ∈ range N, if u r = x then C r a * ∑ s ∈ range N, (if u s = y then C s b * z r s else 0) else 0) * G x y a b else 0) =
    ∑ r ∈ range N, ∑ s ∈ range N, dl w (u r + u s) * ∑ a ∈ range (c (u r)), ∑ b ∈ range (c (u s)), C r a * C s b * z r s * G (u r) (u s) a b := by
  have d (a b : ℕ) (x : ℝ) : (if a = b then x else 0) = dl a b * x := by simp [dl]
  trans ∑ r ∈ range N, ∑ s ∈ range N, ∑ x ∈ range n, dl (u r) x * ∑ y ∈ range n, dl (u s) y * (dl w (x+y) * ∑ a ∈ range (c x), ∑ b ∈ range (c y), C r a * C s b * z r s * G x y a b)
  --> ⊢ … = ∑ r ∈ range N, ∑ s ∈ range N, ∑ x ∈ range n, dl (u r) x * ∑ y ∈ range n, dl (u s) y * (dl w (x + y) * ∑ a ∈ range (c x), ∑ b ∈ range (c y), C r a * C s b * z r s * G x y a b)
  · symm; simp only [d]; /-> ⊢ … = ∑ x ∈ range n, ∑ x_1 ∈ range n, dl w (x + x_1) * ∑ x_2 ∈ range (c x), ∑ x_3 ∈ range (c x_1), (∑ x_4 ∈ range N, dl (u x_4) x * (C x_4 x_2 * ∑ x ∈ range N, dl (u x) x_1 * (C x x_3 * z x_4 x))) * G x x_1 x_2 x_3 -/ sumring
  --> ⊢ ∑ r ∈ range N, ∑ s ∈ range N, ∑ x ∈ range n, dl (u r) x * ∑ y ∈ range n, dl (u s) y * (dl w (x + y) * ∑ a ∈ range (c x), ∑ b ∈ range (c y), C r a * C s b * z r s * G x y a b) = …
  · refine sum_q1 fun r hr => sum_q1 fun s hs => ?_
    --> r : ℕ;  hr : r ∈ range N;  s : ℕ;  hs : s ∈ range N
    --> ⊢ ∑ x ∈ range n, dl (u r) x * ∑ y ∈ range n, dl (u s) y * (dl w (x + y) * ∑ a ∈ range (c x), ∑ b ∈ range (c y), C r a * C s b * z r s * G x y a b) = dl w (u r + u s) * ∑ a ∈ range (c (u r)), ∑ b ∈ range (c (u s)), C r a * C s b * z r s * G (u r) (u s) a b
    simp only [← d, sum_ite_eq, h hr, h hs, if_true]
lemma RZ5_sum (F : Facts) (k l) {p q} (hp : p < aNN) (hq : q < aNN) : RZ5 k l p q = ∑ r ∈ range aNN, ∑ s ∈ range aNN, ze k l r s * aER p q r s := by
  simp only [RZ5_eq F, RZ4_eq F, RZ3_eq F, RZ2_eq F, RZ1_eq F, RZ5_f, RZ4_f, RZ3_f, RZ2_f, RZ1_f, RZi, sum_fib (au_lt F) (fun x => aNL (am x))]
  --> ⊢ ∑ x ∈ range (aNL (aom q)), aCo q x * ∑ x_1 ∈ range (aNL (aom p)), aCo p x_1 * ∑ r ∈ range aNN, ∑ s ∈ range aNN, dl (au p + au q) (au r + au s) * ∑ a ∈ range (aNL (am (au r))), ∑ b ∈ range (aNL (am (au s))), aCo r a * aCo s b * ze k l r s * aB2 (dd (au p) (au r)) (aDI (dd (au p) (au r)) (am (au p)) (am (au r)) x_1 a) (aDI (dd (au p) (au r)) (am (au q)) (am (au s)) x b) = …
  simp only [mul_sum]; refine sum_q3 fun r hr => sum_q3 fun s hs => ?_
  --> r : ℕ;  hr : r ∈ range aNN;  s : ℕ;  hs : s ∈ range aNN
  --> ⊢ ∑ a ∈ range (aNL (aom q)), ∑ b ∈ range (aNL (aom p)), ∑ x ∈ range (aNL (am (au r))), ∑ i ∈ range (aNL (am (au s))), aCo q a * (aCo p b * (dl (au p + au q) (au r + au s) * (aCo r x * aCo s i * ze k l r s * aB2 (dd (au p) (au r)) (aDI (dd (au p) (au r)) (am (au p)) (am (au r)) b x) (aDI (dd (au p) (au r)) (am (au q)) (am (au s)) a i)))) = ze k l r s * aER p q r s
  rw [aER_E1 F hp hq (mem_range.1 hr) (mem_range.1 hs), dl]; split_ifs
  --> h✝ : au p + au q = au r + au s
  --> ⊢ ∑ x ∈ range (aNL (aom q)), ∑ x_1 ∈ range (aNL (aom p)), ∑ x_2 ∈ range (aNL (am (au r))), ∑ x_3 ∈ range (aNL (am (au s))), aCo q x * (aCo p x_1 * (1 * (aCo r x_2 * aCo s x_3 * ze k l r s * aB2 (dd (au p) (au r)) (aDI (dd (au p) (au r)) (am (au p)) (am (au r)) x_1 x_2) (aDI (dd (au p) (au r)) (am (au q)) (am (au s)) x x_3)))) = ze k l r s * aE1 (dd (au p) (au r)) p r q s
  · simp only [aE1, aH4_eq F, aH3_eq F, aH2_eq F, aH1_eq F, aH4_f, aH3_f, aH2_f, aH1_f, aCo, aom]; sumring
  --> h✝ : ¬au p + au q = au r + au s
  --> ⊢ ∑ x ∈ range (aNL (aom q)), ∑ x_1 ∈ range (aNL (aom p)), ∑ x_2 ∈ range (aNL (am (au r))), ∑ x_3 ∈ range (aNL (am (au s))), aCo q x * (aCo p x_1 * (0 * (aCo r x_2 * aCo s x_3 * ze k l r s * aB2 (dd (au p) (au r)) (aDI (dd (au p) (au r)) (am (au p)) (am (au r)) x_1 x_2) (aDI (dd (au p) (au r)) (am (au q)) (am (au s)) x x_3)))) = ze k l r s * 0
  · simp
lemma ze_swap (k l r s) : ze k l r s = ze l k s r := if_congr (by omega) (add_comm ..) rfl
lemma RZ_sum (F : Facts) (k l) {p q} (hp : p < aNN) (hq : q < aNN) : RZ k l p q = ∑ J ∈ sq2 aNN aNN, ze k l J.1 J.2 * aER p q J.1 J.2 := by
  rw [RZ, sum_product]; split_ifs with h
  --> h : au p + au q = au k + au l;  h✝ : k ≤ l
  --> ⊢ RZ5 k l p q = ∑ x ∈ range aNN, ∑ y ∈ range aNN, ze k l (x, y).1 (x, y).2 * aER p q (x, y).1 (x, y).2
  · exact RZ5_sum F k l hp hq
  --> h : au p + au q = au k + au l;  h✝ : ¬k ≤ l
  --> ⊢ RZ5 l k q p = ∑ x ∈ range aNN, ∑ y ∈ range aNN, ze k l (x, y).1 (x, y).2 * aER p q (x, y).1 (x, y).2
  · rw [RZ5_sum F l k hq hp]; refine sum_q2 fun r hr => sum_q1 fun s hs => ?_
    --> r : ℕ;  hr : r ∈ range aNN;  s : ℕ;  hs : s ∈ range aNN
    --> ⊢ ze l k s r * aER q p s r = ze k l (r, s).1 (r, s).2 * aER p q (r, s).1 (r, s).2
    rw [ze_swap, aER_swap F hp hq (mem_range.1 hr) (mem_range.1 hs)]
  --> h : ¬au p + au q = au k + au l
  --> ⊢ 0 = ∑ x ∈ range aNN, ∑ y ∈ range aNN, ze k l (x, y).1 (x, y).2 * aER p q (x, y).1 (x, y).2
  · refine (sum_eq_zero fun r _ => sum_eq_zero fun s _ => ?_).symm
    --> r : ℕ;  x✝¹ : r ∈ range aNN;  s : ℕ;  x✝ : s ∈ range aNN
    --> ⊢ ze k l (r, s).1 (r, s).2 * aER p q (r, s).1 (r, s).2 = 0
    by_cases e : au r + au s = au k + au l
    --> e : au r + au s = au k + au l
    · exact mul_eq_zero_of_right _ (if_neg (by dsimp only; /-> ⊢ ¬au p + au q = au r + au s -/ omega))
    --> e : ¬au r + au s = au k + au l
    · exact mul_eq_zero_of_left (if_neg e) _
end Numerics
end
end

/-! ## Num3 -/
section
noncomputable section
open Finset

lemma Baz_low {ι : Type} (S : Finset ι) (f φ : ι → ℕ × ℕ → ℝ) (N) (R g : ℕ → ℕ → ℕ → ℕ → ℝ) :
    Baz N N (fun I J => ∑ a ∈ S, f a I * φ a J) (fun I J => R I.1 I.2 J.1 J.2) g = 2 * ∑ a ∈ S, BB N g (f a) (φ a) - ∑ a ∈ S, ∑ b ∈ S, BB N R (f a) (f b) * BB N g (φ a) (φ b) := by
  simp only [Baz, BB_ap]; generalize sq2 N N = T; termwise
  --> T : Finset (ℕ × ℕ)
  --> ⊢ 2 * ∑ x ∈ T, ∑ x_1 ∈ T, (∑ a ∈ S, f a x * φ a x_1) * g x.1 x.2 x_1.1 x_1.2 = 2 * ∑ a ∈ S, ∑ I ∈ T, ∑ J ∈ T, f a I * φ a J * g I.1 I.2 J.1 J.2
  · sumring
  --> T : Finset (ℕ × ℕ)
  --> ⊢ ∑ x ∈ T, ∑ x_1 ∈ T, R x.1 x.2 x_1.1 x_1.2 * ∑ x_2 ∈ T, (∑ a ∈ S, f a x_1 * φ a x_2) * ∑ x_3 ∈ T, (∑ a ∈ S, f a x * φ a x_3) * g x_3.1 x_3.2 x_2.1 x_2.2 = ∑ a ∈ S, ∑ b ∈ S, (∑ I ∈ T, ∑ J ∈ T, f a I * f b J * R I.1 I.2 J.1 J.2) * ∑ I ∈ T, ∑ J ∈ T, φ a I * φ b J * g I.1 I.2 J.1 J.2
  · trans ∑ I ∈ T, ∑ I' ∈ T, ∑ a ∈ S, ∑ b ∈ S, f a I * f b I' * R I.1 I.2 I'.1 I'.2 * ∑ J ∈ T, ∑ J' ∈ T, φ a J * φ b J' * g J.1 J.2 J'.1 J'.2
    --> ⊢ … = ∑ I ∈ T, ∑ I' ∈ T, ∑ a ∈ S, ∑ b ∈ S, f a I * f b I' * R I.1 I.2 I'.1 I'.2 * ∑ J ∈ T, ∑ J' ∈ T, φ a J * φ b J' * g J.1 J.2 J'.1 J'.2
    · sumring
    --> ⊢ ∑ I ∈ T, ∑ I' ∈ T, ∑ a ∈ S, ∑ b ∈ S, f a I * f b I' * R I.1 I.2 I'.1 I'.2 * ∑ J ∈ T, ∑ J' ∈ T, φ a J * φ b J' * g J.1 J.2 J'.1 J'.2 = …
    · simp only [sum_mul]; /-> ⊢ … = ∑ x ∈ S, ∑ x_1 ∈ S, ∑ x_2 ∈ T, ∑ i ∈ T, f x x_2 * f x_1 i * R x_2.1 x_2.2 i.1 i.2 * ∑ I ∈ T, ∑ J ∈ T, φ x I * φ x_1 J * g I.1 I.2 J.1 J.2 -/ sumperm
lemma Baz_pin (N) {X R : ℕ × ℕ → ℕ × ℕ → ℝ} {g g' : ℕ → ℕ → ℕ → ℕ → ℝ} (l : ℕ × ℕ → ℕ) (hX : ∀ I J, l I ≠ l J → X I J = 0) (hR : ∀ I J, l I ≠ l J → R I J = 0)
    (h : ∀ I ∈ sq2 N N, ∀ J ∈ sq2 N N, l I = l J → g I.1 I.2 J.1 J.2 = g' I.1 I.2 J.1 J.2) : Baz N N X R g = Baz N N X R g' := by
  have k {a b : ℕ} {x y z : ℝ} (h : a ≠ b → x = 0) (h' : a = b → y = z) : x * y = x * z := by by_cases e : a = b <;> simp_all
  unfold Baz; congr 1
  --> ⊢ 2 * ∑ I ∈ sq2 N N, ∑ J ∈ sq2 N N, X I J * g I.1 I.2 J.1 J.2 = 2 * ∑ I ∈ sq2 N N, ∑ J ∈ sq2 N N, X I J * g' I.1 I.2 J.1 J.2
  · congr 1; /-> ⊢ ∑ I ∈ sq2 N N, ∑ J ∈ sq2 N N, X I J * g I.1 I.2 J.1 J.2 = ∑ I ∈ sq2 N N, ∑ J ∈ sq2 N N, X I J * g' I.1 I.2 J.1 J.2 -/ exact sum_q1 fun I hI => sum_q1 fun J hJ => k (hX I J) (h I hI J hJ)
  --> ⊢ ∑ I ∈ sq2 N N, ∑ I' ∈ sq2 N N, R I I' * ∑ J' ∈ sq2 N N, X I' J' * ∑ J ∈ sq2 N N, X I J * g J.1 J.2 J'.1 J'.2 = ∑ I ∈ sq2 N N, ∑ I' ∈ sq2 N N, R I I' * ∑ J' ∈ sq2 N N, X I' J' * ∑ J ∈ sq2 N N, X I J * g' J.1 J.2 J'.1 J'.2
  · exact sum_q1 fun I _ => sum_q1 fun I' _ => k (hR I I') fun _ => sum_q1 fun J' h' => k (hX I' J') fun _ => sum_q1 fun J hJ => k (hX I J) fun _ => h J hJ J' h' (by omega)

namespace Numerics
def Hd (b i : ℕ) (x : ℕ → ℕ → ℝ) : ℝ := x (pp b i) (pq b i) + psg b * x (pq b i) (pp b i)
def HH (K : ℕ → ℕ → ℕ → ℕ → ℝ) (b i c j : ℕ) : ℝ := Hd b i fun p q => Hd c j (K p q)
def phi (b i : ℕ) : ℕ × ℕ → ℝ := de (pp b i) (pq b i) + psg b • de (pq b i) (pp b i)
def fX (b j : ℕ) : ℕ × ℕ → ℝ := ∑ i ∈ range (pc b), Xb b j i • phi b i
def fZ (K I : ℕ × ℕ) : ℝ := ze K.1 K.2 I.1 I.2
def XS : Finset ((_ : ℕ) × ℕ ⊕ ℕ × ℕ) := ((range pn).sigma fun b => range (pc b)).disjSum (sq2 no no)
def XF (I J : ℕ × ℕ) : ℝ := ∑ a ∈ XS, Sum.elim (fun a => fX a.1 a.2) fZ a I * Sum.elim (fun a => phi a.1 a.2) (fun K => de K.1 K.2) a J
lemma phi_z (F : Facts) {b i} (hb : b < pn) (hi : i < pc b) {I : ℕ × ℕ} (h : au I.1 + au I.2 ≠ b/2) : phi b i I = 0 := by
  have := (F_p2 F b hb i hi).2.2.1; unfold pl at this
  --> this : (2 * (au (pp b i) + au (pq b i)) + if pp b i ≤ pq b i then 0 else 1) = b
  simp only [phi, de, Pi.add_apply, Pi.smul_apply]; rw [if_neg, if_neg]; /-> ⊢ 0 + psg b • 0 = 0 -/ simp
  --> ⊢ ¬I = (pq b i, pp b i)
  all_goals rintro rfl; dsimp only at h; split_ifs at this <;> omega
lemma XF_z (F : Facts) (I J : ℕ × ℕ) (h : au I.1 + au I.2 ≠ au J.1 + au J.2) : XF I J = 0 := by
  refine sum_eq_zero ?_; rintro (⟨b,j⟩ | K) ha
  --> b j : ℕ;  ha : Sum.inl ⟨b, j⟩ ∈ XS
  --> ⊢ Sum.elim (fun a => fX a.fst a.snd) fZ (Sum.inl ⟨b, j⟩) I * Sum.elim (fun a => phi a.fst a.snd) (fun K => de K.1 K.2) (Sum.inl ⟨b, j⟩) J = 0
  · simp only [XS, inl_mem_disjSum, mem_sigma, mem_range] at ha
    --> ha : b < pn ∧ j < pc b
    by_cases e : au J.1 + au J.2 = b/2
    --> e : au J.1 + au J.2 = b / 2
    · refine mul_eq_zero_of_left ?_ _
      --> ⊢ Sum.elim (fun a => fX a.fst a.snd) fZ (Sum.inl ⟨b, j⟩) I = 0
      simp only [Sum.elim_inl, fX, Finset.sum_apply]
      --> ⊢ ∑ c ∈ range (pc b), (Xb b j c • phi b c) I = 0
      exact sum_eq_zero fun i hi => by simp [phi_z F ha.1 (mem_range.1 hi) (I := I) (by omega)]
    --> e : ¬au J.1 + au J.2 = b / 2
    · exact mul_eq_zero_of_right _ (phi_z F ha.1 ha.2 e)
  --> K : ℕ × ℕ;  ha : Sum.inr K ∈ XS
  --> ⊢ Sum.elim (fun a => fX a.fst a.snd) fZ (Sum.inr K) I * Sum.elim (fun a => phi a.fst a.snd) (fun K => de K.1 K.2) (Sum.inr K) J = 0
  · by_cases e : J = K
    --> e : J = K
    · subst e; /-> ha : Sum.inr J ∈ XS  ⊢ Sum.elim (fun a => fX a.fst a.snd) fZ (Sum.inr J) I * Sum.elim (fun a => phi a.fst a.snd) (fun K => de K.1 K.2) (Sum.inr J) J = 0 -/ exact mul_eq_zero_of_left (if_neg h) _
    --> e : ¬J = K
    · exact mul_eq_zero_of_right _ (if_neg e)
lemma sum_Hd (F : Facts) (x y : ℕ → ℕ → ℝ) : ∑ I ∈ sq2 nM nM, x I.1 I.2 * y I.1 I.2 = ∑ b ∈ range pn, ∑ i ∈ range (pc b), pw b i * Hd b i x * Hd b i y := by
  rw [sum_had, sum_enum _ pn pc (fun I => pl I.1 I.2) (fun I => px I.1 I.2) (fun b i => (pp b i, pq b i))
    (fun I h => by simp [F_p1 F _ (mem2.1 h).1 _ (mem2.1 h).2]) (fun b hb i hi => by simp [F_p2 F b hb i hi])]
  --> ⊢ ∑ b ∈ range pn, ∑ i ∈ range (pc b), (if (pp b i, pq b i).1 = (pp b i, pq b i).2 then 0.25 else 0.5) * (x (pp b i, pq b i).1 (pp b i, pq b i).2 + (if (pp b i, pq b i).1 ≤ (pp b i, pq b i).2 then 1 else -1) * x (pp b i, pq b i).2 (pp b i, pq b i).1) * (y (pp b i, pq b i).1 (pp b i, pq b i).2 + (if (pp b i, pq b i).1 ≤ (pp b i, pq b i).2 then 1 else -1) * y (pp b i, pq b i).2 (pp b i, pq b i).1) = …
  refine sum_q1 fun b hb => sum_q1 fun i hi => ?_
  --> b : ℕ;  hb : b ∈ range pn;  i : ℕ;  hi : i ∈ range (pc b)  ⊢ … = pw b i * Hd b i x * Hd b i y
  have := (F_p2 F b (mem_range.1 hb) i (mem_range.1 hi)).2.2.1; unfold pl at this
  --> this : (2 * (au (pp b i) + au (pq b i)) + if pp b i ≤ pq b i then 0 else 1) = b
  have e : psg b = if pp b i ≤ pq b i then 1 else -1 := if_congr (by split_ifs at this <;> omega) rfl rfl
  simp only [Hd, e]; /-> ⊢ (if pp b i = pq b i then 0.25 else 0.5) * (x (pp b i) (pq b i) + (if pp b i ≤ pq b i then 1 else -1) * x (pq b i) (pp b i)) * (y (pp b i) (pq b i) + (if pp b i ≤ pq b i then 1 else -1) * y (pq b i) (pp b i)) = pw b i * (x (pp b i) (pq b i) + (if pp b i ≤ pq b i then 1 else -1) * x (pq b i) (pp b i)) * (y (pp b i) (pq b i) + (if pp b i ≤ pq b i then 1 else -1) * y (pq b i) (pp b i)) -/ congr 2 <;> (unfold pw; split_ifs <;> norm_num)
lemma pp_lt (F : Facts) {b i} (hb : b ∈ range pn) (hi : i ∈ range (pc b)) : pp b i < aNN ∧ pq b i < aNN := by
  have := F_p2 F b (mem_range.1 hb) i (mem_range.1 hi); have := (F_te F).2.1; /-> this✝ : pp b i < nM ∧ pq b i < nM ∧ pl (pp b i) (pq b i) = b ∧ px (pp b i) (pq b i) = i;  this : nM ≤ aNN -/ omega
lemma BB_phi (F : Facts) (K) {b i c j} (hb : b ∈ range pn) (hi : i ∈ range (pc b)) (hc : c ∈ range pn) (hj : j ∈ range (pc c)) : BB aNN K (phi b i) (phi c j) = HH K b i c j := by
  obtain ⟨h1,h2⟩ := pp_lt F hb hi; obtain ⟨h3,h4⟩ := pp_lt F hc hj
  --> h1 : pp b i < aNN;  h2 : pq b i < aNN;  h3 : pp c j < aNN;  h4 : pq c j < aNN
  simp only [phi, map_add, map_smul, LinearMap.add_apply, LinearMap.smul_apply, smul_eq_mul, BB_de, h1, h2, h3, h4, HH, Hd]; /-> ⊢ K (pp b i) (pq b i) (pp c j) (pq c j) + psg b * K (pq b i) (pp b i) (pp c j) (pq c j) + psg c * (K (pp b i) (pq b i) (pq c j) (pp c j) + psg b * K (pq b i) (pp b i) (pq c j) (pp c j)) = K (pp b i) (pq b i) (pp c j) (pq c j) + psg c * K (pp b i) (pq b i) (pq c j) (pp c j) + psg b * (K (pq b i) (pp b i) (pp c j) (pq c j) + psg c * K (pq b i) (pp b i) (pq c j) (pp c j)) -/ ring
lemma BB_fX (K b j y) : BB aNN K (fX b j) y = ∑ i ∈ range (pc b), Xb b j i * BB aNN K (phi b i) y := by simp [fX]
lemma BB_XX (F : Facts) {b} (hb : b ∈ range pn) (i j) : BB aNN aER (fX b i) (fX b j) = XX b (max i j) (min i j) := by
  have e (i j) : BB aNN aER (fX b i) (fX b j) = XX b i j := by
    rw [BB_fX, XX_eq F]; refine sum_q1 fun k hk => congrArg _ ?_
    --> k : ℕ;  hk : k ∈ range (pc b)  ⊢ ((BB aNN aER) (phi b k)) (fX b j) = RX b j k
    rw [fX, map_sum, RX_eq F]; refine sum_q1 fun l hl => ?_
    --> l : ℕ;  hl : l ∈ range (pc b)  ⊢ ((BB aNN aER) (phi b k)) (Xb b j l • phi b l) = Xb b j l * Rb b k l
    rw [map_smul, BB_phi F _ hb hk hb hl, Rb_eq F]; /-> ⊢ Xb b j l • HH aER b k b l = Xb b j l * Rb_f b k l -/ rfl
  rcases le_total i j with h | h
  --> h : i ≤ j
  · rw [BB_sym (aER_sym F), e, max_eq_right h, min_eq_left h]
  --> h : j ≤ i
  · rw [e, max_eq_left h, min_eq_right h]
lemma BB_XZ (F : Facts) {b} (hb : b ∈ range pn) (i) (K : ℕ × ℕ) : XZ b i K.1 K.2 = if K.1 < no ∧ K.2 < no then BB aNN aER (fX b i) (fZ K) else 0 := by
  refine if_congr .rfl ?_ rfl
  --> ⊢ ∑ i_1 ∈ range (pc b), Xb b i i_1 * (RZ K.1 K.2 (pp b i_1) (pq b i_1) + psg b * RZ K.1 K.2 (pq b i_1) (pp b i_1)) = ((BB aNN aER) (fX b i)) (fZ K)
  rw [BB_fX]; refine sum_q1 fun j hj => congrArg _ ?_
  --> j : ℕ;  hj : j ∈ range (pc b)
  --> ⊢ RZ K.1 K.2 (pp b j) (pq b j) + psg b * RZ K.1 K.2 (pq b j) (pp b j) = ((BB aNN aER) (phi b j)) (fZ K)
  obtain ⟨h1,h2⟩ := pp_lt F hb hj
  --> h1 : pp b j < aNN;  h2 : pq b j < aNN
  simp only [phi, map_add, map_smul, LinearMap.add_apply, LinearMap.smul_apply, smul_eq_mul, BB_l, h1, h2, RZ_sum F, fZ]
lemma Ym_gram (F : Facts) (c) : ∃ (κ : Type) (S : Finset κ) (f : κ → ℕ × ℕ → ℝ), ∀ p q r s, Ym c p q r s = ∑ a ∈ S, f a (p,q) * f a (r,s) := by
  refine ⟨_, (sq2 (yt c) 1000).sigma fun x => range (yr (yb x.2)), fun a I => if yl c a.1.1 I.1 I.2 = a.1.2 then ys c a.1.1 I.1 I.2 * GF (yb a.1.2) (yp c a.1.1 I.1 I.2) a.2 else 0, fun p q r s => ?_⟩
  --> p q r s : ℕ
  --> ⊢ Ym c p q r s = ∑ a ∈ (sq2 (yt c) 1000).sigma fun x => range (yr (yb x.2)), (fun a I => if yl c a.fst.1 I.1 I.2 = a.fst.2 then ys c a.fst.1 I.1 I.2 * GF (yb a.fst.2) (yp c a.fst.1 I.1 I.2) a.snd else 0) a (p, q) * (fun a I => if yl c a.fst.1 I.1 I.2 = a.fst.2 then ys c a.fst.1 I.1 I.2 * GF (yb a.fst.2) (yp c a.fst.1 I.1 I.2) a.snd else 0) a (r, s)
  have e (b i j) : GS b i j = ∑ r ∈ range (yr b), GF b i r * GF b j r := by
    rw [GS, GY_eq F, GY_f]; /-> ⊢ ∑ r ∈ range (yr b), GF b (max i j) r * GF b (min i j) r = ∑ r ∈ range (yr b), GF b i r * GF b j r -/ rcases le_total i j with h | h <;> simp [h, mul_comm]
  rw [sum_sigma, sum_product]; refine sum_q1 fun t _ => ?_
  --> t : ℕ;  x✝ : t ∈ range (yt c)
  --> ⊢ (if yl c t p q < 1000 ∧ yl c t r s = yl c t p q then ys c t p q * ys c t r s * GS (yb (yl c t p q)) (yp c t p q) (yp c t r s) else 0) = ∑ y ∈ range 1000, ∑ s_1 ∈ range (yr (yb (t, y).2)), … ⟨(t, y), s_1⟩ (p, q) * … ⟨(t, y), s_1⟩ (r, s)
  simp only [ite_mul, zero_mul, sum_ite_irrel, sum_const_zero, sum_ite_eq, mem_range, ite_and, e]
  split_ifs
  --> h✝¹ : yl c t p q < 1000;  h✝ : yl c t r s = yl c t p q
  --> ⊢ ys c t p q * ys c t r s * ∑ r_1 ∈ range (yr (yb (yl c t p q))), GF (yb (yl c t p q)) (yp c t p q) r_1 * GF (yb (yl c t p q)) (yp c t r s) r_1 = ∑ x ∈ range (yr (yb (yl c t p q))), ys c t p q * GF (yb (yl c t p q)) (yp c t p q) x * (ys c t r s * GF (yb (yl c t p q)) (yp c t r s) x)
  · sumring
  --> h✝¹ : yl c t p q < 1000;  h✝ : ¬yl c t r s = yl c t p q
  --> ⊢ 0 = ∑ x ∈ range (yr (yb (yl c t p q))), ys c t p q * GF (yb (yl c t p q)) (yp c t p q) x * 0
  all_goals simp

variable (F : Facts) {V : Type} [AddCommGroup V] [Module ℝ V] (C : CAR V aL) (Ψ : V)
include F
lemma sdp_ineq (h1 : C.ip 14 Ψ Ψ = 1) : PK no nM TS (C.gS Ψ) + PK no nM TT (C.gT Ψ) ≤ D0 + P2 nM D1 (C.g1 Ψ) + P4 nM D2 (C.g2 Ψ) := by
  have hM : nM ≤ aL := (F_te F).2.1.trans (F_asz F).1
  have a0 : 0 ≤ Ym 0 nM 0 nM 0 + 2 * P2 nM (Ym 0 nM 0) (C.g1 Ψ) + PK nM nM (Ym 0) (C.gS Ψ) := by
    obtain ⟨κ,S,f,e⟩ := Ym_gram F 0
    --> κ : Type;  S : Finset κ;  f : κ → ℕ × ℕ → ℝ
    --> e : ∀ (p q r s : ℕ), Ym 0 p q r s = ∑ a ∈ S, f a (p, q) * f a (r, s)
    refine (sum_nonneg (s := S) fun a _ => C.pdS Ψ hM h1 (f a (nM,0)) (f a)).trans_eq ?_
    --> ⊢ ∑ i ∈ S, (f i (nM, 0) * f i (nM, 0) + 2 * ∑ I ∈ sq2 nM nM, f i (nM, 0) * f i I * C.g1 Ψ I.1 I.2 + ∑ I ∈ sq2 nM nM, ∑ J ∈ sq2 nM nM, f i I * f i J * C.gS Ψ I J) = …
    simp only [P2, PK, e, sum_add_distrib]; /-> ⊢ ∑ x ∈ S, f x (nM, 0) * f x (nM, 0) + ∑ x ∈ S, 2 * ∑ I ∈ sq2 nM nM, f x (nM, 0) * f x I * C.g1 Ψ I.1 I.2 + ∑ x ∈ S, ∑ I ∈ sq2 nM nM, ∑ J ∈ sq2 nM nM, f x I * f x J * C.gS Ψ I J = ∑ x ∈ S, f x (nM, 0) * f x (nM, 0) + 2 * ∑ x ∈ range nM, ∑ x_1 ∈ range nM, (∑ a ∈ S, f a (nM, 0) * f a (x, x_1)) * C.g1 Ψ x x_1 + ∑ x ∈ sq2 nM nM, ∑ x_1 ∈ sq2 nM nM, (∑ a ∈ S, f a (x.1, x.2) * f a (x_1.1, x_1.2)) * C.gS Ψ x x_1 -/ termwise <;> sumring
  have k (c) {K} (h : PD (sq2 nM nM) K) : 0 ≤ PK nM nM (Ym c) K := by
    obtain ⟨κ,S,f,e⟩ := Ym_gram F c; simp only [PK, e]; /-> κ : Type;  S : Finset κ;  f : κ → ℕ × ℕ → ℝ;  e : ∀ (p q r s : ℕ), Ym c p q r s = ∑ a ∈ S, f a (p, q) * f a (r, s)  ⊢ 0 ≤ ∑ x ∈ sq2 nM nM, ∑ x_1 ∈ sq2 nM nM, (∑ a ∈ S, f a (x.1, x.2) * f a (x_1.1, x_1.2)) * K x x_1 -/ exact h.gram S f
  have k' (c) {K} (h : PD (range nM) K) : 0 ≤ P2 nM (fun p r => Ym c p 0 r 0) K := by
    obtain ⟨κ,S,f,e⟩ := Ym_gram F c; simp only [P2, e]; /-> κ : Type;  S : Finset κ;  f : κ → ℕ × ℕ → ℝ;  e : ∀ (p q r s : ℕ), Ym c p q r s = ∑ a ∈ S, f a (p, q) * f a (r, s)  ⊢ 0 ≤ ∑ x ∈ range nM, ∑ x_1 ∈ range nM, (∑ a ∈ S, f a (x, 0) * f a (x_1, 0)) * K x x_1 -/ exact h.gram S _
  have a1 := k 1 (C.pdT Ψ hM); have a2 := k 2 (C.pdQ Ψ hM h1); have a3 := k' 3 (C.pdY Ψ hM)
  --> a1 : 0 ≤ PK nM nM (Ym 1) (C.gT Ψ);  a2 : 0 ≤ PK nM nM (Ym 2) (C.gQ Ψ)
  --> a3 : 0 ≤ P2 nM (fun p r => Ym 3 p 0 r 0) (C.gY Ψ nM)
  have a4 : 0 ≤ 2 * (∑ p ∈ range nM, Ym 4 p 0 p 0) * C.nO Ψ nM - P2 nM (fun p r => Ym 4 r 0 p 0) (C.gY Ψ nM) :=
    (k' 4 (C.pdZ Ψ hM h1)).trans_eq (by simp only [P2, mul_sub, sum_sub_distrib]; /-> ⊢ ∑ x ∈ range nM, ∑ x_1 ∈ range nM, Ym 4 x 0 x_1 0 * (2 * dl x x_1 * C.nO Ψ nM) - ∑ x ∈ range nM, ∑ x_1 ∈ range nM, Ym 4 x 0 x_1 0 * C.gY Ψ nM x_1 x = (2 * ∑ p ∈ range nM, Ym 4 p 0 p 0) * C.nO Ψ nM - ∑ x ∈ range nM, ∑ x_1 ∈ range nM, Ym 4 x_1 0 x 0 * C.gY Ψ nM x x_1 -/ termwise <;> sumdl)
  have a5 : 0 ≤ Ym 5 0 0 0 0 := by obtain ⟨κ,S,f,e⟩ := Ym_gram F 5; rw [e]; /-> κ : Type;  S : Finset κ;  f : κ → ℕ × ℕ → ℝ;  e : ∀ (p q r s : ℕ), Ym 5 p q r s = ∑ a ∈ S, f a (p, q) * f a (r, s)  ⊢ 0 ≤ ∑ a ∈ S, f a (0, 0) * f a (0, 0) -/ exact sum_nonneg fun _ _ => mul_self_nonneg _
  replace a5 := mul_le_mul_of_nonneg_left (C.pdN Ψ hM h1) a5
  --> a5 : Ym 5 0 0 0 0 * ∑ p ∈ range nM, C.gY Ψ nM p p ≤ Ym 5 0 0 0 0 * (13 * C.nO Ψ nM)
  have b0 : _ = PK nM nM (Ym 0) _ + PK no nM TS _ := (C.PK_S Ψ nM MS).symm.trans (PK_cut (F_te F).1 (Ym 0) TS _)
  --> b0 : P2 nM (fun p q => ∑ l ∈ range nM, MS l p l q) (C.g1 Ψ) + P4 nM (fun p q r s => MS r p q s) (C.g2 Ψ) = PK nM nM (Ym 0) (C.gS Ψ) + PK no nM TS (C.gS Ψ)
  have b1 : _ = PK nM nM (Ym 1) _ + PK no nM TT _ := (C.PK_T Ψ nM MT).symm.trans (PK_cut (F_te F).1 (Ym 1) TT _)
  --> b1 : 3 * P2 nM (fun p q => ∑ l ∈ range nM, MT l p l q) (C.g1 Ψ) - 2 * P4 nM (fun p q r s => MT s p q r) (C.g2 Ψ) - P4 nM (fun p q r s => MT r p q s) (C.g2 Ψ) = PK nM nM (Ym 1) (C.gT Ψ) + PK no nM TT (C.gT Ψ)
  have b2 := C.PK_Q Ψ nM (Ym 2); have b3 := C.PK_Y Ψ nM MY
  --> b2 : PK nM nM (Ym 2) (C.gQ Ψ) = P4 nM (Ym 2) (C.g2 Ψ) + 4 * ∑ p ∈ range nM, ∑ q ∈ range nM, Ym 2 p q p q - 2 * ∑ p ∈ range nM, ∑ q ∈ range nM, Ym 2 p q q p - 2 * P2 nM (fun p q => ∑ l ∈ range nM, Ym 2 l q l p) (C.g1 Ψ) - 2 * P2 nM (fun p q => ∑ l ∈ range nM, Ym 2 q l p l) (C.g1 Ψ) + P2 nM (fun p q => ∑ l ∈ range nM, Ym 2 l q p l) (C.g1 Ψ) + P2 nM (fun p q => ∑ l ∈ range nM, Ym 2 q l l p) (C.g1 Ψ)
  --> b3 : P2 nM MY (C.gY Ψ nM) = 13 * P2 nM MY (C.g1 Ψ) - P4 nM (fun p q r s => if q = s then MY p r else 0) (C.g2 Ψ)
  have b4 : P2 nM MY (C.gY Ψ nM) = _ := (P2_sub ..).trans (congrArg₂ _ (P2_sub ..) (P2_id ..))
  --> b4 : P2 nM MY (C.gY Ψ nM) = P2 nM (fun p q => Ym 3 p 0 q 0) (C.gY Ψ nM) - P2 nM (fun p q => Ym 4 q 0 p 0) (C.gY Ψ nM) - Ym 5 0 0 0 0 * ∑ p ∈ range nM, C.gY Ψ nM p p
  have b5 : cN * C.nO Ψ nM = (2 * (∑ p ∈ range nM, Ym 4 p 0 p 0) + 13 * Ym 5 0 0 0 0) * C.nO Ψ nM := rfl
  have b6 : cN * C.nO Ψ nM = cN * (14 - ∑ p ∈ range nM, C.g1 Ψ p p) := rfl
  unfold D0 D1 D2
  simp only [sum_add_distrib, sum_sub_distrib, ← mul_sum, P2_add, P2_sub, P2_mul, P2_id, P4_add, P4_sub, P4_mul]
  linarith
lemma tail_ineq : 0 ≤ P2 aNN K1 (C.g1 Ψ) + 2 * ∑ v ∈ range tn, ∑ a ∈ range aNN, ∑ k ∈ range no, ∑ l ∈ range no, ∑ b ∈ range aNN, tU a v * tz b k l v * C.g2 Ψ a b k l
    + P4 no ZZ (C.g2 Ψ) + PK no nM TS (C.gS Ψ) + PK no nM TT (C.gT Ψ) := by
  obtain ⟨h1,h2,h3⟩ := F_te F; have hN := (F_asz F).1; have ho : no ≤ aL := by omega
  --> h1 : no ≤ nM;  h2 : nM ≤ aNN;  h3 : ∀ v < tn, 0 < te v;  hN : aNN ≤ aL
  have k (v) (hv : v ∈ range tn) : 0 ≤ P2 aNN (fun b c => K1v b c v) (C.g1 Ψ) + 2 * ∑ a ∈ range aNN, ∑ k ∈ range no, ∑ l ∈ range no, ∑ b ∈ range aNN, tU a v * tz b k l v * C.g2 Ψ a b k l
      + ∑ I ∈ sq2 no no, ∑ b ∈ range aNN, ∑ J ∈ sq2 no no, tz b I.1 I.2 v * tz b J.1 J.2 v * C.g2 Ψ I.1 I.2 J.1 J.2
      + (1+te v)/2 * ∑ j ∈ range no, CAR.qq no nM (C.gS Ψ) (fun I => ts I.2 j I.1 v) + (1+te v)/2 * ∑ j ∈ range no, CAR.qq no nM (C.gT Ψ) (fun I => tz I.2 I.1 j v) := by
    have he := h3 v (mem_range.1 hv)
    --> he : 0 < te v
    have a := C.t2 Ψ ho hN (fun b => tU b v) (fun k l b => tz b k l v)
    have b := sum_le_sum (s := range no) fun j _ => (C.q_split Ψ ho h2 he (fun I => ts I.2 j I.1 v)).1
    --> b : (∑ i ∈ range no, CAR.qq no aNN (C.gS Ψ) fun I => ts I.2 i I.1 v) ≤ ∑ i ∈ range no, (((1 + te v) * CAR.qq no nM (C.gS Ψ) fun I => ts I.2 i I.1 v) + (1 + 1 / te v) * (2 * ↑no * ∑ l ∈ range no, C.q1 Ψ aNN (fun b => if b < nM then 0 else ts (l, b).2 i (l, b).1 v) fun b => if b < nM then 0 else ts (l, b).2 i (l, b).1 v))
    have c := sum_le_sum (s := range no) fun j _ => (C.q_split Ψ ho h2 he (fun I => tz I.2 I.1 j v)).2
    --> c : (∑ i ∈ range no, CAR.qq no aNN (C.gT Ψ) fun I => tz I.2 I.1 i v) ≤ ∑ i ∈ range no, (((1 + te v) * CAR.qq no nM (C.gT Ψ) fun I => tz I.2 I.1 i v) + (1 + 1 / te v) * (4 * ↑no * ∑ l ∈ range no, C.q1 Ψ aNN (fun b => if b < nM then 0 else tz (l, b).2 (l, b).1 i v) fun b => if b < nM then 0 else tz (l, b).2 (l, b).1 i v))
    have t (b k l) : 2 * tz b k l v - tz b l k v = ts b k l v := rfl
    simp only [t] at a; simp only [sum_add_distrib, ← mul_sum] at b c
    --> b : … ≤ ((1 + te v) * ∑ i ∈ range no, …) + (1 + 1 / te v) * (2 * ↑no * ∑ i ∈ range no, ∑ x ∈ range no, C.q1 Ψ aNN (fun b => if b < nM then 0 else ts b i x v) fun b => if b < nM then 0 else ts b i x v)
    --> c : … ≤ ((1 + te v) * ∑ i ∈ range no, …) + (1 + 1 / te v) * (4 * ↑no * ∑ i ∈ range no, ∑ x ∈ range no, C.q1 Ψ aNN (fun b => if b < nM then 0 else tz b x i v) fun b => if b < nM then 0 else tz b x i v)
    have d : P2 aNN (fun b c => K1v b c v) (C.g1 Ψ) = C.q1 Ψ aNN (fun b => tU b v) (fun b => tU b v) - ∑ k ∈ range no, ∑ l ∈ range no, C.q1 Ψ aNN (fun b => tz b k l v) (fun b => ts b k l v)
        + (1+1/te v) * no * ∑ j ∈ range no, ∑ l ∈ range no, C.q1 Ψ aNN (fun b => if b < nM then 0 else ts b j l v) (fun b => if b < nM then 0 else ts b j l v)
        + 2 * ((1+1/te v) * no) * ∑ j ∈ range no, ∑ l ∈ range no, C.q1 Ψ aNN (fun b => if b < nM then 0 else tz b l j v) (fun b => if b < nM then 0 else tz b l j v) := by
      obtain ⟨w,w1,w2⟩ : ∃ w : ℕ → ℝ, (∀ b x, (if b < nM then 0 else x) = w b * x) ∧ ∀ b c x, (if b < nM ∨ c < nM then 0 else x) = w b * w c * x :=
        ⟨fun b => if b < nM then 0 else 1, by simp, fun b c x => by by_cases h : b < nM <;> simp [h]⟩
      simp only [P2, K1v, CAR.q1, w1, w2]; generalize (1+1/te v) * no = e
      --> e : ℝ  ⊢ (long)
      simp only [mul_add, add_mul, sub_mul, sum_add_distrib, sum_sub_distrib, ← add_assoc]; termwise <;> sumring
    linarith
  refine (sum_nonneg k).trans_eq ?_
  simp only [sum_add_distrib, P2, P4, PK, K1, ZZ, TS_eq F, TT_eq F, TS_f, TT_f, CAR.qq]; termwise <;> (simp only [mul_sum, sum_mul] <;> sumperm)

variable (h2 : ∀ p < aL, ∀ q < aL, ∀ r < aL, ∀ s < aL, au p + au q ≠ au r + au s → C.g2 Ψ p q r s = 0)
include h2
lemma HH_z {b i c j} (hb : b ∈ range pn) (hi : i ∈ range (pc b)) (hc : c < pn) (hj : j < pc c) (h : c ≠ b) : HH (C.g2 Ψ) b i c j = 0 := by
  have hM : nM ≤ aL := (F_te F).2.1.trans (F_asz F).1
  obtain ⟨a1,a2,a3,-⟩ := F_p2 F b (mem_range.1 hb) i (mem_range.1 hi); obtain ⟨b1,b2,b3,-⟩ := F_p2 F c hc j hj
  --> a1 : pp b i < nM;  a2 : pq b i < nM;  a3 : pl (pp b i) (pq b i) = b;  b1 : pp c j < nM
  --> b2 : pq c j < nM;  b3 : pl (pp c j) (pq c j) = c
  have a4 : au (pp b i) + au (pq b i) = b/2 := by unfold pl at a3; /-> a3 : (2 * (au (pp b i) + au (pq b i)) + if pp b i ≤ pq b i then 0 else 1) = b -/ split_ifs at a3 <;> omega
  have b4 : au (pp c j) + au (pq c j) = c/2 := by unfold pl at b3; /-> b3 : (2 * (au (pp c j) + au (pq c j)) + if pp c j ≤ pq c j then 0 else 1) = c -/ split_ifs at b3 <;> omega
  simp only [HH, Hd]; rw [C.g2_swap Ψ (pq b i) _ (pp c j), C.g2_swap Ψ (pq b i) _ (pq c j)]
  --> ⊢ C.g2 Ψ (pp b i) (pq b i) (pp c j) (pq c j) + psg c * C.g2 Ψ (pp b i) (pq b i) (pq c j) (pp c j) + psg b * (C.g2 Ψ (pp b i) (pq b i) (pq c j) (pp c j) + psg c * C.g2 Ψ (pp b i) (pq b i) (pp c j) (pq c j)) = 0
  by_cases e : b/2 = c/2
  --> e : b / 2 = c / 2
  · unfold psg; /-> ⊢ … + (if c % 2 = 0 then 1 else -1) * … + (if b % 2 = 0 then 1 else -1) * (… + (if c % 2 = 0 then 1 else -1) * …) = 0 -/ split_ifs <;> first | omega | ring
  --> e : ¬b / 2 = c / 2
  · rw [h2, h2 _ _ _ _ (pq c j)]; simp; /-> ⊢ pq c j < aL -/ all_goals omega
lemma baz_ineq : P4 nM D2 (C.g2 Ψ) + P4 no ZZ (C.g2 Ψ) + 2 * ∑ v ∈ range tn, ∑ a ∈ range aNN, ∑ k ∈ range no, ∑ l ∈ range no, ∑ b ∈ range aNN, tU a v * tz b k l v * C.g2 Ψ a b k l
    ≤ Baz aNN aNN XF (fun I J => aER I.1 I.2 J.1 J.2) (C.g2 Ψ)/2 := by
  obtain ⟨h1,hM,-⟩ := F_te F; have hN := (F_asz F).1
  --> h1 : no ≤ nM;  hM : nM ≤ aNN;  hN : aNN ≤ aL
  have sy := BB_sym (N := aNN) (K := C.g2 Ψ) fun _ _ _ _ => C.g2_sym ..
  --> sy : ∀ (x y : ℕ × ℕ → ℝ), ((BB aNN (C.g2 Ψ)) x) y = ((BB aNN (C.g2 Ψ)) y) x
  have lt {K} (h : K ∈ sq2 no no) : K.1 < aNN ∧ K.2 < aNN := by rw [mem2] at h; /-> h : K.1 < no ∧ K.2 < no -/ omega
  let G (A : ℕ → ℕ → ℕ → ℝ) := ∑ b ∈ range pn, ∑ i ∈ range (pc b), ∑ j ∈ range (pc b), A b i j * HH (C.g2 Ψ) b i b j
  have key {b i} (hb : b ∈ range pn) (hi : i ∈ range (pc b)) (x : ℕ → ℕ → ℝ) : ∑ J ∈ sq2 nM nM, x J.1 J.2 * Hd b i (fun p q => C.g2 Ψ p q J.1 J.2) = ∑ j ∈ range (pc b), pw b j * Hd b j x * HH (C.g2 Ψ) b i b j := by
    have e (c j) : Hd c j (fun r s => Hd b i fun p q => C.g2 Ψ p q r s) = HH (C.g2 Ψ) b i c j := by simp only [HH, Hd]; /-> ⊢ C.g2 Ψ (pp b i) (pq b i) (pp c j) (pq c j) + psg b * C.g2 Ψ (pq b i) (pp b i) (pp c j) (pq c j) + psg c * (C.g2 Ψ (pp b i) (pq b i) (pq c j) (pp c j) + psg b * C.g2 Ψ (pq b i) (pp b i) (pq c j) (pp c j)) = C.g2 Ψ (pp b i) (pq b i) (pp c j) (pq c j) + psg c * C.g2 Ψ (pp b i) (pq b i) (pq c j) (pp c j) + psg b * (C.g2 Ψ (pq b i) (pp b i) (pp c j) (pq c j) + psg c * C.g2 Ψ (pq b i) (pp b i) (pq c j) (pp c j)) -/ ring
    rw [sum_Hd F x fun r s => Hd b i fun p q => C.g2 Ψ p q r s]; simp only [e]
    --> ⊢ ∑ x_1 ∈ range pn, ∑ x_2 ∈ range (pc x_1), pw x_1 x_2 * Hd x_1 x_2 x * HH (C.g2 Ψ) b i x_1 x_2 = …
    exact sum_diag _ _ _ hb fun c hc j hj h => by rw [HH_z F C Ψ h2 hb hi hc hj h, mul_zero]
  have t0 : 0 ≤ G Fm := sum_nonneg fun b hb => PD.schur (G := fun i j => HH (C.g2 Ψ) b i b j) (C.pdP Ψ _ (pp b) (pq b) fun _ => psg b)
    (fun i j => by simp only [HH, Hd]; rw [C.g2_sym Ψ (pp b j) _ (pp b i), C.g2_sym Ψ (pp b j) _ (pq b i), C.g2_sym Ψ (pq b j) _ (pp b i), C.g2_sym Ψ (pq b j) _ (pq b i)]; ring) (F_fm F b (mem_range.1 hb))
  have t0' : G Fm = G (fun b i j => Xb b j i) - G (fun b i j => XX b (max i j) (min i j))/2 - G (fun b i j => pw b j * Hd b j (XZ b i)) - G fun b i j => pw b i * pw b j * HH DD b i b j := by
    simp only [G, sum_div, ← sum_sub_distrib]; refine sum_q1 fun b _ => sum_q1 fun i _ => sum_q1 fun j _ => ?_
    --> b : ℕ;  x✝² : b ∈ range pn;  i : ℕ;  x✝¹ : i ∈ range (pc b);  j : ℕ;  x✝ : j ∈ range (pc b)
    --> ⊢ Fm b i j * HH (C.g2 Ψ) b i b j = Xb b j i * HH (C.g2 Ψ) b i b j - XX b (max i j) (min i j) * HH (C.g2 Ψ) b i b j / 2 - pw b j * Hd b j (XZ b i) * HH (C.g2 Ψ) b i b j - pw b i * pw b j * HH DD b i b j * HH (C.g2 Ψ) b i b j
    simp only [Fm, Dq, HH, Hd]; ring
  have t1 : ∑ b ∈ range pn, ∑ j ∈ range (pc b), BB aNN (C.g2 Ψ) (fX b j) (phi b j) = G fun b i j => Xb b j i := by
    simp only [BB_fX]; /-> ⊢ ∑ x ∈ range pn, ∑ x_1 ∈ range (pc x), ∑ i ∈ range (pc x), Xb x x_1 i * ((BB aNN (C.g2 Ψ)) (phi x i)) (phi x x_1) = G fun b i j => Xb b j i -/ exact sum_q1 fun b hb => sum_q2 fun i hi => sum_q1 fun j hj => by rw [BB_phi F _ hb hi hb hj]
  have t2 : ∑ K ∈ sq2 no no, BB aNN (C.g2 Ψ) (fZ K) (de K.1 K.2) = 2 * ∑ v ∈ range tn, ∑ a ∈ range aNN, ∑ k ∈ range no, ∑ l ∈ range no, ∑ b ∈ range aNN, tU a v * tz b k l v * C.g2 Ψ a b k l := by
    trans ∑ K ∈ sq2 no no, ∑ I ∈ sq2 aNN aNN, ((∑ v ∈ range tn, tU I.1 v * tz I.2 K.1 K.2 v) * C.g2 Ψ I.1 I.2 K.1 K.2 + (∑ v ∈ range tn, tU I.2 v * tz I.1 K.2 K.1 v) * C.g2 Ψ I.2 I.1 K.2 K.1)
    --> ⊢ … = ∑ K ∈ sq2 no no, ∑ I ∈ sq2 aNN aNN, ((∑ v ∈ range tn, tU I.1 v * tz I.2 K.1 K.2 v) * C.g2 Ψ I.1 I.2 K.1 K.2 + (∑ v ∈ range tn, tU I.2 v * tz I.1 K.2 K.1 v) * C.g2 Ψ I.2 I.1 K.2 K.1)
    · refine sum_q1 fun K hK => ?_
      --> K : ℕ × ℕ;  hK : K ∈ sq2 no no
      --> ⊢ ((BB aNN (C.g2 Ψ)) (fZ K)) (de K.1 K.2) = ∑ I ∈ sq2 aNN aNN, ((∑ v ∈ range tn, tU I.1 v * tz I.2 K.1 K.2 v) * C.g2 Ψ I.1 I.2 K.1 K.2 + (∑ v ∈ range tn, tU I.2 v * tz I.1 K.2 K.1 v) * C.g2 Ψ I.2 I.1 K.2 K.1)
      rw [sy, BB_l (lt hK).1 (lt hK).2]; refine sum_q1 fun I hI => ?_
      --> I : ℕ × ℕ;  hI : I ∈ sq2 aNN aNN  ⊢ fZ K I * C.g2 Ψ K.1 K.2 I.1 I.2 = … + …
      rw [C.g2_sym, C.g2_swap Ψ I.2, ← add_mul, fZ, ze]; split_ifs; /-> h✝ : au I.1 + au I.2 = au K.1 + au K.2  ⊢ (∑ v ∈ range tn, tU I.1 v * tz I.2 K.1 K.2 v + ∑ v ∈ range tn, tU I.2 v * tz I.1 K.2 K.1 v) * C.g2 Ψ I.1 I.2 K.1 K.2 = (∑ v ∈ range tn, tU I.1 v * tz I.2 K.1 K.2 v + ∑ v ∈ range tn, tU I.2 v * tz I.1 K.2 K.1 v) * C.g2 Ψ I.1 I.2 K.1 K.2 -/ rfl
      --> h✝ : ¬au I.1 + au I.2 = au K.1 + au K.2
      --> ⊢ 0 * C.g2 Ψ I.1 I.2 K.1 K.2 = (∑ v ∈ range tn, tU I.1 v * tz I.2 K.1 K.2 v + ∑ v ∈ range tn, tU I.2 v * tz I.1 K.2 K.1 v) * C.g2 Ψ I.1 I.2 K.1 K.2
      rw [mem2] at hK hI; rw [h2]; simp; /-> hK : K.1 < no ∧ K.2 < no;  hI : I.1 < aNN ∧ I.2 < aNN  ⊢ I.1 < aL -/ all_goals omega
    --> ⊢ ∑ K ∈ sq2 no no, ∑ I ∈ sq2 aNN aNN, ((∑ v ∈ range tn, tU I.1 v * tz I.2 K.1 K.2 v) * C.g2 Ψ I.1 I.2 K.1 K.2 + (∑ v ∈ range tn, tU I.2 v * tz I.1 K.2 K.1 v) * C.g2 Ψ I.2 I.1 K.2 K.1) = …
    · simp only [sum_add_distrib, two_mul]; /-> ⊢ ∑ x ∈ sq2 no no, ∑ x_1 ∈ sq2 aNN aNN, (∑ v ∈ range tn, tU x_1.1 v * tz x_1.2 x.1 x.2 v) * C.g2 Ψ x_1.1 x_1.2 x.1 x.2 + ∑ x ∈ sq2 no no, ∑ x_1 ∈ sq2 aNN aNN, (∑ v ∈ range tn, tU x_1.2 v * tz x_1.1 x.2 x.1 v) * C.g2 Ψ x_1.2 x_1.1 x.2 x.1 = … + ∑ v ∈ range tn, ∑ a ∈ range aNN, ∑ k ∈ range no, ∑ l ∈ range no, ∑ b ∈ range aNN, tU a v * tz b k l v * C.g2 Ψ a b k l -/ termwise <;> sumring
  have t3 : ∑ b ∈ range pn, ∑ i ∈ range (pc b), ∑ c ∈ range pn, ∑ j ∈ range (pc c), BB aNN aER (fX b i) (fX c j) * BB aNN (C.g2 Ψ) (phi b i) (phi c j) = G fun b i j => XX b (max i j) (min i j) := by
    refine sum_q1 fun b hb => sum_q1 fun i hi => (sum_diag _ _ _ hb fun c hc j hj h => ?_).trans (sum_q1 fun j hj => by rw [BB_XX F hb, BB_phi F _ hb hi hb hj])
    --> b : ℕ;  hb : b ∈ range pn;  i : ℕ;  hi : i ∈ range (pc b);  c : ℕ;  hc : c < pn;  j : ℕ
    --> hj : j < pc c;  h : c ≠ b
    --> ⊢ ((BB aNN aER) (fX b i)) (fX c j) * ((BB aNN (C.g2 Ψ)) (phi b i)) (phi c j) = 0
    rw [BB_phi F _ hb hi (mem_range.2 hc) (mem_range.2 hj), HH_z F C Ψ h2 hb hi hc hj h, mul_zero]
  have t4 : ∑ b ∈ range pn, ∑ i ∈ range (pc b), ∑ K ∈ sq2 no no, BB aNN aER (fX b i) (fZ K) * BB aNN (C.g2 Ψ) (phi b i) (de K.1 K.2) = G fun b i j => pw b j * Hd b j (XZ b i) := by
    refine sum_q1 fun b hb => sum_q1 fun i hi => Eq.trans ?_ (key hb hi _)
    --> b : ℕ;  hb : b ∈ range pn;  i : ℕ;  hi : i ∈ range (pc b)
    --> ⊢ … = ∑ J ∈ sq2 nM nM, XZ b i J.1 J.2 * Hd b i fun p q => C.g2 Ψ p q J.1 J.2
    simp only [BB_XZ F hb, ite_mul, zero_mul, sum_cut2 h1 h1]; refine sum_q1 fun K hK => congrArg _ ?_
    --> K : ℕ × ℕ;  hK : K ∈ sq2 no no
    --> ⊢ ((BB aNN (C.g2 Ψ)) (phi b i)) (de K.1 K.2) = Hd b i fun p q => C.g2 Ψ p q K.1 K.2
    simp only [phi, map_add, map_smul, LinearMap.add_apply, LinearMap.smul_apply, smul_eq_mul, BB_de, pp_lt F hb hi, lt hK, Hd]
  have t4' : ∑ K ∈ sq2 no no, ∑ b ∈ range pn, ∑ i ∈ range (pc b), BB aNN aER (fZ K) (fX b i) * BB aNN (C.g2 Ψ) (de K.1 K.2) (phi b i) = _ :=
    Eq.trans (sum_q2 fun _ _ => sum_q2 fun _ _ => sum_q1 fun _ _ => by rw [sy, BB_sym (aER_sym F)]) t4
  --> t4' : ∑ K ∈ sq2 no no, ∑ b ∈ range pn, ∑ i ∈ range (pc b), ((BB aNN aER) (fZ K)) (fX b i) * ((BB aNN (C.g2 Ψ)) (de K.1 K.2)) (phi b i) = G fun b i j => pw b j * Hd b j (XZ b i)
  have t5 : ∑ K ∈ sq2 no no, ∑ J ∈ sq2 no no, BB aNN aER (fZ K) (fZ J) * BB aNN (C.g2 Ψ) (de K.1 K.2) (de J.1 J.2) = P4 no ZRZ (C.g2 Ψ) := by
    refine sum_q1 fun K hK => sum_q1 fun J hJ => congrArg₂ _ ?_ (BB_de (lt hK).1 (lt hK).2 (lt hJ).1 (lt hJ).2 _)
    --> K : ℕ × ℕ;  hK : K ∈ sq2 no no;  J : ℕ × ℕ;  hJ : J ∈ sq2 no no
    --> ⊢ ((BB aNN aER) (fZ K)) (fZ J) = ZRZ K.1 K.2 J.1 J.2
    rw [BB_ap, sum_product]; refine sum_q1 fun p hp => sum_q1 fun q hq => ?_
    --> p : ℕ;  hp : p ∈ range aNN;  q : ℕ;  hq : q ∈ range aNN
    --> ⊢ ∑ J_1 ∈ sq2 aNN aNN, fZ K (p, q) * fZ J J_1 * aER (p, q).1 (p, q).2 J_1.1 J_1.2 = ze K.1 K.2 p q * RZ J.1 J.2 p q
    rw [RZ_sum F _ _ (mem_range.1 hp) (mem_range.1 hq)]; simp only [fZ]; /-> ⊢ ∑ J_1 ∈ sq2 aNN aNN, ze K.1 K.2 p q * ze J.1 J.2 J_1.1 J_1.2 * aER p q J_1.1 J_1.2 = ze K.1 K.2 p q * ∑ J_1 ∈ sq2 aNN aNN, ze J.1 J.2 J_1.1 J_1.2 * aER p q J_1.1 J_1.2 -/ sumring
  have t6 : P4 nM DD (C.g2 Ψ) = G fun b i j => pw b i * pw b j * HH DD b i b j := by
    rw [P4, sum_comm, sum_q1 fun J _ => sum_Hd F (fun p q => DD p q J.1 J.2) (fun p q => C.g2 Ψ p q J.1 J.2)]
    --> ⊢ (∑ z ∈ sq2 nM nM, ∑ b ∈ range pn, ∑ i ∈ range (pc b), (pw b i * Hd b i fun p q => DD p q z.1 z.2) * Hd b i fun p q => C.g2 Ψ p q z.1 z.2) = …
    refine sum_q2 fun b hb => sum_q2 fun i hi => (key hb hi fun r s => pw b i * Hd b i fun p q => DD p q r s).trans (sum_q1 fun j _ => ?_)
    --> b : ℕ;  hb : b ∈ range pn;  i : ℕ;  hi : i ∈ range (pc b);  j : ℕ;  x✝ : j ∈ range (pc b)
    --> ⊢ (pw b j * Hd b j fun r s => pw b i * Hd b i fun p q => DD p q r s) * HH (C.g2 Ψ) b i b j = (fun b i j => pw b i * pw b j * HH DD b i b j) b i j * HH (C.g2 Ψ) b i b j
    simp only [HH, Hd]; ring
  have t7 : P4 nM DD (C.g2 Ψ) = P4 nM D2 (C.g2 Ψ) + (P4 no ZRZ (C.g2 Ψ)/2 + P4 no ZZ (C.g2 Ψ)) := by
    unfold DD; /-> ⊢ P4 nM (fun p q r s => D2 p q r s + if (p < no ∧ q < no) ∧ r < no ∧ s < no then ZRZ p q r s / 2 + ZZ p q r s else 0) (C.g2 Ψ) = … -/ rw [P4_add, P4_cut h1, P4_add, P4_div]
  unfold XF; rw [Baz_low]
  --> ⊢ … ≤ (2 * ∑ a ∈ XS, ((BB aNN (C.g2 Ψ)) (Sum.elim (fun a => fX a.fst a.snd) fZ a)) (Sum.elim (fun a => phi a.fst a.snd) (fun K => de K.1 K.2) a) - ∑ a ∈ XS, ∑ b ∈ XS, ((BB aNN aER) (Sum.elim (fun a => fX a.fst a.snd) fZ a)) (Sum.elim (fun a => fX a.fst a.snd) fZ b) * ((BB aNN (C.g2 Ψ)) (Sum.elim (fun a => phi a.fst a.snd) (fun K => de K.1 K.2) a)) (Sum.elim (fun a => phi a.fst a.snd) (fun K => de K.1 K.2) b)) / 2
  simp only [XS, sum_disjSum, sum_sigma, Sum.elim_inl, Sum.elim_inr, sum_add_distrib]
  linarith
theorem many_body (h1 : C.ip 14 Ψ Ψ = 1) : -D0 - P2 aL H1 (C.g1 Ψ) ≤ Baz aNN aNN XF (fun I J => aER I.1 I.2 J.1 J.2) (C.g2 Ψ)/2 := by
  unfold H1; rw [P2_add, P2_cut (F_asz F).1, P2_cut ((F_te F).2.1.trans (F_asz F).1)]
  --> ⊢ -D0 - (P2 aNN K1 (C.g1 Ψ) + P2 nM D1 (C.g1 Ψ)) ≤ Baz aNN aNN XF (fun I J => aER I.1 I.2 J.1 J.2) (C.g2 Ψ) / 2
  linarith [baz_ineq F C Ψ h2, tail_ineq F C Ψ, sdp_ineq F C Ψ h1]
end Numerics
end
end

/-! ## Num4 -/
section
noncomputable section
open MeasureTheory Finset ComplexConjugate
open scoped ContDiff

def vnuc (t : ℝ) (x : Space) : ℝ := -(9 * (1/‖x - pt (-2.309)‖) + 5 * (1/‖x - pt 0‖) + 1/‖x - pt t‖)
def Vnn (t : ℝ) : ℝ := 45/2.309 + 5/t + 9/(t+2.309)
lemma vnuc_adm (t) : Adm fun x : Cf 14 => vnuc t (x 0) := ((((adm_nuc _).cmul 9).add ((adm_nuc _).cmul 5)).add (adm_nuc _)).neg
lemma pt_dist (a b) : ‖pt a - pt b‖ = |a - b| := by simp [pt, EuclideanSpace.norm_eq, Fin.sum_univ_three, Real.sqrt_sq_eq_abs]
lemma inv_chord {a c d s : ℝ} (hc : 0 < c) (h : c ≤ a) (hd : 0 ≤ d) (s0 : 0 ≤ s) (s1 : s ≤ 1) : (1-s) * (1/a) + s * (1/(a+d)) - 1/(a+s*d) ≤ d^2/4/(c*c*c) := by
  have ha := hc.trans_le h
  --> ha : 0 < a
  rw [show (1-s) * (1/a) + s * (1/(a+d)) - 1/(a+s*d) = s*(1-s)*d^2/(a*(a+d)*(a+s*d)) by field_simp; /-> ⊢ ((1 - s) * (a + d) + s * a) * (a + s * d) - a * (a + d) = s * (1 - s) * d ^ 2 -/ ring]
  --> ⊢ s * (1 - s) * d ^ 2 / (a * (a + d) * (a + s * d)) ≤ d ^ 2 / 4 / (c * c * c)
  refine div_le_div₀ (by positivity) (by nlinarith [sq_nonneg (d*(s-1/2))]) (by positivity) ?_
  --> ⊢ c * c * c ≤ a * (a + d) * (a + s * d)
  gcongr <;> nlinarith
namespace Numerics
lemma dk_nn : 0 ≤ dk := by unfold dk; /-> ⊢ 0 ≤ 0.9 / ↑nk -/ positivity
lemma vn_le (k) {s : ℝ} (s0 : 0 ≤ s) (s1 : s ≤ 1) : (1-s) * vn k + s * vn (k+1) ≤ Vnn (tk k + s*dk) := by
  have h : 2.1 ≤ tk k := by unfold tk; /-> ⊢ 2.1 ≤ 2.1 + ↑k * dk -/ linarith [mul_nonneg (Nat.cast_nonneg (α := ℝ) k) dk_nn]
  have e : tk (k+1) = tk k + dk := by unfold tk; push_cast; ring
  have a := inv_chord (by norm_num) h dk_nn s0 s1
  --> a : (1 - s) * (1 / tk k) + s * (1 / (tk k + dk)) - 1 / (tk k + s * dk) ≤ dk ^ 2 / 4 / (2.1 * 2.1 * 2.1)
  have b := inv_chord (a := tk k + 2.309) (c := 4.4) (by norm_num) (by linarith) dk_nn s0 s1
  --> b : (1 - s) * (1 / (tk k + 2.309)) + s * (1 / (tk k + 2.309 + dk)) - 1 / (tk k + 2.309 + s * dk) ≤ dk ^ 2 / 4 / (4.4 * 4.4 * 4.4)
  have v (k) : vn k = Vnn (tk k) - 0.17*dk^2 := by unfold vn Vnn; /-> ⊢ 45 / 2.309 + 5 / tk k + 9 / (tk k + 2.309) - 0.17 * dk ^ 2 = 45 / 2.309 + 5 / tk k + 9 / (tk k + 2.309) - 0.17 * dk ^ 2 -/ norm_num
  simp only [v, Vnn, e]; rw [add_right_comm _ _ dk, add_right_comm _ _ (s*dk)] at b
  --> b : (1 - s) * (1 / (tk k + 2.309)) + s * (1 / (tk k + dk + 2.309)) - 1 / (tk k + s * dk + 2.309) ≤ dk ^ 2 / 4 / (4.4 * 4.4 * 4.4)
  --> ⊢ (1 - s) * (45 / 2.309 + 5 / tk k + 9 / (tk k + 2.309) - 0.17 * dk ^ 2) + s * (45 / 2.309 + 5 / (tk k + dk) + 9 / (tk k + dk + 2.309) - 0.17 * dk ^ 2) ≤ 45 / 2.309 + 5 / (tk k + s * dk) + 9 / (tk k + s * dk + 2.309)
  linear_combination 5*a + 9*b + (0.17 - 5/4/(2.1*2.1*2.1) - 9/4/(4.4*4.4*4.4)) * sq_nonneg dk
lemma sum_orb (F : Facts) (f : ℕ → ℕ → ℝ) (h : ∀ p < aL, ∀ q < aL, au p ≠ au q → f p q = 0) :
    ∑ p ∈ range aL, ∑ q ∈ range aL, f p q = ∑ u ∈ range (2*amm+1), ∑ i ∈ range (an (am u)), ∑ j ∈ range (an (am u)), f (aen u i) (aen u j) := by
  have e := sum_enum (range aL) (2*amm+1) (fun u => an (am u)) au ai aen (fun p h => F_ae1 F p (mem_range.1 h)) (by simpa only [mem_range] using F_ae2 F)
  --> e : ∀ (f : ℕ → ℝ), ∑ p ∈ range aL, f p = ∑ b ∈ range (2 * amm + 1), ∑ i ∈ range (an (am b)), f (aen b i)
  simp only [e]; refine sum_q1 fun u hu => sum_q1 fun i hi => sum_diag _ _ _ hu fun v hv j hj ne => ?_
  --> u : ℕ;  hu : u ∈ range (2 * amm + 1);  i : ℕ;  hi : i ∈ range (an (am u));  v : ℕ
  --> hv : v < 2 * amm + 1;  j : ℕ;  hj : j < an (am v);  ne : v ≠ u  ⊢ f (aen u i) (aen v j) = 0
  have a := F_ae2 F u (mem_range.1 hu) i (mem_range.1 hi); have b := F_ae2 F v hv j hj
  --> a : aen u i < aL ∧ au (aen u i) = u ∧ ai (aen u i) = i
  --> b : aen v j < aL ∧ au (aen v j) = v ∧ ai (aen v j) = j
  exact h _ a.1 _ b.1 (by omega)
def OD (k p q : ℕ) : ℝ := if au p = au q then OO k (au p) (ai p) (ai q) else 0
lemma P2_OD (F : Facts) (k G) : P2 aL (OD k) G = ∑ u ∈ range (2*amm+1), ∑ i ∈ range (an (am u)), ∑ j ∈ range (an (am u)), OO k u i j * G (aen u i) (aen u j) := by
  rw [P2, sum_orb F _ fun p _ q _ h => by simp [OD, h]]
  --> ⊢ ∑ u ∈ range (2 * amm + 1), ∑ i ∈ range (an (am u)), ∑ j ∈ range (an (am u)), OD k (aen u i) (aen u j) * G (aen u i) (aen u j) = …
  refine sum_q1 fun u hu => sum_q1 fun i hi => sum_q1 fun j hj => ?_
  --> u : ℕ;  hu : u ∈ range (2 * amm + 1);  i : ℕ;  hi : i ∈ range (an (am u));  j : ℕ
  --> hj : j ∈ range (an (am u))
  --> ⊢ OD k (aen u i) (aen u j) * G (aen u i) (aen u j) = OO k u i j * G (aen u i) (aen u j)
  simp only [OD, F_ae2 F u (mem_range.1 hu) i (mem_range.1 hi), F_ae2 F u (mem_range.1 hu) j (mem_range.1 hj), if_true]
lemma hartley {e : Space → ℂ} {u : Space → ℝ} (he : Dom e) (hu : Dom u) : ov (fun x => Hh (e x)) u = Hh (∫ y, e y * u y) := by
  rw [← Hh.integral_comp_comm (he.mul hu.ofReal).int]; /-> ⊢ ov (fun x => Hh (e x)) u = ∫ (x : Space), Hh (e x * ↑(u x)) -/ exact integral_congr_ae (.of_forall fun x => by simp [Hh_eq]; /-> x : Space  ⊢ ((e x).re + (e x).im) * u x = (e x).re * u x + (e x).im * u x -/ ring)
lemma OB_eq (F : Facts) (k) {u} (hu : Sm u) : P2 aL (OD k) (fun p q => (conj ((aON F).cf p u) * (aON F).cf q u).re) = OB k u := by
  let w (m : ℕ) := bf (an (am m)) (OO k m) (fun i => ov (aBs.rb.g m i) u) (fun i => ov (aBs.rb.g m i) u)
  have r : OB k u = ∑ m ∈ range (2*amm+1), (w m + w (2*amm+1-1-m))/2 := by
    rw [← sum_div, sum_add_distrib, sum_range_reflect, add_self_div_two]; /-> ⊢ OB k u = ∑ x ∈ range (2 * amm + 1), w x -/ rfl
  rw [r, P2_OD F]; refine sum_q1 fun m hm => ?_
  --> m : ℕ;  hm : m ∈ range (2 * amm + 1)
  --> ⊢ ∑ i ∈ range (an (am m)), ∑ j ∈ range (an (am m)), OO k m i j * ((starRingEnd ℂ) ((aON F).cf (aen m i) u) * (aON F).cf (aen m j) u).re = (w m + w (2 * amm + 1 - 1 - m)) / 2
  rw [mem_range] at hm
  --> hm : m < 2 * amm + 1
  have e : am (2*amm+1-1-m) = am m := by unfold am; /-> ⊢ 2 * amm + 1 - 1 - m - amm + (amm - (2 * amm + 1 - 1 - m)) = m - amm + (amm - m) -/ omega
  have c {i} (hi : i ∈ range (an (am m))) : ov (aBs.rb.g m i) u = Hh (conj ((aON F).cf (aen m i) u)) ∧ ov (aBs.rb.g (2*amm+1-1-m) i) u = Hh ((aON F).cf (aen m i) u) := by
    have a := F_ae2 F m hm i (mem_range.1 hi)
    --> a : aen m i < aL ∧ au (aen m i) = m ∧ ai (aen m i) = i
    rw [ON.cf, ← integral_conj, aON_e F a.1, aorb, amz, a.2.1, a.2.2]; simp only [map_mul, Complex.conj_conj, Complex.conj_ofReal, CB.e_conj, neg_neg]
    --> ⊢ ov (aBs.rb.g m i) u = Hh (∫ (x : Space), aBs.e (↑m - ↑amm) i x * ↑(u x)) ∧ … = Hh (∫ (y : Space), aBs.e (-(↑m - ↑amm)) i y * ↑(u y))
    rw [show -((m:ℤ) - amm) = (2*amm+1-1-m : ℕ) - amm by omega]
    --> ⊢ … ∧ … = Hh (∫ (y : Space), aBs.e (↑(2 * amm + 1 - 1 - m) - ↑amm) i y * ↑(u y))
    exact ⟨hartley (CB.e_sm ..).dom hu.dom, hartley (CB.e_sm ..).dom hu.dom⟩
  simp only [w, bf, OO, e, ← sum_add_distrib, sum_div]; refine sum_q1 fun i hi => sum_q1 fun j hj => ?_
  --> i : ℕ;  hi : i ∈ range (an (am m));  j : ℕ;  hj : j ∈ range (an (am m))
  --> ⊢ Ob k (am m) i j * … = (ov (aBs.rb.g m i) u * Ob k (am m) i j * ov (aBs.rb.g m j) u + ov (aBs.rb.g (2 * amm + 1 - 1 - m) i) u * Ob k (am m) i j * ov (aBs.rb.g (2 * amm + 1 - 1 - m) j) u) / 2
  rw [(c hi).1, (c hi).2, (c hj).1, (c hj).2]; simp [Hh_eq]; ring
lemma grid_ineq (F : Facts) {V : Type} [AddCommGroup V] [Module ℝ V] (C : CAR V aL) {Ψ : V} (h1 : C.ip 14 Ψ Ψ = 1) {k} (hk : k < nk+1) :
    lowb ≤ 14*mu0 + P2 aL (OD k) (C.g1 Ψ) + Baz aNN aNN XF (fun I J => aER I.1 I.2 J.1 J.2) (C.g2 Ψ)/2 + vn k - ons := by
  obtain ⟨hN,hm,-⟩ := F_asz F
  --> hN : aNN ≤ aL;  hm : amm < 60
  obtain ⟨D,Φ,e0,e1,e2⟩ := C.pinch Ψ au fun p hp => by have := (F_ae1 F p hp).1; /-> p : ℕ;  hp : p < aL;  this : au p < 2 * amm + 1  ⊢ au p < 128 -/ omega
  --> D : CAR (ZMod 256 → V) aL;  Φ : ZMod 256 → V;  e0 : ((D.ip 14) Φ) Φ = ((C.ip 14) Ψ) Ψ
  --> e1 : ∀ p < aL, ∀ q < aL, D.g1 Φ p q = if au p = au q then C.g1 Ψ p q else 0
  --> e2 : ∀ p < aL, ∀ q < aL, ∀ r < aL, ∀ s < aL, D.g2 Φ p q r s = if au p + au q = au r + au s then C.g2 Ψ p q r s else 0
  rw [h1] at e0
  --> e0 : ((D.ip 14) Φ) Φ = 1
  have a := many_body F D Φ (fun p hp q hq r hr s hs h => by rw [e2 p hp q hq r hr s hs, if_neg h]) e0
  --> a : -D0 - P2 aL H1 (D.g1 Φ) ≤ Baz aNN aNN XF (fun I J => aER I.1 I.2 J.1 J.2) (D.g2 Φ) / 2
  rw [Baz_pin aNN (g' := C.g2 Ψ) (fun I => au I.1 + au I.2) (XF_z F) (fun I J h => show aER I.1 I.2 J.1 J.2 = 0 from if_neg h) fun I hI J hJ h => by
    --> I : ℕ × ℕ;  hI : I ∈ sq2 aNN aNN;  J : ℕ × ℕ;  hJ : J ∈ sq2 aNN aNN
    --> h : au I.1 + au I.2 = au J.1 + au J.2  ⊢ D.g2 Φ I.1 I.2 J.1 J.2 = C.g2 Ψ I.1 I.2 J.1 J.2
    rw [mem2] at hI hJ; rw [e2, if_pos h] <;> omega] at a
  --> a : -D0 - P2 aL H1 (D.g1 Φ) ≤ Baz aNN aNN XF (fun I J => aER I.1 I.2 J.1 J.2) (C.g2 Ψ) / 2
  have b : P2 aL (OD k) (C.g1 Ψ) = P2 aL (OD k) (D.g1 Φ) := sum_q1 fun p hp => sum_q1 fun q hq => by
    --> p : ℕ;  hp : p ∈ range aL;  q : ℕ;  hq : q ∈ range aL
    --> ⊢ OD k p q * C.g1 Ψ p q = OD k p q * D.g1 Φ p q
    rw [e1 p (mem_range.1 hp) q (mem_range.1 hq), OD]; /-> ⊢ (if au p = au q then OO k (au p) (ai p) (ai q) else 0) * C.g1 Ψ p q = (if au p = au q then OO k (au p) (ai p) (ai q) else 0) * if au p = au q then C.g1 Ψ p q else 0 -/ split_ifs <;> simp
  have c : P2 aL H1 (D.g1 Φ) ≤ P2 aL (OD k) (D.g1 Φ) + 2 * ∑ u ∈ range (2*amm+1), ∑ i ∈ range (an (am u)), NK k (am u) i i := by
    rw [P2_OD F, P2, sum_orb F _ fun p hp q hq h => by simp [e1 p hp q hq, h], mul_sum, ← sum_add_distrib]
    --> ⊢ ∑ u ∈ range (2 * amm + 1), ∑ i ∈ range (an (am u)), ∑ j ∈ range (an (am u)), H1 (aen u i) (aen u j) * D.g1 Φ (aen u i) (aen u j) ≤ ∑ x ∈ range (2 * amm + 1), (∑ i ∈ range (an (am x)), ∑ j ∈ range (an (am x)), OO k x i j * D.g1 Φ (aen x i) (aen x j) + 2 * ∑ i ∈ range (an (am x)), NK k (am x) i i)
    refine sum_le_sum fun u hu => ?_
    --> u : ℕ;  hu : u ∈ range (2 * amm + 1)
    --> ⊢ … ≤ ∑ i ∈ range (an (am u)), ∑ j ∈ range (an (am u)), OO k u i j * D.g1 Φ (aen u i) (aen u j) + 2 * ∑ i ∈ range (an (am u)), NK k (am u) i i
    have x : 0 ≤ P2 _ _ _ := (D.pd1 Φ (range (an (am u))) (aen u)).schur (fun _ _ => D.g1_sym ..) (F_hs F u (mem_range.1 hu))
    --> x : 0 ≤ P2 (an (am u)) (fun i j => Hs (am u) i j - Hb u i j) fun p q => D.g1 Φ (aen u p) (aen u q)
    have y : 0 ≤ ∑ i ∈ range (an (am u)), ∑ j ∈ range (an (am u)), NK k (am u) i j * _ := (D.pdH Φ e0 (range (an (am u))) (aen u) fun i hi => (F_ae2 F u (mem_range.1 hu) i (mem_range.1 hi)).1).gram (range (nfr (am u))) (nfd k (am u))
    --> y : 0 ≤ ∑ i ∈ range (an (am u)), ∑ j ∈ range (an (am u)), NK k (am u) i j * (2 * dl (aen u i) (aen u j) - D.g1 Φ (aen u j) (aen u i))
    have z : 2 * ∑ i ∈ range (an (am u)), NK k (am u) i i = ∑ i ∈ range (an (am u)), ∑ j ∈ range (an (am u)), 2 * NK k (am u) i j * dl i j := by sumdl
    rw [z, ← sub_nonneg]; refine (add_nonneg x y).trans_eq ?_
    --> ⊢ (P2 (an (am u)) (fun i j => Hs (am u) i j - Hb u i j) fun p q => D.g1 Φ (aen u p) (aen u q)) + ∑ i ∈ range (an (am u)), ∑ j ∈ range (an (am u)), NK k (am u) i j * (2 * dl (aen u i) (aen u j) - D.g1 Φ (aen u j) (aen u i)) = … + ∑ i ∈ range (an (am u)), ∑ j ∈ range (an (am u)), 2 * NK k (am u) i j * dl i j - ∑ i ∈ range (an (am u)), ∑ j ∈ range (an (am u)), H1 (aen u i) (aen u j) * D.g1 Φ (aen u i) (aen u j)
    simp only [P2, ← sum_add_distrib, ← sum_sub_distrib]; refine sum_q1 fun i hi => sum_q1 fun j hj => ?_
    --> i : ℕ;  hi : i ∈ range (an (am u));  j : ℕ;  hj : j ∈ range (an (am u))
    --> ⊢ (Hs (am u) i j - Hb u i j) * D.g1 Φ (aen u i) (aen u j) + … = … + 2 * NK k (am u) i j * dl i j - …
    have d : dl (aen u i) (aen u j) = dl i j := if_congr ⟨fun h => by
      --> h : aen u i = aen u j  ⊢ i = j
      rw [← (F_ae2 F u (mem_range.1 hu) i (mem_range.1 hi)).2.2, h, (F_ae2 F u (mem_range.1 hu) j (mem_range.1 hj)).2.2], fun h => by rw [h]⟩ rfl rfl
    rw [d, OO, Ob_eq F, Ob_f, Hb_eq F, Hb_f, D.g1_sym Φ (aen u j)]; /-> ⊢ (Hs (am u) i j - H1 (aen u i) (aen u j)) * D.g1 Φ (aen u i) (aen u j) + NK k (am u) i j * (2 * dl i j - D.g1 Φ (aen u i) (aen u j)) = (Hs (am u) i j - NK k (am u) i j) * D.g1 Φ (aen u i) (aen u j) + 2 * NK k (am u) i j * dl i j - … -/ ring
  linarith [F_fin F k hk]
def Wk (x y : Space) : ℝ := gs wn (fun g => -(ww g * √(Real.pi/(wg g + wg g))^3)) (fun g => wg g * wg g/(wg g + wg g)) ‖x-y‖
def JJ (x : Space) : ℝ := ∑ A ∈ range 3, JA A x
lemma ons_le (F : Facts) (x : Cf 14) : ∑ i, JJ (x i) + ∑ i, ∑ j ∈ Iio i, Wk (x i) (x j) + ∑ i : Fin 14, ∑ j ∈ Iio i, wd ≤ ons := by
  have a := sum_le_sum (s := range wn) fun g hg => mul_le_mul_of_nonneg_left (onsager (sq2 3 jq) (fun I => oq I.1 g I.2) (fun I => oa I.1 g I.2) (fun I => pt (jz I.1))
    (fun I h => (F_ww F g (mem_range.1 hg)).2.2 _ (mem2.1 h).1 _ (mem2.1 h).2) (F_ww F g (mem_range.1 hg)).2.1 x) (F_ww F g (mem_range.1 hg)).1
  --> a : ∑ i ∈ range wn, ww i * (∑ i_1, ∑ r ∈ sq2 3 jq, oq r.1 i r.2 * ovl (wg i) (oa r.1 i r.2) ‖x i_1 - pt (jz r.1)‖ - (7 * ovl (wg i) (wg i) 0 + (∑ r ∈ sq2 3 jq, ∑ s ∈ sq2 3 jq, oq r.1 i r.2 * oq s.1 i s.2 * ovl (oa r.1 i r.2) (oa s.1 i s.2) ‖pt (jz r.1) - pt (jz s.1)‖) / 2)) ≤ ∑ i ∈ range wn, ww i * ∑ i_1, ∑ j < i_1, ovl (wg i) (wg i) ‖x i_1 - x j‖
  have b : ∑ i : Fin 14, ∑ j ∈ Iio i, wd = 91 * wd := by
    simp only [sum_const, ← sum_smul]; rw [show ∑ i : Fin 14, #(Iio i) = 91 by decide]; /-> ⊢ 91 • wd = 91 * wd -/ simp
  have c : ∑ i, JJ (x i) = ∑ g ∈ range wn, ww g * ∑ i, ∑ r ∈ sq2 3 jq, oq r.1 g r.2 * ovl (wg g) (oa r.1 g r.2) ‖x i - pt (jz r.1)‖ := by
    simp +contextual only [JJ, JA, ← mem_range, if_true, gs, jc, ja, ovl]; /-> ⊢ ∑ i, ∑ x_1 ∈ range 3, ∑ x_2 ∈ range wn, ∑ j ∈ range jq, ww x_2 * oq x_1 x_2 j * √(Real.pi / (wg x_2 + oa x_1 x_2 j)) ^ 3 * Real.exp (-(wg x_2 * oa x_1 x_2 j / (wg x_2 + oa x_1 x_2 j)) * ‖x i - pt (jz x_1)‖ ^ 2) = ∑ g ∈ range wn, ww g * ∑ i, ∑ r ∈ sq2 3 jq, oq r.1 g r.2 * (√(Real.pi / (wg g + oa r.1 g r.2)) ^ 3 * Real.exp (-(wg g * oa r.1 g r.2 / (wg g + oa r.1 g r.2)) * ‖x i - pt (jz r.1)‖ ^ 2)) -/ sumring
  have d : -1 * ∑ i, ∑ j ∈ Iio i, Wk (x i) (x j) = ∑ g ∈ range wn, ww g * ∑ i, ∑ j ∈ Iio i, ovl (wg g) (wg g) ‖x i - x j‖ := by
    simp only [Wk, gs, ovl, mul_sum]; symm; rw [sum_comm]; refine sum_congr rfl fun i _ => ?_
    --> i : Fin 14;  x✝ : i ∈ univ
    --> ⊢ ∑ x_1 ∈ range wn, ∑ i_1 < i, ww x_1 * (√(Real.pi / (wg x_1 + wg x_1)) ^ 3 * Real.exp (-(wg x_1 * wg x_1 / (wg x_1 + wg x_1)) * ‖x i - x i_1‖ ^ 2)) = ∑ x_1 < i, ∑ i_1 ∈ range wn, -1 * (-(ww i_1 * √(Real.pi / (wg i_1 + wg i_1)) ^ 3) * Real.exp (-(wg i_1 * wg i_1 / (wg i_1 + wg i_1)) * ‖x i - x x_1‖ ^ 2))
    rw [sum_comm]; /-> ⊢ ∑ y < i, ∑ x_1 ∈ range wn, ww x_1 * (√(Real.pi / (wg x_1 + wg x_1)) ^ 3 * Real.exp (… * ‖x i - x y‖ ^ 2)) = … -/ exact sum_congr rfl fun j _ => sum_congr rfl fun g _ => by ring
  have e (a b x y) : ovl a b ‖pt x - pt y‖ = ovn a b (x-y) := by rw [pt_dist, ovl, sq_abs]; /-> ⊢ √(Real.pi / (a + b)) ^ 3 * Real.exp (-(a * b / (a + b)) * (x - y) ^ 2) = ovn a b (x - y) -/ rfl
  have f (a) : ovl a a 0 = ovn a a 0 := rfl
  simp only [mul_sub, sum_sub_distrib] at a; rw [← c, ← d] at a; simp only [e, f, sum_product] at a
  --> a : ∑ i, JJ (x i) - ∑ x ∈ range wn, ww x * (7 * ovn (wg x) (wg x) 0 + (∑ x_1 ∈ range 3, ∑ x_2 ∈ range jq, ∑ x_3 ∈ range 3, ∑ x_4 ∈ range jq, oq x_1 x x_2 * oq x_3 x x_4 * ovn (oa x_1 x x_2) (oa x_3 x x_4) (jz x_1 - jz x_3)) / 2) ≤ -1 * ∑ i, ∑ j < i, Wk (x i) (x j)
  unfold ons; /-> ⊢ … ≤ ∑ g ∈ range wn, ww g * (7 * ovn (wg g) (wg g) 0 + (∑ A ∈ range 3, ∑ j ∈ range jq, ∑ B ∈ range 3, ∑ i ∈ range jq, oq A g j * oq B g i * ovn (oa A g j) (oa B g i) (jz A - jz B)) / 2) + 91 * wd -/ linarith
lemma ker_le (F : Facts) (x y : Space) (h : 0 < ‖x-y‖) : 0 < aRk x y ∧ 1 ≤ (1/‖x-y‖ + Wk x y + wd) * aRk x y := by
  have := Low.prod (((Low.sing (α := 1) le_rfl (by simp)).add (Low.gs (n := wn) (fun g => -(ww g * √(Real.pi/(wg g + wg g))^3)) (a := fun g => wg g * wg g/(wg g + wg g))
    fun g hg => by have := (F_ww F g hg).2.1; positivity)).add (Low.const wd)) (Low.gs arc (F_asz F).2.2.2) (F_kr F) h
  --> this : 0 < gs arn arc ara ‖x - y‖ ∧ 1 ≤ (1 / ‖x - y‖ + 0 / ‖x - y‖ ^ 2 + gs wn (fun g => -(ww g * √(Real.pi / (wg g + wg g)) ^ 3)) (fun g => wg g * wg g / (wg g + wg g)) ‖x - y‖ + wd) * gs arn arc ara ‖x - y‖
  simp only [zero_div, add_zero] at this; /-> this : 0 < gs arn arc ara ‖x - y‖ ∧ 1 ≤ (1 / ‖x - y‖ + … + wd) * gs arn arc ara ‖x - y‖ -/ exact this
theorem lower_t (F : Facts) {k} (hk : k < nk) {s : ℝ} (s0 : 0 ≤ s) (s1 : s ≤ 1) : LB (_root_.pot (vnuc (tk k + s*dk)) (fun x y => 1/‖x-y‖) (Vnn (tk k + s*dk))) lowb := by
  intro ψ c cs hP h1
  --> ψ : Cf 14 → ℝ;  c : ContDiff ℝ ∞ ψ;  cs : HasCompactSupport ψ;  hP : Pauli 7 ψ
  --> h1 : ∫ (x : Cf 14), ψ x ^ 2 = 1  ⊢ lowb ≤ ∫ (x : Cf 14), ed … ψ x
  have g := Gd.of_cs c cs
  --> g : Gd ψ
  have bJ : Bdd JJ := Bdd.sum1 _ fun A _ => JA_bdd F A
  have kW : Ker Wk := ker_gs fun g hg => by have := (F_ww F g hg).2.1; /-> g : ℕ;  hg : g < wn;  this : 0 < wg g  ⊢ 0 ≤ wg g * wg g / (wg g + wg g) -/ positivity
  have hv := (vnuc_adm (tk k + s*dk)).add bJ.adm
  --> hv : Adm fun x => vnuc (tk k + s * dk) (x 0) + JJ (x 0)
  have hK : Adm fun x : Cf 14 => 1/‖x 0 - x 1‖ + Wk (x 0) (x 1) + wd := (adm_ee.add kW.adm).add (.const wd)
  obtain ⟨Ψ,n,a⟩ := (aON F).lower (v := fun x => vnuc (tk k + s*dk) x + JJ x) (K := fun x y => 1/‖x-y‖ + Wk x y + wd) hv hK (fun x y => by simp only [Wk, norm_sub_rev]) (Vnn (tk k + s*dk) - ons)
    (μ := mu0) (O := fun p q => (1-s) * OD k p q + s * OD (k+1) p q) (fun u hu => by
      --> u : Space → ℝ;  hu : Sm u
      --> ⊢ mu0 * ov u u + ∑ p ∈ range aL, ∑ q ∈ range aL, ((1 - s) * OD k p q + s * OD (k + 1) p q) * ((starRingEnd ℂ) ((aON F).cf p u) * (aON F).cf q u).re ≤ gf u u / 2 + pf (fun x => vnuc (tk k + s * dk) x + JJ x) u u
      change _ + P2 aL (fun p q => (1-s) * OD k p q + s * OD (k+1) p q) _ ≤ _
      --> ⊢ (mu0 * ov u u + P2 aL (fun p q => (1 - s) * OD k p q + s * OD (k + 1) p q) fun p q => …) ≤ …
      rw [P2_add, P2_mul, P2_mul, OB_eq F _ hu, OB_eq F _ hu]
      --> ⊢ mu0 * ov u u + ((1 - s) * OB k u + s * OB (k + 1) u) ≤ …
      refine (one_body F hk s0 s1 hu).trans_eq ?_
      --> ⊢ gf u u / 2 - (9 * nuc (-2.309) u + 5 * nuc 0 u + nuc (tk k + s * dk) u) + pf (fun x => ∑ A ∈ range 3, JA A x) u u = …
      have n (z) : HI _ (nuc z u) := HI.of (coul_int hu (pt z))
      --> n : ∀ (z : ℝ), HI (fun x => (fun x => 1 / ‖x - pt z‖) x * (u x * u x)) (nuc z u)
      have j : HI _ (pf JJ u u) := HI.of (f := fun x => JJ x * (u x * u x)) (by have := hu.dom; /-> this : Dom u  ⊢ Integrable (fun x => JJ x * (u x * u x)) volume -/ dint)
      --> j : HI (fun x => JJ x * (u x * u x)) (pf JJ u u)
      have := ((j.sub ((((n (-2.309)).cmul 9).add ((n 0).cmul 5)).add (n (tk k + s*dk)))).congr (g := fun x => (vnuc (tk k + s*dk) x + JJ x) * (u x * u x)) (fun x => by unfold vnuc; ring) rfl).2
      --> this : ∫ (x : Space), (vnuc (tk k + s * dk) x + JJ x) * (u x * u x) = pf JJ u u - (9 * nuc (-2.309) u + 5 * nuc 0 u + nuc (tk k + s * dk) u)
      change _ + pf JJ u u = _ + ∫ x, _
      --> ⊢ … + pf JJ u u = gf u u / 2 + ∫ (x : Space), … x * (u x * u x)
      rw [this]; ring) (ker_le F) (aTwo F le_rfl) aNN XF g hP h1
  --> Ψ : ↥FV;  n : (((aON F).car.ip 14) Ψ) Ψ = 1
  --> a : 14 * mu0 + ∑ p ∈ range aL, ∑ q ∈ range aL, ((1 - s) * OD k p q + s * OD (k + 1) p q) * (aON F).car.g1 Ψ p q + Baz aNN aNN XF (fun I J => aER I.1 I.2 J.1 J.2) ((aON F).car.g2 Ψ) / 2 + (Vnn (tk k + s * dk) - ons) ≤ ∫ (x : Cf 14), ed (_root_.pot (fun x => vnuc (tk k + s * dk) x + JJ x) (fun x y => 1 / ‖x - y‖ + Wk x y + wd) (Vnn (tk k + s * dk) - ons)) ψ x
  have b : ∫ x, ed (_root_.pot (fun x => vnuc (tk k + s*dk) x + JJ x) (fun x y => 1/‖x-y‖ + Wk x y + wd) (Vnn (tk k + s*dk) - ons)) ψ x ≤ ∫ x, ed (_root_.pot (vnuc (tk k + s*dk)) (fun x y => 1/‖x-y‖) (Vnn (tk k + s*dk))) ψ x := by
    refine integral_mono (g.edi (pot_adm (v := fun x => vnuc (tk k + s*dk) x + JJ x) (K := fun x y => 1/‖x-y‖ + Wk x y + wd) hv hK _)).1 (g.edi (pot_adm (K := fun x y => 1/‖x-y‖) (vnuc_adm _) adm_ee _)).1 fun x => add_le_add le_rfl (mul_le_mul_of_nonneg_right ?_ (sq_nonneg _))
    --> x : Cf 14
    --> ⊢ _root_.pot … … (Vnn (tk k + s * dk) - ons) x ≤ _root_.pot (vnuc (tk k + s * dk)) (fun x y => 1 / ‖x - y‖) (Vnn (tk k + s * dk)) x
    simp only [_root_.pot, sum_add_distrib]; /-> ⊢ ∑ x_1, vnuc (tk k + s * dk) (x x_1) + ∑ x_1, JJ (x x_1) + (∑ x_1, ∑ x_2 < x_1, 1 / ‖x x_1 - x x_2‖ + ∑ x_1, ∑ x_2 < x_1, Wk (x x_1) (x x_2) + ∑ x, ∑ x < x, wd) + (Vnn (tk k + s * dk) - ons) ≤ ∑ x_1, vnuc (tk k + s * dk) (x x_1) + ∑ x_1, ∑ x_2 < x_1, 1 / ‖x x_1 - x x_2‖ + Vnn (tk k + s * dk) -/ linarith [ons_le F x]
  change _ + P2 aL (fun p q => (1-s) * OD k p q + s * OD (k+1) p q) _ + _ + _ ≤ _ at a
  --> a : 14 * mu0 + P2 aL (fun p q => (1 - s) * OD k p q + s * OD (k + 1) p q) ((aON F).car.g1 Ψ) + … + (Vnn (tk k + s * dk) - ons) ≤ …
  rw [P2_add, P2_mul, P2_mul] at a
  --> a : 14 * mu0 + ((1 - s) * P2 aL (OD k) ((aON F).car.g1 Ψ) + s * P2 aL (OD (k + 1)) ((aON F).car.g1 Ψ)) + … + (Vnn (tk k + s * dk) - ons) ≤ …
  linarith [mul_le_mul_of_nonneg_left (grid_ineq F _ n (k := k) (by omega)) (sub_nonneg.2 s1), mul_le_mul_of_nonneg_left (grid_ineq F _ n (k := k+1) (by omega)) s0, vn_le k s0 s1]
end Numerics
end
end

/-! ## Main -/
section
noncomputable section
open MeasureTheory Finset ComplexConjugate
open scoped ContDiff
namespace Numerics

lemma cpot_eq (m a c x z) {y} (hy : 0 ≤ y) : cpot m a c x y z = bBs.pot m a c x y z := by
  simp only [cpot, Zn_eq _ (add_pos_of_pos_of_nonneg (add_pos (bP_pos _) (bP_pos _)) hy)]; /-> ⊢ Tn m (bP (bsh m a) + bP (bsh m c) + x) * (Real.exp (-y * z * z) * Zi (bk m a + bk m c) (bP (bsh m a) + bP (bsh m c) + y) (bB (bsh m a) + bB (bsh m c) + y * z)) = bBs.pot m a c x y z -/ rfl

lemma cgv_eq : cgv = CI.gv cv ct := rfl
lemma cnr_eq : cnr = CI.nr cv ct := rfl
lemma cdl_eq : cdl = dl := by
  funext p q; simp [cdl, dl]
lemma cd1_eq : cd1 = CI.d1 cv ct := by unfold cd1; rw [cdl_eq]; /-> ⊢ (fun p q => if p < 7 then if q < 7 then 2 * dl p q * cnr - cho q p else 0 else if q < 7 then 0 else cgv (p - 7) (q - 7)) = CI.d1 cv ct -/ rfl
lemma coo_eq : coo = CI.oo cv ct := by unfold coo; rw [cdl_eq]; /-> ⊢ (fun i j k l => (4 * dl i k * dl j l - 2 * dl i l * dl j k) * cnr - 2 * dl i k * cho l j - 2 * dl j l * cho k i + dl i l * cho k j + dl j k * cho l i + (∑ a ∈ range cv, ∑ b ∈ range cv, cs3 i j k l a b) / 2) = CI.oo cv ct -/ rfl
lemma cd3_eq : cd3 = CI.d3 cv ct := by unfold cd3; rw [cdl_eq]; rfl
lemma cd2_eq : cd2 = CI.d2 cv ct := by unfold cd2 cd4; rw [cd3_eq, coo_eq]; /-> ⊢ (fun p q r s => if p < 7 then if q < 7 then if r < 7 then if s < 7 then CI.oo cv ct p q r s else 0 else if s < 7 then 0 else ctt p q (r - 7) (s - 7) else CI.d3 cv ct (q - 7) p s r else if q < 7 then CI.d3 cv ct (p - 7) q r s else cd5 (p - 7) (q - 7) r s) = CI.d2 cv ct -/ rfl

lemma upper_t (F : Facts) : ¬ LB (_root_.pot (vnuc cH) (fun x y => 1/‖x-y‖) (Vnn cH)) upb := by
  intro h
  --> h : LB (_root_.pot (vnuc cH) (fun x y => 1 / ‖x - y‖) (Vnn cH)) upb  ⊢ False
  obtain ⟨hL, hN, h0, h1, -, -, he⟩ := F_c0 F
  --> hL : bL = 7 + cv;  hN : bL ≤ bNN;  h0 : 0 ≤ ch;  h1 : 0 ≤ -1 + ch / rhn 1;  he : ∀ g < cn, 0 ≤ ce g
  have bU (s) : Bdd (gU cn cw ce ce (cZ s)) := gU_bdd (fun j hj => ⟨he j hj, he j hj⟩) _ _
  let Z : ℕ → ℝ := fun s => if s = 0 then 9 else if s = 1 then 5 else 1
  have hU : Bdd fun x => ∑ s ∈ range 3, Z s * gU cn cw ce ce (cZ s) x := by
    simp only [sum_range_succ, sum_range_zero]
    --> ⊢ Bdd fun x => 0 + Z 0 * gU cn cw ce ce (cZ 0) x + Z 1 * gU cn cw ce ce (cZ 1) x + Z 2 * gU cn cw ce ce (cZ 2) x
    exact (((Bdd.const _).add ((Bdd.const _).mul (bU _))).add ((Bdd.const _).mul (bU _))).add ((Bdd.const _).mul (bU _))
  have l1 (z) : ∀ᵐ y : Space, -(1/‖y - pt z‖) ≤ gU cn cw ce ce z y := by
    filter_upwards [(Set.countable_singleton (pt z)).ae_notMem volume] with y hy
    --> y : Space;  hy : y ∉ {pt z}
    have hr : 0 < ‖y - pt z‖ := norm_pos_iff.2 (sub_ne_zero.2 hy)
    have := ((Low.sing (α := 1) le_rfl (by simp)).add (Low.gs cw he)).pos (F_c1 F) hr
    --> this : 0 ≤ 1 / ‖y - pt z‖ + 0 / ‖y - pt z‖ ^ 2 + gs cn cw ce ‖y - pt z‖
    simp only [zero_div, add_zero] at this
    --> this : 0 ≤ 1 / ‖y - pt z‖ + gs cn cw ce ‖y - pt z‖
    rw [gU_iso]; /-> ⊢ -(1 / ‖y - pt z‖) ≤ gs cn cw ce ‖y - pt z‖ -/ linarith
  have vU : ∀ᵐ y, vnuc cH y ≤ ∑ s ∈ range 3, Z s * gU cn cw ce ce (cZ s) y := by
    filter_upwards [l1 (-2.309), l1 0, l1 cH] with y a b c
    --> y : Space;  a : -(1 / ‖y - pt (-2.309)‖) ≤ gU cn cw ce ce (-2.309) y
    --> b : -(1 / ‖y - pt 0‖) ≤ gU cn cw ce ce 0 y;  c : -(1 / ‖y - pt cH‖) ≤ gU cn cw ce ce cH y
    simp only [sum_range_succ, sum_range_zero, vnuc]
    --> ⊢ -(9 * (1 / ‖y - pt (-2.309)‖) + 5 * (1 / ‖y - pt 0‖) + 1 / ‖y - pt cH‖) ≤ 0 + Z 0 * gU cn cw ce ce (cZ 0) y + Z 1 * gU cn cw ce ce (cZ 1) y + Z 2 * gU cn cw ce ce (cZ 2) y
    change _ ≤ 0 + 9 * gU cn cw ce ce (-2.309) y + 5 * gU cn cw ce ce 0 y + 1 * gU cn cw ce ce cH y
    --> ⊢ … ≤ 0 + 9 * gU cn cw ce ce (-2.309) y + 5 * gU cn cw ce ce 0 y + 1 * gU cn cw ce ce cH y
    linarith
  have hK (x y : Space) (hr : 0 < ‖x - y‖) : 1/‖x - y‖ ≤ bRk x y + ch/‖x - y‖^2 := by
    have := ((Low.sing h0 h1).add (Low.gs brc (n := brn) (a := bra) (F_bsz F).2.2.2)).pos (F_c2 F) hr
    --> this : 0 ≤ -1 / ‖x - y‖ + ch / ‖x - y‖ ^ 2 + gs brn brc bra ‖x - y‖
    simp only [neg_div] at this
    --> this : 0 ≤ -(1 / ‖x - y‖) + ch / ‖x - y‖ ^ 2 + gs brn brc bra ‖x - y‖
    unfold bRk; /-> ⊢ 1 / ‖x - y‖ ≤ gs brn brc bra ‖x - y‖ + ch / ‖x - y‖ ^ 2 -/ linarith
  obtain ⟨Ψ, g, n0, n1, n2⟩ := CI.ex_ci (C := (bON F).car) (Ω := Fo.vac) (fun p s => Fo.an_vac ((bON F).sm p).dom s) Fo.ic_vac hL (t := ct)
    (fun a b i j => add_comm _ _)
  --> Ψ : ↥FV;  g : (bON F).car.Gen Fo.vac 7 Ψ;  n0 : (((bON F).car.ip 14) Ψ) Ψ = CI.nr cv ct
  --> n1 : ∀ p < bL, ∀ q < bL, (bON F).car.g1 Ψ p q = CI.d1 cv ct p q
  --> n2 : ∀ p < bL, ∀ q < bL, ∀ r < bL, ∀ s < bL, (bON F).car.g2 Ψ p q r s = CI.d2 cv ct p q r s
  have := (bON F).upper (vnuc_adm cH) hU vU h0 hK (bTwo F hN) (T := cT) (P := fun p q => 9*cP 0 p q + 5*cP 1 p q + cP 2 p q) ?_ ?_ h g
  --> this : (upb - Vnn cH) * (((bON F).car.ip 14) Ψ) Ψ ≤ ∑ p ∈ range bL, ∑ q ∈ range bL, ((1 / 2 + 26 * ch) * cT p q + (9 * cP 0 p q + 5 * cP 1 p q + cP 2 p q)) * (bON F).car.g1 Ψ p q + (∑ I ∈ sq2 bL bL, ∑ J ∈ sq2 bL bL, bER I.1 I.2 J.1 J.2 * (bON F).car.g2 Ψ I.1 I.2 J.1 J.2) / 2
  · rw [n0] at this
    --> this : (upb - Vnn cH) * CI.nr cv ct ≤ …
    refine not_le.2 (F_c3 F) (le_of_le_of_eq this ?_)
    --> ⊢ ∑ p ∈ range bL, ∑ q ∈ range bL, ((1 / 2 + 26 * ch) * cT p q + (9 * cP 0 p q + 5 * cP 1 p q + cP 2 p q)) * (bON F).car.g1 Ψ p q + (∑ I ∈ sq2 bL bL, ∑ J ∈ sq2 bL bL, bER I.1 I.2 J.1 J.2 * (bON F).car.g2 Ψ I.1 I.2 J.1 J.2) / 2 = cE
    unfold cE
    --> ⊢ … = ∑ p ∈ range bL, ∑ q ∈ range bL, ((1 / 2 + 26 * ch) * cT p q + (9 * cP 0 p q + 5 * cP 1 p q + cP 2 p q)) * cd1 p q + (∑ p ∈ range bL, ∑ q ∈ range bL, cE2 p q) / 2
    congr 1
    --> ⊢ ∑ p ∈ range bL, ∑ q ∈ range bL, ((1 / 2 + 26 * ch) * cT p q + (9 * cP 0 p q + 5 * cP 1 p q + cP 2 p q)) * (bON F).car.g1 Ψ p q = ∑ p ∈ range bL, ∑ q ∈ range bL, ((1 / 2 + 26 * ch) * cT p q + (9 * cP 0 p q + 5 * cP 1 p q + cP 2 p q)) * cd1 p q
    · refine sum_congr rfl fun p hp => sum_congr rfl fun q hq => ?_
      --> p : ℕ;  hp : p ∈ range bL;  q : ℕ;  hq : q ∈ range bL
      --> ⊢ ((1 / 2 + 26 * ch) * cT p q + (9 * cP 0 p q + 5 * cP 1 p q + cP 2 p q)) * (bON F).car.g1 Ψ p q = ((1 / 2 + 26 * ch) * cT p q + (9 * cP 0 p q + 5 * cP 1 p q + cP 2 p q)) * cd1 p q
      rw [n1 p (mem_range.1 hp) q (mem_range.1 hq), cd1_eq]
    --> ⊢ (∑ I ∈ sq2 bL bL, ∑ J ∈ sq2 bL bL, bER I.1 I.2 J.1 J.2 * (bON F).car.g2 Ψ I.1 I.2 J.1 J.2) / 2 = (∑ p ∈ range bL, ∑ q ∈ range bL, cE2 p q) / 2
    · congr 1
      --> ⊢ ∑ I ∈ sq2 bL bL, … = ∑ p ∈ range bL, ∑ q ∈ range bL, cE2 p q
      simp only [sq2, sum_product, cE2]
      --> ⊢ ∑ x ∈ range bL, ∑ x_1 ∈ range bL, ∑ x_2 ∈ range bL, ∑ x_3 ∈ range bL, bER x x_1 x_2 x_3 * (bON F).car.g2 Ψ x x_1 x_2 x_3 = ∑ p ∈ range bL, ∑ q ∈ range bL, ∑ r ∈ range bL, ∑ s ∈ range bL, if bu p + bu q = bu r + bu s then bER p q r s * cd2 p q r s else 0
      refine sum_congr rfl fun p hp => sum_congr rfl fun q hq => sum_congr rfl fun r hr => sum_congr rfl fun s hs => ?_
      --> p : ℕ;  hp : p ∈ range bL;  q : ℕ;  hq : q ∈ range bL;  r : ℕ;  hr : r ∈ range bL;  s : ℕ
      --> hs : s ∈ range bL
      --> ⊢ bER p q r s * (bON F).car.g2 Ψ p q r s = if bu p + bu q = bu r + bu s then bER p q r s * cd2 p q r s else 0
      rw [n2 p (mem_range.1 hp) q (mem_range.1 hq) r (mem_range.1 hr) s (mem_range.1 hs), cd2_eq]
      --> ⊢ bER p q r s * CI.d2 cv ct p q r s = if bu p + bu q = bu r + bu s then bER p q r s * CI.d2 cv ct p q r s else 0
      split_ifs with e
      --> e : bu p + bu q = bu r + bu s
      --> ⊢ bER p q r s * CI.d2 cv ct p q r s = bER p q r s * CI.d2 cv ct p q r s
      · rfl
      --> e : ¬bu p + bu q = bu r + bu s  ⊢ bER p q r s * CI.d2 cv ct p q r s = 0
      · rw [bER, if_neg e, zero_mul]
  --> ⊢ ∀ p ∈ range bL, ∀ q ∈ range bL, gf (fun x => (starRingEnd ℂ) ((bON F).e p x)) ((bON F).e q) = ↑(cT p q)
  · intro p hp q hq
    --> p : ℕ;  hp : p ∈ range bL;  q : ℕ;  hq : q ∈ range bL
    rw [bON_e F (mem_range.1 hp), bON_e F (mem_range.1 hq)]
    --> ⊢ gf (fun x => (starRingEnd ℂ) (borb p x)) (borb q) = ↑(cT p q)
    exact borb_M bK_eq p q
  --> ⊢ ∀ p ∈ range bL, ∀ q ∈ range bL, pf (fun x => ↑(∑ s ∈ range 3, Z s * gU cn cw ce ce (cZ s) x)) (fun x => (starRingEnd ℂ) ((bON F).e p x)) ((bON F).e q) = ↑(9 * cP 0 p q + 5 * cP 1 p q + cP 2 p q)
  · intro p hp q hq
    --> p : ℕ;  hp : p ∈ range bL;  q : ℕ;  hq : q ∈ range bL
    have m (s) : pf (fun x => (gU cn cw ce ce (cZ s) x : ℂ)) (fun x => conj (borb p x)) (borb q) = cP s p q := by
      refine borb_M (bBs.M_pf (A := cUp s) (fun j hj => ⟨he j hj, he j hj⟩) fun m a ha c hc => ?_) p q
      --> m a : ℕ;  ha : a < bBs.N m;  c : ℕ;  hc : c < bBs.N m
      --> ⊢ cUp s m a c = ∑ j ∈ range cn, cw j * bBs.pot m a c (ce j) (ce j) (cZ s + 2.309)
      rw [cUp, if_pos ⟨ha, hc⟩]
      --> ⊢ ∑ j ∈ range cn, cw j * cpot m a c (ce j) (ce j) (cZ s + 2.309) = …
      exact sum_congr rfl fun j hj => by rw [cpot_eq _ _ _ _ _ (he j (mem_range.1 hj))]
    push_cast
    --> ⊢ pf (fun x => ∑ x_1 ∈ range 3, ↑(Z x_1) * ↑(gU cn cw ce ce (cZ x_1) x)) … ((bON F).e q) = 9 * ↑(cP 0 p q) + 5 * ↑(cP 1 p q) + ↑(cP 2 p q)
    rw [pf_sum (range 3) (U := fun s x => (gU cn cw ce ce (cZ s) x : ℂ)) (fun s _ => (bU s).ofReal) (fun s => (Z s : ℂ))
      ((bON F).sm p).dom.cj ((bON F).sm q).dom, bON_e F (mem_range.1 hp), bON_e F (mem_range.1 hq)]
    --> ⊢ ∑ i ∈ range 3, ↑(Z i) * pf (fun x => ↑(gU cn cw ce ce (cZ i) x)) (fun x => (starRingEnd ℂ) (borb p x)) (borb q) = …
    simp [m, sum_range_succ, Z]

lemma energy_eq {t : ℝ} (ht : 0 < t) (ψ) : (molecule 14 7 (still ++ shifted t moving)).energy ψ =
    ∫ x, ed (_root_.pot (vnuc t) (fun x y => 1/‖x-y‖) (Vnn t)) ψ x := by
  have l : still ++ shifted t moving = [(5, pt 0), (9, pt (-2.309)), (1, pt t)] := by
    have : (!₂[0, 0, 0] : Space) + !₂[0, 0, t] = !₂[0, 0, t] := by ext i; /-> i : Fin 3  ⊢ (!₂[0, 0, 0] + !₂[0, 0, t]).ofLp i = !₂[0, 0, t].ofLp i -/ fin_cases i <;> simp
    simp [still, shifted, moving, pt, this]
  have r : nuclearRepulsion [(5, pt 0), (9, pt (-2.309)), (1, pt t)] = Vnn t := by
    simp only [nuclearRepulsion, List.map_cons, List.map_nil, List.sum_cons, List.sum_nil, pt_dist, Vnn]
    --> ⊢ 5 * 9 / |0 - -2.309| + (5 * 1 / |0 - t| + 0) + (9 * 1 / |-2.309 - t| + 0 + (0 + 0)) = 45 / 2.309 + 5 / t + 9 / (t + 2.309)
    rw [abs_of_pos (by norm_num), abs_of_neg (by linarith), abs_of_neg (by linarith)]
    --> ⊢ 5 * 9 / (0 - -2.309) + (5 * 1 / -(0 - t) + 0) + (9 * 1 / -(-2.309 - t) + 0 + (0 + 0)) = …
    ring
  unfold Particles.energy
  --> ⊢ ∫ (x : Fin 14 → Space), kinetic ….mass ψ x + (molecule 14 7 (still ++ shifted t moving)).potential x * ψ x ^ 2 = …
  congr 1; ext x
  --> x : Fin 14 → Space
  --> ⊢ kinetic (molecule 14 7 (still ++ shifted t moving)).mass ψ x + (molecule 14 7 (still ++ shifted t moving)).potential x * ψ x ^ 2 = ed (_root_.pot (vnuc t) (fun x y => 1 / ‖x - y‖) (Vnn t)) ψ x
  simp only [molecule, l, r, ed, _root_.pot, Real.norm_eq_abs, sq_abs]
  --> ⊢ kinetic (fun x => 1) ψ x + (coulomb [(5, pt 0), (9, pt (-2.309)), (1, pt t)] x + Vnn t) * ψ x ^ 2 = (∑ i, tau i ψ x) * (1 / 2) + (∑ i, vnuc t (x i) + ∑ x_1, ∑ x_2 < x_1, 1 / ‖x x_1 - x x_2‖ + Vnn t) * ψ x ^ 2
  congr 1
  --> ⊢ kinetic (fun x => 1) ψ x = (∑ i, tau i ψ x) * (1 / 2)
  · simp only [kinetic, tau, sum_mul, Real.norm_eq_abs, sq_abs]
    --> ⊢ ∑ x_1, ∑ x_2, (fderiv ℝ ψ x) (Pi.single x_1 (EuclideanSpace.single x_2 1)) ^ 2 / (2 * 1) = ∑ x_1, ∑ i, _root_.DD x_1 i ψ x ^ 2 * (1 / 2)
    refine sum_congr rfl fun i _ => sum_congr rfl fun k _ => ?_
    --> i : Fin 14;  x✝¹ : i ∈ univ;  k : Fin 3;  x✝ : k ∈ univ
    --> ⊢ (fderiv ℝ ψ x) (Pi.single i (EuclideanSpace.single k 1)) ^ 2 / (2 * 1) = _root_.DD i k ψ x ^ 2 * (1 / 2)
    rw [mul_one, mul_one_div]; /-> ⊢ (fderiv ℝ ψ x) (Pi.single i (EuclideanSpace.single k 1)) ^ 2 / 2 = _root_.DD i k ψ x ^ 2 / 2 -/ try rfl
  --> ⊢ (coulomb [(5, pt 0), (9, pt (-2.309)), (1, pt t)] x + Vnn t) * ψ x ^ 2 = (∑ i, vnuc t (x i) + ∑ x_1, ∑ x_2 < x_1, 1 / ‖x x_1 - x x_2‖ + Vnn t) * ψ x ^ 2
  · congr 2
    --> ⊢ coulomb [(5, pt 0), (9, pt (-2.309)), (1, pt t)] x = ∑ i, vnuc t (x i) + ∑ x_1, ∑ x_2 < x_1, 1 / ‖x x_1 - x x_2‖
    rw [coulomb, ← sum_add_distrib]
    --> ⊢ ∑ i, (∑ j < i, 1 / ‖x i - x j‖ - (List.map (fun n => n.1 / ‖x i - n.2‖) …).sum) = ∑ x_1, (vnuc t (x x_1) + ∑ x_2 < x_1, 1 / ‖x x_1 - x x_2‖)
    refine sum_congr rfl fun i _ => ?_
    --> i : Fin 14;  x✝ : i ∈ univ
    --> ⊢ ∑ j < i, 1 / ‖x i - x j‖ - … = vnuc t (x i) + ∑ x_1 < i, 1 / ‖x i - x x_1‖
    simp only [List.map_cons, List.map_nil, List.sum_cons, List.sum_nil, vnuc]
    --> ⊢ ∑ j < i, 1 / ‖x i - x j‖ - (5 / ‖x i - pt 0‖ + (9 / ‖x i - pt (-2.309)‖ + (1 / ‖x i - pt t‖ + 0))) = -(9 * (1 / ‖x i - pt (-2.309)‖) + 5 * (1 / ‖x i - pt 0‖) + 1 / ‖x i - pt t‖) + ∑ j < i, 1 / ‖x i - x j‖
    ring

lemma lower_all (F : Facts) {t : ℝ} (h : t ∈ Set.Icc (2.1:ℝ) 3) :
    LB (_root_.pot (vnuc t) (fun x y => 1/‖x-y‖) (Vnn t)) lowb := by
  have n0 : 0 < nk := (F_par F).2.2.2.2.2.1
  have n1 : (0:ℝ) < nk := by exact_mod_cast n0
  have d0 : 0 < dk := by unfold dk; /-> ⊢ 0 < 0.9 / ↑nk -/ positivity
  have d1 : nk * dk = 0.9 := by unfold dk; /-> ⊢ ↑nk * (0.9 / ↑nk) = 0.9 -/ field_simp
  have key (n : ℕ) (y : ℝ) (y0 : 0 ≤ y) (y1 : y ≤ n + 1) : ∃ k ≤ n, (k:ℝ) ≤ y ∧ y ≤ k + 1 := by
    induction n with
    --> y1 : y ≤ ↑0 + 1  ⊢ ∃ k ≤ 0, ↑k ≤ y ∧ y ≤ ↑k + 1
    | zero => exact ⟨0, le_rfl, by simpa using y0, y1⟩
    | succ n ih =>
      --> ih : y ≤ ↑n + 1 → ∃ k ≤ n, ↑k ≤ y ∧ y ≤ ↑k + 1;  y1 : y ≤ ↑(n + 1) + 1
      --> ⊢ ∃ k ≤ n + 1, ↑k ≤ y ∧ y ≤ ↑k + 1
      rcases le_total y (n+1) with a | a
      --> a : y ≤ ↑n + 1
      · obtain ⟨k, b, c⟩ := ih a; /-> k : ℕ;  b : k ≤ n;  c : ↑k ≤ y ∧ y ≤ ↑k + 1 -/ exact ⟨k, by omega, c⟩
      --> a : ↑n + 1 ≤ y
      · exact ⟨n+1, le_rfl, by simpa using a, y1⟩
  obtain ⟨k, a, b, c⟩ := key (nk-1) ((t-2.1)/dk) (div_nonneg (by linarith [h.1]) d0.le) (by
    --> ⊢ (t - 2.1) / dk ≤ ↑(nk - 1) + 1
    rw [Nat.cast_sub n0, div_le_iff₀ d0]; push_cast; /-> ⊢ t - 2.1 ≤ (↑nk - 1 + 1) * dk -/ linarith [h.2])
  --> k : ℕ;  a : k ≤ nk - 1;  b : ↑k ≤ (t - 2.1) / dk;  c : (t - 2.1) / dk ≤ ↑k + 1
  have := lower_t F (k := k) (by omega) (s := (t-2.1)/dk - k) (by linarith) (by linarith)
  --> this : LB (_root_.pot (vnuc (tk k + ((t - 2.1) / dk - ↑k) * dk)) (fun x y => 1 / ‖x - y‖) (Vnn (tk k + ((t - 2.1) / dk - ↑k) * dk))) lowb
  rwa [show tk k + ((t-2.1)/dk - k)*dk = t by unfold tk; field_simp; ring] at this

theorem bounds (F : Facts) : Claim lowb ∧ ¬ Claim upb := by
  have l0 : lowb ≤ 0 := by unfold lowb; /-> ⊢ -125.74381 ≤ 0 -/ norm_num
  have a {t : ℝ} (h : t ∈ Set.Icc (2.1:ℝ) 3) : ∀ x ∈ (molecule 14 7 (still ++ shifted t moving)).energy ''
      {ψ | (molecule 14 7 (still ++ shifted t moving)).IsState ψ}, lowb ≤ x := by
    rintro _ ⟨ψ, ⟨p1, p2, p3, p4⟩, rfl⟩
    --> ψ : (Fin 14 → Space) → ℝ;  p1 : ContDiff ℝ ∞ ψ;  p2 : HasCompactSupport ψ
    --> p3 : (molecule 14 7 (still ++ shifted t moving)).Allowed ψ;  p4 : ∫ (x : Fin 14 → Space), ψ x ^ 2 = 1
    --> ⊢ lowb ≤ (molecule 14 7 (still ++ shifted t moving)).energy ψ
    rw [energy_eq (by linarith [h.1])]
    --> ⊢ lowb ≤ ∫ (x : Cf 14), ed (_root_.pot (vnuc t) (fun x y => 1 / ‖x - y‖) (Vnn t)) ψ x
    exact lower_all F h ψ p1 p2 p3 p4
  have b : ∀ x ∈ curve '' Set.Icc 2.1 3, lowb ≤ x := by
    rintro _ ⟨t, h, rfl⟩
    --> t : ℝ;  h : t ∈ Set.Icc 2.1 3  ⊢ lowb ≤ curve t
    exact Real.le_sInf (a h) l0
  refine ⟨Real.le_sInf b l0, fun h => upper_t F fun ψ p1 p2 p3 p4 => ?_⟩
  --> h : Claim upb;  ψ : Cf 14 → ℝ;  p1 : ContDiff ℝ ∞ ψ;  p2 : HasCompactSupport ψ;  p3 : Pauli 7 ψ
  --> p4 : ∫ (x : Cf 14), ψ x ^ 2 = 1
  --> ⊢ upb ≤ ∫ (x : Cf 14), ed (_root_.pot (vnuc cH) (fun x y => 1 / ‖x - y‖) (Vnn cH)) ψ x
  obtain ⟨-, -, -, -, t0, t1, -⟩ := F_c0 F
  --> t0 : 2.1 ≤ cH;  t1 : cH ≤ 3
  rw [← energy_eq (by linarith)]
  --> ⊢ upb ≤ (molecule 14 7 (still ++ shifted cH moving)).energy ψ
  exact le_trans h ((csInf_le ⟨_, b⟩ ⟨cH, ⟨t0, t1⟩, rfl⟩).trans (csInf_le ⟨_, a ⟨t0, t1⟩⟩ ⟨ψ, ⟨p1, p2, p3, p4⟩, rfl⟩))

end Numerics
end
end

theorem main : Facts → Claim (-125.74381) ∧ ¬Claim (-124.8906797) :=
  fun F => Numerics.bounds F
```
